# BeHeH₃⁵⁺: unpaired electrons: bounds proved in Lean

## Problem

I want rigorous lower and upper bounds on the number of effectively unpaired electrons in the ground state of BeHeH₃⁵⁺ in a linear arrangement. That is Σ n (2 − n) over the natural orbitals, whose occupations n, summed over spin, lie between 0 and 2. The Hamiltonian is the nonrelativistic Coulomb one, with fixed point nuclei, whose positions the Lean file below gives in bohr. If the lowest level is degenerate, I want the least value over its real wave functions.

## Result

The exact value is between -0.00001 and 0.36.

## The claim in Lean 4

```lean
import Mathlib

open MeasureTheory

abbrev Space := EuclideanSpace ℝ (Fin 3)

/-- `N` quantum particles: their masses, their potential energy, and a condition on their wave function. -/
structure Particles (N : ℕ) where
  mass : Fin N → ℝ
  potential : (Fin N → Space) → ℝ
  Allowed : ((Fin N → Space) → ℝ) → Prop

def Particles.IsState {N : ℕ} (S : Particles N) (ψ : (Fin N → Space) → ℝ) : Prop :=
  ContDiff ℝ (⊤ : ℕ∞) ψ ∧ HasCompactSupport ψ ∧ S.Allowed ψ ∧ ∫ x, ψ x ^ 2 = 1

noncomputable def kinetic {N : ℕ} (mass : Fin N → ℝ) (ψ : (Fin N → Space) → ℝ)
    (x : Fin N → Space) : ℝ :=
  ∑ i, ∑ k, fderiv ℝ ψ x (Pi.single i (EuclideanSpace.single k 1)) ^ 2 / (2 * mass i)

noncomputable def Particles.energy {N : ℕ} (S : Particles N) (ψ : (Fin N → Space) → ℝ) : ℝ :=
  ∫ x, (kinetic S.mass ψ x + S.potential x * ψ x ^ 2)

noncomputable def Particles.groundEnergy {N : ℕ} (S : Particles N) : ℝ :=
  sInf (S.energy '' {ψ | S.IsState ψ})

/-- The Pauli principle for electrons, of which the first `up` have spin up and the rest spin down. -/
def Pauli {N : ℕ} (up : ℕ) (ψ : (Fin N → Space) → ℝ) : Prop :=
  ∀ i j : Fin N, i ≠ j → (i.val < up ↔ j.val < up) → ∀ x, ψ (x ∘ Equiv.swap i j) = -ψ x

/-- The Coulomb energy of electrons at `x`, among nuclei given as (charge, position). -/
noncomputable def coulomb {N : ℕ} (nuclei : List (ℝ × Space)) (x : Fin N → Space) : ℝ :=
  ∑ i, ((∑ j ∈ Finset.Iio i, 1 / ‖x i - x j‖) - (nuclei.map fun n => n.1 / ‖x i - n.2‖).sum)

/-- The Coulomb repulsion of the nuclei, with each pair counted once. -/
noncomputable def nuclearRepulsion : List (ℝ × Space) → ℝ
  | [] => 0
  | n :: rest => (rest.map fun m => n.1 * m.1 / ‖n.2 - m.2‖).sum + nuclearRepulsion rest

/-- `N` electrons, `up` of them with spin up, among fixed nuclei. -/
noncomputable def molecule (N up : ℕ) (nuclei : List (ℝ × Space)) : Particles N where
  mass _ := 1
  potential x := coulomb nuclei x + nuclearRepulsion nuclei
  Allowed := Pauli up

/-- The same particles, with a further condition on their wave function. -/
def Particles.restrict {N : ℕ} (S : Particles N) (P : ((Fin N → Space) → ℝ) → Prop) : Particles N :=
  { S with Allowed := fun ψ => S.Allowed ψ ∧ P ψ }

/-- The same particles, with `V` added to their potential energy. -/
def Particles.perturb {N : ℕ} (S : Particles N) (V : (Fin N → Space) → ℝ) : Particles N :=
  { S with potential := fun x => S.potential x + V x }

/-- The energy levels, by the min-max principle. They are counted from 0, with multiplicity. -/
noncomputable def Particles.level {N : ℕ} (S : Particles N) (k : ℕ) : ℝ :=
  sInf {E | ∃ ψ : Fin (k + 1) → (Fin N → Space) → ℝ, ∀ c : Fin (k + 1) → ℝ, ∑ a, c a ^ 2 = 1 →
    S.IsState (∑ a, c a • ψ a) ∧ S.energy (∑ a, c a • ψ a) ≤ E}

noncomputable def mean {N : ℕ} (f ψ : (Fin N → Space) → ℝ) : ℝ :=
  ∫ x, f x * ψ x ^ 2

/-- The value of `A` in the ground state, or its least value if there are several: the lower limit of
`A ψ` as the energy of `ψ` tends to the lowest. -/
noncomputable def Particles.groundValue {N : ℕ} (S : Particles N) (A : ((Fin N → Space) → ℝ) → ℝ) : ℝ :=
  sSup {a | ∃ ε > 0, ∀ ψ, S.IsState ψ → S.energy ψ ≤ S.groundEnergy + ε → a ≤ A ψ}

/-- The trace of 2γ - γ², where γ is the one-electron density matrix summed over spin. -/
noncomputable def unpaired {N : ℕ} (ψ : (Fin N → Space) → ℝ) : ℝ :=
  2 * N - ∑ i, ∑ j, ∫ x, ∫ y,
    ψ x * ψ y * ψ (Function.update x i (y j)) * ψ (Function.update y j (x i))

noncomputable def nuclei : List (ℝ × Space) :=
  [(4, !₂[0, 0, -1.292]), (2, !₂[0, 0, 0.843]), (1, !₂[0, 0, 3.079]),
   (1, !₂[0, 0, -4.462]), (1, !₂[0, 0, 4.866])]

noncomputable def quantity : ℝ :=
  (molecule 4 2 nuclei).groundValue unpaired

def Claim (bound : ℝ) : Prop :=
  bound ≤ quantity
```

## Numerical facts

These assertions were checked in ball arithmetic. The proof assumes them, as the proposition `Facts` about exact real numbers, with their definitions in the namespace `Numerics`. A body of `...` stands for an array in the certificate.

```python
def gI(a: Real) -> Real:
    return pi / a * sqrt(pi / a)
def F0(x: Real) -> Real:
    return boys(0, x) if x < 0.0000137 else sqrt(pi) / 2 * erf(sqrt(x)) / sqrt(x)
def Er(k: Nat, a: Real, d: Real) -> Real:
    return 1 if k == 0 else ((exp(-(a * d)) + (1 + 2 * (a * d)) * F0(a * d)) / sqrt(pi * a) if k == 1 else 3 / (2 * a) + d)
def E1(a: Real, x: Real) -> Real:
    return x * F0(a * x ** 2)
def E2(a: Real, x: Real) -> Real:
    return x * E1(a, x) + exp(-a * x ** 2) / (2 * a)
def I1(a: Real, d: Real) -> Real:
    return exp(d * d / a) / (a * sqrt(a))
def I2(a: Real, b: Real, k: Real, d: Real, e: Real) -> Real:
    u = k / b
    A = a - k * u
    D = d - e * u
    w = A * b
    return exp(e * e / b + D * D / A) / (w * sqrt(w))
def I3(a: Real, b: Real, g: Real, k: Real, l: Real, m: Real, d: Real, e: Real, f: Real) -> Real:
    s = l / g
    t = m / g
    B = b - m * t
    K = k - l * t
    E = e - f * t
    u = K / B
    A = a - l * s - K * u
    D = d - f * s - E * u
    w = A * B * g
    return exp(f * f / g + E * E / B + D * D / A) / (w * sqrt(w))
def R2(j: Nat, z: Real, a: Real, b: Real, k: Real, d: Real, e: Real) -> Real:
    u = k / b
    A = a - k * u
    return I2(a, b, k, d, e) * Er(j, A, ((d - e * u) / A - z) ** 2)
def Zn(A: Nat) -> Real:
    return real(4) if A == 0 else (real(2) if A == 1 else real(1))
def Rn(A: Nat) -> Real:
    return real(0) if A == 0 else (2.135 if A == 1 else (4.371 if A == 2 else (-3.17 if A == 3 else 6.158)))
def s01(k: Nat) -> Nat:
    return 2 if k == 1 else (1 if k == 2 else (6 if k == 5 else (5 if k == 6 else (8 if k == 7 else (7 if k == 8 else k)))))
def s12(k: Nat) -> Nat:
    return 3 if k == 2 else (2 if k == 3 else (5 if k == 4 else (4 if k == 5 else (9 if k == 8 else (8 if k == 9 else k)))))
def pick(j: Nat, c: Real, a: Real, b: Real, g: Real, k: Real, l: Real, m: Real, d: Real, e: Real, f: Real) -> Real:
    return c if j == 0 else (a if j == 1 else (b if j == 2 else (g if j == 3 else (k if j == 4 else (l if j == 5 else (m if j == 6 else (d if j == 7 else (e if j == 8 else f))))))))
def opInt(j: Nat, c: Real, a: Real, b: Real, g: Real, k: Real, l: Real, m: Real, d: Real, e: Real, f: Real) -> Real:
    return pick(j, c * gI(g) * exp(f * f / g), a - l * (l / g), b - m * (m / g), 0, k - l * (m / g), 0, 0, d - f * (l / g), e - f * (m / g), 0)
def opHeat(s: Real, j: Nat, c: Real, a: Real, b: Real, g: Real, k: Real, l: Real, m: Real, d: Real, e: Real, f: Real) -> Real:
    h = 1 / (2 * s)
    w = a + h
    return pick(j, c * gI(w) / gI(h) * exp(d * d / w), a * h / w, b - k * k / w, g - l * l / w, k * h / w, l * h / w, m - k * l / w, d * h / w, e - k * d / w, f - l * d / w)
def opShear(j: Nat, c: Real, a: Real, b: Real, g: Real, k: Real, l: Real, m: Real, d: Real, e: Real, f: Real) -> Real:
    return pick(j, c, a, a + b + 2 * k, g, a + k, l, m + l, d, d + e, f)
def kW(q: Nat, j: Nat) -> Real: ...
def kS(q: Nat, j: Nat) -> Real: ...
def kM(q: Nat) -> Nat: ...
def kN(q: Nat) -> Nat: ...
def kC(q: Nat) -> Real: ...
def kZ(q: Nat) -> Real: ...
def kT(q: Nat, i: Nat) -> Real:
    return kC(q) * (1.001 ** i - 1)
assert all(0 < kC(q) and 0 <= kZ(q) and 1 <= (kT(q, kN(q)) + kC(q)) * kZ(q) and all(0 < kS(q, j) and 0 <= kW(q, j) for j in range(kM(q))) and all(1 <= (kT(q, i) + kC(q)) * (kZ(q) + sum(kW(q, j) * exp(-kS(q, j) * kT(q, i + 1)) for j in range(kM(q)))) for i in range(kN(q))) for q in range(8))
def gN() -> Nat: ...
def gM() -> Nat: ...
def gC(i: Nat) -> Real: ...
def gA(i: Nat) -> Real: ...
def gT(i: Nat) -> Real: ...
def gF(s: Real) -> Real:
    return sum(gC(i) * exp(-gA(i) * s) for i in range(gN()))
def vS(s: Real) -> Real:
    return 1 / sqrt(1e-60 + s)
def gE(s: Real) -> Real:
    return 0.0000007 * vS(s) ** 2 + 0.00006
@table(gM() + 1)
def gV(i: Nat) -> Real:
    return gF(gT(i))
assert all(0 <= gC(i) and 0 <= gA(i) for i in range(gN())) and all(0 <= gT(i) for i in range(gM() + 1)) and 1 <= 0.0000007 * vS(gT(0)) and gF(0) <= gE(gT(0)) and gV(gM()) <= 0.00006 and vS(gT(gM())) <= 0.00006 and all(gV(i) - vS(gT(i + 1)) <= gE(gT(i + 1)) and vS(gT(i)) - gV(i + 1) <= gE(gT(i + 1)) for i in range(gM()))
def pN() -> Nat: ...
def aN() -> Nat: ...
def aM() -> Nat: ...
def pA(j: Nat) -> Real: ...
def pP(j: Nat, d: Nat) -> Real: ...
def eD(q: Nat, j: Nat) -> Real: ...
def ov(a: Real, b: Real, d: Real) -> Real:
    return exp(-(a * b / (a + b)) * d) * gI(a + b)
def hc(s: Real, a: Real) -> Real:
    return gI(1 / (2 * s) + a) / gI(1 / (2 * s))
def ha(s: Real, a: Real) -> Real:
    return a / (1 + 2 * s * a)
@table(pN(), pN())
def pD(i: Nat, j: Nat) -> Real:
    return (pP(i, 0) - pP(j, 0)) ** 2 + (pP(i, 1) - pP(j, 1)) ** 2 + (pP(i, 2) - pP(j, 2)) ** 2
@table(pN(), pN())
def pS(i: Nat, j: Nat) -> Real:
    return ov(pA(i), pA(j), pD(i, j))
@table(pN(), pN(), 3)
def pC(i: Nat, j: Nat, d: Nat) -> Real:
    return (pA(i) * pP(i, d) + pA(j) * pP(j, d)) / (pA(i) + pA(j))
@table(aM(), aN())
def eS(q: Nat, i: Nat) -> Real:
    return sum(pS(i, j) * eD(q, j) for j in range(aN()))
@table(aM(), aN())
def eQ(q: Nat, j: Nat) -> Real:
    return (eD(q, j) - sum(sum(eQ(k, i) * eS(q, i) for i in range(aN())) * eQ(k, j) for k in range(q))) / sqrt(sum(eD(q, i) * eS(q, i) for i in range(aN())) - sum(sum(eQ(k, i) * eS(q, i) for i in range(aN())) ** 2 for k in range(q)))
assert 2 <= aM() and aN() <= pN() and all(0 < pA(j) and pA(j) < 1000000000 for j in range(pN())) and all(0 < sum(eD(q, i) * eS(q, i) for i in range(aN())) - sum(sum(eQ(k, i) * eS(q, i) for i in range(aN())) ** 2 for k in range(q)) for q in range(aM()))
def cR(k: Nat) -> Nat: ...
def eX(k: Nat, q: Nat, j: Nat) -> Real: ...
def cP(k: Nat, i: Nat) -> Real: ...
rM = max(cR(0), cR(1))
@table(2, rM, pN())
def eE(k: Nat, q: Nat, j: Nat) -> Real:
    return (eQ(q, j) if j < aN() else 0) if q < aM() else eX(k, q, j)
def bN(k: Nat) -> Nat: ...
def bK() -> Nat: ...
def bT(i: Nat) -> Real: ...
def nL(k: Nat, m: Nat, d: Nat) -> Nat: ...
def nH(k: Nat, m: Nat, d: Nat) -> Nat: ...
def bPar(k: Nat, j: Nat) -> Nat: ...
def bDim(k: Nat, j: Nat) -> Nat: ...
def bLeaf(k: Nat, j: Nat) -> Nat: ...
def bV(k: Nat, j: Nat) -> Real: ...
def bY(k: Nat, j: Nat, q: Nat) -> Real: ...
bM = max(bN(0), bN(1)) + 1
@table(2, bM, 3)
def bL(k: Nat, j: Nat, d: Nat) -> Nat:
    return nL(k, bLeaf(k, j), d)
@table(2, bM, 3)
def bH(k: Nat, j: Nat, d: Nat) -> Nat:
    return nH(k, bLeaf(k, j), d)
def gap(a: Real, b: Real, z: Real) -> Real:
    return max(0, max(a - z, z - b))
assert all(all(bPar(k, j) < 2 * bN(k) + 1 for j in range(bN(k))) and all(bLeaf(k, j) < 2 * bN(k) + 1 for j in range(bN(k) + 1)) and all(sum(1 if bPar(k, j) == m else 0 for j in range(bN(k))) + sum(1 if bLeaf(k, j) == m else 0 for j in range(bN(k) + 1)) == 1 for m in range(2 * bN(k) + 1)) and all(bDim(k, j) < 3 and all(nL(k, 2 * j + 1, d) == nL(k, bPar(k, j), d) and nH(k, 2 * j + 2, d) == nH(k, bPar(k, j), d) and (nH(k, 2 * j + 1, d) == nL(k, 2 * j + 2, d) if d == bDim(k, j) else nH(k, 2 * j + 1, d) == nH(k, bPar(k, j), d) and nL(k, 2 * j + 2, d) == nL(k, bPar(k, j), d)) for d in range(3)) for j in range(bN(k))) for k in range(2))
def Rc(A: Nat, d: Nat) -> Real:
    return Rn(A) if d == 2 else 0
assert all(0 <= cP(k, 1) and all(all(bT(nL(k, 0, d)) < Rc(A, d) and Rc(A, d) < bT(nH(k, 0, d)) for A in range(5)) and sum(Zn(A) / (Rc(A, d) - bT(nL(k, 0, d))) for A in range(5)) <= cP(k, 0) and sum(Zn(A) / (bT(nH(k, 0, d)) - Rc(A, d)) for A in range(5)) <= cP(k, 0) for d in range(3)) and all(0 < bV(k, j) and all(bT(bL(k, j, d)) < bT(bH(k, j, d)) and ((bT(bH(k, j, d)) - bT(bL(k, j, d))) / 3.1) ** 2 <= cP(k, 1) / 2 / bV(k, j) for d in range(3)) and sum(Zn(A) / max(0.001, sqrt(sum(gap(bT(bL(k, j, d)), bT(bH(k, j, d)), Rc(A, d)) ** 2 for d in range(3)))) for A in range(5)) <= cP(k, 0) + bV(k, j) for j in range(bN(k) + 1)) for k in range(2))
sM = max(kM(0), kM(1))
@table(2, bK(), bK(), sM)
def tE2(k: Nat, a: Nat, b: Nat, s: Nat) -> Real:
    return E2(1 / (2 * kS(k, s)), bT(a) - bT(b))
def qN() -> Nat: ...
def qA(u: Nat) -> Real: ...
def qP(u: Nat) -> Real: ...
def qU(j: Nat, d: Nat) -> Nat: ...
def qM(k: Nat, u: Nat, a: Nat) -> Nat: ...
@table(pN(), 3)
def qE(j: Nat, d: Nat) -> Nat:
    return 1 if qA(qU(j, d)) == pA(j) and qP(qU(j, d)) == pP(j, d) else 0
@table(2, qN(), bK(), sM)
def tE0(k: Nat, u: Nat, a: Nat, s: Nat) -> Real:
    return E1(ha(kS(k, s), qA(u)), bT(a) - qP(u)) if qM(k, u, a) == 1 else 0
def tE1(k: Nat, j: Nat, d: Nat, a: Nat, s: Nat) -> Real:
    return tE0(k, qU(j, d), a, s) if qE(j, d) == 1 and qM(k, qU(j, d), a) == 1 else E1(ha(kS(k, s), pA(j)), bT(a) - pP(j, d))
@table(2, sM)
def tW(k: Nat, s: Nat) -> Real:
    return kW(k, s) / gI(1 / (2 * kS(k, s)))
@table(2, pN(), sM)
def tH(k: Nat, j: Nat, s: Nat) -> Real:
    return kW(k, s) * hc(kS(k, s), pA(j))
def dE2(k: Nat, i: Nat, j: Nat, d: Nat, s: Nat) -> Real:
    return tE2(k, bH(k, i, d), bL(k, j, d), s) - tE2(k, bL(k, i, d), bL(k, j, d), s) - (tE2(k, bH(k, i, d), bH(k, j, d), s) - tE2(k, bL(k, i, d), bH(k, j, d), s))
def dE1(k: Nat, i: Nat, j: Nat, d: Nat, s: Nat) -> Real:
    return tE1(k, j, d, bH(k, i, d), s) - tE1(k, j, d, bL(k, i, d), s)
def gBB(k: Nat, i: Nat, j: Nat) -> Real:
    return sum(tW(k, s) * (dE2(k, i, j, 0, s) * dE2(k, i, j, 1, s) * dE2(k, i, j, 2, s)) for s in range(kM(k)))
@table(2, bM, pN())
def gBP(k: Nat, i: Nat, j: Nat) -> Real:
    return sum(tH(k, j, s) * (dE1(k, i, j, 0, s) * dE1(k, i, j, 1, s) * dE1(k, i, j, 2, s)) for s in range(kM(k)))
@table(2, pN(), pN())
def gPP(k: Nat, i: Nat, j: Nat) -> Real:
    return 2 * kZ(k) * pS(i, j) + sum(tH(k, j, s) * ov(pA(i), ha(kS(k, s), pA(j)), pD(i, j)) for s in range(kM(k)))
@table(2, bM, rM)
def gBE(k: Nat, i: Nat, q: Nat) -> Real:
    return sum(gBP(k, i, j) * eE(k, q, j) for j in range(pN()))
@table(2, pN(), rM)
def gPE(k: Nat, i: Nat, q: Nat) -> Real:
    return sum(gPP(k, i, j) * eE(k, q, j) for j in range(pN()))
def kd(p: Nat, q: Nat) -> Real:
    return real(1) if p == q else real(0)
@table(2, rM, rM)
def gEE(k: Nat, p: Nat, q: Nat) -> Real:
    return sum(eE(k, p, i) * gPE(k, i, q) for i in range(pN())) + 0.000001 * kd(p, q)
@table(2, bM, rM)
def gU(k: Nat, i: Nat, q: Nat) -> Real:
    return 2 * gBE(k, i, q) + sum(bY(k, i, p) * gEE(k, p, q) for p in range(cR(k)))
def bW(k: Nat, j: Nat) -> Real:
    return (bT(bH(k, j, 0)) - bT(bL(k, j, 0))) * (bT(bH(k, j, 1)) - bT(bL(k, j, 1))) * (bT(bH(k, j, 2)) - bT(bL(k, j, 2)))
assert all(psd(bN(k) + 1, lambda i, j: (bW(k, i) / bV(k, i) * cP(k, 2) - 4 * (real(bN(k)) + 1) * kZ(k) * bW(k, i) if i == j else 0) - (2 * gBB(k, i, j) if j < i else (gBB(k, i, j) if i == j else 0)) - sum(gU(k, i, q) * bY(k, j, q) for q in range(cR(k)))) for k in range(2))
def cS(k: Nat, q: Nat, j: Nat) -> Real: ...
def cX(k: Nat, A: Nat, q: Nat, j: Nat) -> Real: ...
def cH(k: Nat, p: Nat, q: Nat) -> Real: ...
def cE(k: Nat, A: Nat) -> Real: ...
def hT(k: Nat, p: Nat, q: Nat) -> Real: ...
@table(pN(), pN())
def pT(i: Nat, j: Nat) -> Real:
    return pS(i, j) * (pA(i) * pA(j) / (pA(i) + pA(j)) * (3 - 2 * (pA(i) * pA(j) / (pA(i) + pA(j))) * pD(i, j)))
@table(5, pN(), pN())
def pR(A: Nat, i: Nat, j: Nat) -> Real:
    return pC(i, j, 0) ** 2 + pC(i, j, 1) ** 2 + (pC(i, j, 2) - Rn(A)) ** 2
def wM(t: Nat, p: Real, b: Real, r: Real) -> Real:
    return ov(p, b, r) * Er(t, p + b, (p / (p + b)) ** 2 * r)
@table(5, 3, pN(), pN())
def pM0(A: Nat, t: Nat, i: Nat, j: Nat) -> Real:
    return exp(-(pA(i) * pA(j) / (pA(i) + pA(j))) * pD(i, j)) * (kZ(3) * wM(t, pA(i) + pA(j), 0, pR(A, i, j)) + sum(kW(3, s) * wM(t, pA(i) + pA(j), kS(3, s), pR(A, i, j)) for s in range(kM(3)))) if i <= j else 0
def pM(A: Nat, t: Nat, i: Nat, j: Nat) -> Real:
    return pM0(A, t, min(i, j), max(i, j))
@table(pN(), pN())
def pV0(i: Nat, j: Nat) -> Real:
    return exp(-(pA(i) * pA(j) / (pA(i) + pA(j))) * pD(i, j)) * sum(Zn(A) * sum(gC(q) * ov(pA(i) + pA(j), gA(q), pR(A, i, j)) for q in range(gN())) for A in range(5)) if i <= j else 0
def pV(i: Nat, j: Nat) -> Real:
    return pV0(min(i, j), max(i, j))
@table(pN() + pN())
def dA(j: Nat) -> Real:
    return pA(j) if j < pN() else pA(j - pN()) / (1 - 0.0000000002 * pA(j - pN()))
@table(pN() + pN(), pN() + pN())
def dS(i: Nat, j: Nat) -> Real:
    return ov(dA(i), dA(j), pD(i % pN(), j % pN()))
@table(pN() + pN(), kM(2))
def dH(j: Nat, s: Nat) -> Real:
    return kW(2, s) * hc(kS(2, s), dA(j))
@table(pN() + pN(), pN() + pN())
def dG(i: Nat, j: Nat) -> Real:
    return 2 * kZ(2) * dS(i, j) + sum(dH(j, s) * ov(dA(i), ha(kS(2, s), dA(j)), pD(i % pN(), j % pN())) for s in range(kM(2)))
@table(2, rM, pN())
def cS1(k: Nat, q: Nat, j: Nat) -> Real:
    return cS(k, q, j) - kd(q, 0) * eE(k, q, j)
@table(2, rM, pN() + pN())
def cL(k: Nat, q: Nat, j: Nat) -> Real:
    return 10000000000 * (-(cS(k, q, j) - cP(k, 3) * cS1(k, q, j)) if j < pN() else (cS(k, q, j - pN()) - cP(k, 3) * cS1(k, q, j - pN())) / hc(0.0000000001, dA(j)))
@table(2, rM, pN() + pN())
def cQ(k: Nat, q: Nat, j: Nat) -> Real:
    return cL(k, q, j) + (cP(k, 4) * cS(k, q, j) - sum(Zn(A) * cX(k, A, q, j) for A in range(5)) - sum(cH(k, q, p) * eE(k, p, j) for p in range(cR(k))) if j < pN() else 0)
@table(2, pN(), rM)
def uS(k: Nat, i: Nat, q: Nat) -> Real:
    return sum(pS(i, j) * cS(k, q, j) for j in range(pN()))
@table(2, pN(), rM)
def uT(k: Nat, i: Nat, q: Nat) -> Real:
    return sum(pT(i, j) * cS(k, q, j) for j in range(pN()))
@table(2, pN(), rM)
def uV(k: Nat, i: Nat, q: Nat) -> Real:
    return sum(pV(i, j) * cS(k, q, j) for j in range(pN()))
@table(2, pN(), rM)
def uT1(k: Nat, i: Nat, q: Nat) -> Real:
    return sum(pT(i, j) * cS1(k, q, j) for j in range(pN()))
@table(2, 5, 3, pN(), rM)
def uX(k: Nat, A: Nat, t: Nat, i: Nat, q: Nat) -> Real:
    return sum(pM(A, t, i, j) * cX(k, A, q, j) for j in range(pN()))
@table(2, 5, pN(), rM)
def uY(k: Nat, A: Nat, i: Nat, q: Nat) -> Real:
    return sum(pM(A, 0, i, j) * cS(k, q, j) for j in range(pN()))
@table(2, pN() + pN(), rM)
def uL(k: Nat, i: Nat, q: Nat) -> Real:
    return sum(dS(i, j) * cL(k, q, j) for j in range(pN() + pN()))
@table(2, pN() + pN(), rM)
def uQ(k: Nat, i: Nat, q: Nat) -> Real:
    return sum(dG(i, j) * cQ(k, q, j) for j in range(pN() + pN()))
@table(2, rM, rM)
def mS(k: Nat, p: Nat, q: Nat) -> Real:
    return sum(cS(k, p, i) * uS(k, i, q) for i in range(pN()))
@table(2, rM, rM)
def mD(k: Nat, p: Nat, q: Nat) -> Real:
    return kd(p, q) - sum(eE(k, q, i) * uS(k, i, p) for i in range(pN()))
def mX(k: Nat, A: Nat, p: Nat, q: Nat) -> Real:
    return 1.001 * (sum(cS(k, p, i) * uY(k, A, i, q) for i in range(pN())) - 2 * sum(cS(k, p, i) * uX(k, A, 1, i, q) for i in range(pN())) + sum(cX(k, A, p, i) * uX(k, A, 2, i, q) for i in range(pN()))) + 1e-50 * sum(cX(k, A, p, i) * uX(k, A, 0, i, q) for i in range(pN()))
assert all(aM() <= cR(k) and 0 < cP(k, 2) and 0 < cP(k, 5) and all(0 < cE(k, A) for A in range(5)) and cP(k, 3) + 0.001 + 8 * kC(3) * sum(cE(k, A) for A in range(5)) + cP(k, 5) + 0.018 + cP(k, 1) + cP(k, 2) <= 1 and cP(k, 5) * kC(2) + cP(k, 0) + cP(k, 2) * kC(k) + sum(cE(k, A) for A in range(5)) <= cP(k, 4) and psd(cR(k), lambda p, q: 0.9999496 * sum(cS(k, p, i) * uT(k, i, q) for i in range(pN())) + (cP(k, 4) - 0.00054) * mS(k, p, q) - sum(cS(k, p, i) * uV(k, i, q) for i in range(pN())) - cP(k, 3) * sum(cS1(k, p, i) * uT1(k, i, q) for i in range(pN())) - 0.0000001 * sum(cL(k, p, i) * uL(k, i, q) for i in range(pN() + pN())) - sum(Zn(A) ** 2 / cE(k, A) * mX(k, A, p, q) for A in range(5)) - 1 / cP(k, 5) * sum(cQ(k, p, i) * uQ(k, i, q) for i in range(pN() + pN())) + 2 * sum(cH(k, p, t) * mD(k, q, t) for t in range(cR(k))) - 1000000 * cP(k, 2) * sum(mD(k, p, t) * mD(k, q, t) for t in range(cR(k))) - (hT(k, p, q) if p < aM() and q < aM() else 0)) for k in range(2))
@table(aN(), aN(), aN(), aN())
def r0(k: Nat, l: Nat, i: Nat, j: Nat) -> Real:
    return pS(i, j) * pS(k, l) * Er(1, (pA(i) + pA(j)) * (pA(k) + pA(l)) / (pA(i) + pA(j) + (pA(k) + pA(l))), (pC(i, j, 0) - pC(k, l, 0)) ** 2 + (pC(i, j, 1) - pC(k, l, 1)) ** 2 + (pC(i, j, 2) - pC(k, l, 2)) ** 2) if k <= l and i <= j else 0
@table(aN(), aN(), aM(), aN())
def r1(k: Nat, l: Nat, p: Nat, j: Nat) -> Real:
    return sum(eQ(p, i) * r0(k, l, min(i, j), max(i, j)) for i in range(aN())) if k <= l else 0
@table(aN(), aN(), aM(), aM())
def r2(k: Nat, l: Nat, p: Nat, r: Nat) -> Real:
    return sum(eQ(r, j) * r1(k, l, p, j) for j in range(aN())) if k <= l and p <= r else 0
@table(aM(), aM(), aM(), aN())
def r3(p: Nat, r: Nat, q: Nat, l: Nat) -> Real:
    return sum(eQ(q, k) * r2(min(k, l), max(k, l), p, r) for k in range(aN())) if p <= r else 0
@table(aM(), aM(), aM(), aM())
def r4(p: Nat, q: Nat, r: Nat, s: Nat) -> Real:
    return sum(eQ(s, l) * r3(min(p, r), max(p, r), q, l) for l in range(aN())) + 1e-30 * (kd(p, r) * kd(q, s))
def zN(t: Nat) -> Nat: ...
def zL(t: Nat, k: Nat, a: Nat) -> Real: ...
MM = aM() * aM()
@table(2, max(zN(0), zN(1)), MM)
def zR(t: Nat, l: Nat, a: Nat) -> Real:
    return sum(r4(a // aM(), a % aM(), b // aM(), b % aM()) * zL(t, l, b) for b in range(MM))
assert all(psd(zN(t), lambda k, l: kd(k, l) - sum(zL(t, k, a) * zR(t, l, a) for a in range(MM))) for t in range(2))
def oN(t: Nat) -> Nat: ...
def oO(t: Nat, k: Nat, p: Nat, q: Nat) -> Real: ...
def oC(k: Nat) -> Real: ...
def oZ(t: Nat, p: Nat, q: Nat) -> Real: ...
def oP(i: Nat) -> Real: ...
@table(2, aM(), aM(), aM(), aM())
def oG(t: Nat, p: Nat, q: Nat, r: Nat, s: Nat) -> Real:
    return sum(oO(t, k, r, p) * oO(t, k, q, s) for k in range(oN(t)))
def pj(a: Nat, p: Nat, q: Nat) -> Real:
    return kd(a, p) * kd(a, q)
def pO(p: Nat, q: Nat) -> Real:
    return pj(0, p, q) + pj(1, p, q)
def hL(p: Nat, q: Nat) -> Real:
    return hT(0, p, q) - hT(1, p, q)
def oK(t: Nat, p: Nat, q: Nat, r: Nat, s: Nat) -> Real:
    return sum(zL(t, k, p * aM() + q) * zL(t, k, r * aM() + s) for k in range(zN(t))) + oZ(t, p, r) * kd(q, s) + oZ(t, q, s) * kd(p, r) - oP(t) * (kd(p, r) * kd(q, s)) - (oG(0, p, q, r, s) + oG(0, q, p, s, r)) - oP(4) * (pO(p, r) * pj(0, q, s) + pO(p, r) * pj(1, q, s))
def oKs(p: Nat, q: Nat, r: Nat, s: Nat) -> Real:
    return oK(0, p, q, r, s) - (oG(1, p, q, r, s) + oG(1, q, p, s, r)) + hL(p, r) * pj(0, q, s) + hL(q, s) * pj(0, p, r) - oP(5) * (pj(0, p, r) * pj(0, q, s)) + 1000 * (kd(p, r) * kd(q, s) + kd(p, s) * kd(q, r))
def oV(t: Nat, k: Nat, p: Nat) -> Real: ...
@table(3, aM(), aM())
def oY(t: Nat, p: Nat, q: Nat) -> Real:
    return sum(oV(t, k, p) * oV(t, k, q) for k in range(aM()))
@table(3)
def oT(t: Nat) -> Real:
    return sum(oY(t, p, p) for p in range(aM()))
def oU(p: Nat, q: Nat, r: Nat, s: Nat) -> Real:
    return oY(0, p, r) * kd(q, s) + oY(1, p, r) * pj(0, q, s) + oY(2, p, r) * pj(1, q, s)
def oKo(p: Nat, q: Nat, r: Nat, s: Nat) -> Real:
    return oK(1, p, q, r, s) + (oG(1, p, q, r, s) + oG(1, q, p, s, r)) - (oU(p, q, r, s) + oU(q, p, s, r))
assert all(0 <= oP(i) for i in range(3)) and all(psd(aM(), lambda p, q: oZ(t, p, q)) for t in range(2)) and psd(MM, lambda a, b: oKs(a // aM(), a % aM(), b // aM(), b % aM())) and psd(MM, lambda a, b: oKo(a // aM(), a % aM(), b // aM(), b % aM())) and psd(aM(), lambda p, q: hT(1, p, q) + (2 * oY(0, p, q) + oY(1, p, q) + oY(2, p, q) + oT(0) * kd(p, q) + oT(1) * pj(0, p, q) + oT(2) * pj(1, p, q)) + (cP(1, 4) - cP(0, 4) + oP(5)) * pj(0, p, q) + (oP(3) + 3 * oP(4)) * pO(p, q) - oZ(0, p, q) - 2 * oZ(1, p, q) + (oP(0) + 2 * oP(1) + oP(2)) * kd(p, q) - sum(2 * oC(k) * oO(0, k, p, q) + sum(oO(0, k, t, p) * oO(0, k, t, q) for t in range(aM())) for k in range(oN(0))) - sum(sum(oO(1, k, t, p) * oO(1, k, t, q) for t in range(aM())) for k in range(oN(1)))) and oP(6) + 4 * oT(0) + 2 * oT(1) + 2 * oT(2) + 4 * cP(1, 4) + 2 * oP(5) + 4 * oP(3) + 6 * oP(4) + 2 * oP(0) + 4 * oP(1) + 4 * oP(2) + sum(oC(k) * oC(k) for k in range(oN(0))) <= 0
def dat0(i: Nat, k: Nat) -> Real: ...
# Left out here: 77 repetitive lines, which define grid1, grid2, dat3, dat4, dat5, grid6, grid7, grid8, dat9, dat10, dat11, dat12 and more.

nn0 = 13
@table(nn0, 10)
def L0(i: Nat, k: Nat) -> Real:
    return eQ(0, i) * exp(-pA(i) * pP(i, 2) ** 2) if k == 0 else (pA(i) if k == 1 else (pA(i) * pP(i, 2) if k == 7 else 0))
nn1 = 34
@table(nn1, 10)
def L1(i: Nat, k: Nat) -> Real:
    return eQ(1, i) * exp(-pA(i) * pP(i, 2) ** 2) if k == 0 else (pA(i) if k == 1 else (pA(i) * pP(i, 2) if k == 7 else 0))
nn2 = 15
@table(nn2, 10)
def L2(i: Nat, k: Nat) -> Real:
    return dat0(i, 10) * exp(dat0(i, 0)) if k == 0 else dat0(i, k)
nn3 = gN()
@table(nn3, 10)
def L3(i: Nat, k: Nat) -> Real:
    return gC(i) * exp(-gA(i) * real(0) ** 2) if k == 0 else (gA(i) if k == 1 else (gA(i) * real(0) if k == 7 else 0))
nn4 = nn0
def L4(i: Nat, k: Nat) -> Real:
    return L0(i, s01(k))
nn5 = nn0 * nn4
@table(nn5, 10)
def L5(i: Nat, k: Nat) -> Real:
    return L0(i // nn4, 0) * L4(i % nn4, 0) if k == 0 else L0(i // nn4, k) + L4(i % nn4, k)
nn6 = nn1
def L6(i: Nat, k: Nat) -> Real:
    return L1(i, s01(k))
nn7 = nn1 * nn6
@table(nn7, 10)
def L7(i: Nat, k: Nat) -> Real:
    return L1(i // nn6, 0) * L6(i % nn6, 0) if k == 0 else L1(i // nn6, k) + L6(i % nn6, k)
nn8 = nn0 * nn0
def L8(i: Nat, k: Nat) -> Real:
    return L0(i // nn0, 0) * L0(i % nn0, 0) if k == 0 else L0(i // nn0, k) + L0(i % nn0, k)
nn9 = nn8
def L9(i: Nat, k: Nat) -> Real:
    return opShear(k, L8(i, 0), L8(i, 1), L8(i, 2), L8(i, 3), L8(i, 4), L8(i, 5), L8(i, 6), L8(i, 7), L8(i, 8), L8(i, 9))
nn10 = nn9
def L10(i: Nat, k: Nat) -> Real:
    return L9(i, s12(k))
nn11 = nn3
def L11(i: Nat, k: Nat) -> Real:
    return L3(i, s01(k))
nn12 = nn11
def L12(i: Nat, k: Nat) -> Real:
    return L11(i, s12(k))
nn13 = nn12
def L13(i: Nat, k: Nat) -> Real:
    return L12(i, s01(k))
nn14 = nn10 * nn13
def L14(i: Nat, k: Nat) -> Real:
    return L10(i // nn13, 0) * L13(i % nn13, 0) if k == 0 else L10(i // nn13, k) + L13(i % nn13, k)
nn15 = nn14
@table(nn15, 10)
def L15(i: Nat, k: Nat) -> Real:
    return opInt(k, L14(i, 0), L14(i, 1), L14(i, 2), L14(i, 3), L14(i, 4), L14(i, 5), L14(i, 6), L14(i, 7), L14(i, 8), L14(i, 9))
nn16 = nn2
def L16(i: Nat, k: Nat) -> Real:
    return (-1) * L2(i, 0) if k == 0 else L2(i, k)
nn17 = nn15 + nn16
def L17(i: Nat, k: Nat) -> Real:
    return L15(i, k) if i < nn15 else L16(i - nn15, k)
nn18 = 1
def L18(i: Nat, k: Nat) -> Real:
    return 1 if k == 0 else (real(0) if k == 1 else 0)
nn19 = nn18
def L19(i: Nat, k: Nat) -> Real:
    return 0.00023 * L18(i, 0) if k == 0 else L18(i, k)
nn20 = nn19 + nn17
@table(nn20, 10)
def L20(i: Nat, k: Nat) -> Real:
    return L19(i, k) if i < nn19 else L17(i - nn19, k)
nn21 = nn17
def L21(i: Nat, k: Nat) -> Real:
    return (-1) * L17(i, 0) if k == 0 else L17(i, k)
nn22 = nn19 + nn21
@table(nn22, 10)
def L22(i: Nat, k: Nat) -> Real:
    return L19(i, k) if i < nn19 else L21(i - nn19, k)
nn23 = 31
@table(nn23, 10)
def L23(i: Nat, k: Nat) -> Real:
    return dat3(i, 10) * exp(dat3(i, 0)) if k == 0 else dat3(i, k)
nn24 = nn5 * nn5
def L24(i: Nat, k: Nat) -> Real:
    return L5(i // nn5, 0) * L5(i % nn5, 0) if k == 0 else L5(i // nn5, k) + L5(i % nn5, k)
nn25 = nn24
def L25(i: Nat, k: Nat) -> Real:
    return L24(i, s12(k))
nn26 = nn25
@table(nn26, 10)
def L26(i: Nat, k: Nat) -> Real:
    return opInt(k, L25(i, 0), L25(i, 1), L25(i, 2), L25(i, 3), L25(i, 4), L25(i, 5), L25(i, 6), L25(i, 7), L25(i, 8), L25(i, 9))
nn27 = 22
@table(nn27, 10)
def L27(i: Nat, k: Nat) -> Real:
    return dat4(i, 10) * exp(dat4(i, 0)) if k == 0 else dat4(i, k)
nn28 = 13
@table(nn28, 10)
def L28(i: Nat, k: Nat) -> Real:
    return dat5(i, 10) * exp(dat5(i, 0)) if k == 0 else dat5(i, k)
nn29 = 1
def L29(i: Nat, k: Nat) -> Real:
    return 1 if k == 0 else (real((108 / 128)) if k == 1 else 0)
nn30 = nn29 * nn27
def L30(i: Nat, k: Nat) -> Real:
    return L29(i // nn27, 0) * L27(i % nn27, 0) if k == 0 else L29(i // nn27, k) + L27(i % nn27, k)
nn31 = nn3 * nn3
def L31(i: Nat, k: Nat) -> Real:
    return L3(i // nn3, 0) * L3(i % nn3, 0) if k == 0 else L3(i // nn3, k) + L3(i % nn3, k)
nn32 = nn31
def L32(i: Nat, k: Nat) -> Real:
    return (-1) * L31(i, 0) if k == 0 else L31(i, k)
nn33 = nn23 + nn32
@table(nn33, 10)
def L33(i: Nat, k: Nat) -> Real:
    return L23(i, k) if i < nn23 else L32(i - nn23, k)
nn34 = 1
def L34(i: Nat, k: Nat) -> Real:
    return 1 if k == 0 else (real((-(108 / 128))) if k == 1 else 0)
# Left out here: 117 repetitive lines, which define L35, L36, L37, L38, L39, L40, L41, L42, L43, L44, L45, L46 and more.

def L69(i: Nat, k: Nat) -> Real:
    return kZ(5) * L18(i, 0) if k == 0 else L18(i, k)
nn70 = kM(5)
@table(nn70, 10)
def L70(i: Nat, k: Nat) -> Real:
    return kW(5, i) * exp(-kS(5, i) * Rn(1) ** 2) if k == 0 else (kS(5, i) if k == 1 else (kS(5, i) * Rn(1) if k == 7 else 0))
# Left out here: 95 repetitive lines, which define L71, L72, L73, L74, L75, L76, L77, L78, L79, L80, L81, L82 and more.

@table(nn98, 10)
def L98(i: Nat, k: Nat) -> Real:
    return opHeat(0.0000000001, k, L97(i, 0), L97(i, 1), L97(i, 2), L97(i, 3), L97(i, 4), L97(i, 5), L97(i, 6), L97(i, 7), L97(i, 8), L97(i, 9))
# Left out here: 47 repetitive lines, which define L99, L100, L101, L102, L103, L104, L105, L106, L107, L108, L109, L110 and more.

@table(nn112, 10)
def L112(i: Nat, k: Nat) -> Real:
    return opShear(k, L103(i, 0), L103(i, 1), L103(i, 2), L103(i, 3), L103(i, 4), L103(i, 5), L103(i, 6), L103(i, 7), L103(i, 8), L103(i, 9))
nn113 = nn111
@table(nn113, 10)
def L113(i: Nat, k: Nat) -> Real:
    return opShear(k, L111(i, 0), L111(i, 1), L111(i, 2), L111(i, 3), L111(i, 4), L111(i, 5), L111(i, 6), L111(i, 7), L111(i, 8), L111(i, 9))
nn114 = kM(5)
@table(nn114, 10)
def L114(i: Nat, k: Nat) -> Real:
    return kW(5, i) * exp(-kS(5, i) * real(0) ** 2) if k == 0 else (kS(5, i) if k == 1 else (kS(5, i) * real(0) if k == 7 else 0))
nn115 = nn69 + nn114
def L115(i: Nat, k: Nat) -> Real:
    return L69(i, k) if i < nn69 else L114(i - nn69, k)
nn116 = nn115 * nn112
@table(nn116, 10)
def L116(i: Nat, k: Nat) -> Real:
    return L115(i // nn112, 0) * L112(i % nn112, 0) if k == 0 else L115(i // nn112, k) + L112(i % nn112, k)
nn117 = nn115 * nn113
@table(nn117, 10)
def L117(i: Nat, k: Nat) -> Real:
    return L115(i // nn113, 0) * L113(i % nn113, 0) if k == 0 else L115(i // nn113, k) + L113(i % nn113, k)
nn118 = nn104
def L118(i: Nat, k: Nat) -> Real:
    return (-4) * L104(i, 0) if k == 0 else L104(i, k)
nn119 = nn105 + nn118
def L119(i: Nat, k: Nat) -> Real:
    return L105(i, k) if i < nn105 else L118(i - nn105, k)
nn120 = nn101
def L120(i: Nat, k: Nat) -> Real:
    return (-1) * L101(i, 0) if k == 0 else L101(i, k)
nn121 = nn97 + nn120
def L121(i: Nat, k: Nat) -> Real:
    return L97(i, k) if i < nn97 else L120(i - nn97, k)
nn122 = nn121
@table(nn122, 10)
def L122(i: Nat, k: Nat) -> Real:
    return 10000000000 * L121(i, 0) if k == 0 else L121(i, k)
nn123 = nn97
def L123(i: Nat, k: Nat) -> Real:
    return 10000000000 * L97(i, 0) if k == 0 else L97(i, k)
nn124 = nn101
def L124(i: Nat, k: Nat) -> Real:
    return (-10000000000 - (-13.65556621)) * L101(i, 0) if k == 0 else L101(i, k)
nn125 = nn124 + nn119
def L125(i: Nat, k: Nat) -> Real:
    return L124(i, k) if i < nn124 else L119(i - nn124, k)
nn126 = nn123 + nn125
def L126(i: Nat, k: Nat) -> Real:
    return L123(i, k) if i < nn123 else L125(i - nn123, k)
nn127 = nn126
def L127(i: Nat, k: Nat) -> Real:
    return L126(i, s01(k))
nn128 = nn126 + nn127
@table(nn128, 10)
def L128(i: Nat, k: Nat) -> Real:
    return L126(i, k) if i < nn126 else L127(i - nn126, k)
nn129 = nn128
@table(kM(4), nn129, 10)
def L129(j: Nat, i: Nat, k: Nat) -> Real:
    return opHeat(kS(4, j) / 2, k, L128(i, 0), L128(i, 1), L128(i, 2), L128(i, 3), L128(i, 4), L128(i, 5), L128(i, 6), L128(i, 7), L128(i, 8), L128(i, 9))
nn130 = nn129
def L130(j: Nat, i: Nat, k: Nat) -> Real:
    return L129(j, i, s01(k))
nn131 = nn130
@table(kM(4), nn131, 10)
def L131(j: Nat, i: Nat, k: Nat) -> Real:
    return opHeat(kS(4, j) / 2, k, L130(j, i, 0), L130(j, i, 1), L130(j, i, 2), L130(j, i, 3), L130(j, i, 4), L130(j, i, 5), L130(j, i, 6), L130(j, i, 7), L130(j, i, 8), L130(j, i, 9))
nn132 = nn131
@table(kM(4), nn132, 10)
def L132(j: Nat, i: Nat, k: Nat) -> Real:
    return L131(j, i, s01(k))
# Left out here: 170 repetitive lines, which define L133, L134, L135, L136, L137, L138, L139, L140, L141, L142, L143, L144 and more.

def L183(i: Nat, k: Nat) -> Real:
    return L182(0, i, s01(k))
nn184 = nn183 * nn183
def L184(i: Nat, k: Nat) -> Real:
    return L183(i // nn183, 0) * L183(i % nn183, 0) if k == 0 else L183(i // nn183, k) + L183(i % nn183, k)
nn185 = nn184
def L185(i: Nat, k: Nat) -> Real:
    return L184(i, s12(k))
nn186 = nn185
@table(nn186, 10)
def L186(i: Nat, k: Nat) -> Real:
    return opInt(k, L185(i, 0), L185(i, 1), L185(i, 2), L185(i, 3), L185(i, 4), L185(i, 5), L185(i, 6), L185(i, 7), L185(i, 8), L185(i, 9))
nn187 = nn186
def L187(i: Nat, k: Nat) -> Real:
    return kW(7, 0) * L186(i, 0) if k == 0 else L186(i, k)
# Left out here: 198 repetitive lines, which define L188, L189, L190, L191, L192, L193, L194, L195, L196, L197, L198, L199 and more.

@table(nn246, 10)
def L246(i: Nat, k: Nat) -> Real:
    return L226(i, s01(k))
nn247 = nn246
@table(kM(7), nn247, 10)
def L247(j: Nat, i: Nat, k: Nat) -> Real:
    return opHeat(kS(7, j) / 2, k, L246(i, 0), L246(i, 1), L246(i, 2), L246(i, 3), L246(i, 4), L246(i, 5), L246(i, 6), L246(i, 7), L246(i, 8), L246(i, 9))
nn248 = nn247
@table(kM(7), nn248, 10)
def L248(j: Nat, i: Nat, k: Nat) -> Real:
    return opHeat(kS(7, j) / 2, k, L247(j, i, 0), L247(j, i, 1), L247(j, i, 2), L247(j, i, 3), L247(j, i, 4), L247(j, i, 5), L247(j, i, 6), L247(j, i, 7), L247(j, i, 8), L247(j, i, 9))
nn249 = gN()
def L249(i: Nat, k: Nat) -> Real:
    return gC(i) if k == 0 else (gA(i) if k == 1 or k == 2 else (-gA(i) if k == 4 else 0))
# Left out here: 438 repetitive lines, which define L250, L251, L252, L253, L254, L255, L256, L257, L258, L259, L260, L261 and more.

@table(kM(6), nn377, 10)
def L377(j: Nat, i: Nat, k: Nat) -> Real:
    return opInt(k, L372(j, i, 0), L372(j, i, 1), L372(j, i, 2), L372(j, i, 3), L372(j, i, 4), L372(j, i, 5), L372(j, i, 6), L372(j, i, 7), L372(j, i, 8), L372(j, i, 9))
# Left out here: 327 repetitive lines, which define L378, L379, L380, L381, L382, L383, L384, L385, L386, L387, L388, L389 and more.

def L471(i: Nat, k: Nat) -> Real:
    return L387(i, 0) + L388(i, 0) if k == 0 else L387(i, k)
# Left out here: 247 repetitive lines, which define L472, L473, L474, L475, L476, L477, L478, L479, L480, L481, L482, L483 and more.

def pgrid1(s: Real, h: Real) -> Real:
    @table(nn20)
    def e(j: Nat) -> Real:
        return L20(j, 0) * exp(-L20(j, 1) * s)
    return sum(e(j) for j in range(nn20)) + min(0, -sum(e(j) * L20(j, 1) for j in range(nn20)) * h) + sum(min(0, e(j)) * L20(j, 1) ** 2 for j in range(nn20)) * h ** 2 / 2
# Left out here: 40 repetitive lines, which define pgrid2, pgrid6, pgrid7, pgrid8, pgrid20, pgrid21, pgrid24, pgrid25.

assert (all(L0(i, 2) == 0 and L0(i, 3) == 0 and L0(i, 4) == 0 and L0(i, 5) == 0 and L0(i, 6) == 0 and L0(i, 8) == 0 and L0(i, 9) == 0 and 0 < L0(i, 1) for i in range(nn0))) and (all(L1(i, 2) == 0 and L1(i, 3) == 0 and L1(i, 4) == 0 and L1(i, 5) == 0 and L1(i, 6) == 0 and L1(i, 8) == 0 and L1(i, 9) == 0 and 0 < L1(i, 1) for i in range(nn1))) and (all(L2(i, 2) == 0 and L2(i, 3) == 0 and L2(i, 4) == 0 and L2(i, 5) == 0 and L2(i, 6) == 0 and L2(i, 7) == 0 and L2(i, 8) == 0 and L2(i, 9) == 0 and 0 <= L2(i, 1) for i in range(nn2))) and (13 <= aN() and all((pP(i, 0) == 0 and pP(i, 1) == 0 if i < 13 else eQ(0, i) == 0) for i in range(aN()))) and (34 <= aN() and all((pP(i, 0) == 0 and pP(i, 1) == 0 if i < 34 else eQ(1, i) == 0) for i in range(aN()))) and (all(0 < L14(i, 3) for i in range(nn14))) and (all(L0(i, 2) == 0 and L0(i, 3) == 0 and L0(i, 4) == 0 and L0(i, 5) == 0 and L0(i, 6) == 0 and L0(i, 7) == 0 and L0(i, 8) == 0 and L0(i, 9) == 0 and 0 <= L0(i, 1) for i in range(nn0))) and (sqrt(sum(eQ(0, i) * sum(pT(i, j) * eQ(0, j) for j in range(aN())) for i in range(aN()))) <= 2.62) and (all(0 <= L2(i, 0) for i in range(nn2)) and sum(L2(i, 0) for i in range(nn2)) <= 3.8) and (all(L20(i, 7) == 0 and 0 <= L20(i, 1) for i in range(nn20)) and grid1(0) <= 0 and 0 <= sum(L20(j, 0) if L20(j, 1) == 0 else min(0, L20(j, 0) * exp(-L20(j, 1) * grid1(374))) for j in range(nn20)) and all(0 <= pgrid1(grid1(i), grid1(i + 1) - grid1(i)) for i in range(374))) and (0 < 1)
assert (all(L22(i, 7) == 0 and 0 <= L22(i, 1) for i in range(nn22)) and grid2(0) <= 0 and 0 <= sum(L22(j, 0) if L22(j, 1) == 0 else min(0, L22(j, 0) * exp(-L22(j, 1) * grid2(376))) for j in range(nn22)) and all(0 <= pgrid2(grid2(i), grid2(i + 1) - grid2(i)) for i in range(376))) and (abs(sum(-Zn(A + 1) * sum(L2(i, 0) * exp(-L2(i, 1) * Rn(A + 1) ** 2) for i in range(nn2)) for A in range(4)) - (-1.64373397)) <= 0.000001) and (all(L5(i, 3) == 0 and L5(i, 5) == 0 and L5(i, 6) == 0 and L5(i, 9) == 0 and 0 < L5(i, 2) and 0 < L5(i, 1) - L5(i, 4) * (L5(i, 4) / L5(i, 2)) for i in range(nn5))) and (all(0 < L25(i, 3) for i in range(nn25))) and (all(L23(i, 2) == 0 and L23(i, 3) == 0 and L23(i, 4) == 0 and L23(i, 5) == 0 and L23(i, 6) == 0 and L23(i, 7) == 0 and L23(i, 8) == 0 and L23(i, 9) == 0 and 0 <= L23(i, 1) for i in range(nn23))) and (all(L27(i, 2) == 0 and L27(i, 3) == 0 and L27(i, 4) == 0 and L27(i, 5) == 0 and L27(i, 6) == 0 and L27(i, 7) == 0 and L27(i, 8) == 0 and L27(i, 9) == 0 and 0 <= L27(i, 1) for i in range(nn27))) and (all(0 <= L27(i, 0) for i in range(nn27))) and (all(L28(i, 2) == 0 and L28(i, 3) == 0 and L28(i, 4) == 0 and L28(i, 5) == 0 and L28(i, 6) == 0 and L28(i, 7) == 0 and L28(i, 8) == 0 and L28(i, 9) == 0 and 0 <= L28(i, 1) for i in range(nn28))) and (all(L33(i, 7) == 0 and 0 <= L33(i, 1) for i in range(nn33)) and grid6(0) <= 0 and 0 <= sum(L33(j, 0) if L33(j, 1) == 0 else min(0, L33(j, 0) * exp(-L33(j, 1) * grid6(586))) for j in range(nn33)) and all(0 <= pgrid6(grid6(i), grid6(i + 1) - grid6(i)) for i in range(586))) and (all(L37(i, 7) == 0 and 0 <= L37(i, 1) for i in range(nn37)) and grid7(0) <= 0 and 0 <= sum(L37(j, 0) if L37(j, 1) == 0 else min(0, L37(j, 0) * exp(-L37(j, 1) * grid7(219))) for j in range(nn37)) and all(0 <= pgrid7(grid7(i), grid7(i + 1) - grid7(i)) for i in range(219))) and (0 < 1)
assert (all(0 < L43(i, 3) for i in range(nn43))) and (all(0 < L48(i, 3) for i in range(nn48))) and (all(0 < L51(i, 3) for i in range(nn51))) and (all(L58(i, 7) == 0 and 0 <= L58(i, 1) for i in range(nn58)) and grid8(0) <= 0 and 0 <= sum(L58(j, 0) if L58(j, 1) == 0 else min(0, L58(j, 0) * exp(-L58(j, 1) * grid8(489))) for j in range(nn58)) and all(0 <= pgrid8(grid8(i), grid8(i + 1) - grid8(i)) for i in range(489))) and (all(L59(i, 2) == 0 and L59(i, 3) == 0 and L59(i, 4) == 0 and L59(i, 5) == 0 and L59(i, 6) == 0 and L59(i, 8) == 0 and L59(i, 9) == 0 and 0 < L59(i, 1) for i in range(nn59))) and (sqrt((gI(1) ** 1 * sum(L59(i, 0) * (I1(L59(i, 1) + L59(i, 1), L59(i, 7) + L59(i, 7)) * L59(i, 0) + 2 * sum(I1(L59(i, 1) + L59(l, 1), L59(i, 7) + L59(l, 7)) * L59(l, 0) for l in range(i))) for i in range(nn59)))) <= 0.1252) and (all(L68(i, 3) == 0 and L68(i, 5) == 0 and L68(i, 6) == 0 and L68(i, 9) == 0 and 0 < L68(i, 2) and 0 < L68(i, 1) - L68(i, 4) * (L68(i, 4) / L68(i, 2)) for i in range(nn68))) and (all(L61(i, 3) == 0 and L61(i, 5) == 0 and L61(i, 6) == 0 and L61(i, 9) == 0 and 0 < L61(i, 2) and 0 < L61(i, 1) - L61(i, 4) * (L61(i, 4) / L61(i, 2)) for i in range(nn61))) and (all(L72(i, 3) == 0 and L72(i, 5) == 0 and L72(i, 6) == 0 and L72(i, 9) == 0 and 0 < L72(i, 2) and 0 < L72(i, 1) - L72(i, 4) * (L72(i, 4) / L72(i, 2)) for i in range(nn72))) and (all(L73(i, 3) == 0 and L73(i, 5) == 0 and L73(i, 6) == 0 and L73(i, 9) == 0 and 0 < L73(i, 2) and 0 < L73(i, 1) - L73(i, 4) * (L73(i, 4) / L73(i, 2)) for i in range(nn73))) and (0 < 1)
assert (sqrt(1.001 * ((gI(1) ** 2 * sum(L72(i, 0) * sum(I2(L72(i, 1) + L5(l, 1), L72(i, 2) + L5(l, 2), L72(i, 4) + L5(l, 4), L72(i, 7) + L5(l, 7), L72(i, 8) + L5(l, 8)) * L5(l, 0) for l in range(nn5)) for i in range(nn72))) - 2 * (gI(1) ** 2 * sum(L72(i, 0) * sum(R2(1, Rn(1), L72(i, 1) + L61(l, 1), L72(i, 2) + L61(l, 2), L72(i, 4) + L61(l, 4), L72(i, 7) + L61(l, 7), L72(i, 8) + L61(l, 8)) * L61(l, 0) for l in range(nn61)) for i in range(nn72))) + (gI(1) ** 2 * sum(L73(i, 0) * sum(R2(2, Rn(1), L73(i, 1) + L61(l, 1), L73(i, 2) + L61(l, 2), L73(i, 4) + L61(l, 4), L73(i, 7) + L61(l, 7), L73(i, 8)  … (3367 more characters)
# Left out here: 2 repetitive lines.

assert (all(L97(i, 3) == 0 and L97(i, 5) == 0 and L97(i, 6) == 0 and L97(i, 9) == 0 and 0 < L97(i, 2) and 0 < L97(i, 1) - L97(i, 4) * (L97(i, 4) / L97(i, 2)) for i in range(nn97))) and (all(L98(i, 3) == 0 and L98(i, 5) == 0 and L98(i, 6) == 0 and L98(i, 9) == 0 and 0 < L98(i, 2) and 0 < L98(i, 1) - L98(i, 4) * (L98(i, 4) / L98(i, 2)) for i in range(nn98))) and (all(L101(i, 3) == 0 and L101(i, 5) == 0 and L101(i, 6) == 0 and L101(i, 9) == 0 and 0 < L101(i, 2) and 0 < L101(i, 1) - L101(i, 4) * (L101(i, 4) / L101(i, 2)) for i in range(nn101))) and (all(0 < L128(i, 1) for i in range(nn128))) and (all(all(0 < L130(j, i, 1) for i in range(nn130)) for j in range(kM(4)))) and (all(L128(i, 3) == 0 and L128(i, 5) == 0 and L128(i, 6) == 0 and L128(i, 9) == 0 and 0 < L128(i, 2) and 0 < L128(i, 1) - L128(i, 4) * (L128(i, 4) / L128(i, 2)) for i in range(nn128))) and (all(all(L129(j, i, 3) == 0 and L129(j, i, 5) == 0 and L129(j, i, 6) == 0 and L129(j, i, 9) == 0 and 0 < L129(j, i, 2) and 0 < L129(j, i, 1) - L129(j, i, 4) * (L129(j, i, 4) / L129(j, i, 2)) for i in range(nn129)) for j in range(kM(4)))) and (all(all(L132(j, i, 3) == 0 and L132(j, i, 5) == 0 and L132(j, i, 6) == 0 and L132(j, i, 9) == 0 and 0 < L132(j, i, 2) and 0 < L132(j, i, 1) - L132(j, i, 4) * (L132(j, i, 4) / L132(j, i, 2)) for i in range(nn132)) for j in range(kM(4)))) and (sqrt(kZ(4) * (gI(1) ** 2 * sum(L128(i, 0) * (I2(L128(i, 1) + L128(i, 1), L128(i, 2) + L128(i, 2), L128(i, 4) + L128(i, 4), L128(i, 7) + L128(i, 7), L128(i, 8) + L128(i, 8)) * L128(i, 0) + 2 * sum(I2(L128(i, 1) + L128(l, 1), L128(i, 2) + L128(l, 2), L128(i, 4) + L128(l, 4), L128(i, 7) + L128(l, 7), L128(i, 8) + L128(l, 8)) * L128(l, 0) for l in range(i))) for i in range(nn128))) + sum(kW(4, j) * (gI(1) ** 2 * sum(L132(j, i, 0) * (I2(L132(j, i, 1) + L132(j, i, 1), L132(j, i, 2) + L132(j, i, 2), L132(j, i, 4) + L132(j, i, 4), L132(j, i, 7) + L132(j, i, 7), L132(j, i, 8) + L132(j, i, 8)) * L132(j, i, 0) + 2 * sum(I2(L132(j, i, 1) + L132(j, l, 1), L132(j, i, 2) + L132(j, l, 2), L132(j, i, 4) + L132(j, l, 4), L132(j, i, 7) + L132(j, l, 7), L132(j, i, 8) + L132(j, l, 8)) * L132(j, l, 0) for l in range(i))) for i in range(nn132))) for j in range(kM(4)))) <= 0.000493) and (all(L119(i, 3) == 0 and L119(i, 5) == 0 and L119(i, 6) == 0 and L119(i, 9) == 0 and 0 < L119(i, 2) and 0 < L119(i, 1) - L119(i, 4) * (L119(i, 4) / L119(i, 2)) for i in range(nn119))) and (0 < 1)
# Left out here: 18 repetitive lines.

assert (nn472 == nn399 and all(L472(i, k + 1) == L399(i, k + 1) for i in range(nn472) for k in range(9))) and (nn473 == nn409 and all(L473(i, k + 1) == L409(i, k + 1) for i in range(nn473) for k in range(9))) and (nn474 == nn410 and all(L474(i, k + 1) == L410(i, k + 1) for i in range(nn474) for k in range(9))) and (nn475 == nn420 and all(L475(i, k + 1) == L420(i, k + 1) for i in range(nn475) for k in range(9))) and (nn476 == nn421 and all(L476(i, k + 1) == L421(i, k + 1) for i in range(nn476) for k in range(9))) and (nn477 == nn431 and all(L477(i, k + 1) == L431(i, k + 1) for i in range(nn477) for k in range(9))) and (nn478 == nn432 and all(L478(i, k + 1) == L432(i, k + 1) for i in range(nn478) for k in range(9))) and (nn479 == nn446 and all(L479(i, k + 1) == L446(i, k + 1) for i in range(nn479) for k in range(9))) and (nn480 == nn447 and all(L480(i, k + 1) == L447(i, k + 1) for i in range(nn480) for k in range(9))) and (nn481 == nn455 and all(L481(i, k + 1) == L455(i, k + 1) for i in range(nn481) for k in range(9))) and (0 < 1)
# Left out here: 2 repetitive lines.

assert (all(L467(i, 3) == 0 and L467(i, 5) == 0 and L467(i, 6) == 0 and L467(i, 9) == 0 and 0 < L467(i, 2) and 0 < L467(i, 1) - L467(i, 4) * (L467(i, 4) / L467(i, 2)) for i in range(nn467))) and (sqrt((gI(1) ** 2 * sum(L256(i, 0) * (I2(L256(i, 1) + L256(i, 1), L256(i, 2) + L256(i, 2), L256(i, 4) + L256(i, 4), L256(i, 7) + L256(i, 7), L256(i, 8) + L256(i, 8)) * L256(i, 0) + 2 * sum(I2(L256(i, 1) + L256(l, 1), L256(i, 2) + L256(l, 2), L256(i, 4) + L256(l, 4), L256(i, 7) + L256(l, 7), L256(i, 8) + L256(l, 8)) * L256(l, 0) for l in range(i))) for i in range(nn256)))) <= 1.005) and ((gI(1) ** 2 * sum(L496(i, 0) * sum(I2(L496(i, 1) + L256(l, 1), L496(i, 2) + L256(l, 2), L496(i, 4) + L256(l, 4), L496(i, 7) + L256(l, 7), L496(i, 8) + L256(l, 8)) * L256(l, 0) for l in range(nn256)) for i in range(nn496))) + 0.0000001 * real(3.7) ** 2 <= 1.5927) and (all(0 < L519(i, 3) for i in range(nn519))) and (all(L520(i, 2) == 0 and L520(i, 3) == 0 and L520(i, 4) == 0 and L520(i, 5) == 0 and L520(i, 6) == 0 and L520(i, 8) == 0 and L520(i, 9) == 0 and 0 < L520(i, 1) for i in range(nn520))) and (sqrt((gI(1) ** 1 * sum(L520(i, 0) * (I1(L520(i, 1) + L520(i, 1), L520(i, 7) + L520(i, 7)) * L520(i, 0) + 2 * sum(I1(L520(i, 1) + L520(l, 1), L520(i, 7) + L520(l, 7)) * L520(l, 0) for l in range(i))) for i in range(nn520)))) <= 0.0000316) and (sqrt((gI(1) ** 2 * sum(L467(i, 0) * (I2(L467(i, 1) + L467(i, 1), L467(i, 2) + L467(i, 2), L467(i, 4) + L467(i, 4), L467(i, 7) + L467(i, 7), L467(i, 8) + L467(i, 8)) * L467(i, 0) + 2 * sum(I2(L467(i, 1) + L467(l, 1), L467(i, 2) + L467(l, 2), L467(i, 4) + L467(l, 4), L467(i, 7) + L467(l, 7), L467(i, 8) + L467(l, 8)) * L467(l, 0) for l in range(i))) for i in range(nn467)))) <= 0.1119) and (all(0 < L523(i, 3) for i in range(nn523))) and (all(L524(i, 2) == 0 and L524(i, 3) == 0 and L524(i, 4) == 0 and L524(i, 5) == 0 and L524(i, 6) == 0 and L524(i, 8) == 0 and L524(i, 9) == 0 and 0 < L524(i, 1) for i in range(nn524))) and (sqrt((gI(1) ** 1 * sum(L524(i, 0) * (I1(L524(i, 1) + L524(i, 1), L524(i, 7) + L524(i, 7)) * L524(i, 0) + 2 * sum(I1(L524(i, 1) + L524(l, 1), L524(i, 7) + L524(l, 7)) * L524(l, 0) for l in range(i))) for i in range(nn524)))) <= 0.00225) and (0 < 1)
# Left out here: 4 repetitive lines.

assert (0.009999 <= cP(0, 3) and 0.1399 <= cP(1, 3) and 0.9499 <= oP(3) and 0.1199 <= oP(4) and 1.899 <= oP(5) and (-24.1524) <= oP(6)) and (kC(4) <= 0.16 and kC(5) <= 0.04 and kC(6) <= 9 and kC(7) <= 9 and kM(7) == 3) and (0 < 1)
```

## Proof

Comments that start with `-->` or `/->` are Lean's own output: what is new in the first goal and its hypotheses before the next tactic, apart from very long entries. In them, … is a subterm that hasn't changed since that goal or hypothesis was last shown.

```lean
set_option maxHeartbeats 3200000
noncomputable section
open Real Finset
open scoped ContDiff

lemma icongr {α : Type} [MeasurableSpace α] {μ : Measure α} {f g : α → ℝ} (h : ∀ x, f x = g x) : ∫ x, f x ∂μ = ∫ x, g x ∂μ := by simp only [h]
abbrev SM (X : Type) [NormedAddCommGroup X] [NormedSpace ℝ X] := SchwartzMap X ℝ

section Base
variable {X Y Z : Type} [NormedAddCommGroup X] [NormedSpace ℝ X] [FiniteDimensional ℝ X]
  [NormedAddCommGroup Y] [NormedSpace ℝ Y] [FiniteDimensional ℝ Y]
  [NormedAddCommGroup Z] [NormedSpace ℝ Z] [FiniteDimensional ℝ Z]

def Rapid (f : X → ℝ) : Prop := ∀ k : ℕ, ∃ C, ∀ x, (1 + ‖x‖) ^ k * |f x| ≤ C

lemma sm_rapid (f : SM X) : Rapid f := fun k =>
  ⟨_, fun x => by
    --> ⊢ (1 + ‖x‖) ^ k * |f x| ≤ ?m.28 k
    have := SchwartzMap.one_add_le_sup_seminorm_apply (𝕜 := ℝ) (m := (k, 0)) (k := k) (n := 0) le_rfl le_rfl f x
    --> this : (1 + ‖x‖) ^ k * ‖iteratedFDeriv ℝ 0 (⇑f) x‖ ≤ 2 ^ (k, 0).1 * ((Iic (k, 0)).sup fun m => SchwartzMap.seminorm ℝ m.1 m.2) f
    rwa [norm_iteratedFDeriv_zero] at this⟩

lemma sm_coind {ι : Type} (F : ι → X → ℝ) (hd : ∀ i, Differentiable ℝ (F i)) (hr : ∀ i, Rapid (F i))
    (hs : ∀ i v, ∃ j k, ∀ x, fderiv ℝ (F i) x v = F j x + F k x) (i : ι) : ∃ G : SM X, ∀ x, G x = F i x := by
  have hc : ∀ n : ℕ, ∀ i, ContDiff ℝ n (F i) := by
    intro n
    --> n : ℕ  ⊢ ∀ (i : ι), ContDiff ℝ (↑n) (F i)
    induction n with
    --> ⊢ ∀ (i : ι), ContDiff ℝ (↑0) (F i)
    | zero => exact fun i => contDiff_zero.2 (hd i).continuous
    | succ n ih =>
      --> ih : ∀ (i : ι), ContDiff ℝ (↑n) (F i)  ⊢ ∀ (i : ι), ContDiff ℝ (↑(n + 1)) (F i)
      intro i
      rw [Nat.cast_succ, contDiff_succ_iff_fderiv_apply]
      --> ⊢ Differentiable ℝ (F i) ∧ (↑n = ω → AnalyticOnNhd ℝ (F i) Set.univ) ∧ ∀ (y : X), ContDiff ℝ ↑n fun x => (fderiv ℝ (F i) x) y
      refine ⟨hd i, by simp, fun v => ?_⟩
      --> v : X  ⊢ ContDiff ℝ ↑n fun x => (fderiv ℝ (F i) x) v
      obtain ⟨j, k, h⟩ := hs i v
      --> j k : ι;  h : ∀ (x : X), (fderiv ℝ (F i) x) v = F j x + F k x
      simp only [h]; /-> ⊢ ContDiff ℝ ↑n fun x => F j x + F k x -/ exact (ih j).add (ih k)
  have hb : ∀ k n : ℕ, ∀ i, ∃ C, ∀ x, ‖x‖ ^ k * ‖iteratedFDeriv ℝ n (F i) x‖ ≤ C := by
    intro k n
    --> k n : ℕ  ⊢ ∀ (i : ι), ∃ C, ∀ (x : X), ‖x‖ ^ k * ‖iteratedFDeriv ℝ n (F i) x‖ ≤ C
    induction n with
    | zero =>
      --> ⊢ ∀ (i : ι), ∃ C, ∀ (x : X), ‖x‖ ^ k * ‖iteratedFDeriv ℝ 0 (F i) x‖ ≤ C
      intro i
      obtain ⟨C, h⟩ := hr i k
      --> C : ℝ;  h : ∀ (x : X), (1 + ‖x‖) ^ k * |F i x| ≤ C
      refine ⟨C, fun x => le_trans ?_ (h x)⟩
      --> x : X  ⊢ ‖x‖ ^ k * ‖iteratedFDeriv ℝ 0 (F i) x‖ ≤ (1 + ‖x‖) ^ k * |F i x|
      rw [norm_iteratedFDeriv_zero, Real.norm_eq_abs]; gcongr; /-> ⊢ ‖x‖ ≤ 1 + ‖x‖ -/ linarith
    | succ n ih =>
      --> ih : ∀ (i : ι), ∃ C, ∀ (x : X), ‖x‖ ^ k * ‖iteratedFDeriv ℝ n (F i) x‖ ≤ C
      --> ⊢ ∀ (i : ι), ∃ C, ∀ (x : X), ‖x‖ ^ k * ‖iteratedFDeriv ℝ (n + 1) (F i) x‖ ≤ C
      intro i
      choose C hC using ih
      --> C : ι → ℝ;  hC : ∀ (i : ι) (x : X), ‖x‖ ^ k * ‖iteratedFDeriv ℝ n (F i) x‖ ≤ C i
      choose j l h using hs i
      --> j l : X → ι;  h : ∀ (v x : X), (fderiv ℝ (F i) x) v = F (j v) x + F (l v) x
      let b := Module.finBasis ℝ X
      let L : Fin _ → ℝ →L[ℝ] X →L[ℝ] ℝ := fun a => ContinuousLinearMap.toSpanSingleton ℝ (b.coord a).toContinuousLinearMap
      have e : fderiv ℝ (F i) = fun x => ∑ a, (L a ∘ (F (j (b a)) + F (l (b a)))) x := by
        ext x v
        --> x v : X  ⊢ (fderiv ℝ (F i) x) v = (∑ a, (⇑(L a) ∘ (F (j (b a)) + F (l (b a)))) x) v
        conv_lhs => rw [← b.sum_repr v]
        --> ⊢ (fderiv ℝ (F i) x) (∑ i, (b.repr v) i • b i) = (∑ a, (⇑(L a) ∘ (F (j (b a)) + F (l (b a)))) x) v
        rw [map_sum]
        --> ⊢ ∑ x_1, (fderiv ℝ (F i) x) ((b.repr v) x_1 • b x_1) = (∑ a, (⇑(L a) ∘ (F (j (b a)) + F (l (b a)))) x) v
        simp only [map_smul]
        --> ⊢ ∑ x_1, (b.repr v) x_1 • (fderiv ℝ (F i) x) (b x_1) = (∑ a, (⇑(L a) ∘ (F (j (b a)) + F (l (b a)))) x) v
        simp [L, h, mul_comm, mul_add]
      refine ⟨∑ a, ‖L a‖ * (C (j (b a)) + C (l (b a))), fun x => ?_⟩
      --> x : X  ⊢ ‖x‖ ^ k * ‖iteratedFDeriv ℝ (n + 1) (F i) x‖ ≤ ∑ a, ‖L a‖ * (C (j (b a)) + C (l (b a)))
      have c2 : ∀ a, ContDiff ℝ n (F (j (b a)) + F (l (b a))) := fun a => (hc n (j (b a))).add (hc n (l (b a)))
      rw [← norm_iteratedFDeriv_fderiv, e, iteratedFDeriv_sum (fun a _ => (L a).contDiff.comp (c2 a)), Finset.sum_apply]
      --> ⊢ ‖x‖ ^ k * ‖∑ c, iteratedFDeriv ℝ n (⇑(L c) ∘ (F (j (b c)) + F (l (b c)))) x‖ ≤ …
      refine (mul_le_mul_of_nonneg_left (norm_sum_le _ _) (by positivity)).trans ?_
      --> ⊢ ‖x‖ ^ k * ∑ i, ‖iteratedFDeriv ℝ n (⇑(L i) ∘ (F (j (b i)) + F (l (b i)))) x‖ ≤ …
      rw [mul_sum]
      --> ⊢ ∑ i, ‖x‖ ^ k * … ≤ …
      refine sum_le_sum fun a _ => ?_
      --> a : Fin (Module.finrank ℝ X);  x✝ : a ∈ univ
      --> ⊢ ‖x‖ ^ k * ‖iteratedFDeriv ℝ n (⇑(L a) ∘ (F (j (b a)) + F (l (b a)))) x‖ ≤ ‖L a‖ * (C (j (b a)) + C (l (b a)))
      have h1 := (L a).norm_iteratedFDeriv_comp_left (f := F (j (b a)) + F (l (b a))) (x := x) (n := n) (c2 a).contDiffAt le_rfl
      --> h1 : ‖iteratedFDeriv ℝ n (⇑(L a) ∘ (F (j (b a)) + F (l (b a)))) x‖ ≤ ‖L a‖ * ‖iteratedFDeriv ℝ n (F (j (b a)) + F (l (b a))) x‖
      rw [iteratedFDeriv_add_apply (hc n _).contDiffAt (hc n _).contDiffAt] at h1
      --> h1 : … ≤ ‖L a‖ * ‖iteratedFDeriv ℝ n (F (j (b a))) x + iteratedFDeriv ℝ n (F (l (b a))) x‖
      refine (mul_le_mul_of_nonneg_left h1 (by positivity)).trans ?_
      --> ⊢ ‖x‖ ^ k * (‖L a‖ * ‖iteratedFDeriv ℝ n (F (j (b a))) x + iteratedFDeriv ℝ n (F (l (b a))) x‖) ≤ ‖L a‖ * (C (j (b a)) + C (l (b a)))
      rw [mul_left_comm]
      --> ⊢ ‖L a‖ * (‖x‖ ^ k * …) ≤ ‖L a‖ * (C (j (b a)) + C (l (b a)))
      gcongr
      --> ⊢ ‖x‖ ^ k * … ≤ C (j (b a)) + C (l (b a))
      refine (mul_le_mul_of_nonneg_left (norm_add_le _ _) (by positivity)).trans ?_
      --> ⊢ ‖x‖ ^ k * (‖iteratedFDeriv ℝ n (F (j (b a))) x‖ + ‖iteratedFDeriv ℝ n (F (l (b a))) x‖) ≤ C (j (b a)) + C (l (b a))
      linarith [hC (j (b a)) x, hC (l (b a)) x]
  exact ⟨⟨F i, contDiff_infty.2 fun n => hc n i, fun k n => hb k n i⟩, fun _ => rfl⟩

def dd (v : X) : SM X →ₗ[ℝ] SM X := (LineDeriv.lineDerivOpCLM ℝ (SM X) v).toLinearMap
lemma dd_apply (v : X) (f : SM X) (x : X) : dd v f x = fderiv ℝ f x v := rfl
lemma dd_line (v : X) (f : SM X) (x : X) (t : ℝ) : HasDerivAt (fun t : ℝ => f (x + t • v)) (dd v f (x + t • v)) t := by
  have := f.differentiableAt.hasFDerivAt.comp_hasDerivAt t (((hasDerivAt_id t).smul_const v).const_add x)
  --> this : HasDerivAt (⇑f ∘ fun x_1 => x + id x_1 • v) ((fderiv ℝ (⇑f) (x + id t • v)) (1 • v)) t
  simpa [dd_apply, Function.comp_def] using this
lemma dd_line0 (v : X) (f : SM X) (x : X) : HasDerivAt (fun t : ℝ => f (x + t • v)) (dd v f x) 0 := by
  simpa using dd_line v f x 0
lemma dd_eq {v : X} {f : SM X} {x : X} {g : ℝ → ℝ} {d : ℝ} (h : HasDerivAt g d 0) (e : ∀ t : ℝ, f (x + t • v) = g t) : dd v f x = d :=
  (dd_line0 v f x).unique (by simpa only [e] using h)
@[simp] lemma dd_zero (f : SM X) : dd 0 f = 0 := by ext; /-> x✝ : X  ⊢ ((dd 0) f) x✝ = 0 x✝ -/ simp [dd_apply]

lemma ten_ex (f : SM X) (g : SM Y) : ∃ G : SM (X × Y), ∀ x, G x = f x.1 * g x.2 := by
  have hD := fun (i : SM X × SM Y) (x : X × Y) =>
    (i.1.differentiableAt.hasFDerivAt.comp x (hasFDerivAt_fst (𝕜 := ℝ) (p := x))).fun_mul (i.2.differentiableAt.hasFDerivAt.comp x (hasFDerivAt_snd (𝕜 := ℝ) (p := x)))
  --> hD : ∀ (i : SM X × SM Y) (x : X × Y), HasFDerivAt (fun i_1 => (⇑i.1 ∘ Prod.fst) i_1 * (⇑i.2 ∘ Prod.snd) i_1) ((⇑i.1 ∘ Prod.fst) x • fderiv ℝ (⇑i.2) x.2 ∘SL ContinuousLinearMap.snd ℝ X Y + (⇑i.2 ∘ Prod.snd) x • fderiv ℝ (⇑i.1) x.1 ∘SL ContinuousLinearMap.fst ℝ X Y) x
  simp only [Function.comp_def] at hD
  --> hD : ∀ (i : SM X × SM Y) (x : X × Y), HasFDerivAt (fun i_1 => i.1 i_1.1 * i.2 i_1.2) (i.1 x.1 • … + i.2 x.2 • …) x
  refine sm_coind (fun (i : SM X × SM Y) x => i.1 x.1 * i.2 x.2) (fun i x => (hD i x).differentiableAt) ?_ ?_ (f, g)
  --> ⊢ ∀ (i : SM X × SM Y), Rapid fun x => i.1 x.1 * i.2 x.2
  · intro i k
    --> i : SM X × SM Y;  k : ℕ  ⊢ ∃ C, ∀ (x : X × Y), (1 + ‖x‖) ^ k * |(fun x => i.1 x.1 * i.2 x.2) x| ≤ C
    obtain ⟨C, h⟩ := sm_rapid i.1 k
    --> C : ℝ;  h : ∀ (x : X), (1 + ‖x‖) ^ k * |i.1 x| ≤ C
    obtain ⟨D, h'⟩ := sm_rapid i.2 k
    --> D : ℝ;  h' : ∀ (x : Y), (1 + ‖x‖) ^ k * |i.2 x| ≤ D
    refine ⟨C * D, fun x => le_trans ?_ (mul_le_mul (h x.1) (h' x.2) (by positivity) (le_trans (by positivity) (h 0)))⟩
    --> x : X × Y
    --> ⊢ (1 + ‖x‖) ^ k * |(fun x => i.1 x.1 * i.2 x.2) x| ≤ (1 + ‖x.1‖) ^ k * |i.1 x.1| * ((1 + ‖x.2‖) ^ k * |i.2 x.2|)
    rw [mul_mul_mul_comm, ← mul_pow, ← abs_mul]
    --> ⊢ (1 + ‖x‖) ^ k * |(fun x => i.1 x.1 * i.2 x.2) x| ≤ ((1 + ‖x.1‖) * (1 + ‖x.2‖)) ^ k * |i.1 x.1 * i.2 x.2|
    gcongr
    --> ⊢ 1 + ‖x‖ ≤ (1 + ‖x.1‖) * (1 + ‖x.2‖)
    have := norm_nonneg x.1; have := norm_nonneg x.2
    --> this✝ : 0 ≤ ‖x.1‖;  this : 0 ≤ ‖x.2‖
    have : ‖x‖ ≤ ‖x.1‖ + ‖x.2‖ := by rw [Prod.norm_def]; /-> ⊢ max ‖x.1‖ ‖x.2‖ ≤ ‖x.1‖ + ‖x.2‖ -/ apply max_le <;> linarith
    nlinarith
  --> ⊢ ∀ (i : SM X × SM Y) (v : X × Y), ∃ j k, ∀ (x : X × Y), (fderiv ℝ (fun x => i.1 x.1 * i.2 x.2) x) v = j.1 x.1 * j.2 x.2 + k.1 x.1 * k.2 x.2
  · intro i v
    --> i : SM X × SM Y;  v : X × Y
    refine ⟨(i.1, dd v.2 i.2), (dd v.1 i.1, i.2), fun x => ?_⟩
    --> x : X × Y
    --> ⊢ … = (i.1, (dd v.2) i.2).1 x.1 * (i.1, (dd v.2) i.2).2 x.2 + ((dd v.1) i.1, i.2).1 x.1 * ((dd v.1) i.1, i.2).2 x.2
    rw [(hD i x).fderiv]; /-> ⊢ (i.1 x.1 • fderiv ℝ (⇑i.2) x.2 ∘SL ContinuousLinearMap.snd ℝ X Y + i.2 x.2 • fderiv ℝ (⇑i.1) x.1 ∘SL ContinuousLinearMap.fst ℝ X Y) v = … -/ simp [dd_apply, mul_comm]

def ten (f : SM X) (g : SM Y) : SM (X × Y) := (ten_ex f g).choose
@[simp] lemma ten_apply (f : SM X) (g : SM Y) (x) : ten f g x = f x.1 * g x.2 := (ten_ex f g).choose_spec x

lemma cmp_ex (f : SM Y) (s : X → Y) (h1 : ∀ x y, s (x + y) = s x + s y) (h2 : ∀ (c : ℝ) x, s (c • x) = c • s x)
    (h3 : Function.Injective s) : ∃ G : SM X, ∀ x, G x = f (s x) := by
  let L : X →ₗ[ℝ] Y := ⟨⟨s, h1⟩, h2⟩
  obtain ⟨K, -, hK⟩ := L.exists_antilipschitzWith (LinearMap.ker_eq_bot.2 h3)
  --> K : NNReal;  hK : AntilipschitzWith K ⇑L
  exact ⟨SchwartzMap.compCLMOfAntilipschitz ℝ (g := s) L.toContinuousLinearMap.hasTemperateGrowth hK f, fun _ => rfl⟩

abbrev Tmp (m : X → ℝ) := Function.HasTemperateGrowth m
def ml (m : X → ℝ) : SM X →ₗ[ℝ] SM X := (SchwartzMap.smulLeftCLM ℝ m).toLinearMap
lemma ml_apply {m : X → ℝ} (h : Tmp m) (f : SM X) (x) : ml m f x = m x * f x :=
  SchwartzMap.smulLeftCLM_apply_apply h f x

variable [MeasureSpace X] [BorelSpace X] [(volume : Measure X).IsAddHaarMeasure]
  [MeasureSpace Y] [BorelSpace Y] [(volume : Measure Y).IsAddHaarMeasure]

instance haarProd : (volume : Measure (X × Y)).IsAddHaarMeasure := Measure.prod.instIsAddHaarMeasure _ _

lemma sm_dom {F : Type} [NormedAddCommGroup F] [NormedSpace ℝ F] (f : SchwartzMap (X × Y) F) (k : ℕ) :
    ∃ b : X → ℝ, Integrable b ∧ ∀ x y, (1 + ‖y‖) ^ k * ‖f (x, y)‖ ≤ b x := by
  obtain ⟨n, hn⟩ := Measure.HasTemperateGrowth.exists_integrable (μ := (volume : Measure X))
  --> n : ℕ;  hn : Integrable (fun x => (1 + ‖x‖) ^ (-↑n)) volume
  obtain ⟨C, hC⟩ : ∃ C, ∀ x, (1 + ‖x‖) ^ (n + k) * ‖f x‖ ≤ C := ⟨_, fun x => by
    --> x : X × Y  ⊢ (1 + ‖x‖) ^ (n + k) * ‖f x‖ ≤ ?m.126
    have := SchwartzMap.one_add_le_sup_seminorm_apply (𝕜 := ℝ) (m := (n + k, 0)) (k := n + k) (n := 0) le_rfl le_rfl f x
    --> this : (1 + ‖x‖) ^ (n + k) * ‖iteratedFDeriv ℝ 0 (⇑f) x‖ ≤ 2 ^ (n + k, 0).1 * ((Iic (n + k, 0)).sup fun m => SchwartzMap.seminorm ℝ m.1 m.2) f
    rwa [norm_iteratedFDeriv_zero] at this⟩
  refine ⟨_, hn.mul_const C, fun x y => ?_⟩
  --> x : X;  y : Y  ⊢ (1 + ‖y‖) ^ k * ‖f (x, y)‖ ≤ (1 + ‖x‖) ^ (-↑n) * C
  simp only [Real.rpow_neg (by positivity : 0 ≤ 1 + ‖x‖), Real.rpow_natCast]
  --> ⊢ (1 + ‖y‖) ^ k * ‖f (x, y)‖ ≤ ((1 + ‖x‖) ^ n)⁻¹ * C
  rw [le_inv_mul_iff₀ (by positivity)]
  --> ⊢ (1 + ‖x‖) ^ n * ((1 + ‖y‖) ^ k * ‖f (x, y)‖) ≤ C
  refine le_trans ?_ (hC (x, y))
  --> ⊢ (1 + ‖x‖) ^ n * ((1 + ‖y‖) ^ k * ‖f (x, y)‖) ≤ (1 + ‖(x, y)‖) ^ (n + k) * ‖f (x, y)‖
  rw [pow_add, mul_assoc]
  --> ⊢ (1 + ‖x‖) ^ n * ((1 + ‖y‖) ^ k * ‖f (x, y)‖) ≤ (1 + ‖(x, y)‖) ^ n * ((1 + ‖(x, y)‖) ^ k * ‖f (x, y)‖)
  gcongr
  --> ⊢ ‖x‖ ≤ ‖(x, y)‖
  · exact norm_fst_le (x, y)
  --> ⊢ ‖y‖ ≤ ‖(x, y)‖
  · exact norm_snd_le (x, y)

lemma sm_int_slice {F : Type} [NormedAddCommGroup F] [NormedSpace ℝ F] (f : SchwartzMap (X × Y) F) (y : Y) :
    Integrable fun x => f (x, y) := by
  obtain ⟨b, hb, h⟩ := sm_dom f 0
  --> b : X → ℝ;  hb : Integrable b volume;  h : ∀ (x : X) (y : Y), (1 + ‖y‖) ^ 0 * ‖f (x, y)‖ ≤ b x
  exact hb.mono' (Continuous.aestronglyMeasurable (by fun_prop)) (.of_forall fun x => by simpa using h x y)

lemma pint_deriv (f : SM (X × Y)) (y : Y) : DifferentiableAt ℝ (fun y => ∫ x, f (x, y)) y ∧
    ∀ v, fderiv ℝ (fun y => ∫ x, f (x, y)) y v = ∫ x, dd (0, v) f (x, y) := by
  let g : SchwartzMap (X × Y) (Y →L[ℝ] ℝ) := SchwartzMap.postcompCLM ((ContinuousLinearMap.compL ℝ Y (X × Y) ℝ).flip (ContinuousLinearMap.inr ℝ X Y)) (SchwartzMap.fderivCLM ℝ _ _ f)
  obtain ⟨b, hb, h⟩ := sm_dom g 0
  --> b : X → ℝ;  hb : Integrable b volume;  h : ∀ (x : X) (y : Y), (1 + ‖y‖) ^ 0 * ‖g (x, y)‖ ≤ b x
  have := hasFDerivAt_integral_of_dominated_of_fderiv_le (𝕜 := ℝ) (μ := volume) (F := fun y x => f (x, y)) (F' := fun y x => g (x, y)) (x₀ := y) Filter.univ_mem
    (.of_forall fun y => (sm_int_slice f y).1) (sm_int_slice f y) (sm_int_slice g y).1 (.of_forall fun x y _ => by simpa using h x y) hb
    (.of_forall fun x y _ => f.differentiableAt.hasFDerivAt.comp y (hasFDerivAt_prodMk_right x y))
  --> this : HasFDerivAt (fun x => ∫ (a : X), f (a, x)) (∫ (a : X), g (a, y)) y
  refine ⟨this.differentiableAt, fun v => ?_⟩
  --> v : Y
  rw [this.fderiv, ContinuousLinearMap.integral_apply (sm_int_slice g y)]; /-> ⊢ ∫ (x : X), (g (x, y)) v = ∫ (x : X), ((dd (0, v)) f) (x, y) -/ rfl

lemma pint_ex (f : SM (X × Y)) : ∃ G : SM Y, ∀ y, G y = ∫ x, f (x, y) := by
  refine sm_coind (fun (f : SM (X × Y)) y => ∫ x, f (x, y)) (fun f y => (pint_deriv f y).1) ?_ ?_ f
  --> ⊢ ∀ (i : SM (X × Y)), Rapid fun y => ∫ (x : X), i (x, y)
  · intro f k
    --> k : ℕ  ⊢ ∃ C, ∀ (x : Y), (1 + ‖x‖) ^ k * |(fun y => ∫ (x : X), f (x, y)) x| ≤ C
    obtain ⟨b, hb, h⟩ := sm_dom f k
    --> b : X → ℝ;  hb : Integrable b volume;  h : ∀ (x : X) (y : Y), (1 + ‖y‖) ^ k * ‖f (x, y)‖ ≤ b x
    refine ⟨∫ x, b x, fun y => ?_⟩
    --> y : Y  ⊢ (1 + ‖y‖) ^ k * |(fun y => ∫ (x : X), f (x, y)) y| ≤ ∫ (x : X), b x
    refine (mul_le_mul_of_nonneg_left abs_integral_le_integral_abs (by positivity)).trans ?_
    --> ⊢ (1 + ‖y‖) ^ k * ∫ (a : X), |f (a, y)| ≤ ∫ (x : X), b x
    rw [← integral_const_mul]
    --> ⊢ ∫ (a : X), (1 + ‖y‖) ^ k * |f (a, y)| ≤ ∫ (x : X), b x
    exact integral_mono ((sm_int_slice f y).abs.const_mul _) hb fun x => h x y
  --> ⊢ ∀ (i : SM (X × Y)) (v : Y), ∃ j k, ∀ (x : Y), (fderiv ℝ (fun y => ∫ (x : X), i (x, y)) x) v = (∫ (x_1 : X), j (x_1, x)) + ∫ (x_1 : X), k (x_1, x)
  · exact fun f v => ⟨dd (0, v) f, 0, fun y => by simp [(pint_deriv f y).2]⟩

def pint (f : SM (X × Y)) : SM Y := (pint_ex f).choose
lemma pint_apply (f : SM (X × Y)) (y) : pint f y = ∫ x, f (x, y) := (pint_ex f).choose_spec y
lemma dd_pint (f : SM (X × Y)) (v : Y) : dd v (pint f) = pint (dd (0, v) f) := by
  ext y; /-> y : Y  ⊢ ((dd v) (pint f)) y = (pint ((dd (0, v)) f)) y -/ rw [dd_apply, funext (pint_apply f), (pint_deriv f y).2, pint_apply]

lemma int_mul (f g : SM X) : Integrable fun x => f x * g x := by
  simpa [funext (ml_apply f.hasTemperateGrowth g)] using (ml f g).integrable (μ := volume)

def ip (f g : SM X) : ℝ := ∫ x, f x * g x
def nr (f : SM X) : ℝ := √(ip f f)
lemma ip_comm (f g : SM X) : ip f g = ip g f := by simp [ip, mul_comm]
@[simp] lemma ip_add (f g h : SM X) : ip f (g + h) = ip f g + ip f h := by
  simp [ip, mul_add, integral_add (int_mul f g) (int_mul f h)]
@[simp] lemma ip_smul (c : ℝ) (f g : SM X) : ip f (c • g) = c * ip f g := by
  simp [ip, ← integral_const_mul, mul_left_comm]
@[simp] lemma ip_zero (f : SM X) : ip f 0 = 0 := by simp [ip]
@[simp] lemma ip_neg (f g : SM X) : ip f (-g) = -ip f g := by simp [ip, integral_neg]
@[simp] lemma ip_sub (f g h : SM X) : ip f (g - h) = ip f g - ip f h := by simp [sub_eq_add_neg]
@[simp] lemma ip_sum {ι : Type} (s : Finset ι) (f : SM X) (g : ι → SM X) : ip f (∑ i ∈ s, g i) = ∑ i ∈ s, ip f (g i) := by
  classical
  induction s using Finset.induction_on <;> simp_all
@[simp] lemma add_ip (f g h : SM X) : ip (g + h) f = ip g f + ip h f := by simp [ip_comm _ f]
@[simp] lemma smul_ip (c : ℝ) (f g : SM X) : ip (c • g) f = c * ip g f := by simp [ip_comm _ f]
@[simp] lemma zero_ip (f : SM X) : ip 0 f = 0 := by simp [ip]
@[simp] lemma neg_ip (f g : SM X) : ip (-g) f = -ip g f := by simp [ip, integral_neg]
@[simp] lemma sub_ip (f g h : SM X) : ip (g - h) f = ip g f - ip h f := by simp [sub_eq_add_neg]
@[simp] lemma sum_ip {ι : Type} (s : Finset ι) (f : SM X) (g : ι → SM X) : ip (∑ i ∈ s, g i) f = ∑ i ∈ s, ip (g i) f := by
  rw [ip_comm, ip_sum]; /-> ⊢ ∑ i ∈ s, ip f (g i) = ∑ i ∈ s, ip (g i) f -/ exact sum_congr rfl fun _ _ => ip_comm _ _
lemma ip_nonneg (f : SM X) : 0 ≤ ip f f := integral_nonneg fun x => mul_self_nonneg _
lemma nr_nonneg (f : SM X) : 0 ≤ nr f := sqrt_nonneg _
lemma nr_sq (f : SM X) : nr f ^ 2 = ip f f := sq_sqrt (ip_nonneg f)
lemma cs_quad {a b c : ℝ} (h : ∀ t : ℝ, 0 ≤ a + 2 * t * b + t ^ 2 * c) : |b| ≤ √a * √c := …  -- left out, as it's much like another proof
lemma ip_cs (f g : SM X) : |ip f g| ≤ nr f * nr g := cs_quad fun t => by
  --> ⊢ 0 ≤ ip f f + 2 * t * ip f g + t ^ 2 * ip g g
  have := ip_nonneg (f + t • g); simp [ip_comm g f] at this; /-> this : 0 ≤ ip f f + t * ip f g + t * (ip f g + t * ip g g) -/ linarith
lemma nr_le {f : SM X} {a : ℝ} (h0 : 0 ≤ a) (h : ip f f ≤ a ^ 2) : nr f ≤ a := sqrt_le_iff.2 ⟨h0, h⟩
lemma nr_add (f g : SM X) : nr (f + g) ≤ nr f + nr g := nr_le (add_nonneg (nr_nonneg _) (nr_nonneg _)) (by
  --> ⊢ ip (f + g) (f + g) ≤ (nr f + nr g) ^ 2
  simp [ip_comm g f]; /-> ⊢ ip f f + ip f g + (ip f g + ip g g) ≤ (nr f + nr g) ^ 2 -/ linarith [nr_sq f, nr_sq g, (abs_le.1 (ip_cs f g)).2])
@[simp] lemma nr_neg (f : SM X) : nr (-f) = nr f := by simp [nr]
@[simp] lemma nr_zero : nr (0 : SM X) = 0 := by simp [nr]
lemma nr_sub (f g : SM X) : nr (f - g) ≤ nr f + nr g := by simpa [sub_eq_add_neg] using nr_add f (-g)
@[simp] lemma nr_smul (c : ℝ) (f : SM X) : nr (c • f) = |c| * nr f := by
  simp only [nr, ip_smul, smul_ip]; /-> ⊢ √(c * (c * ip f f)) = |c| * √(ip f f) -/ rw [← mul_assoc, sqrt_mul (mul_self_nonneg c), sqrt_mul_self_eq_abs]
lemma nr_sum {ι : Type} (s : Finset ι) (g : ι → SM X) : nr (∑ i ∈ s, g i) ≤ ∑ i ∈ s, nr (g i) :=
  le_sum_of_subadditive nr nr_zero.le nr_add s g
lemma ip_le {f g : SM X} {a b : ℝ} (h : nr f ≤ a) (h' : nr g ≤ b) : |ip f g| ≤ a * b :=
  (ip_cs f g).trans (mul_le_mul h h' (nr_nonneg _) ((nr_nonneg _).trans h))
lemma ip_dd (v : X) (f g : SM X) : ip f (dd v g) = -ip (dd v f) g :=
  SchwartzMap.integral_mul_lineDerivOp_right_eq_neg_left f g v
lemma ip_ml {m : X → ℝ} (h : Tmp m) (f g : SM X) : ip f (ml m g) = ip (ml m f) g := by
  simp only [ip, ml_apply h]; refine icongr fun _ => ?_; /-> x✝ : X  ⊢ f x✝ * (m x✝ * g x✝) = m x✝ * f x✝ * g x✝ -/ ring
lemma ip_mono {f g f' g' : SM X} (h : ∀ x, f x * g x ≤ f' x * g' x) : ip f g ≤ ip f' g' :=
  integral_mono (int_mul _ _) (int_mul _ _) h
lemma ip_congr {f g f' g' : SM X} (h : ∀ x, f x * g x = f' x * g' x) : ip f g = ip f' g' := by simp only [ip, h]

lemma invol_int (s : X → X) (h1 : ∀ x y, s (x + y) = s x + s y) (h2 : ∀ (c : ℝ) x, s (c • x) = c • s x)
    (h3 : ∀ x, s (s x) = x) (F : X → ℝ) : ∫ x, F (s x) = ∫ x, F x := by
  let L : X →ₗ[ℝ] X := ⟨⟨s, h1⟩, h2⟩
  have e : L.det * L.det = 1 := by rw [← LinearMap.det_comp, show L ∘ₗ L = .id from LinearMap.ext h3, LinearMap.det_id]
  have hc : Continuous s := L.continuous_of_finiteDimensional
  have m : MeasurePreserving s volume volume := ⟨hc.measurable, by
    --> ⊢ Measure.map s volume = volume
    have := Measure.map_linearMap_addHaar_eq_smul_addHaar volume (f := L) (left_ne_zero_of_mul_eq_one e)
    --> this : Measure.map (⇑L) volume = ENNReal.ofReal |(LinearMap.det L)⁻¹| • volume
    refine this.trans ?_
    --> ⊢ ENNReal.ofReal |(LinearMap.det L)⁻¹| • volume = volume
    rcases mul_self_eq_one_iff.1 e with h | h <;> simp [h]⟩
  exact m.integral_comp (Homeomorph.measurableEmbedding ⟨⟨s, s, h3, h3⟩, hc, hc⟩) F
end Base

abbrev Cf (n : ℕ) := Fin n → Space
instance haarCf (n : ℕ) : (volume : Measure (Cf n)).IsAddHaarMeasure := Measure.pi.isAddHaarMeasure _
instance haarSC (n : ℕ) : (volume : Measure (Space × Cf n)).IsAddHaarMeasure := Measure.prod.instIsAddHaarMeasure _ _
abbrev Orb := SM Space
abbrev Wf (n : ℕ) := SM (Cf n)
open Function (update)

section Ops
variable {n : ℕ}
lemma upd_add (i : Fin n) (x x' : Cf n) (y y' : Space) : update (x + x') i (y + y') = update x i y + update x' i y' := Function.update_add ..
lemma upd_smul (i : Fin n) (c : ℝ) (x : Cf n) (y : Space) : update (c • x) i (c • y) = c • update x i y := Function.update_smul ..
def sw (i : Fin n) (p : Space × Cf n) : Space × Cf n := (p.2 i, update p.2 i p.1)
lemma sw_add (i : Fin n) (x y) : sw i (x + y) = sw i x + sw i y := by simp [sw, upd_add]
lemma sw_smul (i : Fin n) (c : ℝ) (x) : sw i (c • x) = c • sw i x := by simp [sw, upd_smul]
lemma sw_sw (i : Fin n) (x) : sw i (sw i x) = x := by simp [sw]
lemma lift_ex (i : Fin n) (f : Orb) (u : Wf n) : ∃ G : SM (Space × Cf n), ∀ p, G p = f (p.2 i) * u (update p.2 i p.1) := by
  simpa [sw] using cmp_ex (ten f u) (sw i) (sw_add i) (sw_smul i) (Function.Involutive.injective (sw_sw i))
def lft (i : Fin n) (f : Orb) (u : Wf n) := (lift_ex i f u).choose
@[simp] lemma lft_apply (i : Fin n) (f : Orb) (u : Wf n) (p) : lft i f u p = f (p.2 i) * u (update p.2 i p.1) := (lift_ex i f u).choose_spec p
lemma tmp_at {m : Space → ℝ} (h : Tmp m) (i : Fin n) : Tmp fun x : Cf n => m (x i) :=
  h.comp (ContinuousLinearMap.proj (R := ℝ) (φ := fun _ : Fin n => Space) i).hasTemperateGrowth
def sl (i : Fin n) (x : Cf n) : Wf n →ₗ[ℝ] Orb :=
  (SchwartzMap.compCLMOfAntilipschitz ℝ (K := 1) (g := update x i) (by
    --> ⊢ Function.HasTemperateGrowth (update x i)
    have := (Function.HasTemperateGrowth.const (E := Space) (update x i 0)).add (ContinuousLinearMap.single ℝ (fun _ : Fin n => Space) i).hasTemperateGrowth
    --> this : Function.HasTemperateGrowth ((fun x_1 => update x i 0) + ⇑(ContinuousLinearMap.single ℝ (fun x => Space) i))
    refine Eq.subst (motive := fun g : Space → Cf n => Function.HasTemperateGrowth g) ?_ this
    --> ⊢ (fun x_1 => update x i 0) + ⇑(ContinuousLinearMap.single ℝ (fun x => Space) i) = update x i
    funext y j; by_cases h : j = i <;> simp [h]) (AntilipschitzWith.of_le_mul_dist fun a b => by
      --> ⊢ dist a b ≤ ↑1 * dist (update x i a) (update x i b)
      simpa using dist_le_pi_dist (update x i a) (update x i b) i)).toLinearMap
@[simp] lemma sl_apply (i : Fin n) (x : Cf n) (u : Wf n) (y) : sl i x u y = u (update x i y) := rfl
def kb0 (i : Fin n) (f g : Orb) (u : Wf n) : Wf n := pint (lft i f (ml (fun x => g (x i)) u))
lemma kb0_apply (i : Fin n) (f g : Orb) (u : Wf n) (x) : kb0 i f g u x = f (x i) * ip g (sl i x u) := by
  simp [kb0, pint_apply, ml_apply (tmp_at g.hasTemperateGrowth i), ip, integral_const_mul]
def kb (i : Fin n) (f g : Orb) : Wf n →ₗ[ℝ] Wf n where
  toFun := kb0 i f g
  map_add' u v := by ext; /-> x✝ : Cf n  ⊢ (kb0 i f g (u + v)) x✝ = (kb0 i f g u + kb0 i f g v) x✝ -/ simp [kb0_apply, mul_add]
  map_smul' c u := by ext; /-> x✝ : Cf n  ⊢ (kb0 i f g (c • u)) x✝ = ((RingHom.id ℝ) c • kb0 i f g u) x✝ -/ simp [kb0_apply, mul_left_comm]
lemma kb_apply (i : Fin n) (f g : Orb) (u : Wf n) (x) : kb i f g u x = f (x i) * ip g (sl i x u) := kb0_apply ..
lemma kb_apply' (i : Fin n) (f g : Orb) (u : Wf n) (x) : kb i f g u x = f (x i) * ∫ y, g y * u (update x i y) := kb0_apply ..
@[simp] lemma sl_upd (i : Fin n) (x : Cf n) (y) (u : Wf n) : sl i (update x i y) u = sl i x u := by ext; /-> ⊢ ((sl i (update x i y)) u) x✝ = ((sl i x) u) x✝ -/ simp
@[simp] lemma sl_kb (i : Fin n) (f g : Orb) (u : Wf n) (x) : sl i x (kb i f g u) = ip g (sl i x u) • f := by
  ext; /-> x✝ : Space  ⊢ ((sl i x) ((kb i f g) u)) x✝ = (ip g ((sl i x) u) • f) x✝ -/ simp [kb_apply, mul_comm]
lemma kb_kb (i : Fin n) (f g f' g' : Orb) (u : Wf n) : kb i f g (kb i f' g' u) = ip g f' • kb i f g' u := by
  ext; simp [kb_apply]; /-> x✝ : Cf n  ⊢ f (x✝ i) * (ip g' ((sl i x✝) u) * ip g f') = ip g f' * (f (x✝ i) * ip g' ((sl i x✝) u)) -/ ring
lemma lft_ip (i : Fin n) (f g : Orb) (u v : Wf n) : ip (lft i f u) (lft i g v) = ip f g * ip u v := by
  rw [ip, ← invol_int (sw i) (sw_add i) (sw_smul i) (sw_sw i), ip, ip, ← integral_prod_mul]
  --> ⊢ ∫ (x : Space × Cf n), (lft i f u) (sw i x) * (lft i g v) (sw i x) = ∫ (z : Space × Cf n), f z.1 * g z.1 * (u z.2 * v z.2) ∂volume.prod volume
  refine icongr fun p => ?_; simp [sw]; /-> p : Space × Cf n  ⊢ f p.1 * u p.2 * (g p.1 * v p.2) = f p.1 * g p.1 * (u p.2 * v p.2) -/ ring
lemma sl_int (i : Fin n) (f g : Orb) (u v : Wf n) : Integrable (fun x : Cf n => f (x i) * g (x i) * ip (sl i x u) (sl i x v)) ∧
    ∫ x : Cf n, f (x i) * g (x i) * ip (sl i x u) (sl i x v) = ip f g * ip u v := by
  have h := int_mul (lft i f u) (lft i g v)
  --> h : Integrable (fun x => (lft i f u) x * (lft i g v) x) volume
  have e : ∀ x : Cf n, f (x i) * g (x i) * ip (sl i x u) (sl i x v) = ∫ y, lft i f u (y, x) * lft i g v (y, x) := by
    intro x; rw [ip, ← integral_const_mul]; refine icongr fun _ => ?_; simp; /-> x : Cf n;  x✝ : Space  ⊢ f (x i) * g (x i) * (u (update x i x✝) * v (update x i x✝)) = f (x i) * u (update x i x✝) * (g (x i) * v (update x i x✝)) -/ ring
  simp only [e]
  --> ⊢ Integrable (fun x => ∫ (y : Space), (lft i f u) (y, x) * (lft i g v) (y, x)) volume ∧ ∫ (x : Cf n) (y : Space), (lft i f u) (y, x) * (lft i g v) (y, x) = ip f g * ip u v
  exact ⟨h.integral_prod_right, by rw [← lft_ip i]; /-> ⊢ ∫ (x : Cf n) (y : Space), (lft i f u) (y, x) * (lft i g v) (y, x) = ip (lft i f u) (lft i g v) -/ exact (integral_prod_symm _ h).symm⟩
lemma ip_kb (i : Fin n) (f g : Orb) (u v : Wf n) : ip u (kb i f g v) = ip (kb i g f u) v := by
  have e : ∀ (f g : Orb) (u v : Wf n), ip u (kb i f g v) = ip (ten g u) (lft i f v) := by
    intro f g u v
    refine Eq.trans ?_ (integral_prod_symm _ (int_mul (ten g u) (lft i f v))).symm
    --> ⊢ ip u ((kb i f g) v) = ∫ (y : Cf n) (x : Space), (ten g u) (x, y) * (lft i f v) (x, y)
    rw [ip]; refine icongr fun x => ?_; rw [kb_apply', ← integral_const_mul, ← integral_const_mul]; refine icongr fun _ => ?_; simp; /-> x : Cf n;  x✝ : Space  ⊢ u x * (f (x i) * (g x✝ * v (update x i x✝))) = g x✝ * u x * (f (x i) * v (update x i x✝)) -/ ring
  rw [ip_comm _ v, e, e, ip, ← invol_int (sw i) (sw_add i) (sw_smul i) (sw_sw i), ip]
  --> ⊢ ∫ (x : Space × Cf n), (ten g u) (sw i x) * (lft i f v) (sw i x) = ∫ (x : Space × Cf n), (ten f v) x * (lft i g u) x
  refine icongr fun p => ?_; simp [sw]; /-> p : Space × Cf n  ⊢ g (p.2 i) * u (update p.2 i p.1) * (f p.1 * v p.2) = f p.1 * v p.2 * (g (p.2 i) * u (update p.2 i p.1)) -/ ring
lemma kb_comm {i j : Fin n} (h : i ≠ j) (f g f' g' : Orb) (u : Wf n) : kb i f g (kb j f' g' u) = kb j f' g' (kb i f g u) := by
  ext x
  --> x : Cf n  ⊢ ((kb i f g) ((kb j f' g') u)) x = ((kb j f' g') ((kb i f g) u)) x
  simp only [kb_apply', Function.update_of_ne h, Function.update_of_ne h.symm, ← integral_const_mul]
  --> ⊢ ∫ (a : Space) (a_1 : Space), f (x i) * (g a * (f' (x j) * (g' a_1 * u (update (update x i a) j a_1)))) = ∫ (a : Space) (a_1 : Space), f' (x j) * (g' a * (f (x i) * (g a_1 * u (update (update x j a) i a_1))))
  rw [integral_integral_swap]
  --> ⊢ ∫ (y : Space) (x_1 : Space), f (x i) * (g x_1 * (f' (x j) * (g' y * u (update (update x i x_1) j y)))) = …
  · refine icongr fun _ => ?_; refine icongr fun _ => ?_; rw [Function.update_comm h]; /-> x✝¹ x✝ : Space  ⊢ f (x i) * (g x✝ * (f' (x j) * (g' x✝¹ * u (update (update x j x✝¹) i x✝)))) = f' (x j) * (g' x✝¹ * (f (x i) * (g x✝ * u (update (update x j x✝¹) i x✝)))) -/ ring
  --> ⊢ Integrable (Function.uncurry fun a a_1 => …) (volume.prod volume)
  · have := (((g.integrable (μ := volume)).mul_prod (g'.integrable (μ := volume))).bdd_mul (f := fun p : Space × Space => u (update (update x i p.1) j p.2))
      (Continuous.aestronglyMeasurable (by fun_prop)) (.of_forall fun p => u.norm_le_seminorm ℝ _)).const_mul (f (x i) * f' (x j))
    --> this : Integrable (fun x_1 => f (x i) * f' (x j) * (u (update (update x i x_1.1) j x_1.2) * (g x_1.1 * g' x_1.2))) (volume.prod volume)
    refine this.congr (.of_forall fun p => ?_); simp [Function.uncurry]; /-> p : Space × Space  ⊢ f (x i) * f' (x j) * (u (update (update x i p.1) j p.2) * (g p.1 * g' p.2)) = f (x i) * (g p.1 * (f' (x j) * (g' p.2 * u (update (update x i p.1) j p.2)))) -/ ring
def di (i : Fin n) (v : Space) : Wf n →ₗ[ℝ] Wf n := dd (Pi.single i v)
lemma add_single (i : Fin n) (x : Cf n) (t : ℝ) (v : Space) : x + t • (Pi.single i v : Cf n) = update x i (x i + t • v) := by
  funext j; /-> j : Fin n  ⊢ (x + t • Pi.single i v) j = update x i (x i + t • v) j -/ by_cases h : j = i <;> simp [h]
lemma di_apply (i : Fin n) (v : Space) (u : Wf n) (x) : di i v u x = dd v (sl i x u) (x i) :=
  dd_eq (dd_line0 _ _ _) fun t => by simp [add_single]
@[simp] lemma sl_di (i : Fin n) (v : Space) (u : Wf n) (x) : sl i x (di i v u) = dd v (sl i x u) := by ext; /-> ⊢ ((sl i x) ((di i v) u)) x✝ = ((dd v) ((sl i x) u)) x✝ -/ simp [di_apply]
lemma di_kb (i : Fin n) (v : Space) (f g : Orb) (u : Wf n) : di i v (kb i f g u) = kb i (dd v f) g u := by
  ext; /-> x✝ : Cf n  ⊢ ((di i v) ((kb i f g) u)) x✝ = ((kb i ((dd v) f) g) u) x✝ -/ simp [di_apply, kb_apply, mul_comm]
lemma di_kb_ne {i j : Fin n} (h : j ≠ i) (v : Space) (f g : Orb) (u : Wf n) : di j v (kb i f g u) = kb i f g (di j v u) := by
  show dd (Pi.single j v) (kb0 i f g u) = kb0 i f g (di j v u)
  rw [kb0, kb0, dd_pint]
  --> ⊢ pint ((dd (0, Pi.single j v)) (lft i f ((ml fun x => g (x i)) u))) = pint (lft i f ((ml fun x => g (x i)) ((di j v) u)))
  refine congrArg _ ?_
  --> ⊢ (dd (0, Pi.single j v)) (lft i f ((ml fun x => g (x i)) u)) = lft i f ((ml fun x => g (x i)) ((di j v) u))
  ext p
  --> p : Space × (Fin n → Space)
  --> ⊢ ((dd (0, Pi.single j v)) (lft i f ((ml fun x => g (x i)) u))) p = (lft i f …) p
  simp only [lft_apply, ml_apply (tmp_at g.hasTemperateGrowth i), Function.update_self]
  --> ⊢ … = f (p.2 i) * (g p.1 * ((di j v) u) (update p.2 i p.1))
  refine dd_eq (((dd_line0 (Pi.single j v : Cf n) u (update p.2 i p.1)).const_mul (g p.1)).const_mul (f (p.2 i))) fun t => ?_
  --> t : ℝ
  --> ⊢ (lft i f ((ml fun x => g (x i)) u)) (p + t • (0, Pi.single j v)) = f (p.2 i) * (g p.1 * u (update p.2 i p.1 + t • Pi.single j v))
  simp [ml_apply (tmp_at g.hasTemperateGrowth i), add_single, h, h.symm, Function.update_comm h]
lemma kb_ml {m : Cf n → ℝ} (hm : Tmp m) {i : Fin n} (h : ∀ x y, m (update x i y) = m x) (f g : Orb) (u : Wf n) :
    kb i f g (ml m u) = ml m (kb i f g u) := by
  ext; simp only [kb_apply', ml_apply hm, h, ← integral_const_mul]; refine icongr fun _ => ?_; /-> x✝¹ : Cf n;  x✝ : Space  ⊢ f (x✝¹ i) * (g x✝ * (m x✝¹ * u (update x✝¹ i x✝))) = m x✝¹ * (f (x✝¹ i) * (g x✝ * u (update x✝¹ i x✝))) -/ ring
lemma pm_ex (s : Equiv.Perm (Fin n)) (u : Wf n) : ∃ G : Wf n, ∀ x, G x = u (x ∘ s) :=
  cmp_ex u (· ∘ s) (fun _ _ => rfl) (fun _ _ => rfl) s.surjective.injective_comp_right
def pm0 (s : Equiv.Perm (Fin n)) (u : Wf n) := (pm_ex s u).choose
lemma pm0_apply (s : Equiv.Perm (Fin n)) (u : Wf n) (x) : pm0 s u x = u (x ∘ s) := (pm_ex s u).choose_spec x
def pm (s : Equiv.Perm (Fin n)) : Wf n →ₗ[ℝ] Wf n where
  toFun := pm0 s
  map_add' u v := by ext x; /-> x : Cf n  ⊢ (pm0 s (u + v)) x = (pm0 s u + pm0 s v) x -/ simp [pm0_apply]
  map_smul' c u := by ext x; /-> x : Cf n  ⊢ (pm0 s (c • u)) x = ((RingHom.id ℝ) c • pm0 s u) x -/ simp [pm0_apply]
@[simp] lemma pm_apply (s : Equiv.Perm (Fin n)) (u : Wf n) (x) : pm s u x = u (x ∘ s) := (pm_ex s u).choose_spec x
lemma perm_int (s : Equiv.Perm (Fin n)) (F : Cf n → ℝ) : ∫ x : Cf n, F (x ∘ s) = ∫ x, F x :=
  ((volume_measurePreserving_piCongrLeft (fun _ : Fin n => Space) s).symm.integral_comp' F)
@[simp] lemma ip_pm (s : Equiv.Perm (Fin n)) (u v : Wf n) : ip (pm s u) (pm s v) = ip u v := by
  simpa [ip] using perm_int s fun x => u x * v x
@[simp] lemma nr_pm (s : Equiv.Perm (Fin n)) (u : Wf n) : nr (pm s u) = nr u := by simp [nr]
lemma sl_pm (s : Equiv.Perm (Fin n)) (i : Fin n) (u : Wf n) (x) : sl (s i) x (pm s u) = sl i (x ∘ s) u := by
  ext y; /-> y : Space  ⊢ ((sl (s i) x) ((pm s) u)) y = ((sl i (x ∘ ⇑s)) u) y -/ simp [Function.update_comp_equiv]
lemma pm_kb (s : Equiv.Perm (Fin n)) (i : Fin n) (f g : Orb) (u : Wf n) : pm s (kb i f g u) = kb (s i) f g (pm s u) := by
  ext; /-> x✝ : Cf n  ⊢ ((pm s) ((kb i f g) u)) x✝ = ((kb (s i) f g) ((pm s) u)) x✝ -/ simp [kb_apply, sl_pm]
lemma pm_di (s : Equiv.Perm (Fin n)) (i : Fin n) (v) (u : Wf n) : pm s (di i v u) = di (s i) v (pm s u) := by
  ext; /-> x✝ : Cf n  ⊢ ((pm s) ((di i v) u)) x✝ = ((di (s i) v) ((pm s) u)) x✝ -/ simp [di_apply, sl_pm]
def ek (k : Fin 3) : Space := EuclideanSpace.single k 1
def T1 (f g : Orb) : ℝ := (∑ k, ip (dd (ek k) f) (dd (ek k) g)) / 2
def Ti (i : Fin n) (f g : Wf n) : ℝ := (∑ k, ip (di i (ek k) f) (di i (ek k) g)) / 2
end Ops
section Hardy
variable {n : ℕ}
def Rp (i : Fin n) (g : Orb) (F : Cf n → ℝ) (r : ℝ) : Prop :=
  Integrable (fun x : Cf n => g (x i) * g (x i) * F x) ∧ ∫ x : Cf n, g (x i) * g (x i) * F x = ip g g * r
lemma Rp.ip (i : Fin n) (g : Orb) (u v : Wf n) : Rp i g (fun x => ip (sl i x u) (sl i x v)) (ip u v) := sl_int i g g u v
lemma Rp.add {i : Fin n} {g : Orb} {F G r s} (h : Rp i g F r) (h' : Rp i g G s) : Rp i g (fun x => F x + G x) (r + s) := by
  unfold Rp; simp only [mul_add]; /-> ⊢ Integrable (fun x => g (x i) * g (x i) * F x + g (x i) * g (x i) * G x) volume ∧ ∫ (x : Cf n), g (x i) * g (x i) * F x + g (x i) * g (x i) * G x = _root_.ip g g * r + _root_.ip g g * s -/ exact ⟨h.1.add h'.1, by rw [integral_add h.1 h'.1, h.2, h'.2]⟩
lemma Rp.mul {i : Fin n} {g : Orb} {F r} (h : Rp i g F r) (c : ℝ) : Rp i g (fun x => c * F x) (c * r) := by
  unfold Rp; simp only [mul_left_comm _ c]; /-> ⊢ Integrable (fun x => c * (g (x i) * g (x i) * F x)) volume ∧ ∫ (x : Cf n), c * (g (x i) * g (x i) * F x) = c * (_root_.ip g g * r) -/ exact ⟨h.1.const_mul c, by rw [integral_const_mul, h.2]⟩
lemma Rp.sum {i : Fin n} {g : Orb} {ι : Type} (s : Finset ι) {F : ι → Cf n → ℝ} {r : ι → ℝ} (h : ∀ k, Rp i g (F k) (r k)) :
    Rp i g (fun x => ∑ k ∈ s, F k x) (∑ k ∈ s, r k) := by
  unfold Rp; simp only [mul_sum]
  --> ⊢ Integrable (fun x => ∑ i_1 ∈ s, g (x i) * g (x i) * F i_1 x) volume ∧ ∫ (x : Cf n), ∑ i_1 ∈ s, g (x i) * g (x i) * F i_1 x = ∑ i ∈ s, _root_.ip g g * r i
  exact ⟨integrable_finset_sum _ fun k _ => (h k).1, by rw [integral_finset_sum _ fun k _ => (h k).1]; /-> ⊢ ∑ i_1 ∈ s, ∫ (a : Cf n), g (a i) * g (a i) * F i_1 a = ∑ i ∈ s, _root_.ip g g * r i -/ exact sum_congr rfl fun k _ => (h k).2⟩
lemma Rp.T (i : Fin n) (g : Orb) (u v : Wf n) : Rp i g (fun x => T1 (sl i x u) (sl i x v)) (Ti i u v) := by
  simpa only [T1, Ti, sl_di, div_eq_inv_mul] using (Rp.sum univ fun k => Rp.ip i g (di i (ek k) u) (di i (ek k) v)).mul 2⁻¹
lemma Rp.le {i : Fin n} {g : Orb} {F G r s} (h : Rp i g F r) (h' : Rp i g G s) (hg : 0 < _root_.ip g g) (H : ∀ x, F x ≤ G x) : r ≤ s := by
  have := integral_mono h.1 h'.1 fun x => mul_le_mul_of_nonneg_left (H x) (mul_self_nonneg (g (x i)))
  --> this : ∫ (x : Cf n), g (x i) * g (x i) * F x ≤ ∫ (x : Cf n), g (x i) * g (x i) * G x
  rw [h.2, h'.2] at this; /-> this : _root_.ip g g * r ≤ _root_.ip g g * s -/ exact le_of_mul_le_mul_left this hg
lemma ex_orb : ∃ g : Orb, 0 < ip g g := by
  let b : ContDiffBump (0 : Space) := default
  refine ⟨b.hasCompactSupport.toSchwartzMap b.contDiff, ?_⟩
  --> ⊢ 0 < ip (⋯.toSchwartzMap ⋯) (⋯.toSchwartzMap ⋯)
  refine integral_pos_of_integrable_nonneg_nonzero (x := 0) (by fun_prop) (int_mul _ _) (fun x => mul_self_nonneg _) ?_
  --> ⊢ (⋯.toSchwartzMap ⋯) 0 * (⋯.toSchwartzMap ⋯) 0 ≠ 0
  show b 0 * b 0 ≠ 0
  rw [b.one_of_mem_closedBall (Metric.mem_closedBall_self b.rIn_pos.le)]; /-> ⊢ 1 * 1 ≠ 0 -/ norm_num

def ve (e : ℝ) (x : Space) : ℝ := (√(e ^ 2 + ‖x‖ ^ 2))⁻¹
lemma ve_tmp {e : ℝ} (h : 0 < e) : Tmp (ve e) := by
  have := (Function.HasTemperateGrowth.const (E := Space) e⁻¹).mul ((Function.hasTemperateGrowth_one_add_norm_sq_rpow Space (-(1/2))).comp
    (e⁻¹ • ContinuousLinearMap.id ℝ Space).hasTemperateGrowth)
  --> this : Function.HasTemperateGrowth ((fun x => e⁻¹) * (fun x => (1 + ‖x‖ ^ 2) ^ (-(1 / 2))) ∘ ⇑(e⁻¹ • ContinuousLinearMap.id ℝ Space))
  refine Eq.subst (motive := fun g : Space → ℝ => Tmp g) ?_ this
  --> ⊢ (fun x => e⁻¹) * (fun x => (1 + ‖x‖ ^ 2) ^ (-(1 / 2))) ∘ ⇑(e⁻¹ • ContinuousLinearMap.id ℝ Space) = ve e
  funext x
  --> x : Space
  --> ⊢ ((fun x => e⁻¹) * (fun x => (1 + ‖x‖ ^ 2) ^ (-(1 / 2))) ∘ ⇑(e⁻¹ • ContinuousLinearMap.id ℝ Space)) x = ve e x
  show e⁻¹ * (1 + ‖e⁻¹ • x‖ ^ 2) ^ (-(1 / 2) : ℝ) = _
  --> ⊢ e⁻¹ * (1 + ‖e⁻¹ • x‖ ^ 2) ^ (-(1 / 2)) = ve e x
  rw [rpow_neg (by positivity), ← sqrt_eq_rpow, ← mul_inv, ve]
  --> ⊢ (e * √(1 + ‖e⁻¹ • x‖ ^ 2))⁻¹ = (√(e ^ 2 + ‖x‖ ^ 2))⁻¹
  congr 1
  --> ⊢ e * √(1 + ‖e⁻¹ • x‖ ^ 2) = √(e ^ 2 + ‖x‖ ^ 2)
  symm; rw [sqrt_eq_iff_eq_sq (by positivity) (by positivity), mul_pow, sq_sqrt (by positivity), norm_smul, mul_pow, Real.norm_eq_abs, sq_abs]
  --> ⊢ e ^ 2 + ‖x‖ ^ 2 = e ^ 2 * (1 + e⁻¹ ^ 2 * ‖x‖ ^ 2)
  field_simp
lemma ve_sq (e : ℝ) (x : Space) : ve e x ^ 2 = (e ^ 2 + ‖x‖ ^ 2)⁻¹ := by rw [ve, inv_pow, sq_sqrt (by positivity)]
lemma tmp_sub {m : Space → ℝ} (h : Tmp m) (p : Space) : Tmp fun x => m (x - p) :=
  h.comp (Function.HasTemperateGrowth.id.sub (.const p))
lemma tmp_co (k : Fin 3) : Tmp fun x : Space => x k := (EuclideanSpace.proj (𝕜 := ℝ) k).hasTemperateGrowth
lemma nsq (x : Space) : ‖x‖ ^ 2 = x 0 ^ 2 + x 1 ^ 2 + x 2 ^ 2 := by simp [EuclideanSpace.norm_sq_eq, Fin.sum_univ_three]
lemma nsq_line (x p : Space) (k : Fin 3) : HasDerivAt (fun t : ℝ => ‖x + t • ek k - p‖ ^ 2) (2 * (x k - p k)) 0 := by
  simpa [ek, EuclideanSpace.inner_single_right] using ((((hasDerivAt_id (0 : ℝ)).smul_const (ek k)).const_add x).sub_const p).norm_sq
lemma hardy1 {e : ℝ} (h : 0 < e) (p : Space) (u : Orb) :
    ip (ml (fun x => ve e (x - p)) u) (ml (fun x => ve e (x - p)) u) ≤ 8 * T1 u u := by
  have hv := tmp_sub (ve_tmp h) p
  --> hv : Tmp fun x => ve e (x - p)
  have hF : ∀ k : Fin 3, Tmp fun x : Space => (x - p) k * ve e (x - p) ^ 2 := fun k => (tmp_sub (tmp_co k) p).mul (hv.pow 2)
  set F := fun k : Fin 3 => ml (fun x : Space => (x - p) k * ve e (x - p) ^ 2) u with hFd
  have h1 : ∀ k, ip u (dd (ek k) (F k)) - ip (dd (ek k) u) (F k) - ip (F k) (F k) / 2 ≤ 2 * ip (dd (ek k) u) (dd (ek k) u) := by
    intro k
    --> k : Fin 3
    have := ip_nonneg ((2 : ℝ) • dd (ek k) u + F k)
    --> this : 0 ≤ ip (2 • (dd (ek k)) u + F k) (2 • (dd (ek k)) u + F k)
    simp only [ip_add, add_ip, ip_smul, smul_ip, ip_comm (F k) (dd _ _)] at this
    --> this : 0 ≤ 2 * (2 * ip ((dd (ek k)) u) ((dd (ek k)) u) + ip ((dd (ek k)) u) (F k)) + (2 * ip ((dd (ek k)) u) (F k) + ip (F k) (F k))
    rw [ip_dd (ek k) u]; /-> ⊢ -ip ((dd (ek k)) u) (F k) - ip ((dd (ek k)) u) (F k) - ip (F k) (F k) / 2 ≤ … -/ linarith
  have h2 : ∀ k x, dd (ek k) (F k) x = (ve e (x - p) ^ 2 - 2 * (x k - p k) ^ 2 * (ve e (x - p) ^ 2) ^ 2) * u x + (x k - p k) * ve e (x - p) ^ 2 * dd (ek k) u x := by
    intro k x
    --> k : Fin 3;  x : Space
    have := ((((hasDerivAt_id (0 : ℝ)).const_add (x k)).sub_const (p k)).fun_mul (((nsq_line x p k).const_add (e ^ 2)).fun_inv (by positivity))).fun_mul (dd_line0 (ek k) u x)
    --> this : HasDerivAt (fun i => (x.ofLp k + id i - p.ofLp k) * (e ^ 2 + ‖x + i • ek k - p‖ ^ 2)⁻¹ * u (x + i • ek k)) ((1 * (e ^ 2 + ‖x + 0 • ek k - p‖ ^ 2)⁻¹ + (x.ofLp k + id 0 - p.ofLp k) * (-(2 * (x.ofLp k - p.ofLp k)) / (e ^ 2 + ‖x + 0 • ek k - p‖ ^ 2) ^ 2)) * u (x + 0 • ek k) + (x.ofLp k + id 0 - p.ofLp k) * (e ^ 2 + ‖x + 0 • ek k - p‖ ^ 2)⁻¹ * ((dd (ek k)) u) x) 0
    rw [dd_eq this fun t => by simp only [hFd, ml_apply (hF k)]; /-> t : ℝ  ⊢ (x + t • ek k - p).ofLp k * ve e (x + t • ek k - p) ^ 2 * u (x + t • ek k) = (x.ofLp k + id t - p.ofLp k) * (e ^ 2 + ‖x + t • ek k - p‖ ^ 2)⁻¹ * u (x + t • ek k) -/ simp [ve_sq, ek]]
    --> ⊢ (1 * (e ^ 2 + ‖x + 0 • ek k - p‖ ^ 2)⁻¹ + (x.ofLp k + id 0 - p.ofLp k) * (-(2 * (x.ofLp k - p.ofLp k)) / (e ^ 2 + ‖x + 0 • ek k - p‖ ^ 2) ^ 2)) * u (x + 0 • ek k) + (x.ofLp k + id 0 - p.ofLp k) * (e ^ 2 + ‖x + 0 • ek k - p‖ ^ 2)⁻¹ * ((dd (ek k)) u) x = …
    simp only [ve_sq, zero_smul, add_zero, id]; field_simp; /-> ⊢ (e ^ 2 + ‖x - p‖ ^ 2 + -((x.ofLp k - p.ofLp k) ^ 2 * 2)) * u x + (e ^ 2 + ‖x - p‖ ^ 2) * (x.ofLp k - p.ofLp k) * ((dd (ek k)) u) x = u x * (e ^ 2 + ‖x - p‖ ^ 2 - (x.ofLp k - p.ofLp k) ^ 2 * 2) + (e ^ 2 + ‖x - p‖ ^ 2) * (x.ofLp k - p.ofLp k) * ((dd (ek k)) u) x -/ ring
  have h3 := sum_le_sum fun k (_ : k ∈ univ) => h1 k
  --> h3 : ∑ i, (ip u ((dd (ek i)) (F i)) - ip ((dd (ek i)) u) (F i) - ip (F i) (F i) / 2) ≤ ∑ i, 2 * ip ((dd (ek i)) u) ((dd (ek i)) u)
  have h4 : ∀ k, ip u (dd (ek k) (F k)) - ip (dd (ek k) u) (F k) - ip (F k) (F k) / 2 =
      ip u (dd (ek k) (F k) - ml (fun x : Space => (x - p) k * ve e (x - p) ^ 2) (dd (ek k) u + (2⁻¹ : ℝ) • F k)) := by
    intro k; rw [ip_sub, ip_ml (hF k) u, ip_add, ip_smul, ip_comm (dd _ u)]; simp only [hFd]; /-> k : Fin 3  ⊢ (long) -/ ring
  simp only [h4] at h3
  --> h3 : ∑ x, ip u ((dd (ek x)) (F x) - (ml fun x_1 => (x_1 - p).ofLp x * ve e (x_1 - p) ^ 2) ((dd (ek x)) u + 2⁻¹ • F x)) ≤ …
  rw [← ip_sum, ← mul_sum] at h3
  --> h3 : ip u (∑ i, ((dd (ek i)) (F i) - (ml fun x => (x - p).ofLp i * ve e (x - p) ^ 2) ((dd (ek i)) u + 2⁻¹ • F i))) ≤ 2 * ∑ i, ip ((dd (ek i)) u) ((dd (ek i)) u)
  refine le_trans ?_ ((mul_le_mul_of_nonneg_left h3 zero_le_two).trans (le_of_eq (by unfold T1; /-> ⊢ 2 * (2 * ∑ i, ip ((dd (ek i)) u) ((dd (ek i)) u)) = 8 * ((∑ k, ip ((dd (ek k)) u) ((dd (ek k)) u)) / 2) -/ ring)))
  --> ⊢ … ≤ 2 * ip u (∑ i, ((dd (ek i)) (F i) - (ml fun x => (x - p).ofLp i * ve e (x - p) ^ 2) ((dd (ek i)) u + 2⁻¹ • F i)))
  rw [← ip_smul]
  --> ⊢ … ≤ ip u (2 • ∑ i, …)
  refine ip_mono fun x => ?_
  --> x : Space  ⊢ ((ml fun x => ve e (x - p)) u) x * ((ml fun x => ve e (x - p)) u) x ≤ u x * … x
  simp only [Fin.sum_univ_three, SchwartzMap.add_apply, SchwartzMap.sub_apply, SchwartzMap.smul_apply, h2, ml_apply (hF _), ml_apply hv]
  simp only [hFd, ml_apply (hF _), smul_eq_mul]
  have : ‖x - p‖ ^ 2 * ve e (x - p) ^ 2 ≤ 1 := by rw [ve_sq, mul_inv_le_iff₀ (by positivity)]; /-> ⊢ ‖x - p‖ ^ 2 ≤ 1 * (e ^ 2 + ‖x - p‖ ^ 2) -/ nlinarith
  rw [nsq] at this
  --> this : ((x - p).ofLp 0 ^ 2 + (x - p).ofLp 1 ^ 2 + (x - p).ofLp 2 ^ 2) * ve e (x - p) ^ 2 ≤ 1
  --> ⊢ (long)
  simp only [PiLp.sub_apply] at this ⊢
  --> this : ((x.ofLp 0 - p.ofLp 0) ^ 2 + (x.ofLp 1 - p.ofLp 1) ^ 2 + (x.ofLp 2 - p.ofLp 2) ^ 2) * ve e (x - p) ^ 2 ≤ 1
  --> ⊢ (long)
  nlinarith [mul_le_mul_of_nonneg_left this (sq_nonneg (ve e (x - p) * u x))]
lemma tmp_pr (i : Fin n) : Function.HasTemperateGrowth fun x : Cf n => x i :=
  (ContinuousLinearMap.proj (R := ℝ) (φ := fun _ : Fin n => Space) i).hasTemperateGrowth
def Ctr (i : Fin n) (c : Cf n → Space) : Prop := Function.HasTemperateGrowth c ∧ ∀ x y, c (update x i y) = c x
lemma ctr_c (i : Fin n) (p : Space) : Ctr i fun _ => p := ⟨.const p, fun _ _ => rfl⟩
lemma ctr_e {i j : Fin n} (h : j ≠ i) : Ctr i fun x => x j := ⟨tmp_pr j, fun _ _ => by simp [h]⟩
lemma Ctr.tmp {i : Fin n} {c} (h : Ctr i c) {m : Space → ℝ} (hm : Tmp m) : Tmp fun x => m (x i - c x) := hm.comp ((tmp_pr i).sub h.1)
lemma hardy {e : ℝ} (h : 0 < e) {i : Fin n} {c} (hc : Ctr i c) (u : Wf n) :
    ip (ml (fun x => ve e (x i - c x)) u) (ml (fun x => ve e (x i - c x)) u) ≤ 8 * Ti i u u := by
  obtain ⟨g, hg⟩ := ex_orb
  --> g : Orb;  hg : 0 < ip g g
  refine (Rp.ip i g _ _).le ((Rp.T i g u u).mul 8) hg fun x => ?_
  --> x : Cf n
  --> ⊢ ip ((sl i x) ((ml fun x => ve e (x i - c x)) u)) ((sl i x) ((ml fun x => ve e (x i - c x)) u)) ≤ 8 * T1 ((sl i x) u) ((sl i x) u)
  have : sl i x (ml (fun x => ve e (x i - c x)) u) = ml (fun y => ve e (y - c x)) (sl i x u) := by
    ext y; /-> y : Space  ⊢ ((sl i x) ((ml fun x => ve e (x i - c x)) u)) y = ((ml fun y => ve e (y - c x)) ((sl i x) u)) y -/ simp [ml_apply (hc.tmp (ve_tmp h)), ml_apply (tmp_sub (ve_tmp h) _), hc.2]
  simp only [this]; /-> ⊢ ip ((ml fun y => ve e (y - c x)) ((sl i x) u)) ((ml fun y => ve e (y - c x)) ((sl i x) u)) ≤ 8 * T1 ((sl i x) u) ((sl i x) u) -/ exact hardy1 h _ _
def vv : Space → ℝ := ve 1e-30
lemma vv_tmp : Tmp vv := ve_tmp (by norm_num)
lemma vv_pos (x) : 0 < vv x := by unfold vv ve; /-> ⊢ 0 < (√(1e-30 ^ 2 + ‖x‖ ^ 2))⁻¹ -/ positivity
lemma vv_sub (x y : Space) : vv (x - y) = vv (y - x) := by simp [vv, ve, norm_sub_rev]
lemma vv_r (x : Space) : ‖x‖ * vv x ≤ 1 ∧ 1 ≤ (‖x‖ + 1e-30) * vv x := by
  unfold vv ve
  --> ⊢ ‖x‖ * (√(1e-30 ^ 2 + ‖x‖ ^ 2))⁻¹ ≤ 1 ∧ 1 ≤ (‖x‖ + 1e-30) * (√(1e-30 ^ 2 + ‖x‖ ^ 2))⁻¹
  rw [mul_inv_le_iff₀ (by positivity), le_mul_inv_iff₀ (by positivity), one_mul]
  --> ⊢ ‖x‖ ≤ √(1e-30 ^ 2 + ‖x‖ ^ 2) ∧ √(1e-30 ^ 2 + ‖x‖ ^ 2) ≤ ‖x‖ + 1e-30
  exact ⟨le_sqrt_of_sq_le (by nlinarith), sqrt_le_iff.2 ⟨by positivity, by nlinarith [norm_nonneg x]⟩⟩
def ZZ (A : ℕ) : ℝ := if A = 0 then 4 else if A = 1 then 2 else 1
def RZ (A : ℕ) : ℝ := if A = 0 then 0 else if A = 1 then 2.135 else if A = 2 then 4.371 else if A = 3 then -3.17 else 6.158
def RR (A : ℕ) : Space := RZ A • ek 2
def VN (x : Space) : ℝ := ∑ A ∈ range 5, ZZ A * vv (x - RR A)
lemma VN_tmp : Tmp VN := Function.HasTemperateGrowth.sum fun A _ => (Function.HasTemperateGrowth.const _).mul (tmp_sub vv_tmp _)
def TT (f g : Wf n) : ℝ := ∑ i, Ti i f g
lemma Ti_nonneg (i : Fin n) (u : Wf n) : 0 ≤ Ti i u u := div_nonneg (sum_nonneg fun _ _ => ip_nonneg _) zero_le_two
lemma T1_nonneg (u : Orb) : 0 ≤ T1 u u := div_nonneg (sum_nonneg fun _ _ => ip_nonneg _) zero_le_two
lemma TT_nonneg (u : Wf n) : 0 ≤ TT u u := sum_nonneg fun _ _ => Ti_nonneg _ _
lemma Ti_le (i : Fin n) (u : Wf n) : Ti i u u ≤ TT u u := single_le_sum (f := fun i => Ti i u u) (fun _ _ => Ti_nonneg _ _) (mem_univ i)
def V4 (x : Cf 4) : ℝ := vv (x 0 - x 1) + vv (x 0 - x 2) + vv (x 0 - x 3) + vv (x 1 - x 2) + vv (x 1 - x 3) + vv (x 2 - x 3) - ∑ i, VN (x i)
lemma tmp_ee (i j : Fin n) : Tmp fun x : Cf n => vv (x i - x j) := vv_tmp.comp ((tmp_pr i).sub (tmp_pr j))
lemma V4_tmp : Tmp V4 := ((((((tmp_ee 0 1).add (tmp_ee 0 2)).add (tmp_ee 0 3)).add (tmp_ee 1 2)).add (tmp_ee 1 3)).add (tmp_ee 2 3)).sub
  (Function.HasTemperateGrowth.sum fun i _ => tmp_at VN_tmp i)
def HH (f g : Wf 4) : ℝ := TT f g + ip (ml V4 f) g
def Anti (u : Wf 4) : Prop := pm (Equiv.swap 0 2) u = -u ∧ pm (Equiv.swap 1 3) u = -u
def qf (r : ℕ) (M : ℕ → ℕ → ℝ) (c : ℕ → ℝ) : ℝ := ∑ i ∈ range r, ∑ j ∈ range r, c i * M i j * c j
def Psd (r : ℕ) (M : ℕ → ℕ → ℝ) : Prop := ∀ c, 0 ≤ qf r M c
end Hardy

section Fit
variable {X : Type} [NormedAddCommGroup X] [NormedSpace ℝ X] [FiniteDimensional ℝ X] [MeasureSpace X] [BorelSpace X] [(volume : Measure X).IsAddHaarMeasure]
def rk (d : X → Space) (k : ℕ) (f g : SM X) : ℝ := ∫ x, ‖d x‖ ^ k * (f x * g x)
lemma rk_int {d : X → Space} (h : Function.HasTemperateGrowth d) (k : ℕ) (f g : SM X) : Integrable fun x => ‖d x‖ ^ k * (f x * g x) := by
  have t : Tmp fun x => (1 + ‖d x‖ ^ 2) ^ k := ((Function.HasTemperateGrowth.const 1).add ((Function.hasTemperateGrowth_norm_sq Space).comp h)).pow k
  have hc := h.1.continuous
  --> hc : Continuous d
  refine (int_mul (ml (fun x => (1 + ‖d x‖ ^ 2) ^ k) f) g).mono (Continuous.aestronglyMeasurable (by fun_prop)) (.of_forall fun x => ?_)
  --> x : X  ⊢ ‖‖d x‖ ^ k * (f x * g x)‖ ≤ ‖((ml fun x => (1 + ‖d x‖ ^ 2) ^ k) f) x * g x‖
  rw [ml_apply t, mul_assoc, norm_mul, norm_mul (_ ^ k), norm_pow, norm_pow, norm_norm, Real.norm_of_nonneg (by positivity : 0 ≤ 1 + ‖d x‖ ^ 2)]
  --> ⊢ ‖d x‖ ^ k * ‖f x * g x‖ ≤ (1 + ‖d x‖ ^ 2) ^ k * ‖f x * g x‖
  gcongr; /-> ⊢ ‖d x‖ ≤ 1 + ‖d x‖ ^ 2 -/ nlinarith [norm_nonneg (d x)]
lemma rk_lin {d : X → Space} (h : Function.HasTemperateGrowth d) (k : ℕ) {ι κ : Type} (s : Finset ι) (t : Finset κ) (a : ι → ℝ) (b : κ → ℝ) (f : ι → SM X) (g : κ → SM X) :
    rk d k (∑ i ∈ s, a i • f i) (∑ j ∈ t, b j • g j) = ∑ i ∈ s, a i * ∑ j ∈ t, rk d k (f i) (g j) * b j := by
  simp only [rk, ← integral_mul_const]
  --> ⊢ ∫ (x : X), ‖d x‖ ^ k * ((∑ i ∈ s, a i • f i) x * (∑ j ∈ t, b j • g j) x) = ∑ x ∈ s, a x * ∑ j ∈ t, ∫ (a : X), ‖d a‖ ^ k * ((f x) a * (g j) a) * b j
  simp only [← integral_finset_sum _ fun j _ => (rk_int h k _ (g j)).mul_const (b j), ← integral_const_mul]
  --> ⊢ … = ∑ x ∈ s, ∫ (a_1 : X), a x * ∑ i ∈ t, ‖d a_1‖ ^ k * ((f x) a_1 * (g i) a_1) * b i
  rw [← integral_finset_sum _ fun i _ => (integrable_finset_sum _ fun j _ => (rk_int h k (f i) (g j)).mul_const (b j)).const_mul (a i)]
  --> ⊢ … = ∫ (a_1 : X), ∑ i ∈ s, a i * ∑ i_1 ∈ t, ‖d a_1‖ ^ k * ((f i) a_1 * (g i_1) a_1) * b i_1
  refine icongr fun x => ?_
  --> x : X  ⊢ … = ∑ i ∈ s, a i * ∑ i_1 ∈ t, ‖d x‖ ^ k * ((f i) x * (g i_1) x) * b i_1
  simp only [SchwartzMap.sum_apply, SchwartzMap.smul_apply, smul_eq_mul, sum_mul_sum]
  --> ⊢ ‖d x‖ ^ k * ∑ i ∈ s, ∑ j ∈ t, a i * (f i) x * (b j * (g j) x) = …
  simp only [mul_sum]
  --> ⊢ ∑ x_1 ∈ s, ∑ i ∈ t, ‖d x‖ ^ k * (a x_1 * (f x_1) x * (b i * (g i) x)) = ∑ x_1 ∈ s, ∑ i ∈ t, a x_1 * (‖d x‖ ^ k * ((f x_1) x * (g i) x) * b i)
  exact sum_congr rfl fun _ _ => sum_congr rfl fun _ _ => by ring
lemma hardy_fit {d : X → Space} (h : Function.HasTemperateGrowth d) (y z u : SM X) :
    2 * ip (ml (fun x => vv (d x)) y - z) u ≤ 1.001 * (ip y y - 2 * rk d 1 y z + rk d 2 z z) + 1e-50 * ip z z + ip (ml (fun x => vv (d x)) u) (ml (fun x => vv (d x)) u) := by
  have t : Tmp fun x => vv (d x) := vv_tmp.comp h
  have i1 := (int_mul y y).sub' ((rk_int h 1 y z).const_mul 2)
  --> i1 : Integrable (fun a => y a * y a - 2 * (‖d a‖ ^ 1 * (y a * z a))) volume
  have i2 := (i1.fun_add (rk_int h 2 z z)).const_mul 1.001
  --> i2 : Integrable (fun x => 1.001 * (y x * y x - 2 * (‖d x‖ ^ 1 * (y x * z x)) + ‖d x‖ ^ 2 * (z x * z x))) volume
  have i3 := i2.fun_add ((int_mul z z).const_mul 1e-50)
  --> i3 : Integrable (fun i => 1.001 * (y i * y i - 2 * (‖d i‖ ^ 1 * (y i * z i)) + ‖d i‖ ^ 2 * (z i * z i)) + 1e-50 * (z i * z i)) volume
  unfold ip rk
  --> ⊢ 2 * ∫ (x : X), ((ml fun x => vv (d x)) y - z) x * u x ≤ (1.001 * (((∫ (x : X), y x * y x) - 2 * ∫ (x : X), ‖d x‖ ^ 1 * (y x * z x)) + ∫ (x : X), ‖d x‖ ^ 2 * (z x * z x)) + 1e-50 * ∫ (x : X), z x * z x) + ∫ (x : X), ((ml fun x => vv (d x)) u) x * ((ml fun x => vv (d x)) u) x
  rw [← integral_const_mul, ← integral_const_mul, ← integral_sub (int_mul y y) ((rk_int h 1 y z).const_mul 2), ← integral_add i1 (rk_int h 2 z z),
    ← integral_const_mul, ← integral_const_mul, ← integral_add i2 ((int_mul z z).const_mul 1e-50), ← integral_add i3 (int_mul _ _)]
  --> ⊢ ∫ (a : X), 2 * (((ml fun x => vv (d x)) y - z) a * u a) ≤ ∫ (a : X), 1.001 * (y a * y a - 2 * (‖d a‖ ^ 1 * (y a * z a)) + ‖d a‖ ^ 2 * (z a * z a)) + 1e-50 * (z a * z a) + ((ml fun x => vv (d x)) u) a * ((ml fun x => vv (d x)) u) a
  refine integral_mono ((int_mul _ _).const_mul 2) (i3.add (int_mul _ _)) fun x => ?_
  --> x : X
  --> ⊢ 2 * (((ml fun x => vv (d x)) y - z) x * u x) ≤ 1.001 * (y x * y x - 2 * (‖d x‖ ^ 1 * (y x * z x)) + ‖d x‖ ^ 2 * (z x * z x)) + 1e-50 * (z x * z x) + ((ml fun x => vv (d x)) u) x * ((ml fun x => vv (d x)) u) x
  simp only [SchwartzMap.sub_apply, ml_apply t]
  --> ⊢ 2 * ((vv (d x) * y x - z x) * u x) ≤ … + vv (d x) * u x * (vv (d x) * u x)
  obtain ⟨a, b⟩ := vv_r (d x)
  --> a : ‖d x‖ * vv (d x) ≤ 1;  b : 1 ≤ (‖d x‖ + 1e-30) * vv (d x)
  have p := vv_pos (d x)
  --> p : 0 < vv (d x)
  obtain ⟨e, he⟩ : ∃ e, (‖d x‖ + e) * vv (d x) = 1 := ⟨(vv (d x))⁻¹ - ‖d x‖, by simp [p.ne']⟩
  have e0 : 0 ≤ e := by nlinarith
  have e1 : e ≤ 1e-30 := by nlinarith
  have e2 := mul_le_mul_of_nonneg_left (pow_le_pow_left₀ e0 e1 2) (sq_nonneg (z x))
  --> e2 : z x ^ 2 * e ^ 2 ≤ z x ^ 2 * 1e-30 ^ 2
  have e3 : z x * u x = z x * u x * ((‖d x‖ + e) * vv (d x)) := by rw [he, mul_one]
  nlinarith [sq_nonneg (y x - (‖d x‖ + e) * z x - vv (d x) * u x), sq_nonneg (y x - ‖d x‖ * z x + 1000 * e * z x), sq_nonneg (z x)]
end Fit

def gi (a : ℝ) : ℝ := π / a * √(π / a)
def hk (s : ℝ) (y : Space) : ℝ := (gi (1 / (2 * s)))⁻¹ * exp (-(1 / (2 * s)) * ‖y‖ ^ 2)
def KerOK (c : ℝ) (m : ℕ) (w s : ℕ → ℝ) (w0 : ℝ) : Prop := 0 < c ∧ 0 ≤ w0 ∧ (∀ j < m, 0 < s j) ∧ ∀ t ≥ 0, 1 ≤ (t + c) * (w0 + ∑ j ∈ range m, w j * exp (-s j * t))
section Four
open scoped FourierTransform RealInnerProductSpace
variable {X : Type} [NormedAddCommGroup X] [NormedSpace ℝ X] [FiniteDimensional ℝ X] [MeasureSpace X] [BorelSpace X] [(volume : Measure X).IsAddHaarMeasure]
  {ι : Type} [Fintype ι] [DecidableEq ι] (L : EuclideanSpace ℝ ι ≃L[ℝ] X)
def ft (f : X → ℝ) : EuclideanSpace ℝ ι → ℂ := 𝓕 (fun v => (f (L v) : ℂ))
def cx (f : SM X) : SchwartzMap (EuclideanSpace ℝ ι) ℂ := SchwartzMap.postcompCLM (𝕜 := ℝ) Complex.ofRealCLM (SchwartzMap.compCLMOfContinuousLinearEquiv ℝ L f)
lemma ft_eq (f : SM X) : ft L f = ⇑(𝓕 (cx L f) : SchwartzMap (EuclideanSpace ℝ ι) ℂ) := rfl
def tau (k : EuclideanSpace ℝ ι) : ℝ := 2 * π ^ 2 * ‖k‖ ^ 2
lemma tau_nonneg (k : EuclideanSpace ℝ ι) : 0 ≤ tau k := by unfold tau; positivity
def TE (f g : SM X) : ℝ := (∑ k, ip (dd (L (EuclideanSpace.single k 1)) f) (dd (L (EuclideanSpace.single k 1)) g)) / 2
def HasI {α : Type} [MeasureSpace α] (F : α → ℝ) (r : ℝ) : Prop := Integrable F ∧ ∫ x, F x = r
lemma HasI.add {α : Type} [MeasureSpace α] {F G : α → ℝ} {r s} (h : HasI F r) (h' : HasI G s) : HasI (fun x => F x + G x) (r + s) :=
  ⟨h.1.add h'.1, by rw [integral_add h.1 h'.1, h.2, h'.2]⟩
lemma HasI.mul {α : Type} [MeasureSpace α] {F : α → ℝ} {r} (h : HasI F r) (c : ℝ) : HasI (fun x => c * F x) (c * r) :=
  ⟨h.1.const_mul c, by rw [integral_const_mul, h.2]⟩
lemma HasI.sum {α κ : Type} [MeasureSpace α] (s : Finset κ) {F : κ → α → ℝ} {r : κ → ℝ} (h : ∀ k ∈ s, HasI (F k) (r k)) :
    HasI (fun x => ∑ k ∈ s, F k x) (∑ k ∈ s, r k) :=
  ⟨integrable_finset_sum _ fun k hk => (h k hk).1, by rw [integral_finset_sum _ fun k hk => (h k hk).1]; exact sum_congr rfl fun k hk => (h k hk).2⟩
lemma HasI.le {α : Type} [MeasureSpace α] {F G : α → ℝ} {r s} (h : HasI F r) (h' : HasI G s) (H : ∀ x, F x ≤ G x) : r ≤ s :=
  h.2 ▸ h'.2 ▸ integral_mono h.1 h'.1 H
lemma HasI.congr {α : Type} [MeasureSpace α] {F G : α → ℝ} {r s} (h : HasI F r) (H : ∀ x, F x = G x) (e : r = s) : HasI G s := by
  rwa [← funext H, ← e]
lemma ft_dd (f : SM X) (m k) : ft L (dd (L m) f) k = 2 * π * Complex.I * (⟪k, m⟫ * ft L f k) := by
  have : cx L (dd (L m) f) = LineDeriv.lineDerivOp m (cx L f) := by
    ext x
    --> x : EuclideanSpace ℝ ι  ⊢ (cx L ((dd (L m)) f)) x = (LineDeriv.lineDerivOp m (cx L f)) x
    have := (Complex.ofRealCLM.hasFDerivAt.comp x (f.differentiableAt.hasFDerivAt.comp x L.hasFDerivAt)).fderiv
    --> this : fderiv ℝ (⇑Complex.ofRealCLM ∘ ⇑f ∘ ⇑L) x = Complex.ofRealCLM ∘SL fderiv ℝ (⇑f) (L x) ∘SL ↑L
    rw [SchwartzMap.lineDerivOp_apply_eq_fderiv]; erw [this]; /-> ⊢ (cx L ((dd (L m)) f)) x = (Complex.ofRealCLM ∘SL fderiv ℝ (⇑f) (L x) ∘SL ↑L) m -/ rfl
  rw [ft_eq, this, SchwartzMap.fourier_lineDerivOp_eq, SchwartzMap.smul_apply, SchwartzMap.smulLeftCLM_apply_apply (by fun_prop)]; /-> ⊢ (2 * ↑π * Complex.I) • ⟪k, m⟫ • (𝓕 (cx L f)) k = 2 * ↑π * Complex.I * (↑⟪k, m⟫ * ft L (⇑f) k) -/ rfl
variable {L} (mp : MeasurePreserving L volume volume)
include mp
lemma ft_ip (f g : SM X) : HasI (fun k => ⟪ft L f k, ft L g k⟫) (ip f g) := by
  have i : Integrable fun k => inner ℂ (𝓕 (cx L f) k) (𝓕 (cx L g) k) := by
    simp only [RCLike.inner_apply']
    --> ⊢ Integrable (fun k => (starRingEnd ℂ) ((𝓕 (cx L f)) k) * (𝓕 (cx L g)) k) volume
    exact (𝓕 (cx L g)).integrable.bdd_mul (c := SchwartzMap.seminorm ℝ 0 0 (𝓕 (cx L f))) (Continuous.aestronglyMeasurable (by fun_prop)) (.of_forall fun k => by
      --> k : EuclideanSpace ℝ ι
      --> ⊢ ‖(starRingEnd ℂ) ((𝓕 (cx L f)) k)‖ ≤ (SchwartzMap.seminorm ℝ 0 0) (𝓕 (cx L f))
      rw [RCLike.norm_conj]; /-> ⊢ ‖(𝓕 (cx L f)) k‖ ≤ (SchwartzMap.seminorm ℝ 0 0) (𝓕 (cx L f)) -/ exact SchwartzMap.norm_le_seminorm ℝ _ _)
  refine ⟨i.re, (integral_re i).trans ?_⟩
  --> ⊢ RCLike.re (∫ (x : EuclideanSpace ℝ ι), inner ℂ ((𝓕 (cx L f)) x) ((𝓕 (cx L g)) x)) = ip f g
  rw [SchwartzMap.integral_inner_fourier_fourier, ip, ← mp.integral_comp L.toHomeomorph.measurableEmbedding]
  --> ⊢ RCLike.re (∫ (x : EuclideanSpace ℝ ι), inner ℂ ((cx L f) x) ((cx L g) x)) = ∫ (x : EuclideanSpace ℝ ι), f (L x) * g (L x)
  have : ∀ x, inner ℂ (cx L f x) (cx L g x) = ((f (L x) * g (L x) : ℝ) : ℂ) := fun x => by simp [cx, mul_comm]
  simp only [this]; rw [integral_complex_ofReal]; /-> ⊢ RCLike.re ↑(∫ (x : EuclideanSpace ℝ ι), f (L x) * g (L x)) = ∫ (x : EuclideanSpace ℝ ι), f (L x) * g (L x) -/ rfl
lemma ft_T (f g : SM X) : HasI (fun k => tau k * ⟪ft L f k, ft L g k⟫) (TE L f g) := by
  refine ((HasI.sum univ fun k _ => ft_ip mp (dd (L (EuclideanSpace.single k 1)) f) (dd (L (EuclideanSpace.single k 1)) g)).mul 2⁻¹).congr (fun k => ?_) (by rw [TE]; /-> ⊢ 2⁻¹ * ∑ k, ip ((dd (L (EuclideanSpace.single k 1))) f) ((dd (L (EuclideanSpace.single k 1))) g) = (∑ k, ip ((dd (L (EuclideanSpace.single k 1))) f) ((dd (L (EuclideanSpace.single k 1))) g)) / 2 -/ ring)
  --> k : EuclideanSpace ℝ ι
  --> ⊢ 2⁻¹ * ∑ k_1, ⟪ft L (⇑((dd (L (EuclideanSpace.single k_1 1))) f)) k, ft L (⇑((dd (L (EuclideanSpace.single k_1 1))) g)) k⟫ = tau k * ⟪ft L (⇑f) k, ft L (⇑g) k⟫
  simp only [ft_dd, tau, EuclideanSpace.norm_sq_eq, mul_sum, sum_mul]
  --> ⊢ ∑ i, 2⁻¹ * ⟪2 * ↑π * Complex.I * (↑⟪k, EuclideanSpace.single i 1⟫ * ft L (⇑f) k), 2 * ↑π * Complex.I * (↑⟪k, EuclideanSpace.single i 1⟫ * ft L (⇑g) k)⟫ = ∑ i, 2 * π ^ 2 * ‖k.ofLp i‖ ^ 2 * ⟪ft L (⇑f) k, ft L (⇑g) k⟫
  refine sum_congr rfl fun i _ => ?_
  --> i : ι;  x✝ : i ∈ univ
  --> ⊢ 2⁻¹ * ⟪2 * ↑π * Complex.I * (↑⟪k, EuclideanSpace.single i 1⟫ * ft L (⇑f) k), 2 * ↑π * Complex.I * (↑⟪k, EuclideanSpace.single i 1⟫ * ft L (⇑g) k)⟫ = 2 * π ^ 2 * ‖k.ofLp i‖ ^ 2 * ⟪ft L (⇑f) k, ft L (⇑g) k⟫
  simp [EuclideanSpace.inner_single_right]; /-> ⊢ 2⁻¹ * (2 * π * (k.ofLp i * (ft L (⇑g) k).re) * (2 * π * (k.ofLp i * (ft L (⇑f) k).re)) + 2 * π * (k.ofLp i * (ft L (⇑g) k).im) * (2 * π * (k.ofLp i * (ft L (⇑f) k).im))) = 2 * π ^ 2 * k.ofLp i ^ 2 * ((ft L (⇑g) k).re * (ft L (⇑f) k).re + (ft L (⇑g) k).im * (ft L (⇑f) k).im) -/ ring
lemma ft_conv (P : Space →L[ℝ] EuclideanSpace ℝ ι) {f : X → ℝ} (hf : Integrable f) (hm : Measurable f) {s : ℝ} (hs : 0 < s) (k) (q : Space) (hq : ∀ y, ⟪P y, k⟫ = ⟪y, q⟫) :
    ft L (fun x => ∫ y, hk s y * f (x - L (P y))) k = exp (-s * tau q) • ft L f k := by
  have G : 𝓕 (fun y => (hk s y : ℂ)) q = exp (-s * tau q) := by
    have := fourier_gaussian_innerProductSpace (b := ((1 / (2 * s) : ℝ) : ℂ)) (by rw [Complex.ofReal_re]; positivity) q
    --> this : 𝓕 (fun v => Complex.exp (-↑(1 / (2 * s)) * ↑‖v‖ ^ 2)) q = (↑π / ↑(1 / (2 * s))) ^ (↑(Module.finrank ℝ Space) / 2) * Complex.exp (-↑π ^ 2 * ↑‖q‖ ^ 2 / ↑(1 / (2 * s)))
    simp only [Real.fourier_eq', hk, Complex.ofReal_mul, smul_eq_mul, mul_left_comm _ ((_⁻¹ : ℝ) : ℂ), integral_const_mul, Complex.ofReal_exp, Complex.ofReal_neg, Complex.ofReal_pow] at this ⊢
    --> this : ∫ (v : Space), Complex.exp (-↑2 * ↑π * ↑⟪v, q⟫ * Complex.I) * … = …
    --> ⊢ ↑(gi (1 / (2 * s)))⁻¹ * ∫ (a : Space), Complex.exp (-↑2 * ↑π * ↑⟪a, q⟫ * Complex.I) * Complex.exp (-↑(1 / (2 * s)) * ↑‖a‖ ^ 2) = Complex.exp (-↑s * ↑(tau q))
    have p : 0 < π / (1 / (2 * s)) := by positivity
    have e : ((π : ℂ) / ((1 / (2 * s) : ℝ) : ℂ)) ^ ((Module.finrank ℝ Space : ℂ) / 2) = (gi (1 / (2 * s)) : ℝ) := by
      rw [gi, sqrt_eq_rpow, ← rpow_one_add' p.le (by norm_num), Complex.ofReal_cpow p.le]; /-> ⊢ (↑π / ↑(1 / (2 * s))) ^ (↑(Module.finrank ℝ Space) / 2) = ↑(π / (1 / (2 * s))) ^ ↑(1 + 1 / 2) -/ norm_num
    rw [this, e, ← mul_assoc, ← Complex.ofReal_mul, inv_mul_cancel₀ (by unfold gi; positivity), Complex.ofReal_one, one_mul]
    --> ⊢ Complex.exp (-↑π ^ 2 * ↑‖q‖ ^ 2 / ↑(1 / (2 * s))) = Complex.exp (-↑s * ↑(tau q))
    congr 1; simp [tau]; /-> ⊢ -(↑π ^ 2 * ↑‖q‖ ^ 2) / ((↑s)⁻¹ * 2⁻¹) = -(↑s * (2 * ↑π ^ 2 * ↑‖q‖ ^ 2)) -/ field_simp
  have hf' : Integrable fun v => f (L v) := (mp.integrable_comp_emb L.toHomeomorph.measurableEmbedding).2 hf
  have hG : Integrable (hk s) := by
    refine Integrable.const_mul (.of_integral_ne_zero ?_) _
    --> ⊢ ∫ (a : Space), rexp (-(1 / (2 * s)) * ‖a‖ ^ 2) ≠ 0
    rw [GaussianFourier.integral_rexp_neg_mul_sq_norm (by positivity)]; /-> ⊢ (π / (1 / (2 * s))) ^ (↑(Module.finrank ℝ Space) / 2) ≠ 0 -/ positivity
  rw [Complex.real_smul, ← G]
  --> ⊢ ft L (fun x => ∫ (y : Space), hk s y * f (x - L (P y))) k = 𝓕 (fun y => ↑(hk s y)) q * ft L f k
  simp only [ft, Real.fourier_eq', smul_eq_mul, ← integral_complex_ofReal]
  --> ⊢ ∫ (v : EuclideanSpace ℝ ι), Complex.exp (↑(-2 * π * ⟪v, k⟫) * Complex.I) * ∫ (x : Space), ↑(hk s x * f (L v - L (P x))) = (∫ (v : Space), Complex.exp (↑(-2 * π * ⟪v, q⟫) * Complex.I) * ↑(hk s v)) * ∫ (v : EuclideanSpace ℝ ι), Complex.exp (↑(-2 * π * ⟪v, k⟫) * Complex.I) * ↑(f (L v))
  rw [← integral_mul_const]
  --> ⊢ … = ∫ (a : Space), Complex.exp (↑(-2 * π * ⟪a, q⟫) * Complex.I) * ↑(hk s a) * …
  simp only [← integral_const_mul]
  --> ⊢ ∫ (v : EuclideanSpace ℝ ι) (a : Space), … * ↑(hk s a * f (L v - L (P a))) = ∫ (a : Space) (a_1 : EuclideanSpace ℝ ι), … * (Complex.exp (↑(-2 * π * ⟪a_1, k⟫) * Complex.I) * ↑(f (L a_1)))
  rw [integral_integral_swap]
  --> ⊢ ∫ (y : Space) (x : EuclideanSpace ℝ ι), Complex.exp (↑(-2 * π * ⟪x, k⟫) * Complex.I) * ↑(hk s y * f (L x - L (P y))) = …
  · refine integral_congr_ae (.of_forall fun y => ?_)
    --> y : Space
    --> ⊢ (fun y => ∫ (x : EuclideanSpace ℝ ι), …) y = (fun a => ∫ (a_1 : EuclideanSpace ℝ ι), …) y
    beta_reduce
    --> ⊢ … = ∫ (a : EuclideanSpace ℝ ι), Complex.exp (↑(-2 * π * ⟪y, q⟫) * Complex.I) * ↑(hk s y) * (Complex.exp (↑(-2 * π * ⟪a, k⟫) * Complex.I) * ↑(f (L a)))
    rw [← integral_add_right_eq_self _ (P y)]
    --> ⊢ ∫ (x : EuclideanSpace ℝ ι), Complex.exp (↑(-2 * π * ⟪x + P y, k⟫) * Complex.I) * ↑(hk s y * f (L (x + P y) - L (P y))) ∂volume = …
    refine integral_congr_ae (.of_forall fun v => ?_)
    --> v : EuclideanSpace ℝ ι  ⊢ (fun x => …) v = (fun a => …) v
    simp only [inner_add_left, hq, map_add, add_sub_cancel_right, mul_add, add_mul, Complex.ofReal_add, Complex.exp_add, Complex.ofReal_mul]; /-> ⊢ Complex.exp (↑(-2) * ↑π * ↑⟪v, k⟫ * Complex.I) * Complex.exp (↑(-2) * ↑π * ↑⟪y, q⟫ * Complex.I) * (↑(hk s y) * ↑(f (L v))) = Complex.exp (↑(-2) * ↑π * ↑⟪y, q⟫ * Complex.I) * ↑(hk s y) * (Complex.exp (↑(-2) * ↑π * ↑⟪v, k⟫ * Complex.I) * ↑(f (L v))) -/ ring
  --> ⊢ Integrable (Function.uncurry fun v a => …) (volume.prod volume)
  · have hc : Continuous (hk s) := by unfold hk; /-> ⊢ Continuous fun y => (gi (1 / (2 * s)))⁻¹ * rexp (-(1 / (2 * s)) * ‖y‖ ^ 2) -/ fun_prop
    refine Integrable.bdd_mul (c := 1) (Integrable.ofReal ?_) (Continuous.aestronglyMeasurable (by fun_prop)) (.of_forall fun p => (Complex.norm_exp_ofReal_mul_I _).le)
    --> ⊢ Integrable (fun x => Real.mul✝ (hk s x.2) (f (L x.1 - L (P x.2)))) (volume.prod volume)
    show Integrable (fun p : EuclideanSpace ℝ ι × Space => hk s p.2 * f (L p.1 - L (P p.2))) (volume.prod volume)
    refine (integrable_prod_iff' (Measurable.aestronglyMeasurable (by fun_prop))).2 ⟨.of_forall fun y => ?_, ?_⟩
    --> y : Space  ⊢ Integrable (fun x => hk s (x, y).2 * f (L (x, y).1 - L (P (x, y).2))) volume
    · simpa only [map_sub] using (hf'.comp_sub_right (P y)).const_mul (hk s y)
    --> ⊢ Integrable (fun y => ∫ (x : EuclideanSpace ℝ ι), ‖hk s (x, y).2 * f (L (x, y).1 - L (P (x, y).2))‖) volume
    · simp only [norm_mul, integral_const_mul, ← map_sub, integral_sub_right_eq_self (fun v => ‖f (L v)‖)]
      --> ⊢ Integrable (fun y => ‖hk s y‖ * ∫ (x : EuclideanSpace ℝ ι), ‖f (L x)‖ ∂volume) volume
      exact hG.norm.mul_const _
omit mp in
lemma ker_pt {c m w s w0} (h : KerOK c m w s w0) {t : ℝ} (ht : 0 ≤ t) (a b : ℂ) :
    2 * ⟪a, b⟫ ≤ (w0 + ∑ j ∈ range m, w j * exp (-s j * t)) * ⟪a, a⟫ + (t + c) * ⟪b, b⟫ := by
  have p : 0 < t + c := by linarith [h.1]
  have h1 := real_inner_self_nonneg (x := a - (t + c) • b)
  --> h1 : 0 ≤ ⟪a - (t + c) • b, a - (t + c) • b⟫
  simp only [inner_sub_left, inner_sub_right, real_inner_smul_left, real_inner_smul_right, real_inner_comm a b] at h1
  --> h1 : 0 ≤ ⟪a, a⟫ - (t + c) * ⟪a, b⟫ - ((t + c) * ⟪a, b⟫ - (t + c) * ((t + c) * ⟪b, b⟫))
  have h2 := mul_le_mul_of_nonneg_right (h.2.2.2 t ht) (real_inner_self_nonneg (x := a))
  --> h2 : 1 * ⟪a, a⟫ ≤ (t + c) * (w0 + ∑ j ∈ range m, w j * rexp (-s j * t)) * ⟪a, a⟫
  refine le_of_mul_le_mul_left ?_ p; /-> ⊢ (t + c) * (2 * ⟪a, b⟫) ≤ (t + c) * ((w0 + ∑ j ∈ range m, w j * rexp (-s j * t)) * ⟪a, a⟫ + (t + c) * ⟪b, b⟫) -/ linarith
lemma dualE {c m w s w0} (h : KerOK c m w s w0) (f u : SM X) (g : ℕ → SM X) (hg : ∀ j < m, ∀ k, ft L (g j) k = exp (-(s j / 2) * tau k) • ft L f k) :
    2 * ip f u ≤ w0 * ip f f + ∑ j ∈ range m, w j * ip (g j) (g j) + (TE L u u + c * ip u u) := by
  refine ((ft_ip mp f u).mul 2).le ((((ft_ip mp f f).mul w0).add (HasI.sum _ fun j _ => (ft_ip mp (g j) (g j)).mul (w j))).add ((ft_T mp u u).add ((ft_ip mp u u).mul c))) fun k => ?_
  --> k : EuclideanSpace ℝ ι
  --> ⊢ 2 * ⟪ft L (⇑f) k, ft L (⇑u) k⟫ ≤ w0 * ⟪ft L (⇑f) k, ft L (⇑f) k⟫ + ∑ k_1 ∈ range m, w k_1 * ⟪ft L (⇑(g k_1)) k, ft L (⇑(g k_1)) k⟫ + (tau k * ⟪ft L (⇑u) k, ft L (⇑u) k⟫ + c * ⟪ft L (⇑u) k, ft L (⇑u) k⟫)
  refine (ker_pt h (tau_nonneg k) _ _).trans (le_of_eq ?_)
  --> ⊢ (w0 + ∑ j ∈ range m, w j * rexp (-s j * tau k)) * ⟪ft L (⇑f) k, ft L (⇑f) k⟫ + (tau k + c) * ⟪ft L (⇑u) k, ft L (⇑u) k⟫ = …
  rw [add_mul, add_mul, sum_mul]
  --> ⊢ w0 * ⟪ft L (⇑f) k, ft L (⇑f) k⟫ + ∑ i ∈ range m, w i * rexp (-s i * tau k) * ⟪ft L (⇑f) k, ft L (⇑f) k⟫ + … = w0 * ⟪ft L (⇑f) k, ft L (⇑f) k⟫ + ∑ k_1 ∈ range m, w k_1 * ⟪ft L (⇑(g k_1)) k, ft L (⇑(g k_1)) k⟫ + (tau k * ⟪ft L (⇑u) k, ft L (⇑u) k⟫ + c * ⟪ft L (⇑u) k, ft L (⇑u) k⟫)
  congr 2
  --> ⊢ ∑ i ∈ range m, w i * rexp (-s i * tau k) * ⟪ft L (⇑f) k, ft L (⇑f) k⟫ = ∑ k_1 ∈ range m, w k_1 * ⟪ft L (⇑(g k_1)) k, ft L (⇑(g k_1)) k⟫
  refine sum_congr rfl fun j hj => ?_
  --> j : ℕ;  hj : j ∈ range m
  --> ⊢ w j * rexp (-s j * tau k) * ⟪ft L (⇑f) k, ft L (⇑f) k⟫ = w j * ⟪ft L (⇑(g j)) k, ft L (⇑(g j)) k⟫
  rw [hg j (mem_range.1 hj), real_inner_smul_left, real_inner_smul_right, ← mul_assoc (exp _), ← exp_add, mul_assoc]; congr 3; /-> ⊢ -s j * tau k = -(s j / 2) * tau k + -(s j / 2) * tau k -/ ring
lemma fdE {h : ℝ} (hh : 0 < h) (f g u : SM X) (hg : ∀ k, ft L g k = exp (-h * tau k) • ft L f k) :
    2 * (TE L g u - ip (h⁻¹ • (f - g)) u) ≤ h * ip (h⁻¹ • (f - g)) (h⁻¹ • (f - g)) + TE L u u := by
  have := ((((ft_T mp g u).add ((ft_ip mp f u).mul (-h⁻¹))).add ((ft_ip mp g u).mul h⁻¹)).mul 2).le
    (((((ft_ip mp f f).add ((ft_ip mp f g).mul (-2))).add (ft_ip mp g g)).mul h⁻¹).add (ft_T mp u u)) fun k => ?_
  --> this : 2 * (TE L g u + -h⁻¹ * ip f u + h⁻¹ * ip g u) ≤ h⁻¹ * (ip f f + -2 * ip f g + ip g g) + TE L u u
  · simp only [ip_smul, smul_ip, ip_sub, sub_ip, ip_comm g f]
    --> ⊢ 2 * (TE L g u - h⁻¹ * (ip f u - ip g u)) ≤ h * (h⁻¹ * (h⁻¹ * (ip f f - ip f g) - h⁻¹ * (ip f g - ip g g))) + TE L u u
    refine le_trans (le_of_eq (by ring)) (this.trans (le_of_eq (by field_simp; /-> ⊢ ip f f + -(2 * ip f g) + ip g g + h * TE L u u = ip f f - ip f g - (ip f g - ip g g) + h * TE L u u -/ ring)))
  --> k : EuclideanSpace ℝ ι
  --> ⊢ 2 * (tau k * ⟪ft L (⇑g) k, ft L (⇑u) k⟫ + -h⁻¹ * ⟪ft L (⇑f) k, ft L (⇑u) k⟫ + h⁻¹ * ⟪ft L (⇑g) k, ft L (⇑u) k⟫) ≤ h⁻¹ * (⟪ft L (⇑f) k, ft L (⇑f) k⟫ + -2 * ⟪ft L (⇑f) k, ft L (⇑g) k⟫ + ⟪ft L (⇑g) k, ft L (⇑g) k⟫) + tau k * ⟪ft L (⇑u) k, ft L (⇑u) k⟫
  simp only [hg, real_inner_smul_left, real_inner_smul_right]
  --> ⊢ 2 * (tau k * (rexp (-h * tau k) * ⟪ft L (⇑f) k, ft L (⇑u) k⟫) + -h⁻¹ * ⟪ft L (⇑f) k, ft L (⇑u) k⟫ + h⁻¹ * (rexp (-h * tau k) * ⟪ft L (⇑f) k, ft L (⇑u) k⟫)) ≤ h⁻¹ * (⟪ft L (⇑f) k, ft L (⇑f) k⟫ + -2 * (rexp (-h * tau k) * ⟪ft L (⇑f) k, ft L (⇑f) k⟫) + rexp (-h * tau k) * (rexp (-h * tau k) * ⟪ft L (⇑f) k, ft L (⇑f) k⟫)) + tau k * ⟪ft L (⇑u) k, ft L (⇑u) k⟫
  have t0 := tau_nonneg k
  --> t0 : 0 ≤ tau k
  generalize tau k = t at *
  --> t : ℝ;  t0 : 0 ≤ t
  --> ⊢ 2 * (t * (rexp (-h * t) * ⟪ft L (⇑f) k, ft L (⇑u) k⟫) + -h⁻¹ * ⟪ft L (⇑f) k, ft L (⇑u) k⟫ + h⁻¹ * (rexp (-h * t) * ⟪ft L (⇑f) k, ft L (⇑u) k⟫)) ≤ h⁻¹ * (⟪ft L (⇑f) k, ft L (⇑f) k⟫ + -2 * (rexp (-h * t) * ⟪ft L (⇑f) k, ft L (⇑f) k⟫) + rexp (-h * t) * (rexp (-h * t) * ⟪ft L (⇑f) k, ft L (⇑f) k⟫)) + t * ⟪ft L (⇑u) k, ft L (⇑u) k⟫
  have e1 : 1 - h * t ≤ exp (-h * t) := by linarith [add_one_le_exp (-h * t)]
  have e0 := exp_pos (-h * t)
  --> e0 : 0 < rexp (-h * t)
  have e2 : (h * t + 1) * exp (-h * t) ≤ 1 := (mul_le_mul_of_nonneg_right (add_one_le_exp _) e0.le).trans (by rw [← exp_add]; /-> ⊢ rexp (h * t + -h * t) ≤ 1 -/ simp)
  generalize exp (-h * t) = e at *
  --> e : ℝ;  e1 : 1 - h * t ≤ e;  e0 : 0 < e;  e2 : (h * t + 1) * e ≤ 1
  --> ⊢ 2 * (t * (e * ⟪ft L (⇑f) k, ft L (⇑u) k⟫) + -h⁻¹ * ⟪ft L (⇑f) k, ft L (⇑u) k⟫ + h⁻¹ * (e * ⟪ft L (⇑f) k, ft L (⇑u) k⟫)) ≤ h⁻¹ * (⟪ft L (⇑f) k, ft L (⇑f) k⟫ + -2 * (e * ⟪ft L (⇑f) k, ft L (⇑f) k⟫) + e * (e * ⟪ft L (⇑f) k, ft L (⇑f) k⟫)) + t * ⟪ft L (⇑u) k, ft L (⇑u) k⟫
  have x0 := mul_nonneg hh.le t0
  --> x0 : 0 ≤ h * t
  have e3 : e ≤ 1 := by nlinarith
  have d0 : 0 ≤ 1 - e - h * t * e := by linarith
  have d1 : 1 - e - h * t * e ≤ 1 - e := by nlinarith
  have d2 : 1 - e - h * t * e ≤ (1 - e) * (h * t) := by nlinarith
  have d3 : |1 - e - h * t * e| ≤ (1 - e) * √(h * t) := abs_le_of_sq_le_sq (by rw [mul_pow, sq_sqrt x0]; nlinarith [mul_le_mul d1 d2 d0 (by linarith)]) (mul_nonneg (by linarith) (sqrt_nonneg _))
  have d4 := mul_le_mul d3 (abs_real_inner_le_norm (ft L f k) (ft L u k)) (abs_nonneg _) ((abs_nonneg _).trans d3)
  --> d4 : |1 - e - h * t * e| * |⟪ft L (⇑f) k, ft L (⇑u) k⟫| ≤ (1 - e) * √(h * t) * (‖ft L (⇑f) k‖ * ‖ft L (⇑u) k‖)
  rw [← abs_mul] at d4
  --> d4 : |(1 - e - h * t * e) * ⟪ft L (⇑f) k, ft L (⇑u) k⟫| ≤ (1 - e) * √(h * t) * (‖ft L (⇑f) k‖ * ‖ft L (⇑u) k‖)
  have d5 := sq_nonneg ((1 - e) * ‖ft L f k‖ - √(h * t) * ‖ft L u k‖)
  --> d5 : 0 ≤ ((1 - e) * ‖ft L (⇑f) k‖ - √(h * t) * ‖ft L (⇑u) k‖) ^ 2
  rw [sub_sq, mul_pow (√_), sq_sqrt x0] at d5
  --> d5 : 0 ≤ ((1 - e) * ‖ft L (⇑f) k‖) ^ 2 - 2 * ((1 - e) * ‖ft L (⇑f) k‖) * (√(h * t) * ‖ft L (⇑u) k‖) + h * t * ‖ft L (⇑u) k‖ ^ 2
  simp only [real_inner_self_eq_norm_sq]
  --> ⊢ … ≤ h⁻¹ * (‖ft L (⇑f) k‖ ^ 2 + -2 * (e * ‖ft L (⇑f) k‖ ^ 2) + e * (e * ‖ft L (⇑f) k‖ ^ 2)) + t * ‖ft L (⇑u) k‖ ^ 2
  refine le_of_mul_le_mul_left ?_ hh
  --> ⊢ h * (2 * …) ≤ h * (… + t * ‖ft L (⇑u) k‖ ^ 2)
  field_simp
  --> ⊢ 2 * ⟪ft L (⇑f) k, ft L (⇑u) k⟫ * (h * t * e + -1 + e) ≤ ‖ft L (⇑f) k‖ ^ 2 * (1 + -(2 * e) + e ^ 2) + h * t * ‖ft L (⇑u) k‖ ^ 2
  linarith [(abs_le.1 d4).1]
end Four

section FourN
open scoped RealInnerProductSpace
variable {n : ℕ}
def LN (n : ℕ) : EuclideanSpace ℝ (Fin n × Fin 3) ≃L[ℝ] Cf n := LinearEquiv.toContinuousLinearEquiv
  { toFun := fun v i => WithLp.toLp 2 fun k => v (i, k), invFun := fun x => WithLp.toLp 2 fun p => x p.1 p.2,
    map_add' := fun _ _ => rfl, map_smul' := fun _ _ => rfl, left_inv := fun _ => rfl, right_inv := fun _ => rfl }
lemma LN_apply (v) (i : Fin n) (k) : LN n v i k = v (i, k) := rfl
lemma LN_symm (x : Cf n) (p) : (LN n).symm x p = x p.1 p.2 := rfl
lemma LN_mp (n : ℕ) : MeasurePreserving (LN n) volume volume := by
  have h1 : MeasurePreserving (MeasurableEquiv.curry (Fin n) (Fin 3) ℝ).symm volume volume := by
    refine ⟨MeasurableEquiv.measurable _, (Measure.pi_eq fun s hs => ?_).symm⟩
    --> s : Fin n × Fin 3 → Set ℝ;  hs : ∀ (i : Fin n × Fin 3), MeasurableSet (s i)
    --> ⊢ (Measure.map (⇑(MeasurableEquiv.curry (Fin n) (Fin 3) ℝ).symm) volume) (Set.univ.pi s) = ∏ i, volume (s i)
    rw [MeasurableEquiv.map_apply]
    --> ⊢ volume (⇑(MeasurableEquiv.curry (Fin n) (Fin 3) ℝ).symm ⁻¹' Set.univ.pi s) = ∏ i, volume (s i)
    have : (MeasurableEquiv.curry (Fin n) (Fin 3) ℝ).symm ⁻¹' Set.univ.pi s = Set.univ.pi fun i => Set.univ.pi fun k => s (i, k) := by
      ext x; /-> x : Fin n → Fin 3 → ℝ  ⊢ x ∈ ⇑(MeasurableEquiv.curry (Fin n) (Fin 3) ℝ).symm ⁻¹' Set.univ.pi s ↔ x ∈ Set.univ.pi fun i => Set.univ.pi fun k => s (i, k) -/ simp [MeasurableEquiv.coe_curry_symm]
    rw [this]; /-> ⊢ volume (Set.univ.pi fun i => Set.univ.pi fun k => s (i, k)) = ∏ i, volume (s i) -/ simp only [volume_pi_pi, Fintype.prod_prod_type]
  exact ((volume_preserving_pi fun _ : Fin n => PiLp.volume_preserving_toLp (Fin 3)).comp h1.symm).comp (PiLp.volume_preserving_ofLp (Fin n × Fin 3))
lemma LN_T (f g : Wf n) : TE (LN n) f g = TT f g := by
  have : ∀ i k, LN n (EuclideanSpace.single (i, k) 1) = Pi.single i (ek k) := by
    intro i k; ext j l; /-> i : Fin n;  k : Fin 3;  j : Fin n;  l : Fin 3  ⊢ ((LN n) (EuclideanSpace.single (i, k) 1) j).ofLp l = (Pi.single i (ek k) j).ofLp l -/ by_cases h : j = i <;> simp [LN_apply, ek, h]
  simp only [TE, TT, Ti, di, Fintype.sum_prod_type, this, sum_div]
def Hi (i : Fin n) (s : ℝ) (f g : Wf n) : Prop := ∀ x, g x = ∫ y, hk s (x i - y) * f (update x i y)
def Ht (s : ℝ) (f g : Wf n) : Prop := ∀ k, ft (LN n) g k = exp (-s * tau k) • ft (LN n) f k
lemma Hi.ft {i : Fin n} {s f g} (h : Hi i s f g) (hs : 0 < s) (k) : ft (LN n) g k = exp (-s * tau (LN n k i)) • ft (LN n) f k := by
  rw [← ft_conv (LN_mp n) ((LN n).symm.toContinuousLinearMap.comp (ContinuousLinearMap.single ℝ (fun _ : Fin n => Space) i)) f.integrable f.continuous.measurable hs k (LN n k i)]
  --> ⊢ _root_.ft (LN n) (⇑g) k = _root_.ft (LN n) (fun x => ∫ (y : Space), hk s y * f (x - (LN n) ((↑(LN n).symm ∘SL ContinuousLinearMap.single ℝ (fun x => Space) i) y))) k
  · congr 1; funext x
    --> x : Cf n
    --> ⊢ g x = ∫ (y : Space), hk s y * f (x - (LN n) ((↑(LN n).symm ∘SL ContinuousLinearMap.single ℝ (fun x => Space) i) y))
    rw [h, ← integral_sub_left_eq_self _ volume (x i)]
    --> ⊢ ∫ (x_1 : Space), hk s (x i - (x i - x_1)) * f (update x i (x i - x_1)) = …
    refine icongr fun y => ?_
    --> y : Space  ⊢ hk s (x i - (x i - y)) * f (update x i (x i - y)) = …
    simp only [sub_sub_cancel]; congr 2
    --> ⊢ update x i (x i - y) = x - (LN n) ((↑(LN n).symm ∘SL ContinuousLinearMap.single ℝ (fun x => Space) i) y)
    funext j; /-> j : Fin n  ⊢ update x i (x i - y) j = (x - (LN n) ((↑(LN n).symm ∘SL ContinuousLinearMap.single ℝ (fun x => Space) i) y)) j -/ by_cases h : j = i <;> simp [h]
  --> ⊢ ∀ (y : Space), ⟪(↑(LN n).symm ∘SL ContinuousLinearMap.single ℝ (fun x => Space) i) y, k⟫ = ⟪y, (LN n) k i⟫
  · intro y
    --> y : Space
    simp only [PiLp.inner_apply, Fintype.sum_prod_type]
    --> ⊢ ∑ x, ∑ y_1, ⟪(… y).ofLp (x, y_1), k.ofLp (x, y_1)⟫ = ∑ i_1, ⟪y.ofLp i_1, ((LN n) k i).ofLp i_1⟫
    rw [Fintype.sum_eq_single i]
    --> ⊢ ∑ y_1, ⟪… (i, y_1), k.ofLp (i, y_1)⟫ = …
    · simp [LN_symm, LN_apply]
    --> ⊢ ∀ (x : Fin n), x ≠ i → … = 0
    · intro j h; /-> j : Fin n;  h : j ≠ i  ⊢ ∑ y_1, ⟪… (j, y_1), k.ofLp (j, y_1)⟫ = 0 -/ simp [LN_symm, h]
lemma tau_sum (k) : tau k = ∑ i, tau (LN n k i) := by
  simp only [tau, EuclideanSpace.norm_sq_eq, Fintype.sum_prod_type, LN_apply, mul_sum]
lemma Ht2 {s} {f g h : Wf 2} (hs : 0 < s) (a : Hi 0 s f g) (b : Hi 1 s g h) : Ht s f h := fun k => by
  --> ⊢ ft (LN 2) (⇑h) k = rexp (-s * tau k) • ft (LN 2) (⇑f) k
  rw [b.ft hs, a.ft hs, smul_smul, ← exp_add, tau_sum k, Fin.sum_univ_two]; congr 2; /-> ⊢ -s * tau ((LN 2) k 1) + -s * tau ((LN 2) k 0) = -s * (tau ((LN 2) k 0) + tau ((LN 2) k 1)) -/ ring
lemma ft_Ti (i : Fin n) (f : Wf n) : HasI (fun k => tau (LN n k i) * ⟪ft (LN n) f k, ft (LN n) f k⟫) (Ti i f f) := by
  have : ∀ k, Pi.single i (ek k) = LN n (EuclideanSpace.single (i, k) 1) := by
    intro k; ext j l; /-> k : Fin 3;  j : Fin n;  l : Fin 3  ⊢ (Pi.single i (ek k) j).ofLp l = ((LN n) (EuclideanSpace.single (i, k) 1) j).ofLp l -/ by_cases h : j = i <;> simp [LN_apply, ek, h]
  refine ((HasI.sum univ fun k _ => ft_ip (LN_mp n) (di i (ek k) f) (di i (ek k) f)).mul 2⁻¹).congr (fun k => ?_) (by rw [Ti]; /-> ⊢ 2⁻¹ * ∑ k, ip ((di i (ek k)) f) ((di i (ek k)) f) = (∑ k, ip ((di i (ek k)) f) ((di i (ek k)) f)) / 2 -/ ring)
  --> k : EuclideanSpace ℝ (Fin n × Fin 3)
  --> ⊢ 2⁻¹ * ∑ k_1, ⟪ft (LN n) (⇑((di i (ek k_1)) f)) k, ft (LN n) (⇑((di i (ek k_1)) f)) k⟫ = …
  simp only [di, this, ft_dd, tau, EuclideanSpace.norm_sq_eq, mul_sum, sum_mul, LN_apply, real_inner_self_eq_norm_sq]
  --> ⊢ ∑ i_1, 2⁻¹ * ‖2 * ↑π * Complex.I * (↑⟪k, EuclideanSpace.single (i, i_1) 1⟫ * ft (LN n) (⇑f) k)‖ ^ 2 = ∑ i_1, 2 * π ^ 2 * ‖k.ofLp (i, i_1)‖ ^ 2 * ‖ft (LN n) (⇑f) k‖ ^ 2
  refine sum_congr rfl fun i _ => ?_
  --> this : ∀ (k : Fin 3), Pi.single i✝ (ek k) = (LN n) (EuclideanSpace.single (i✝, k) 1);  i : Fin 3
  --> x✝ : i ∈ univ
  --> ⊢ 2⁻¹ * ‖2 * ↑π * Complex.I * (↑⟪k, EuclideanSpace.single (i✝, i) 1⟫ * ft (LN n) (⇑f) k)‖ ^ 2 = 2 * π ^ 2 * ‖k.ofLp (i✝, i)‖ ^ 2 * ‖ft (LN n) (⇑f) k‖ ^ 2
  simp [EuclideanSpace.inner_single_right, mul_pow]; /-> ⊢ 2⁻¹ * (2 ^ 2 * π ^ 2 * (k.ofLp (i✝, i) ^ 2 * ‖ft (LN n) (⇑f) k‖ ^ 2)) = 2 * π ^ 2 * k.ofLp (i✝, i) ^ 2 * ‖ft (LN n) (⇑f) k‖ ^ 2 -/ ring
lemma dual2 {c m w s w0} (h : KerOK c m w s w0) (a b : Fin n) (f u : Wf n) (g g' : ℕ → Wf n) (hg : ∀ j < m, Hi a (s j / 2) f (g' j) ∧ Hi b (s j / 2) (g' j) (g j)) :
    2 * ip f u ≤ w0 * ip f f + ∑ j ∈ range m, w j * ip (g j) (g j) + (Ti a u u + Ti b u u + c * ip u u) := by
  have mp := LN_mp n
  --> mp : MeasurePreserving (⇑(LN n)) volume volume
  refine ((ft_ip mp f u).mul 2).le ((((ft_ip mp f f).mul w0).add (HasI.sum _ fun j _ => (ft_ip mp (g j) (g j)).mul (w j))).add (((ft_Ti a u).add (ft_Ti b u)).add ((ft_ip mp u u).mul c))) fun k => ?_
  --> k : EuclideanSpace ℝ (Fin n × Fin 3)
  --> ⊢ 2 * ⟪ft (LN n) (⇑f) k, ft (LN n) (⇑u) k⟫ ≤ w0 * ⟪ft (LN n) (⇑f) k, ft (LN n) (⇑f) k⟫ + ∑ k_1 ∈ range m, w k_1 * ⟪ft (LN n) (⇑(g k_1)) k, ft (LN n) (⇑(g k_1)) k⟫ + (tau ((LN n) k a) * ⟪ft (LN n) (⇑u) k, ft (LN n) (⇑u) k⟫ + tau ((LN n) k b) * ⟪ft (LN n) (⇑u) k, ft (LN n) (⇑u) k⟫ + c * ⟪ft (LN n) (⇑u) k, ft (LN n) (⇑u) k⟫)
  refine (ker_pt h (add_nonneg (tau_nonneg (LN n k a)) (tau_nonneg (LN n k b))) _ _).trans (le_of_eq ?_)
  --> ⊢ (w0 + ∑ j ∈ range m, w j * rexp (-s j * (tau ((LN n) k a) + tau ((LN n) k b)))) * … + (tau ((LN n) k a) + tau ((LN n) k b) + c) * … = w0 * ⟪ft (LN n) (⇑f) k, ft (LN n) (⇑f) k⟫ + ∑ k_1 ∈ range m, w k_1 * ⟪ft (LN n) (⇑(g k_1)) k, ft (LN n) (⇑(g k_1)) k⟫ + (tau ((LN n) k a) * … + tau ((LN n) k b) * … + c * ⟪ft (LN n) (⇑u) k, ft (LN n) (⇑u) k⟫)
  simp only [add_mul, sum_mul]
  --> ⊢ … + ∑ i ∈ range m, w i * rexp (-s i * (tau ((LN n) k a) + tau ((LN n) k b))) * ⟪ft (LN n) (⇑f) k, ft (LN n) (⇑f) k⟫ + … = w0 * ⟪ft (LN n) (⇑f) k, ft (LN n) (⇑f) k⟫ + ∑ k_1 ∈ range m, w k_1 * ⟪ft (LN n) (⇑(g k_1)) k, ft (LN n) (⇑(g k_1)) k⟫ + (tau ((LN n) k a) * ⟪ft (LN n) (⇑u) k, ft (LN n) (⇑u) k⟫ + tau ((LN n) k b) * ⟪ft (LN n) (⇑u) k, ft (LN n) (⇑u) k⟫ + c * ⟪ft (LN n) (⇑u) k, ft (LN n) (⇑u) k⟫)
  congr 2
  --> ⊢ ∑ i ∈ range m, w i * rexp (-s i * (tau ((LN n) k a) + tau ((LN n) k b))) * ⟪ft (LN n) (⇑f) k, ft (LN n) (⇑f) k⟫ = ∑ k_1 ∈ range m, w k_1 * ⟪ft (LN n) (⇑(g k_1)) k, ft (LN n) (⇑(g k_1)) k⟫
  refine sum_congr rfl fun j hj => ?_
  --> j : ℕ;  hj : j ∈ range m
  --> ⊢ w j * rexp (-s j * …) * … = w j * ⟪ft (LN n) (⇑(g j)) k, ft (LN n) (⇑(g j)) k⟫
  have hj := mem_range.1 hj
  --> hj : j < m
  have hs := half_pos (h.2.2.1 j hj)
  --> hs : 0 < s j / 2
  rw [(hg j hj).2.ft hs, (hg j hj).1.ft hs, smul_smul, real_inner_smul_left, real_inner_smul_right, ← exp_add, ← mul_assoc (exp _), ← exp_add, mul_assoc]; congr 3; /-> ⊢ -s j * … = -(s j / 2) * tau ((LN n) k b) + -(s j / 2) * tau ((LN n) k a) + (-(s j / 2) * tau ((LN n) k b) + -(s j / 2) * tau ((LN n) k a)) -/ ring
end FourN
section Gauss
open Numerics (F0 Er E1 E2 I1 I2 I3 R2 gI)
open Classical in
def mkS {X : Type} [NormedAddCommGroup X] [NormedSpace ℝ X] (f : X → ℝ) : SM X := if h : ∃ G : SM X, ∀ x, G x = f x then h.choose else 0
lemma mkS_apply {X : Type} [NormedAddCommGroup X] [NormedSpace ℝ X] {f : X → ℝ} (h : ∃ G : SM X, ∀ x, G x = f x) (x) : mkS f x = f x := by
  rw [mkS, dif_pos h, h.choose_spec]
lemma tmp_der {m : Space → ℝ} (h : Tmp m) (v : Space) : Tmp fun x => fderiv ℝ m x v := by
  have c := (contDiff_infty_iff_fderiv.1 h.1).2
  --> c : ContDiff ℝ ∞ (fderiv ℝ m)
  refine ⟨c.clm_apply contDiff_const, fun n => ?_⟩
  --> n : ℕ  ⊢ ∃ k C, ∀ (x : Space), ‖iteratedFDeriv ℝ n (fun x => (fderiv ℝ m x) v) x‖ ≤ C * (1 + ‖x‖) ^ k
  obtain ⟨k, C, H⟩ := h.2 (n + 1)
  --> k : ℕ;  C : ℝ;  H : ∀ (x : Space), ‖iteratedFDeriv ℝ (n + 1) m x‖ ≤ C * (1 + ‖x‖) ^ k
  refine ⟨k, ‖v‖ * C, fun x => (norm_iteratedFDeriv_clm_apply_const c.contDiffAt (by exact_mod_cast le_top)).trans ?_⟩
  --> x : Space  ⊢ ‖v‖ * ‖iteratedFDeriv ℝ n (fderiv ℝ m) x‖ ≤ ‖v‖ * C * (1 + ‖x‖) ^ k
  rw [norm_iteratedFDeriv_fderiv, mul_assoc]; gcongr; /-> ⊢ ‖iteratedFDeriv ℝ (n + 1) m x‖ ≤ C * (1 + ‖x‖) ^ k -/ exact H x
lemma tmp_nsq (p : Space) : Tmp fun x : Space => ‖x - p‖ ^ 2 := tmp_sub (Function.hasTemperateGrowth_norm_sq Space) p
lemma ga_ex {a : ℝ} (ha : 0 < a) (p : Space) : ∃ G : Orb, ∀ x, G x = exp (-a * ‖x - p‖ ^ 2) := by
  have hQ : Tmp fun x : Space => -a * ‖x - p‖ ^ 2 := (Function.HasTemperateGrowth.const _).mul (tmp_nsq p)
  have hD := fun (m : {m : Space → ℝ // Tmp m}) x => (m.2.1.differentiable (by simp) x).hasFDerivAt.fun_mul (hQ.1.differentiable (by simp) x).hasFDerivAt.exp
  --> hD : ∀ (m : { m // Tmp m }) (x : Space), HasFDerivAt (fun i => ↑m i * rexp (-a * ‖i - p‖ ^ 2)) (↑m x • rexp (-a * ‖x - p‖ ^ 2) • fderiv ℝ (fun x => -a * ‖x - p‖ ^ 2) x + rexp (-a * ‖x - p‖ ^ 2) • fderiv ℝ (↑m) x) x
  have := sm_coind (fun (m : {m : Space → ℝ // Tmp m}) x => m.1 x * exp (-a * ‖x - p‖ ^ 2)) (fun m x => (hD m x).differentiableAt) ?_ ?_ ⟨fun _ => 1, .const 1⟩
  --> this : ∃ G, ∀ (x : Space), G x = ↑⟨fun x => 1, ⋯⟩ x * rexp (-a * ‖x - p‖ ^ 2)
  · simpa only [one_mul] using this
  --> ⊢ ∀ (i : { m // Tmp m }), Rapid fun x => ↑i x * rexp (-a * ‖x - p‖ ^ 2)
  · intro m k
    --> m : { m // Tmp m };  k : ℕ
    --> ⊢ ∃ C, ∀ (x : Space), (1 + ‖x‖) ^ k * |(fun x => ↑m x * rexp (-a * ‖x - p‖ ^ 2)) x| ≤ C
    obtain ⟨l, C, H⟩ := m.2.2 0
    --> l : ℕ;  C : ℝ;  H : ∀ (x : Space), ‖iteratedFDeriv ℝ 0 (↑m) x‖ ≤ C * (1 + ‖x‖) ^ l
    simp only [norm_iteratedFDeriv_zero, Real.norm_eq_abs] at H
    --> H : ∀ (x : Space), |↑m x| ≤ C * (1 + ‖x‖) ^ l
    have C0 : 0 ≤ C := by simpa using (abs_nonneg _).trans (H 0)
    refine ⟨C * exp ((k + l : ℕ) * ‖p‖ + (k + l : ℕ) ^ 2 / (4 * a)), fun x => ?_⟩
    --> x : Space  ⊢ … ≤ C * rexp (↑(k + l) * ‖p‖ + ↑(k + l) ^ 2 / (4 * a))
    rw [abs_mul, abs_exp]
    --> ⊢ (1 + ‖x‖) ^ k * (|↑m x| * rexp (-a * ‖x - p‖ ^ 2)) ≤ C * rexp (↑(k + l) * ‖p‖ + ↑(k + l) ^ 2 / (4 * a))
    calc _ ≤ (1 + ‖x‖) ^ k * (C * (1 + ‖x‖) ^ l * exp (-a * ‖x - p‖ ^ 2)) := by gcongr; /-> ⊢ |↑m x| ≤ C * (1 + ‖x‖) ^ l -/ exact H x
      _ = C * ((1 + ‖x‖) ^ (k + l) * exp (-a * ‖x - p‖ ^ 2)) := by ring
      _ ≤ C * (exp (‖p‖ + ‖x - p‖) ^ (k + l) * exp (-a * ‖x - p‖ ^ 2)) := by
        gcongr; /-> ⊢ 1 + ‖x‖ ≤ rexp (‖p‖ + ‖x - p‖) -/ linarith [add_one_le_exp (‖p‖ + ‖x - p‖), norm_le_insert' x p]
      _ ≤ _ := by
        rw [← exp_nat_mul, ← exp_add]; refine mul_le_mul_of_nonneg_left (exp_le_exp.2 ?_) C0
        --> ⊢ ↑(k + l) * (‖p‖ + ‖x - p‖) + -a * ‖x - p‖ ^ 2 ≤ ↑(k + l) * ‖p‖ + ↑(k + l) ^ 2 / (4 * a)
        generalize ((k + l : ℕ) : ℝ) = N
        --> N : ℝ  ⊢ N * (‖p‖ + ‖x - p‖) + -a * ‖x - p‖ ^ 2 ≤ N * ‖p‖ + N ^ 2 / (4 * a)
        have : N * ‖x - p‖ - a * ‖x - p‖ ^ 2 ≤ N ^ 2 / (4 * a) := by rw [le_div_iff₀ (by positivity)]; /-> ⊢ (N * ‖x - p‖ - a * ‖x - p‖ ^ 2) * (4 * a) ≤ N ^ 2 -/ nlinarith [sq_nonneg (N - 2 * a * ‖x - p‖)]
        linarith
  --> ⊢ ∀ (i : { m // Tmp m }) (v : Space), ∃ j k, ∀ (x : Space), (fderiv ℝ (fun x => ↑i x * rexp (-a * ‖x - p‖ ^ 2)) x) v = ↑j x * rexp (-a * ‖x - p‖ ^ 2) + ↑k x * rexp (-a * ‖x - p‖ ^ 2)
  · intro m v
    --> m : { m // Tmp m };  v : Space
    --> ⊢ ∃ j k, ∀ (x : Space), (fderiv ℝ (fun x => ↑m x * rexp (-a * ‖x - p‖ ^ 2)) x) v = …
    refine ⟨⟨_, m.2.mul (tmp_der hQ v)⟩, ⟨_, tmp_der m.2 v⟩, fun x => ?_⟩
    --> x : Space
    --> ⊢ … = ↑⟨↑m * fun x => (fderiv ℝ (fun x => -a * ‖x - p‖ ^ 2) x) v, ⋯⟩ x * rexp (-a * ‖x - p‖ ^ 2) + ↑⟨fun x => (fderiv ℝ (↑m) x) v, ⋯⟩ x * rexp (-a * ‖x - p‖ ^ 2)
    rw [(hD m x).fderiv]; simp only [ContinuousLinearMap.add_apply, ContinuousLinearMap.smul_apply, smul_eq_mul, Pi.mul_apply]; /-> ⊢ ↑m x * (rexp (-a * ‖x - p‖ ^ 2) * …) + rexp (-a * ‖x - p‖ ^ 2) * (fderiv ℝ (↑m) x) v = ↑m x * (fderiv ℝ (fun x => -a * ‖x - p‖ ^ 2) x) v * rexp (-a * ‖x - p‖ ^ 2) + (fderiv ℝ (↑m) x) v * rexp (-a * ‖x - p‖ ^ 2) -/ ring
def ga (a : ℝ) (p : Space) : Orb := mkS fun x => exp (-a * ‖x - p‖ ^ 2)
lemma ga_apply {a : ℝ} (ha : 0 < a) (p x : Space) : ga a p x = exp (-a * ‖x - p‖ ^ 2) := mkS_apply (ga_ex ha p) x
lemma gI_eq (a : ℝ) : gI a = gi a := rfl
lemma gi_pos {a : ℝ} (ha : 0 < a) : 0 < gi a := by unfold gi; positivity
lemma gi_eq {a : ℝ} (ha : 0 < a) : gi a = gi 1 / (a * √a) := by simp only [gi, div_one, sqrt_div pi_pos.le]; /-> ⊢ π / a * (√π / √a) = π * √π / (a * √a) -/ field_simp
lemma ga_int {a : ℝ} (ha : 0 < a) (p : Space) : ∫ x : Space, exp (-a * ‖x - p‖ ^ 2) = gi a := by
  rw [integral_sub_right_eq_self (fun x : Space => exp (-a * ‖x‖ ^ 2)), GaussianFourier.integral_rexp_neg_mul_sq_norm ha, gi, sqrt_eq_rpow,
    ← rpow_one_add' (by positivity) (by norm_num)]; /-> ⊢ (π / a) ^ (↑(Module.finrank ℝ Space) / 2) = (π / a) ^ (1 + 1 / 2) -/ norm_num
lemma ga_dd {a : ℝ} (ha : 0 < a) (p x : Space) (k) : dd (ek k) (ga a p) x = -2 * a * (x k - p k) * ga a p x := by
  rw [dd_eq ((nsq_line x p k).const_mul (-a)).exp fun t => ga_apply ha _ _, ga_apply ha]; simp only [zero_smul, add_zero]; /-> ⊢ rexp (-a * ‖x - p‖ ^ 2) * (-a * (2 * (x.ofLp k - p.ofLp k))) = -2 * a * (x.ofLp k - p.ofLp k) * rexp (-a * ‖x - p‖ ^ 2) -/ ring
lemma ga_mint {a : ℝ} (ha : 0 < a) (p z : Space) (k : ℕ) : Integrable fun x : Space => ‖x - z‖ ^ k * exp (-a * ‖x - p‖ ^ 2) := by
  refine (rk_int (d := fun x : Space => x - z) (Function.HasTemperateGrowth.id.sub (.const z)) k (ga (a / 2) p) (ga (a / 2) p)).congr (.of_forall fun x => ?_)
  --> x : Space  ⊢ (fun x => ‖x - z‖ ^ k * ((ga (a / 2) p) x * (ga (a / 2) p) x)) x = … x
  simp only [ga_apply (half_pos ha), ← exp_add]; congr 2; /-> ⊢ -(a / 2) * ‖x - p‖ ^ 2 + -(a / 2) * ‖x - p‖ ^ 2 = -a * ‖x - p‖ ^ 2 -/ ring
lemma ga_int0 {a : ℝ} (ha : 0 < a) (p : Space) : Integrable fun x : Space => exp (-a * ‖x - p‖ ^ 2) := by simpa only [pow_zero, one_mul] using ga_mint ha p 0 0
lemma ga_mom2 {a : ℝ} (ha : 0 < a) (p z : Space) : ∫ x : Space, ‖x - z‖ ^ 2 * exp (-a * ‖x - p‖ ^ 2) = gi a * (3 / (2 * a) + ‖p - z‖ ^ 2) := by
  have h2 := half_pos ha
  --> h2 : 0 < a / 2
  have t : ∀ k, Tmp fun x : Space => x k + (p k - 2 * z k) := fun k => (tmp_co k).add (.const _)
  set g := ga (a / 2) p
  have h : ∀ k, ip g (dd (ek k) (ml (fun x : Space => x k + (p k - 2 * z k)) g) + ml (fun x : Space => x k + (p k - 2 * z k)) (dd (ek k) g)) = 0 := by
    intro k; rw [ip_add, ip_dd, ip_ml (t k) g, ip_comm]; /-> k : Fin 3  ⊢ -ip … ((dd (ek k)) g) + ip (… g) ((dd (ek k)) g) = 0 -/ ring
  have h3 := sum_eq_zero fun k (_ : k ∈ univ) => h k
  --> h3 : ∑ x, ip g ((dd (ek x)) ((ml fun x_1 => x_1.ofLp x + (p.ofLp x - 2 * z.ofLp x)) g) + (ml fun x_1 => x_1.ofLp x + (p.ofLp x - 2 * z.ofLp x)) ((dd (ek x)) g)) = 0
  rw [← ip_sum, ip, icongr (g := fun x => (3 + 2 * a * ‖p - z‖ ^ 2) * exp (-a * ‖x - p‖ ^ 2) - 2 * a * (‖x - z‖ ^ 2 * exp (-a * ‖x - p‖ ^ 2))),
    integral_sub ((ga_int0 ha p).const_mul _) ((ga_mint ha p z 2).const_mul _), integral_const_mul, integral_const_mul, ga_int ha] at h3
  --> h3 : (3 + 2 * a * ‖p - z‖ ^ 2) * gi a - 2 * a * ∫ (a_1 : Space), ‖a_1 - z‖ ^ 2 * rexp (-a * ‖a_1 - p‖ ^ 2) = 0
  · refine mul_left_cancel₀ (by positivity : 2 * a ≠ 0) ?_
    --> ⊢ 2 * a * ∫ (x : Space), ‖x - z‖ ^ 2 * rexp (-a * ‖x - p‖ ^ 2) = 2 * a * (gi a * (3 / (2 * a) + ‖p - z‖ ^ 2))
    rw [← sub_eq_zero.1 h3]; /-> ⊢ (3 + 2 * a * ‖p - z‖ ^ 2) * gi a = 2 * a * (gi a * (3 / (2 * a) + ‖p - z‖ ^ 2)) -/ field_simp
  --> h3 : ∫ (x : Space), g x * (∑ i, ((dd (ek i)) ((ml fun x => x.ofLp i + (p.ofLp i - 2 * z.ofLp i)) g) + (ml fun x => x.ofLp i + (p.ofLp i - 2 * z.ofLp i)) ((dd (ek i)) g))) x = 0
  --> ⊢ ∀ (x : Space), g x * (∑ i, ((dd (ek i)) ((ml fun x => x.ofLp i + (p.ofLp i - 2 * z.ofLp i)) g) + (ml fun x => x.ofLp i + (p.ofLp i - 2 * z.ofLp i)) ((dd (ek i)) g))) x = (3 + 2 * a * ‖p - z‖ ^ 2) * rexp (-a * ‖x - p‖ ^ 2) - 2 * a * (‖x - z‖ ^ 2 * rexp (-a * ‖x - p‖ ^ 2))
  intro x
  --> x : Space
  have d : ∀ k, dd (ek k) (ml (fun x : Space => x k + (p k - 2 * z k)) g) x = g x + (x k + (p k - 2 * z k)) * dd (ek k) g x := by
    intro k
    --> k : Fin 3
    rw [dd_eq ((((hasDerivAt_id (0 : ℝ)).const_add (x k)).add_const (p k - 2 * z k)).fun_mul (dd_line0 (ek k) g x)) fun s => by simp [ml_apply (t k), ek]]; /-> ⊢ 1 * g (x + 0 • ek k) + (x.ofLp k + id 0 + (p.ofLp k - 2 * z.ofLp k)) * ((dd (ek k)) g) x = … -/ simp
  have e : exp (-a * ‖x - p‖ ^ 2) = g x * g x := by simp only [g, ga_apply h2, ← exp_add]; congr 1; /-> ⊢ -a * ‖x - p‖ ^ 2 = -(a / 2) * ‖x - p‖ ^ 2 + -(a / 2) * ‖x - p‖ ^ 2 -/ ring
  rw [e]
  --> ⊢ … = (3 + 2 * a * ‖p - z‖ ^ 2) * (g x * g x) - 2 * a * (‖x - z‖ ^ 2 * (g x * g x))
  simp only [Fin.sum_univ_three, SchwartzMap.add_apply, d, ml_apply (t _), nsq]
  simp only [g, ga_dd h2, PiLp.sub_apply]; ring
lemma ga_mul {a b : ℝ} (h : a + b ≠ 0) (p q x : Space) : exp (-a * ‖x - p‖ ^ 2) * exp (-b * ‖x - q‖ ^ 2) =
    exp (-(a * b / (a + b)) * ‖p - q‖ ^ 2) * exp (-(a + b) * ‖x - (a + b)⁻¹ • (a • p + b • q)‖ ^ 2) := by
  simp only [← exp_add]; congr 1; simp only [nsq, PiLp.sub_apply, PiLp.add_apply, PiLp.smul_apply, smul_eq_mul]; field_simp; ring
lemma F0_eq {x : ℝ} : F0 x = ∫ u in (0 : ℝ)..1, exp (-x * u ^ 2) := …  -- left out, as it's much like another proof
lemma ga_mom1 {a : ℝ} (ha : 0 < a) (p z : Space) : ∫ x : Space, ‖x - z‖ * exp (-a * ‖x - p‖ ^ 2) = gi a * Er 1 a (‖p - z‖ ^ 2) := by
  have r1 : ∀ r : ℝ, 0 ≤ r → ∀ c, ∫ t in Set.Ioi (0 : ℝ), r ^ 2 * (c * exp (-t ^ 2 * r ^ 2)) = √π / 2 * (r * c) := by
    intro r hr c
    --> r : ℝ;  hr : 0 ≤ r;  c : ℝ
    simp only [integral_const_mul, show ∀ t : ℝ, -t ^ 2 * r ^ 2 = -r ^ 2 * t ^ 2 from fun t => by ring, integral_gaussian_Ioi, sqrt_div pi_pos.le, sqrt_sq hr]
    --> ⊢ r ^ 2 * (c * (√π / r / 2)) = √π / 2 * (r * c)
    rcases hr.eq_or_lt with rfl | h
    --> hr : 0 ≤ 0  ⊢ 0 ^ 2 * (c * (√π / 0 / 2)) = √π / 2 * (0 * c)
    · simp
    --> h : 0 < r
    · field_simp
  have hs := integral_integral_swap (μ := (volume : Measure Space)) (ν := volume.restrict (Set.Ioi (0 : ℝ)))
    (f := fun x t => ‖x - z‖ ^ 2 * (exp (-a * ‖x - p‖ ^ 2) * exp (-t ^ 2 * ‖x - z‖ ^ 2))) (by
    --> ⊢ Integrable (Function.uncurry fun x t => ‖x - z‖ ^ 2 * (rexp (-a * ‖x - p‖ ^ 2) * rexp (-t ^ 2 * ‖x - z‖ ^ 2))) (volume.prod (volume.restrict (Set.Ioi 0)))
    refine (integrable_prod_iff (Continuous.aestronglyMeasurable (by fun_prop))).2 ⟨.of_forall fun x => ?_, ?_⟩
    --> x : Space
    --> ⊢ Integrable (fun y => Function.uncurry (fun x t => …) (x, y)) (volume.restrict (Set.Ioi 0))
    · rcases (norm_nonneg (x - z)).eq_or_lt with h | h
      --> h : 0 = ‖x - z‖
      · simp [← h]
      --> h : 0 < ‖x - z‖
      · exact (((integrable_exp_neg_mul_sq (pow_pos h 2)).const_mul (exp (-a * ‖x - p‖ ^ 2))).const_mul (‖x - z‖ ^ 2)).restrict.congr (.of_forall fun t => by simp [mul_comm])
    --> ⊢ Integrable (fun x => ∫ (y : ℝ) in Set.Ioi 0, ‖Function.uncurry (fun x t => …) (x, y)‖) volume
    · refine ((ga_mint ha p z 1).const_mul (√π / 2)).congr (.of_forall fun x => ?_)
      --> x : Space  ⊢ (fun x => √π / 2 * (‖x - z‖ ^ 1 * rexp (-a * ‖x - p‖ ^ 2))) x = … x
      simp only [pow_one, ← r1 _ (norm_nonneg _)]
      --> ⊢ ∫ (t : ℝ) in Set.Ioi 0, … = ∫ (y : ℝ) in Set.Ioi 0, ‖Function.uncurry (fun x t => ‖x - z‖ ^ 2 * (rexp (-a * ‖x - p‖ ^ 2) * rexp (-t ^ 2 * ‖x - z‖ ^ 2))) (x, y)‖
      exact icongr fun t => by simp)
  --> hs : ∫ (x : Space), ∫ (y : ℝ) in Set.Ioi 0, ‖x - z‖ ^ 2 * (rexp (-a * ‖x - p‖ ^ 2) * rexp (-y ^ 2 * ‖x - z‖ ^ 2)) = ∫ (y : ℝ) in Set.Ioi 0, ∫ (x : Space), ‖x - z‖ ^ 2 * (rexp (-a * ‖x - p‖ ^ 2) * rexp (-y ^ 2 * ‖x - z‖ ^ 2))
  simp only [r1 _ (norm_nonneg _)] at hs
  --> hs : ∫ (x : Space), √π / 2 * (‖x - z‖ * rexp (-a * ‖x - p‖ ^ 2)) = …
  rw [integral_const_mul] at hs
  --> hs : √π / 2 * ∫ (a_1 : Space), ‖a_1 - z‖ * rexp (-a * ‖a_1 - p‖ ^ 2) = …
  generalize hd : ‖p - z‖ ^ 2 = d
  --> d : ℝ;  hd : ‖p - z‖ ^ 2 = d  ⊢ ∫ (x : Space), ‖x - z‖ * rexp (-a * ‖x - p‖ ^ 2) = gi a * Er 1 a d
  have d0 : 0 ≤ d := by rw [← hd]; /-> ⊢ 0 ≤ ‖p - z‖ ^ 2 -/ positivity
  let G := fun u : ℝ => gi a / (2 * √a) * ((2 * u - u ^ 3) * exp (-(a * d) * u ^ 2) + (1 + 2 * (a * d)) * ∫ v in (0 : ℝ)..u, exp (-(a * d) * v ^ 2))
  have hG : ∀ u, HasDerivAt G (gi a / (2 * √a) * exp (-(a * d) * u ^ 2) * (3 * (1 - u ^ 2) + 2 * a * d * (1 - u ^ 2) ^ 2)) u := fun u =>
    ((((((hasDerivAt_id u).const_mul 2).fun_sub (hasDerivAt_pow 3 u)).fun_mul ((hasDerivAt_pow 2 u).const_mul (-(a * d))).exp).fun_add
      (((by fun_prop : Continuous fun v : ℝ => exp (-(a * d) * v ^ 2)).integral_hasStrictDerivAt 0 u).hasDerivAt.const_mul (1 + 2 * (a * d)))).const_mul _).congr_deriv (by simp; /-> u : ℝ  ⊢ gi a / (2 * √a) * ((2 - 3 * u ^ 2) * rexp (-(a * d * u ^ 2)) + -((2 * u - u ^ 3) * (rexp (-(a * d * u ^ 2)) * (a * d * (2 * u)))) + (1 + 2 * (a * d)) * rexp (-(a * d * u ^ 2))) = gi a / (2 * √a) * rexp (-(a * d * u ^ 2)) * (3 * (1 - u ^ 2) + 2 * a * d * (1 - u ^ 2) ^ 2) -/ ring)
  rw [integral_Ioi_of_hasDerivAt_of_nonneg' (g := fun t => G (t / √(a + t ^ 2))) (l := G 1) ?d (fun t _ => integral_nonneg fun x => by positivity) ?l] at hs
  --> hs : √π / 2 * ∫ (a_1 : Space), ‖a_1 - z‖ * rexp (-a * ‖a_1 - p‖ ^ 2) = G 1 - G (0 / √(a + 0 ^ 2))
  · refine mul_left_cancel₀ (by positivity : √π / 2 ≠ 0) (hs.trans ?_)
    --> ⊢ G 1 - G (0 / √(a + 0 ^ 2)) = √π / 2 * (gi a * Er 1 a d)
    simp [G, Er, F0_eq, sqrt_mul pi_pos.le]; field_simp; /-> ⊢ gi a * ((2 - 1) * rexp (-(a * d)) + (1 + 2 * a * d) * ∫ (v : ℝ) in 0..1, rexp (-(a * d * v ^ 2))) = gi a * (rexp (-(a * d)) + (1 + 2 * a * d) * ∫ (v : ℝ) in 0..1, rexp (-(a * d * v ^ 2))) -/ ring
  --> ⊢ ∀ x ∈ Set.Ici 0, HasDerivAt (fun t => G (t / √(a + t ^ 2))) (∫ (x_1 : Space), ‖x_1 - z‖ ^ 2 * (rexp (-a * ‖x_1 - p‖ ^ 2) * rexp (-x ^ 2 * ‖x_1 - z‖ ^ 2)) ∂volume) x
  case d =>
    intro t _
    --> t : ℝ;  a✝ : t ∈ Set.Ici 0
    --> ⊢ HasDerivAt (fun t => G (t / √(a + t ^ 2))) (∫ (x : Space), ‖x - z‖ ^ 2 * (rexp (-a * ‖x - p‖ ^ 2) * rexp (-t ^ 2 * ‖x - z‖ ^ 2)) ∂volume) t
    have w : 0 < a + t ^ 2 := by positivity
    refine ((hG _).comp t ((hasDerivAt_id t).fun_div (((hasDerivAt_pow 2 t).const_add a).sqrt w.ne') (by positivity))).congr_deriv ?_
    --> ⊢ gi a / (2 * √a) * rexp (-(a * d) * (id t / √(a + t ^ 2)) ^ 2) * (3 * (1 - (id t / √(a + t ^ 2)) ^ 2) + 2 * a * d * (1 - (id t / √(a + t ^ 2)) ^ 2) ^ 2) * ((1 * √(a + t ^ 2) - id t * (↑2 * t ^ (2 - 1) / (2 * √(a + t ^ 2)))) / √(a + t ^ 2) ^ 2) = ∫ (x : Space), … ∂volume
    simp only [ga_mul w.ne', mul_left_comm (‖_‖ ^ 2), integral_const_mul, ga_mom2 w, hd, id, div_pow, sq_sqrt w.le]
    --> ⊢ gi a / (2 * √a) * rexp (-(a * d) * (t ^ 2 / (a + t ^ 2))) * (3 * (1 - t ^ 2 / (a + t ^ 2)) + 2 * a * d * (1 - t ^ 2 / (a + t ^ 2)) ^ 2) * ((1 * √(a + t ^ 2) - t * …) / (a + t ^ 2)) = rexp (-(a * t ^ 2 / (a + t ^ 2)) * d) * (gi (a + t ^ 2) * (3 / (2 * (a + t ^ 2)) + ‖(a + t ^ 2)⁻¹ • (a • p + t ^ 2 • z) - z‖ ^ 2))
    have : ‖(a + t ^ 2)⁻¹ • (a • p + t ^ 2 • z) - z‖ ^ 2 = (a / (a + t ^ 2)) ^ 2 * d := by
      simp only [← hd, nsq, PiLp.sub_apply, PiLp.add_apply, PiLp.smul_apply, smul_eq_mul]; field_simp; /-> ⊢ (a * p.ofLp 0 + t ^ 2 * z.ofLp 0 - (a + t ^ 2) * z.ofLp 0) ^ 2 + (a * p.ofLp 1 + t ^ 2 * z.ofLp 1 - (a + t ^ 2) * z.ofLp 1) ^ 2 + (a * p.ofLp 2 + t ^ 2 * z.ofLp 2 - (a + t ^ 2) * z.ofLp 2) ^ 2 = a ^ 2 * ((p.ofLp 0 - z.ofLp 0) ^ 2 + (p.ofLp 1 - z.ofLp 1) ^ 2 + (p.ofLp 2 - z.ofLp 2) ^ 2) -/ ring
    rw [this, gi_eq ha, gi_eq w, show -(a * t ^ 2 / (a + t ^ 2)) * d = -(a * d) * (t ^ 2 / (a + t ^ 2)) by ring]
    --> ⊢ gi 1 / (a * √a) / (2 * √a) * … * … * … = rexp (-(a * d) * (t ^ 2 / (a + t ^ 2))) * (gi 1 / ((a + t ^ 2) * √(a + t ^ 2)) * (3 / (2 * (a + t ^ 2)) + (a / (a + t ^ 2)) ^ 2 * d))
    generalize exp _ = E
    --> E : ℝ  ⊢ gi 1 / (a * √a) / (2 * √a) * E * … * … = E * …
    field_simp; rw [sq_sqrt w.le, sq_sqrt ha.le]; norm_num; /-> ⊢ gi 1 * E * a * (3 * (a + t ^ 2) + a * 2 * a * d) * (2 * (a + t ^ 2) - t * 2 * t) = gi 1 * a * a * 2 * E * (3 * (a + t ^ 2) + a ^ 2 * 2 * d) -/ ring
  --> ⊢ Filter.Tendsto (fun t => G (t / √(a + t ^ 2))) Filter.atTop (nhds (G 1))
  · refine (hG 1).continuousAt.tendsto.comp ?_
    --> ⊢ Filter.Tendsto (fun t => t / √(a + t ^ 2)) Filter.atTop (nhds 1)
    have := ((((Filter.tendsto_pow_atTop (α := ℝ) two_ne_zero).const_div_atTop a).add_const 1).sqrt).inv₀ (by simp)
    --> this : Filter.Tendsto (fun x => (√(a / x ^ 2 + 1))⁻¹) Filter.atTop (nhds (√(0 + 1))⁻¹)
    simp only [zero_add, sqrt_one, inv_one] at this
    --> this : Filter.Tendsto (fun x => (√(a / x ^ 2 + 1))⁻¹) Filter.atTop (nhds 1)
    refine this.congr' ((Filter.eventually_gt_atTop 0).mono fun t ht => ?_)
    --> t : ℝ;  ht : 0 < t  ⊢ (√(a / t ^ 2 + 1))⁻¹ = (fun t => t / √(a + t ^ 2)) t
    beta_reduce
    --> ⊢ (√(a / t ^ 2 + 1))⁻¹ = t / √(a + t ^ 2)
    rw [div_add_one (by positivity), sqrt_div (by positivity), sqrt_sq ht.le, inv_div]
lemma ga_mom {a : ℝ} (ha : 0 < a) (p z : Space) {k : ℕ} (hk : k ≤ 2) : ∫ x : Space, ‖x - z‖ ^ k * exp (-a * ‖x - p‖ ^ 2) = gi a * Er k a (‖p - z‖ ^ 2) := by
  interval_cases k
  --> hk : 0 ≤ 2  ⊢ ∫ (x : Space), ‖x - z‖ ^ 0 * rexp (-a * ‖x - p‖ ^ 2) = gi a * Er 0 a (‖p - z‖ ^ 2)
  · simp only [pow_zero, one_mul, ga_int ha]; /-> ⊢ gi a = gi a * Er 0 a (‖p - z‖ ^ 2) -/ simp [Er]
  --> hk : 1 ≤ 2  ⊢ ∫ (x : Space), ‖x - z‖ ^ 1 * rexp (-a * ‖x - p‖ ^ 2) = gi a * Er 1 a (‖p - z‖ ^ 2)
  · simp only [pow_one, ga_mom1 ha]
  --> hk : 2 ≤ 2  ⊢ ∫ (x : Space), ‖x - z‖ ^ 2 * rexp (-a * ‖x - p‖ ^ 2) = gi a * Er 2 a (‖p - z‖ ^ 2)
  · rw [ga_mom2 ha]; /-> ⊢ gi a * (3 / (2 * a) + ‖p - z‖ ^ 2) = gi a * Er 2 a (‖p - z‖ ^ 2) -/ simp [Er]
lemma gg_mom {a b : ℝ} (h : 0 < a + b) (p q z : Space) {k : ℕ} (hk : k ≤ 2) : ∫ x : Space, ‖x - z‖ ^ k * (exp (-a * ‖x - p‖ ^ 2) * exp (-b * ‖x - q‖ ^ 2)) =
    exp (-(a * b / (a + b)) * ‖p - q‖ ^ 2) * gi (a + b) * Er k (a + b) (‖(a + b)⁻¹ • (a • p + b • q) - z‖ ^ 2) := by
  simp only [ga_mul h.ne', mul_left_comm (‖_‖ ^ k), integral_const_mul, ga_mom h _ _ hk, mul_assoc]
lemma gg_int {a b : ℝ} (h : 0 < a + b) (p q : Space) : ∫ x : Space, exp (-a * ‖x - p‖ ^ 2) * exp (-b * ‖x - q‖ ^ 2) =
    exp (-(a * b / (a + b)) * ‖p - q‖ ^ 2) * gi (a + b) := by
  simp only [ga_mul h.ne', integral_const_mul, ga_int h]
lemma ga_T {a b : ℝ} (ha : 0 < a) (hb : 0 < b) (p q : Space) : T1 (ga a p) (ga b q) =
    exp (-(a * b / (a + b)) * ‖p - q‖ ^ 2) * gi (a + b) * (a * b / (a + b) * (3 - 2 * (a * b / (a + b)) * ‖p - q‖ ^ 2)) := by
  have h := add_pos ha hb
  --> h : 0 < a + b
  have i := fun z : Space => rk_int (d := fun x : Space => x - z) (Function.HasTemperateGrowth.id.sub (.const z)) 2 (ga a p) (ga b q)
  --> i : ∀ (z : Space), Integrable (fun x => ‖x - z‖ ^ 2 * ((ga a p) x * (ga b q) x)) volume
  simp only [T1, ip]
  --> ⊢ (∑ k, ∫ (x : Space), ((dd (ek k)) (ga a p)) x * ((dd (ek k)) (ga b q)) x) / 2 = …
  rw [← integral_finset_sum _ fun k _ => int_mul _ _, icongr (g := fun x => 2 * a * b * (‖x - p‖ ^ 2 * (ga a p x * ga b q x) + ‖x - q‖ ^ 2 * (ga a p x * ga b q x) - ‖p - q‖ ^ 2 * (ga a p x * ga b q x))),
    integral_const_mul, integral_sub ((i p).fun_add (i q)) ((int_mul _ _).const_mul _), integral_add (i p) (i q), integral_const_mul]
  --> ⊢ 2 * a * b * (((∫ (a_1 : Space), ‖a_1 - p‖ ^ 2 * ((ga a p) a_1 * (ga b q) a_1)) + ∫ (a_1 : Space), ‖a_1 - q‖ ^ 2 * ((ga a p) a_1 * (ga b q) a_1)) - ‖p - q‖ ^ 2 * ∫ (a_1 : Space), (ga a p) a_1 * (ga b q) a_1) / 2 = …
  · simp only [ga_apply ha, ga_apply hb, gg_mom h _ _ _ le_rfl, gg_int h]
    --> ⊢ 2 * a * b * (… * Er 2 (a + b) (‖(a + b)⁻¹ • (a • p + b • q) - p‖ ^ 2) + rexp (-(a * b / (a + b)) * ‖p - q‖ ^ 2) * gi (a + b) * Er 2 (a + b) (‖(a + b)⁻¹ • (a • p + b • q) - q‖ ^ 2) - ‖p - q‖ ^ 2 * (rexp (-(a * b / (a + b)) * ‖p - q‖ ^ 2) * gi (a + b))) / 2 = rexp (-(a * b / (a + b)) * ‖p - q‖ ^ 2) * gi (a + b) * …
    generalize exp _ = E
    --> E : ℝ
    --> ⊢ 2 * a * b * (E * gi (a + b) * … + E * gi (a + b) * … - ‖p - q‖ ^ 2 * (E * gi (a + b))) / 2 = E * gi (a + b) * …
    simp [Er, nsq]; field_simp; ring
  --> ⊢ ∀ (x : Space), ∑ i, ((dd (ek i)) (ga a p)) x * ((dd (ek i)) (ga b q)) x = 2 * a * b * (‖x - p‖ ^ 2 * ((ga a p) x * (ga b q) x) + ‖x - q‖ ^ 2 * ((ga a p) x * (ga b q) x) - ‖p - q‖ ^ 2 * ((ga a p) x * (ga b q) x))
  · intro x; simp only [Fin.sum_univ_three, ga_dd ha, ga_dd hb, nsq, PiLp.sub_apply]; /-> x : Space  ⊢ (long) -/ ring
lemma ga_heat {a s : ℝ} (ha : 0 < a) (hs : 0 < s) (p x : Space) : ∫ y, hk s y * ga a p (x - y) = gi (1 / (2 * s) + a) / gi (1 / (2 * s)) * ga (a / (1 + 2 * s * a)) p x := by
  have := gg_int (a := 1 / (2 * s)) (b := a) (by positivity) 0 (x - p)
  --> this : ∫ (x_1 : Space), rexp (-(1 / (2 * s)) * ‖x_1 - 0‖ ^ 2) * rexp (-a * ‖x_1 - (x - p)‖ ^ 2) = rexp (-(1 / (2 * s) * a / (1 / (2 * s) + a)) * ‖0 - (x - p)‖ ^ 2) * gi (1 / (2 * s) + a)
  rw [ga_apply (by positivity), icongr (g := fun y => (gi (1 / (2 * s)))⁻¹ * (exp (-(1 / (2 * s)) * ‖y - 0‖ ^ 2) * exp (-a * ‖y - (x - p)‖ ^ 2))), integral_const_mul, this, zero_sub, norm_neg,
    show 1 / (2 * s) * a / (1 / (2 * s) + a) = a / (1 + 2 * s * a) by field_simp]
  --> ⊢ (gi (1 / (2 * s)))⁻¹ * (rexp (-(a / (1 + 2 * s * a)) * ‖x - p‖ ^ 2) * gi (1 / (2 * s) + a)) = … * rexp (-(a / (1 + 2 * s * a)) * ‖x - p‖ ^ 2)
  · ring
  --> ⊢ ∀ (x_1 : Space), hk s x_1 * (ga a p) (x - x_1) = (gi (1 / (2 * s)))⁻¹ * (rexp (-(1 / (2 * s)) * ‖x_1 - 0‖ ^ 2) * rexp (-a * ‖x_1 - (x - p)‖ ^ 2))
  · intro y; /-> y : Space  ⊢ hk s y * (ga a p) (x - y) = (gi (1 / (2 * s)))⁻¹ * (rexp (-(1 / (2 * s)) * ‖y - 0‖ ^ 2) * rexp (-a * ‖y - (x - p)‖ ^ 2)) -/ rw [hk, ga_apply ha, sub_zero, norm_sub_rev y, sub_right_comm, mul_assoc]
lemma int_cons {n : ℕ} {F : Cf (n + 1) → ℝ} (h : Integrable F) : ∫ x, F x = ∫ x : Cf n, ∫ y, F (Fin.snoc x y) := by
  have mp := (volume_preserving_piFinSuccAbove (fun _ : Fin (n + 1) => Space) (Fin.last n)).symm
  --> mp : MeasurePreserving (⇑(MeasurableEquiv.piFinSuccAbove (fun x => Space) (Fin.last n)).symm) volume volume
  rw [← mp.integral_comp']
  --> ⊢ ∫ (x : Space × (Fin n → Space)), F ((MeasurableEquiv.piFinSuccAbove (fun x => Space) (Fin.last n)).symm x) ∂volume = …
  refine (integral_prod_symm _ ((mp.integrable_comp_emb (MeasurableEquiv.measurableEmbedding _)).2 h)).trans (icongr fun x => icongr fun y => ?_)
  --> x : Fin n → Space;  y : Space
  --> ⊢ (F ∘ ⇑(MeasurableEquiv.piFinSuccAbove (fun x => Space) (Fin.last n)).symm) (y, x) = F (Fin.snoc x y)
  simp [MeasurableEquiv.piFinSuccAbove, Fin.snocEquiv]
lemma int_1 (F : Cf 1 → ℝ) : ∫ x, F x = ∫ y, F ![y] := by
  rw [← (volume_preserving_funUnique (Fin 1) Space).integral_comp']
  exact icongr fun x => congrArg F (funext fun i => by fin_cases i; rfl)
lemma int_2 {F : Cf 2 → ℝ} (h : Integrable F) : ∫ x, F x = ∫ x, ∫ y, F ![x, y] := by
  rw [int_cons h, int_1]; /-> ⊢ ∫ (y : Space) (y_1 : Space), F (Fin.snoc ![y] y_1) = ∫ (x : Space) (y : Space), F ![x, y] -/ simp
lemma tmp_gs {a : ℝ} (ha : 0 ≤ a) : Tmp fun x : Space => exp (-a * ‖x‖ ^ 2) := by
  rcases ha.eq_or_lt with rfl | h
  --> ha : 0 ≤ 0  ⊢ Tmp fun x => rexp (-0 * ‖x‖ ^ 2)
  · simp
  --> h : 0 < a
  · simpa only [funext (ga_apply h 0), sub_zero] using (ga a 0).hasTemperateGrowth
lemma shear_int (F : Cf 2 → ℝ) : ∫ x : Cf 2, F ![x 0 + x 1, x 1] = ∫ x, F x := by
  rw [← invol_int (fun x : Cf 2 => ![x 1 - x 0, x 1]) _ _ _ F, ← invol_int (fun x : Cf 2 => ![-x 0, x 1]) _ _ _ (fun x => F ![x 1 - x 0, x 1])]
  --> ⊢ ∫ (x : Cf 2), F ![x 0 + x 1, x 1] = ∫ (x : Cf 2), F ![![-x 0, x 1] 1 - ![-x 0, x 1] 0, ![-x 0, x 1] 1]
  · simp [add_comm]
  --> ⊢ ∀ (x y : Cf 2), ![-(x + y) 0, (x + y) 1] = ![-x 0, x 1] + ![-y 0, y 1]
  all_goals (intros; funext i; fin_cases i <;> simp [smul_sub] <;> abel)
lemma rk_gg {a b : ℝ} (ha : 0 < a) (hb : 0 < b) (p q : Space) : ∫ x : Cf 2, ‖x 0 - x 1‖ * (exp (-a * ‖x 0 - p‖ ^ 2) * exp (-b * ‖x 1 - q‖ ^ 2)) =
    gi a * gi b * Er 1 (a * b / (a + b)) (‖p - q‖ ^ 2) := by
  obtain ⟨G, hG⟩ := cmp_ex (ten (ga (a / 2) p) (ga (b / 2) q)) (fun x : Cf 2 => (x 0 + x 1, x 1)) (by intros; simp; abel) (by simp) (by
    --> ⊢ Function.Injective fun x => (x 0 + x 1, x 1)
    intro x y h; simp only [Prod.mk.injEq] at h; funext i; fin_cases i
    --> x y : Cf 2;  h : x 0 + x 1 = y 0 + y 1 ∧ x 1 = y 1
    --> ⊢ x ((fun i => i) ⟨0, ⋯⟩) = y ((fun i => i) ⟨0, ⋯⟩)
    · simpa [h.2] using h.1
    --> x y : Cf 2;  h : x 0 + x 1 = y 0 + y 1 ∧ x 1 = y 1
    --> ⊢ x ((fun i => i) ⟨1, ⋯⟩) = y ((fun i => i) ⟨1, ⋯⟩)
    · exact h.2)
  --> G : SM (Cf 2);  hG : ∀ (x : Cf 2), G x = (ten (ga (a / 2) p) (ga (b / 2) q)) (x 0 + x 1, x 1)
  rw [← shear_int, int_2]
  --> ⊢ ∫ (x : Space) (y : Space), ‖![![x, y] 0 + ![x, y] 1, ![x, y] 1] 0 - ![![x, y] 0 + ![x, y] 1, ![x, y] 1] 1‖ * (rexp (-a * ‖![![x, y] 0 + ![x, y] 1, ![x, y] 1] 0 - p‖ ^ 2) * rexp (-b * ‖![![x, y] 0 + ![x, y] 1, ![x, y] 1] 1 - q‖ ^ 2)) = …
  · have e : ∀ x y : Space, x + y - p = y - (p - x) := fun x y => by abel
    have e' : ∀ x : Space, ‖p - x - q‖ = ‖x - (p - q)‖ := fun x => by rw [sub_right_comm, norm_sub_rev]
    have := ga_mom1 (a := a * b / (a + b)) (by positivity) (p - q) 0
    --> this : ∫ (x : Space), ‖x - 0‖ * rexp (-(a * b / (a + b)) * ‖x - (p - q)‖ ^ 2) = gi (a * b / (a + b)) * Er 1 (a * b / (a + b)) (‖p - q - 0‖ ^ 2)
    simp only [sub_zero] at this
    --> this : ∫ (x : Space), ‖x‖ * … = gi (a * b / (a + b)) * Er 1 (a * b / (a + b)) (‖p - q‖ ^ 2)
    simp only [Matrix.cons_val_zero, Matrix.cons_val_one, add_sub_cancel_right, integral_const_mul, e, gg_int (add_pos ha hb), e']
    --> ⊢ ∫ (x : Space), ‖x‖ * (rexp (-(a * b / (a + b)) * ‖x - (p - q)‖ ^ 2) * gi (a + b)) = …
    simp only [← mul_assoc, integral_mul_const, this]
    --> ⊢ gi (a * b / (a + b)) * … * gi (a + b) = gi a * gi b * Er 1 (a * b / (a + b)) (‖p - q‖ ^ 2)
    rw [mul_right_comm]; congr 1
    --> ⊢ gi (a * b / (a + b)) * gi (a + b) = gi a * gi b
    simp only [gi]; /-> ⊢ π / (a * b / (a + b)) * √(π / (a * b / (a + b))) * (π / (a + b) * √(π / (a + b))) = π / a * √(π / a) * (π / b * √(π / b)) -/ rw [mul_mul_mul_comm, mul_mul_mul_comm (π / a), ← sqrt_mul (by positivity), ← sqrt_mul (by positivity), show π / (a * b / (a + b)) * (π / (a + b)) = π / a * (π / b) by field_simp]
  --> ⊢ Integrable (fun x => ‖![x 0 + x 1, x 1] 0 - ![x 0 + x 1, x 1] 1‖ * (rexp (-a * ‖![x 0 + x 1, x 1] 0 - p‖ ^ 2) * rexp (-b * ‖![x 0 + x 1, x 1] 1 - q‖ ^ 2))) volume
  · refine (rk_int (tmp_pr 0) 1 G G).congr (.of_forall fun x => ?_)
    --> x : Cf 2  ⊢ (fun x => ‖x 0‖ ^ 1 * (G x * G x)) x = … x
    simp only [hG, ten_apply, ga_apply (half_pos ha), ga_apply (half_pos hb), ← exp_add, Matrix.cons_val_zero, Matrix.cons_val_one, add_sub_cancel_right, pow_one]; congr 2; /-> ⊢ -(a / 2) * ‖x 0 + x 1 - p‖ ^ 2 + -(b / 2) * ‖x 1 - q‖ ^ 2 + (-(a / 2) * ‖x 0 + x 1 - p‖ ^ 2 + -(b / 2) * ‖x 1 - q‖ ^ 2) = -a * ‖x 0 + x 1 - p‖ ^ 2 + -b * ‖x 1 - q‖ ^ 2 -/ ring
end Gauss
section Box
lemma poin1 {f f' : ℝ → ℝ} (hd : ∀ x, HasDerivAt f (f' x) x) (hc : Continuous f') {a b : ℝ} (h : a < b) :
    ∫ x in a..b, f x ^ 2 ≤ ((b - a) / 3.1) ^ 2 * (∫ x in a..b, f' x ^ 2) + (∫ x in a..b, f x) ^ 2 / (b - a) := by
  have cf : Continuous f := continuous_iff_continuousAt.2 fun x => (hd x).continuousAt
  have ba := sub_pos.2 h
  --> ba : 0 < b - a
  obtain ⟨m, hm⟩ : ∃ m, ∫ x in a..b, f x = (b - a) * m := ⟨_, (mul_div_cancel₀ _ ba.ne').symm⟩
  obtain ⟨k, k0, hk⟩ : ∃ k > 0, k * (b - a) = 3.1 := ⟨3.1 / (b - a), by positivity, by field_simp⟩
  let W := fun x => ∫ t in a..x, (f t - m)
  have hW : ∀ x, HasDerivAt W (f x - m) x := fun x => ((by fun_prop : Continuous fun t => f t - m).integral_hasStrictDerivAt a x).hasDerivAt
  have Wb : W b = 0 := by simp only [W]; rw [intervalIntegral.integral_sub (cf.intervalIntegrable _ _) intervalIntegrable_const, hm]; /-> ⊢ (b - a) * m - ∫ (x : ℝ) in a..b, m = 0 -/ simp
  have Wa : W a = 0 := by simp [W]
  have hG : ∀ x ∈ Set.Icc a b, HasDerivAt (fun x => 2 * (W x * (f x - m)) + k * (tan (k * (x - (a + b) / 2)) * (W x * W x)) + 2 * m * W x + m ^ 2 * x)
      (f x ^ 2 - k⁻¹ ^ 2 * f' x ^ 2 + ((f x - m + k * tan (k * (x - (a + b) / 2)) * W x) ^ 2 + (k * W x + f' x / k) ^ 2)) x := by
    intro x hx
    --> x : ℝ;  hx : x ∈ Set.Icc a b
    have c : cos (k * (x - (a + b) / 2)) ≠ 0 := (cos_pos_of_mem_Ioo ⟨by nlinarith [pi_gt_d2, hx.1], by nlinarith [pi_gt_d2, hx.2]⟩).ne'
    have t := HasDerivAt.comp (h := fun x => k * (x - (a + b) / 2)) x (hasDerivAt_tan c) (((hasDerivAt_id' x).sub_const ((a + b) / 2)).const_mul k)
    --> t : HasDerivAt (tan ∘ fun x => k * (x - (a + b) / 2)) (1 / cos (k * (x - (a + b) / 2)) ^ 2 * (k * 1)) x
    simp only [Function.comp_def] at t
    --> t : HasDerivAt (fun x => tan (k * (x - (a + b) / 2))) (1 / cos (k * (x - (a + b) / 2)) ^ 2 * (k * 1)) x
    refine ((((((hW x).fun_mul ((hd x).sub_const m)).const_mul 2).fun_add ((t.fun_mul ((hW x).fun_mul (hW x))).const_mul k)).fun_add ((hW x).const_mul (2 * m))).fun_add ((hasDerivAt_id' x).const_mul (m ^ 2))).congr_deriv ?_
    --> ⊢ 2 * ((f x - m) * (f x - m) + W x * f' x) + k * (1 / cos (k * (x - (a + b) / 2)) ^ 2 * (k * 1) * (W x * W x) + tan (k * (x - (a + b) / 2)) * ((f x - m) * W x + W x * (f x - m))) + 2 * m * (f x - m) + m ^ 2 * 1 = f x ^ 2 - k⁻¹ ^ 2 * f' x ^ 2 + …
    rw [← inv_one_add_tan_sq c]; generalize tan _ = T; field_simp; /-> T : ℝ  ⊢ k ^ 2 * (2 * ((f x - m) ^ 2 + W x * f' x) + W x * k * (W x * k * (1 + T ^ 2) + (f x - m) * T * (1 + 1)) + 2 * m * (f x - m) + m ^ 2) = f x ^ 2 * k ^ 2 - f' x ^ 2 + (k ^ 2 * (f x - m + W x * k * T) ^ 2 + (W x * k ^ 2 + f' x) ^ 2) -/ ring
  have := intervalIntegral.integral_le_sub_of_hasDeriv_right_of_le (φ := fun x => f x ^ 2 - k⁻¹ ^ 2 * f' x ^ 2) h.le (fun x hx => (hG x hx).continuousAt.continuousWithinAt)
    (fun x hx => (hG x (Set.Ioo_subset_Icc_self hx)).hasDerivWithinAt) (Continuous.integrableOn_Icc (by fun_prop)) fun x _ => le_add_of_nonneg_right (by positivity)
  --> this : ∫ (y : ℝ) in a..b, f y ^ 2 - k⁻¹ ^ 2 * f' y ^ 2 ≤ 2 * (W b * (f b - m)) + k * (tan (k * (b - (a + b) / 2)) * (W b * W b)) + 2 * m * W b + m ^ 2 * b - (2 * (W a * (f a - m)) + k * (tan (k * (a - (a + b) / 2)) * (W a * W a)) + 2 * m * W a + m ^ 2 * a)
  rw [intervalIntegral.integral_sub (Continuous.intervalIntegrable (by fun_prop) _ _) (Continuous.intervalIntegrable (by fun_prop) _ _), intervalIntegral.integral_const_mul] at this
  --> this : (∫ (x : ℝ) in a..b, f x ^ 2) - k⁻¹ ^ 2 * ∫ (x : ℝ) in a..b, f' x ^ 2 ≤ …
  simp only [Wa, Wb] at this
  --> this : … ≤ 2 * (0 * (f b - m)) + k * (tan (k * (b - (a + b) / 2)) * (0 * 0)) + 2 * m * 0 + m ^ 2 * b - (2 * (0 * (f a - m)) + k * (tan (k * (a - (a + b) / 2)) * (0 * 0)) + 2 * m * 0 + m ^ 2 * a)
  rw [hm, show (b - a) / 3.1 = k⁻¹ by rw [← hk]; field_simp, show ((b - a) * m) ^ 2 / (b - a) = (b - a) * m ^ 2 by field_simp]; /-> ⊢ ∫ (x : ℝ) in a..b, f x ^ 2 ≤ (k⁻¹ ^ 2 * ∫ (x : ℝ) in a..b, f' x ^ 2) + (b - a) * m ^ 2 -/ linarith
lemma jens1 {f : ℝ → ℝ} (hc : Continuous f) {a b : ℝ} (h : a < b) : (∫ x in a..b, f x) ^ 2 ≤ (b - a) * ∫ x in a..b, f x ^ 2 := …  -- left out, as it's proved elsewhere
lemma imono {f g h : ℝ → ℝ} {a b A B : ℝ} (ab : a < b) (H : ∀ x, f x ≤ A * g x + B * h x) (cf : Continuous f) (cg : Continuous g) (ch : Continuous h) :
    ∫ x in a..b, f x ≤ A * (∫ x in a..b, g x) + B * ∫ x in a..b, h x := by
  rw [← intervalIntegral.integral_const_mul, ← intervalIntegral.integral_const_mul, ← intervalIntegral.integral_add (Continuous.intervalIntegrable (by fun_prop) _ _) (Continuous.intervalIntegrable (by fun_prop) _ _)]
  --> ⊢ ∫ (x : ℝ) in a..b, f x ≤ ∫ (x : ℝ) in a..b, A * g x + B * h x
  exact intervalIntegral.integral_mono ab.le (cf.intervalIntegrable _ _) (Continuous.intervalIntegrable (by fun_prop) _ _) H
lemma dparam {f f' : ℝ → ℝ → ℝ} (hd : ∀ x y, HasDerivAt (fun x => f x y) (f' x y) x) (c : ∀ x, Continuous (f x)) (c' : Continuous fun p : ℝ × ℝ => f' p.1 p.2) (a b x : ℝ) :
    HasDerivAt (fun x => ∫ y in a..b, f x y) (∫ y in a..b, f' x y) x := by
  obtain ⟨C, hC⟩ := ((isCompact_closedBall x 1).prod (isCompact_uIcc (a := a) (b := b))).exists_bound_of_continuousOn c'.continuousOn
  --> C : ℝ;  hC : ∀ x_1 ∈ Metric.closedBall x 1 ×ˢ Set.uIcc a b, ‖f' x_1.1 x_1.2‖ ≤ C
  exact (intervalIntegral.hasDerivAt_integral_of_dominated_loc_of_deriv_le (μ := volume) (F := f) (F' := f') (bound := fun _ => C) (Metric.closedBall_mem_nhds x one_pos) (.of_forall fun x => (c x).aestronglyMeasurable)
    ((c x).intervalIntegrable _ _) (c'.comp (Continuous.prodMk_right x)).aestronglyMeasurable (.of_forall fun y hy x hx => hC (x, y) ⟨hx, Set.uIoc_subset_uIcc hy⟩) intervalIntegrable_const (.of_forall fun y _ x _ => hd x y)).2
def pt (x y z : ℝ) : Space := x • ek 0 + y • ek 1 + z • ek 2
@[simp] lemma pt0 (x y z) : pt x y z 0 = x := by simp [pt, ek]
@[simp] lemma pt1 (x y z) : pt x y z 1 = y := by simp [pt, ek]
@[simp] lemma pt2 (x y z) : pt x y z 2 = z := by simp [pt, ek]
def J3 (a b : ℕ → ℝ) (F : Space → ℝ) : ℝ := ∫ x in a 0..b 0, ∫ y in a 1..b 1, ∫ z in a 2..b 2, F (pt x y z)
def vol (a b : ℕ → ℝ) : ℝ := (b 0 - a 0) * (b 1 - a 1) * (b 2 - a 2)
lemma poin3 {a b : ℕ → ℝ} (h : ∀ d < 3, a d < b d) {C : ℝ} (hC : ∀ d < 3, ((b d - a d) / 3.1) ^ 2 ≤ C) (u : Orb) :
    J3 a b (fun x => u x ^ 2) ≤ C * (∑ k, J3 a b fun x => dd (ek k) u x ^ 2) + J3 a b u ^ 2 / vol a b := by
  have P : ∀ d < 3, ∀ {f f' : ℝ → ℝ}, (∀ x, HasDerivAt f (f' x) x) → Continuous f' →
      ∫ x in a d..b d, f x ^ 2 ≤ C * (∫ x in a d..b d, f' x ^ 2) + (b d - a d)⁻¹ * (∫ x in a d..b d, f x) ^ 2 := fun d hd f f' h1 h2 =>
    (poin1 h1 h2 (h d hd)).trans (add_le_add (mul_le_mul_of_nonneg_right (hC d hd) (intervalIntegral.integral_nonneg (h d hd).le fun _ _ => sq_nonneg _)) (div_eq_inv_mul _ _).le)
  have C0 : 0 ≤ C := (sq_nonneg _).trans (hC 0 (by simp))
  have h0 := h 0 (by simp); have h1 := h 1 (by simp); have h2 := h 2 (by simp)
  --> h0 : a 0 < b 0;  h1 : a 1 < b 1;  h2 : a 2 < b 2
  have d2 : ∀ x y z, HasDerivAt (fun z => u (pt x y z)) (dd (ek 2) u (pt x y z)) z := fun x y z => dd_line _ u _ z
  have d1 : ∀ x y z, HasDerivAt (fun y => u (pt x y z)) (dd (ek 1) u (pt x y z)) y := fun x y z => by
    --> x y z : ℝ  ⊢ HasDerivAt (fun y => u (pt x y z)) (((dd (ek 1)) u) (pt x y z)) y
    simp only [pt, add_right_comm _ (_ • ek 1)]; /-> ⊢ HasDerivAt (fun y => u (x • ek 0 + z • ek 2 + y • ek 1)) (((dd (ek 1)) u) (x • ek 0 + z • ek 2 + y • ek 1)) y -/ exact dd_line _ u _ y
  have d0 : ∀ x y z, HasDerivAt (fun x => u (pt x y z)) (dd (ek 0) u (pt x y z)) x := fun x y z => by
    --> x y z : ℝ  ⊢ HasDerivAt (fun x => u (pt x y z)) (((dd (ek 0)) u) (pt x y z)) x
    simp only [show ∀ x, pt x y z = y • ek 1 + z • ek 2 + x • ek 0 from fun x => add_rotate _ _ _]; /-> ⊢ HasDerivAt (fun x => u (y • ek 1 + z • ek 2 + x • ek 0)) (((dd (ek 0)) u) (y • ek 1 + z • ek 2 + x • ek 0)) x -/ exact dd_line _ u _ x
  rw [Fin.sum_univ_three]
  --> ⊢ (J3 a b fun x => u x ^ 2) ≤ C * (((J3 a b fun x => ((dd (ek 0)) u) x ^ 2) + J3 a b fun x => ((dd (ek 1)) u) x ^ 2) + J3 a b fun x => ((dd (ek 2)) u) x ^ 2) + J3 a b ⇑u ^ 2 / vol a b
  generalize dd (ek 0) u = u0 at *; generalize dd (ek 1) u = u1 at *; generalize dd (ek 2) u = u2 at *
  --> u0 : SM Space;  d0 : ∀ (x y z : ℝ), HasDerivAt (fun x => u (pt x y z)) (u0 (pt x y z)) x
  --> u1 : SM Space;  d1 : ∀ (x y z : ℝ), HasDerivAt (fun y => u (pt x y z)) (u1 (pt x y z)) y
  --> u2 : SM Space;  d2 : ∀ (x y z : ℝ), HasDerivAt (fun z => u (pt x y z)) (u2 (pt x y z)) z
  --> ⊢ (J3 a b fun x => u x ^ 2) ≤ C * (((J3 a b fun x => u0 x ^ 2) + J3 a b fun x => u1 x ^ 2) + J3 a b fun x => u2 x ^ 2) + J3 a b ⇑u ^ 2 / vol a b
  have c := u.continuous; have c0 := u0.continuous; have c1 := u1.continuous; have c2 := u2.continuous
  --> c : Continuous ⇑u;  c0 : Continuous ⇑u0;  c1 : Continuous ⇑u1;  c2 : Continuous ⇑u2
  unfold J3 vol pt at *
  --> d0 : ∀ (x y z : ℝ), HasDerivAt (fun x => u (x • ek 0 + y • ek 1 + z • ek 2)) (u0 (x • ek 0 + y • ek 1 + z • ek 2)) x
  --> d1 : ∀ (x y z : ℝ), HasDerivAt (fun y => u (x • ek 0 + y • ek 1 + z • ek 2)) (u1 (x • ek 0 + y • ek 1 + z • ek 2)) y
  --> d2 : ∀ (x y z : ℝ), HasDerivAt (fun z => u (x • ek 0 + y • ek 1 + z • ek 2)) (u2 (x • ek 0 + y • ek 1 + z • ek 2)) z
  --> ⊢ (long)
  have e2 := imono h0 (fun x => imono h1 (fun y => P 2 (by simp) (d2 x y) (by fun_prop)) (by fun_prop) (by fun_prop) (by fun_prop)) (by fun_prop) (by fun_prop) (by fun_prop)
  --> e2 : ∫ (x : ℝ) in a 0..b 0, ∫ (x_1 : ℝ) in a 1..b 1, ∫ (x_2 : ℝ) in a 2..b 2, u (x • ek 0 + x_1 • ek 1 + x_2 • ek 2) ^ 2 ≤ (C * ∫ (x : ℝ) in a 0..b 0, ∫ (x_1 : ℝ) in a 1..b 1, ∫ (x_2 : ℝ) in a 2..b 2, u2 (x • ek 0 + x_1 • ek 1 + x_2 • ek 2) ^ 2) + (b 2 - a 2)⁻¹ * ∫ (x : ℝ) in a 0..b 0, ∫ (x_1 : ℝ) in a 1..b 1, (∫ (x_2 : ℝ) in a 2..b 2, u (x • ek 0 + x_1 • ek 1 + x_2 • ek 2)) ^ 2
  --> ⊢ (long)
  have e1 := imono h0 (fun x => P 1 (by simp) (dparam (d1 x) (by fun_prop) (by fun_prop) (a 2) (b 2)) (by fun_prop)) (by fun_prop) (by fun_prop) (by fun_prop)
  --> e1 : ∫ (x : ℝ) in a 0..b 0, ∫ (x_1 : ℝ) in a 1..b 1, (∫ (y : ℝ) in a 2..b 2, u (x • ek 0 + x_1 • ek 1 + y • ek 2)) ^ 2 ≤ (C * ∫ (x : ℝ) in a 0..b 0, ∫ (x_1 : ℝ) in a 1..b 1, (∫ (y : ℝ) in a 2..b 2, u1 (x • ek 0 + x_1 • ek 1 + y • ek 2)) ^ 2) + (b 1 - a 1)⁻¹ * ∫ (x : ℝ) in a 0..b 0, (∫ (x_1 : ℝ) in a 1..b 1, ∫ (y : ℝ) in a 2..b 2, u (x • ek 0 + x_1 • ek 1 + y • ek 2)) ^ 2
  --> ⊢ (long)
  have e0 := P 0 (by simp) (dparam (fun x y => dparam (fun x z => d0 x y z) (by fun_prop) (by fun_prop) (a 2) (b 2) x) (by fun_prop) (by fun_prop) (a 1) (b 1)) (by fun_prop)
  --> e0 : ∫ (x : ℝ) in a 0..b 0, (∫ (y : ℝ) in a 1..b 1, ∫ (y_1 : ℝ) in a 2..b 2, u (x • ek 0 + y • ek 1 + y_1 • ek 2)) ^ 2 ≤ (C * ∫ (x : ℝ) in a 0..b 0, (∫ (y : ℝ) in a 1..b 1, ∫ (y_1 : ℝ) in a 2..b 2, u0 (x • ek 0 + y • ek 1 + y_1 • ek 2)) ^ 2) + (b 0 - a 0)⁻¹ * (∫ (x : ℝ) in a 0..b 0, ∫ (y : ℝ) in a 1..b 1, ∫ (y_1 : ℝ) in a 2..b 2, u (x • ek 0 + y • ek 1 + y_1 • ek 2)) ^ 2
  --> ⊢ (long)
  have M : ∀ {f g : ℝ → ℝ} {a b A : ℝ}, a < b → (∀ x, f x ≤ A * g x) → Continuous f → Continuous g → ∫ x in a..b, f x ≤ A * ∫ x in a..b, g x := fun ab H cf cg => by
    --> f✝ g✝ : ℝ → ℝ;  ab : a✝ < b✝;  H : ∀ (x : ℝ), f✝ x ≤ A✝ * g✝ x;  cf : Continuous f✝
    --> cg : Continuous g✝  ⊢ ∫ (x : ℝ) in a✝..b✝, f✝ x ≤ A✝ * ∫ (x : ℝ) in a✝..b✝, g✝ x
    simpa using imono (B := 0) ab (by simpa using H) cf cg cg
  have j1 := M h0 (fun x => M h1 (fun y => jens1 (f := fun z => u1 (x • ek 0 + y • ek 1 + z • ek 2)) (by fun_prop) h2) (by fun_prop) (by fun_prop)) (by fun_prop) (by fun_prop)
  --> j1 : ∫ (x : ℝ) in a 0..b 0, ∫ (x_1 : ℝ) in a 1..b 1, (∫ (x_2 : ℝ) in a 2..b 2, u1 (x • ek 0 + x_1 • ek 1 + x_2 • ek 2)) ^ 2 ≤ (b 2 - a 2) * ∫ (x : ℝ) in a 0..b 0, ∫ (x_1 : ℝ) in a 1..b 1, ∫ (x_2 : ℝ) in a 2..b 2, u1 (x • ek 0 + x_1 • ek 1 + x_2 • ek 2) ^ 2
  --> ⊢ (long)
  have j2 := M h0 (fun x => M h1 (fun y => jens1 (f := fun z => u0 (x • ek 0 + y • ek 1 + z • ek 2)) (by fun_prop) h2) (by fun_prop) (by fun_prop)) (by fun_prop) (by fun_prop)
  --> j2 : ∫ (x : ℝ) in a 0..b 0, ∫ (x_1 : ℝ) in a 1..b 1, (∫ (x_2 : ℝ) in a 2..b 2, u0 (x • ek 0 + x_1 • ek 1 + x_2 • ek 2)) ^ 2 ≤ (b 2 - a 2) * ∫ (x : ℝ) in a 0..b 0, ∫ (x_1 : ℝ) in a 1..b 1, ∫ (x_2 : ℝ) in a 2..b 2, u0 (x • ek 0 + x_1 • ek 1 + x_2 • ek 2) ^ 2
  --> ⊢ (long)
  have j3 := M h0 (fun x => jens1 (f := fun y => ∫ z in a 2..b 2, u0 (x • ek 0 + y • ek 1 + z • ek 2)) (by fun_prop) h1) (by fun_prop) (by fun_prop)
  --> j3 : ∫ (x : ℝ) in a 0..b 0, (∫ (x_1 : ℝ) in a 1..b 1, ∫ (z : ℝ) in a 2..b 2, u0 (x • ek 0 + x_1 • ek 1 + z • ek 2)) ^ 2 ≤ (b 1 - a 1) * ∫ (x : ℝ) in a 0..b 0, ∫ (x_1 : ℝ) in a 1..b 1, (∫ (z : ℝ) in a 2..b 2, u0 (x • ek 0 + x_1 • ek 1 + z • ek 2)) ^ 2
  --> ⊢ (long)
  have p0 := sub_pos.2 h0; have p1 := sub_pos.2 h1; have p2 := sub_pos.2 h2
  --> p0 : 0 < b 0 - a 0;  p1 : 0 < b 1 - a 1;  p2 : 0 < b 2 - a 2  ⊢ (long)
  beta_reduce at *
  grw [e2, e1, j1, e0, j3, j2]
  apply le_of_eq; field_simp; ring
def st (t x : ℝ) : ℝ := if t < x then 1 else 0
def ind (a b : ℕ → ℝ) (x : Space) : ℝ := (st (a 0) (x 0) - st (b 0) (x 0)) * (st (a 1) (x 1) - st (b 1) (x 1)) * (st (a 2) (x 2) - st (b 2) (x 2))
def inB (a b : ℕ → ℝ) (x : Space) : Prop := x 0 ∈ Set.Ioc (a 0) (b 0) ∧ x 1 ∈ Set.Ioc (a 1) (b 1) ∧ x 2 ∈ Set.Ioc (a 2) (b 2)
open Classical in
lemma ind_eq {a b : ℕ → ℝ} (h : ∀ d < 3, a d < b d) (x) : ind a b x = if inB a b x then 1 else 0 := by
  have : ∀ d < 3, ∀ x, st (a d) x - st (b d) x = if x ∈ Set.Ioc (a d) (b d) then 1 else 0 := by
    intro d hd x; have := h d hd; simp only [st, Set.mem_Ioc]; /-> d : ℕ;  hd : d < 3;  x : ℝ;  this : a d < b d  ⊢ ((if a d < x then 1 else 0) - if b d < x then 1 else 0) = if a d < x ∧ x ≤ b d then 1 else 0 -/ grind
  rw [ind, this 0 (by simp), this 1 (by simp), this 2 (by simp)]; unfold inB; /-> ⊢ (((if x.ofLp 0 ∈ Set.Ioc (a 0) (b 0) then 1 else 0) * if x.ofLp 1 ∈ Set.Ioc (a 1) (b 1) then 1 else 0) * if x.ofLp 2 ∈ Set.Ioc (a 2) (b 2) then 1 else 0) = if x.ofLp 0 ∈ Set.Ioc (a 0) (b 0) ∧ x.ofLp 1 ∈ Set.Ioc (a 1) (b 1) ∧ x.ofLp 2 ∈ Set.Ioc (a 2) (b 2) then 1 else 0 -/ grind
lemma ind_meas (a b : ℕ → ℝ) : Measurable (ind a b) := by
  have : ∀ t, Measurable (st t) := fun t => Measurable.ite measurableSet_Ioi measurable_const measurable_const
  unfold ind; /-> ⊢ Measurable fun x => (st (a 0) (x.ofLp 0) - st (b 0) (x.ofLp 0)) * (st (a 1) (x.ofLp 1) - st (b 1) (x.ofLp 1)) * (st (a 2) (x.ofLp 2) - st (b 2) (x.ofLp 2)) -/ fun_prop
lemma box_int {a b : ℕ → ℝ} (h : ∀ d < 3, a d < b d) {F : Space → ℝ} (c : Continuous F) : Integrable (fun x => ind a b x * F x) ∧ ∫ x, ind a b x * F x = J3 a b F := by
  let e : Space ≃ᵐ ℝ × ℝ × ℝ := (MeasurableEquiv.toLp 2 _).symm.trans ((MeasurableEquiv.piFinSuccAbove (fun _ : Fin 3 => ℝ) 0).trans ((MeasurableEquiv.refl ℝ).prodCongr MeasurableEquiv.finTwoArrow))
  have mp : MeasurePreserving e volume volume := (((MeasurePreserving.id volume).prod (volume_preserving_finTwoArrow ℝ)).comp (volume_preserving_piFinSuccAbove (fun _ : Fin 3 => ℝ) 0)).comp (PiLp.volume_preserving_ofLp (Fin 3))
  let S := Set.Ioc (a 0) (b 0) ×ˢ Set.Ioc (a 1) (b 1) ×ˢ Set.Ioc (a 2) (b 2)
  have mS : MeasurableSet S := measurableSet_Ioc.prod (measurableSet_Ioc.prod measurableSet_Ioc)
  have E : ∀ x, ind a b x * F x = S.indicator (fun p => F (pt p.1 p.2.1 p.2.2)) (e x) := by
    intro x
    --> x : Space
    rw [ind_eq h, show e x = (x 0, x 1, x 2) from rfl]
    --> ⊢ (if inB a b x then 1 else 0) * F x = S.indicator (fun p => F (pt p.1 p.2.1 p.2.2)) (x.ofLp 0, x.ofLp 1, x.ofLp 2)
    split_ifs with H
    --> H : inB a b x
    --> ⊢ 1 * F x = S.indicator (fun p => F (pt p.1 p.2.1 p.2.2)) (x.ofLp 0, x.ofLp 1, x.ofLp 2)
    · rw [Set.indicator_of_mem (by exact H), one_mul]; congr 1; ext i; /-> i : Fin 3  ⊢ x.ofLp i = (pt (x.ofLp 0, x.ofLp 1, x.ofLp 2).1 (x.ofLp 0, x.ofLp 1, x.ofLp 2).2.1 (x.ofLp 0, x.ofLp 1, x.ofLp 2).2.2).ofLp i -/ fin_cases i <;> simp
    --> H : ¬inB a b x
    --> ⊢ 0 * F x = S.indicator (fun p => F (pt p.1 p.2.1 p.2.2)) (x.ofLp 0, x.ofLp 1, x.ofLp 2)
    · rw [Set.indicator_of_notMem (by exact H), zero_mul]
  have I : IntegrableOn (fun p : ℝ × ℝ × ℝ => F (pt p.1 p.2.1 p.2.2)) S :=
    (Continuous.continuousOn (by unfold pt; fun_prop)).integrableOn_compact (isCompact_Icc.prod (isCompact_Icc.prod isCompact_Icc)) |>.mono_set
      (Set.prod_mono Set.Ioc_subset_Icc_self (Set.prod_mono Set.Ioc_subset_Icc_self Set.Ioc_subset_Icc_self))
  simp only [E]
  --> ⊢ Integrable (fun x => S.indicator (fun p => F (pt p.1 p.2.1 p.2.2)) (e x)) volume ∧ ∫ (x : Space), S.indicator (fun p => F (pt p.1 p.2.1 p.2.2)) (e x) = J3 a b F
  refine ⟨(mp.integrable_comp_emb e.measurableEmbedding).2 (I.integrable_indicator mS), ?_⟩
  --> ⊢ ∫ (x : Space), S.indicator (fun p => F (pt p.1 p.2.1 p.2.2)) (e x) = J3 a b F
  rw [mp.integral_comp', integral_indicator mS]
  --> ⊢ ∫ (x : ℝ × ℝ × ℝ) in S, F (pt x.1 x.2.1 x.2.2) ∂volume = J3 a b F
  simp only [J3, intervalIntegral.integral_of_le (h 0 (by simp)).le, intervalIntegral.integral_of_le (h 1 (by simp)).le, intervalIntegral.integral_of_le (h 2 (by simp)).le]
  --> ⊢ … = ∫ (x : ℝ) in Set.Ioc (a 0) (b 0), ∫ (y : ℝ) in Set.Ioc (a 1) (b 1), ∫ (z : ℝ) in Set.Ioc (a 2) (b 2), F (pt x y z) ∂volume ∂volume ∂volume
  refine (setIntegral_prod _ I).trans (icongr fun x => setIntegral_prod (fun p : ℝ × ℝ => F (pt x p.1 p.2)) ?_)
  --> x : ℝ
  --> ⊢ IntegrableOn (fun p => F (pt x p.1 p.2)) (Set.Ioc (a 1) (b 1) ×ˢ Set.Ioc (a 2) (b 2)) (volume.prod volume)
  exact (Continuous.continuousOn (by unfold pt; fun_prop)).integrableOn_compact (isCompact_Icc.prod isCompact_Icc) |>.mono_set (Set.prod_mono Set.Ioc_subset_Icc_self Set.Ioc_subset_Icc_self)
lemma J3_prod (a b : ℕ → ℝ) (f g h : ℝ → ℝ) : J3 a b (fun x => f (x 0) * g (x 1) * h (x 2)) = (∫ x in a 0..b 0, f x) * (∫ x in a 1..b 1, g x) * ∫ x in a 2..b 2, h x := by
  simp only [J3, pt0, pt1, pt2, intervalIntegral.integral_const_mul, intervalIntegral.integral_mul_const]
lemma tree_sum (N : ℕ) (par leaf : ℕ → ℕ) (f : ℕ → ℝ) (hp : ∀ j < N, par j < 2 * N + 1) (hl : ∀ j < N + 1, leaf j < 2 * N + 1)
    (hc : ∀ m < 2 * N + 1, (∑ j ∈ range N, if par j = m then 1 else 0) + (∑ j ∈ range (N + 1), if leaf j = m then 1 else 0) = 1)
    (hs : ∀ j < N, f (par j) = f (2 * j + 1) + f (2 * j + 2)) : ∑ j ∈ range (N + 1), f (leaf j) = f 0 := by
  have e : ∀ N, ∑ m ∈ range (2 * N + 1), f m = f 0 + ∑ j ∈ range N, (f (2 * j + 1) + f (2 * j + 2)) := by
    intro N; induction N with
    --> ⊢ ∑ m ∈ range (2 * 0 + 1), f m = f 0 + ∑ j ∈ range 0, (f (2 * j + 1) + f (2 * j + 2))
    | zero => simp
    --> hp : ∀ j < N✝, par j < 2 * N✝ + 1;  hl : ∀ j < N✝ + 1, leaf j < 2 * N✝ + 1
    --> hc : ∀ m < 2 * N✝ + 1, ((∑ j ∈ range N✝, if par j = m then 1 else 0) + ∑ j ∈ range (N✝ + 1), if leaf j = m then 1 else 0) = 1
    --> hs : ∀ j < N✝, f (par j) = f (2 * j + 1) + f (2 * j + 2)
    --> ih : ∑ m ∈ range (2 * N + 1), f m = f 0 + ∑ j ∈ range N, (f (2 * j + 1) + f (2 * j + 2))
    --> ⊢ ∑ m ∈ range (2 * (N + 1) + 1), f m = f 0 + ∑ j ∈ range (N + 1), (f (2 * j + 1) + f (2 * j + 2))
    | succ N ih => rw [show 2 * (N + 1) + 1 = 2 * N + 1 + 1 + 1 by ring, sum_range_succ, sum_range_succ, ih, sum_range_succ]; /-> ⊢ f 0 + ∑ j ∈ range N, (f (2 * j + 1) + f (2 * j + 2)) + f (2 * N + 1) + f (2 * N + 2) = f 0 + (∑ x ∈ range N, (f (2 * x + 1) + f (2 * x + 2)) + (f (2 * N + 1) + f (2 * N + 2))) -/ ring_nf
  have k : ∀ (n) (p : ℕ → ℕ), (∀ j < n, p j < 2 * N + 1) → ∑ j ∈ range n, f (p j) = ∑ m ∈ range (2 * N + 1), ((∑ j ∈ range n, if p j = m then 1 else 0 : ℕ) : ℝ) * f m := by
    intro n p h; push_cast; simp only [sum_mul]; rw [sum_comm]
    --> n : ℕ;  p : ℕ → ℕ;  h : ∀ j < n, p j < 2 * N + 1
    --> ⊢ ∑ j ∈ range n, f (p j) = ∑ y ∈ range n, ∑ x ∈ range (2 * N + 1), (if p y = x then 1 else 0) * f x
    exact sum_congr rfl fun j hj => by simp only [ite_mul, zero_mul, one_mul, sum_ite_eq, mem_range, h j (mem_range.1 hj), if_true]
  have := congrArg₂ (· + ·) (k _ _ hp) (k _ _ hl)
  --> this : ∑ j ∈ range N, f (par j) + ∑ j ∈ range (N + 1), f (leaf j) = ∑ m ∈ range (2 * N + 1), ↑(∑ j ∈ range N, if par j = m then 1 else 0) * f m + ∑ m ∈ range (2 * N + 1), ↑(∑ j ∈ range (N + 1), if leaf j = m then 1 else 0) * f m
  beta_reduce at this
  rw [← sum_add_distrib, sum_congr (s₁ := range (2 * N + 1)) (g := f) rfl fun m hm => by rw [← add_mul, ← Nat.cast_add, hc m (mem_range.1 hm)]; simp, e, sum_congr rfl fun j hj => hs j (mem_range.1 hj)] at this
  --> this : ∑ j ∈ range N, (f (2 * j + 1) + f (2 * j + 2)) + ∑ j ∈ range (N + 1), f (leaf j) = f 0 + ∑ j ∈ range N, (f (2 * j + 1) + f (2 * j + 2))
  linarith
lemma cover (t : ℕ → ℝ) (N : ℕ) (x : ℝ) : x < t 0 ∨ t N ≤ x ∨ ∃ i < N, t i ≤ x ∧ x < t (i + 1) := by
  induction N with
  | zero => rcases lt_or_ge x (t 0) with h | h <;> simp [h]
  | succ N ih =>
    rcases ih with h | h | ⟨i, hi, h⟩
    · exact .inl h
    · rcases lt_or_ge x (t (N + 1)) with h' | h'
      · exact .inr (.inr ⟨N, by simp, h, h'⟩)
      · exact .inr (.inl h')
    · exact .inr (.inr ⟨i, by omega, h⟩)
end Box
section Sos
variable {n : ℕ} (M : ℕ) (e : ℕ → Orb)
def ON : Prop := 0 < M ∧ ∀ p < M, ∀ q < M, ip (e p) (e q) = if p = q then 1 else 0
def An (i : Fin n) (p : ℕ) : Wf n →ₗ[ℝ] Wf n := kb i (e 0) (e p)
def G1 (u : Wf n) (i : Fin n) (h : ℕ → ℕ → ℝ) : ℝ := ∑ p ∈ range M, ∑ q ∈ range M, h p q * ip (An e i p u) (An e i q u)
def G2 (u : Wf n) (i j : Fin n) (K : ℕ → ℕ → ℕ → ℕ → ℝ) : ℝ :=
  ∑ p ∈ range M, ∑ q ∈ range M, ∑ r ∈ range M, ∑ s ∈ range M, K p q r s * ip (An e i p (An e j q u)) (An e i r (An e j s u))
def dl (p q : ℕ) : ℝ := if p = q then 1 else 0
variable (u : Wf n) (i j : Fin n)
lemma G1_add (a b : ℕ → ℕ → ℝ) : G1 M e u i (fun p q => a p q + b p q) = G1 M e u i a + G1 M e u i b := by simp only [G1, add_mul, sum_add_distrib]
lemma G1_sub (a b : ℕ → ℕ → ℝ) : G1 M e u i (fun p q => a p q - b p q) = G1 M e u i a - G1 M e u i b := by simp only [G1, sub_mul, sum_sub_distrib]
lemma G1_mul (c : ℝ) (a : ℕ → ℕ → ℝ) : G1 M e u i (fun p q => c * a p q) = c * G1 M e u i a := by simp only [G1, mul_sum, mul_assoc]
lemma G1_sum (s : Finset ℕ) (a : ℕ → ℕ → ℕ → ℝ) : G1 M e u i (fun p q => ∑ k ∈ s, a k p q) = ∑ k ∈ s, G1 M e u i (a k) := by
  induction s using Finset.induction_on with
  --> ⊢ (G1 M e u i fun p q => ∑ k ∈ ∅, a k p q) = ∑ k ∈ ∅, G1 M e u i (a k)
  | empty => simp [G1]
  --> k : ℕ;  h : k ∉ s;  ih : (G1 M e u i fun p q => ∑ k ∈ s, a k p q) = ∑ k ∈ s, G1 M e u i (a k)
  --> ⊢ (G1 M e u i fun p q => ∑ k ∈ insert k s, a k p q) = ∑ k ∈ insert k s, G1 M e u i (a k)
  | insert k s h ih => simp only [sum_insert h, G1_add, ih]
lemma G2_add (a b : ℕ → ℕ → ℕ → ℕ → ℝ) : G2 M e u i j (fun p q r s => a p q r s + b p q r s) = G2 M e u i j a + G2 M e u i j b := by simp only [G2, add_mul, sum_add_distrib]
lemma G2_sub (a b : ℕ → ℕ → ℕ → ℕ → ℝ) : G2 M e u i j (fun p q r s => a p q r s - b p q r s) = G2 M e u i j a - G2 M e u i j b := by simp only [G2, sub_mul, sum_sub_distrib]
lemma G2_mul (c : ℝ) (a : ℕ → ℕ → ℕ → ℕ → ℝ) : G2 M e u i j (fun p q r s => c * a p q r s) = c * G2 M e u i j a := by simp only [G2, mul_sum, mul_assoc]
lemma G2_sum (t : Finset ℕ) (a : ℕ → ℕ → ℕ → ℕ → ℕ → ℝ) : G2 M e u i j (fun p q r s => ∑ k ∈ t, a k p q r s) = ∑ k ∈ t, G2 M e u i j (a k) := by
  induction t using Finset.induction_on with
  --> ⊢ (G2 M e u i j fun p q r s => ∑ k ∈ ∅, a k p q r s) = ∑ k ∈ ∅, G2 M e u i j (a k)
  | empty => simp [G2]
  --> k : ℕ;  s : Finset ℕ;  h : k ∉ s
  --> ih : (G2 M e u i j fun p q r s_1 => ∑ k ∈ s, a k p q r s_1) = ∑ k ∈ s, G2 M e u i j (a k)
  --> ⊢ (G2 M e u i j fun p q r s_1 => ∑ k ∈ insert k s, a k p q r s_1) = ∑ k ∈ insert k s, G2 M e u i j (a k)
  | insert k s h ih => simp only [sum_insert h, G2_add, ih]
lemma sum_flat {β : Type} [AddCommMonoid β] (A B : ℕ) (f : ℕ → ℕ → β) : ∑ a ∈ range (A * B), f (a / B) (a % B) = ∑ p ∈ range A, ∑ q ∈ range B, f p q := by
  induction A with
  | zero => simp
  | succ A ih =>
    rw [add_mul, one_mul, sum_range_add, ih, sum_range_succ]; congr 1
    refine sum_congr rfl fun q hq => ?_
    have hq := mem_range.1 hq
    rw [mul_comm, Nat.mul_add_div (by omega), Nat.mul_add_mod, Nat.div_eq_of_lt hq, Nat.mod_eq_of_lt hq, add_zero]
lemma psd_ip {r K} (h : Psd r K) (f : ℕ → Wf n) : 0 ≤ ∑ a ∈ range r, ∑ b ∈ range r, K a b * ip (f a) (f b) := by
  simp only [ip, ← integral_const_mul]
  --> ⊢ 0 ≤ ∑ x ∈ range r, ∑ b ∈ range r, ∫ (a : Cf n), K x b * ((f x) a * (f b) a)
  simp only [← integral_finset_sum _ fun b _ => (int_mul _ (f b)).const_mul _]
  --> ⊢ 0 ≤ ∑ x ∈ range r, ∫ (a : Cf n), ∑ i ∈ range r, K x i * ((f x) a * (f i) a)
  rw [← integral_finset_sum _ fun a _ => integrable_finset_sum _ fun b _ => (int_mul (f a) (f b)).const_mul (K a b)]
  --> ⊢ 0 ≤ ∫ (a : Cf n), ∑ i ∈ range r, ∑ i_1 ∈ range r, K i i_1 * ((f i) a * (f i_1) a)
  exact integral_nonneg fun x => (h fun a => f a x).trans (le_of_eq (sum_congr rfl fun _ _ => sum_congr rfl fun _ _ => by ring))
lemma G2_psd {K : ℕ → ℕ → ℕ → ℕ → ℝ} (h : Psd (M * M) fun a b => K (a / M) (a % M) (b / M) (b % M)) : 0 ≤ G2 M e u i j K := by
  rw [G2, ← sum_flat]
  --> ⊢ 0 ≤ ∑ a ∈ range (M * M), ∑ r ∈ range M, ∑ s ∈ range M, K (a / M) (a % M) r s * ip ((An e i (a / M)) ((An e j (a % M)) u)) ((An e i r) ((An e j s) u))
  exact (psd_ip h fun a => An e i (a / M) (An e j (a % M) u)).trans (le_of_eq (sum_congr rfl fun a _ => by rw [← sum_flat]))
variable {M e i j}
lemma An_comm (h : i ≠ j) (p q) : An e i p (An e j q u) = An e j q (An e i p u) := kb_comm h ..
lemma G2_swap (h : i ≠ j) (K : ℕ → ℕ → ℕ → ℕ → ℝ) : G2 M e u i j (fun p q r s => K q p s r) = G2 M e u j i K := by
  simp only [G2, An_comm u h]; rw [sum_comm]
  --> ⊢ ∑ y ∈ range M, ∑ x ∈ range M, ∑ x_1 ∈ range M, ∑ x_2 ∈ range M, K y x x_2 x_1 * ip ((An e j y) ((An e i x) u)) ((An e j x_2) ((An e i x_1) u)) = ∑ p ∈ range M, ∑ q ∈ range M, ∑ r ∈ range M, ∑ s ∈ range M, K p q r s * ip ((An e j p) ((An e i q) u)) ((An e j r) ((An e i s) u))
  exact sum_congr rfl fun _ _ => sum_congr rfl fun _ _ => sum_comm
lemma kb_ip (f g f' g' : Orb) (v w : Wf n) : ip (kb i f g v) (kb i f' g' w) = ip f f' * ip v (kb i g g' w) := by rw [← ip_kb, kb_kb, ip_smul]
lemma ON.n0 (h : ON M e) : ip (e 0) (e 0) = 1 := by simpa using h.2 0 h.1 0 h.1
lemma An_ip (h : ON M e) (p q) (v w : Wf n) : ip (An e i p v) (An e i q w) = ip v (kb i (e p) (e q) w) := by rw [An, An, kb_ip, h.n0, one_mul]
lemma ON.sum (h : ON M e) {p} (hp : p ∈ range M) (f : ℕ → ℝ) : ∑ q ∈ range M, ip (e p) (e q) * f q = f p := by
  rw [sum_congr rfl fun q hq => by rw [h.2 p (mem_range.1 hp) q (mem_range.1 hq)]]; /-> ⊢ ∑ q ∈ range M, (if p = q then 1 else 0) * f q = f p -/ simp only [ite_mul, one_mul, zero_mul, sum_ite_eq, hp, if_true]
def QA (M : ℕ) (e : ℕ → Orb) (j : Fin n) (v : Wf n) : Wf n := v - ∑ q ∈ range M, kb j (e q) (e q) v
lemma bessel (h : ON M e) (j : Fin n) (v w : Wf n) : ip (QA M e j v) (QA M e j w) = ip v w - ∑ q ∈ range M, ip (An e j q v) (An e j q w) := by
  simp only [QA, sub_ip, sum_ip]
  --> ⊢ ip v (w - ∑ q ∈ range M, (kb j (e q) (e q)) w) - ∑ i ∈ range M, ip ((kb j (e i) (e i)) v) (w - ∑ q ∈ range M, (kb j (e q) (e q)) w) = …
  simp only [ip_sub, ip_sum, kb_ip, An_ip h]
  --> ⊢ ip v w - ∑ i ∈ range M, ip v ((kb j (e i) (e i)) w) - ∑ x ∈ range M, (ip ((kb j (e x) (e x)) v) w - ∑ x_1 ∈ range M, ip (e x) (e x_1) * ip v ((kb j (e x) (e x_1)) w)) = ip v w - ∑ x ∈ range M, ip v ((kb j (e x) (e x)) w)
  rw [sub_eq_self]; /-> ⊢ ∑ x ∈ range M, (ip ((kb j (e x) (e x)) v) w - ∑ x_1 ∈ range M, ip (e x) (e x_1) * ip v ((kb j (e x) (e x_1)) w)) = 0 -/ exact sum_eq_zero fun p hp => by rw [h.sum hp, ip_kb, sub_self]
lemma G2_dl (h : i ≠ j) (Z : ℕ → ℕ → ℝ) : G2 M e u i j (fun p q r s => Z p r * dl q s) = ∑ p ∈ range M, ∑ r ∈ range M, Z p r * ∑ q ∈ range M, ip (An e j q (An e i p u)) (An e j q (An e i r u)) := by
  refine sum_congr rfl fun p _ => ?_
  --> p : ℕ;  x✝ : p ∈ range M
  --> ⊢ ∑ q ∈ range M, ∑ r ∈ range M, ∑ s ∈ range M, (fun p q r s => Z p r * dl q s) p q r s * ip ((An e i p) ((An e j q) u)) ((An e i r) ((An e j s) u)) = …
  rw [sum_comm]; simp only [mul_sum]
  --> ⊢ ∑ x ∈ range M, ∑ x_1 ∈ range M, ∑ x_2 ∈ range M, Z p x * dl x_1 x_2 * ip ((An e i p) ((An e j x_1) u)) ((An e i x) ((An e j x_2) u)) = ∑ x ∈ range M, ∑ i_1 ∈ range M, Z p x * ip ((An e j i_1) ((An e i p) u)) ((An e j i_1) ((An e i x) u))
  exact sum_congr rfl fun r _ => sum_congr rfl fun q hq => by simp only [dl, mul_ite, ite_mul, mul_one, mul_zero, zero_mul, sum_ite_eq, hq, if_true, An_comm u h]
lemma G1_dl : G1 M e u i dl = ∑ p ∈ range M, ip (An e i p u) (An e i p u) :=
  sum_congr rfl fun q hq => by simp only [dl, ite_mul, one_mul, zero_mul, sum_ite_eq, hq, if_true]
lemma cPQ (H : ON M e) (h : i ≠ j) {Z} (hZ : Psd M Z) : G2 M e u i j (fun p q r s => Z p r * dl q s) ≤ G1 M e u i Z := by
  have := psd_ip hZ fun p => QA M e j (An e i p u)
  --> this : 0 ≤ ∑ a ∈ range M, ∑ b ∈ range M, Z a b * ip (QA M e j ((An e i a) u)) (QA M e j ((An e i b) u))
  simp only [bessel H, mul_sub, sum_sub_distrib] at this
  --> this : 0 ≤ ∑ x ∈ range M, ∑ x_1 ∈ range M, Z x x_1 * ip ((An e i x) u) ((An e i x_1) u) - ∑ x ∈ range M, ∑ x_1 ∈ range M, Z x x_1 * ∑ q ∈ range M, ip ((An e j q) ((An e i x) u)) ((An e j q) ((An e i x_1) u))
  rw [G2_dl u h]; /-> ⊢ ∑ p ∈ range M, ∑ r ∈ range M, Z p r * ∑ q ∈ range M, ip ((An e j q) ((An e i p) u)) ((An e j q) ((An e i r) u)) ≤ G1 M e u i Z -/ exact sub_nonneg.1 this
lemma cQQ (H : ON M e) (h : i ≠ j) : 0 ≤ ip u u - G1 M e u i dl - G1 M e u j dl + G2 M e u i j (fun p q r s => dl p r * dl q s) := by
  have := ip_nonneg (QA M e i (QA M e j u))
  --> this : 0 ≤ ip (QA M e i (QA M e j u)) (QA M e i (QA M e j u))
  have c : ∀ p, An e i p (QA M e j u) = QA M e j (An e i p u) := fun p => by simp only [QA, An, map_sub, map_sum, kb_comm h]
  simp only [bessel H, c, sum_sub_distrib] at this
  --> this : 0 ≤ ip u u - ∑ q ∈ range M, ip ((An e j q) u) ((An e j q) u) - (∑ x ∈ range M, ip ((An e i x) u) ((An e i x) u) - ∑ x ∈ range M, ∑ q ∈ range M, ip ((An e j q) ((An e i x) u)) ((An e j q) ((An e i x) u)))
  rw [G1_dl, G1_dl, G2_dl u h, sum_congr (f := fun p => ∑ r ∈ range M, dl p r * _) rfl fun q hq => by simp only [dl, ite_mul, one_mul, zero_mul, sum_ite_eq, hq, if_true]; /-> q : ℕ;  hq : q ∈ range M  ⊢ ∑ q_1 ∈ range M, ip ((An e j q_1) ((An e i q) u)) ((An e j q_1) ((An e i q) u)) = ?m.102 q -/ rfl]
  --> ⊢ 0 ≤ ip u u - ∑ p ∈ range M, ip ((An e i p) u) ((An e i p) u) - ∑ p ∈ range M, ip ((An e j p) u) ((An e j p) u) + ∑ q ∈ range M, ∑ q_1 ∈ range M, ip ((An e j q_1) ((An e i q) u)) ((An e j q_1) ((An e i q) u))
  linarith
def Op (M : ℕ) (e : ℕ → Orb) (o : ℕ → ℕ → ℝ) (i : Fin n) (u : Wf n) : Wf n := ∑ p ∈ range M, ∑ q ∈ range M, o p q • kb i (e p) (e q) u
lemma Op1 (H : ON M e) (o) (i : Fin n) : ip u (Op M e o i u) = G1 M e u i o := by simp only [Op, G1, ip_sum, ip_smul, An_ip H]
lemma Op2 (H : ON M e) (o) (i : Fin n) : ip (Op M e o i u) (Op M e o i u) = G1 M e u i fun p q => ∑ t ∈ range M, o t p * o t q := by
  rw [G1_sum]
  --> ⊢ ip (Op M e o i u) (Op M e o i u) = ∑ k ∈ range M, G1 M e u i fun p q => o k p * o k q
  simp only [Op, sum_ip, smul_ip]
  --> ⊢ ∑ x ∈ range M, ∑ x_1 ∈ range M, o x x_1 * ip ((kb i (e x) (e x_1)) u) (∑ p ∈ range M, ∑ q ∈ range M, o p q • (kb i (e p) (e q)) u) = …
  simp only [G1, ip_sum, ip_smul, An_ip H, kb_ip]
  --> ⊢ ∑ x ∈ range M, ∑ x_1 ∈ range M, o x x_1 * ∑ x_2 ∈ range M, ∑ x_3 ∈ range M, o x_2 x_3 * (ip (e x) (e x_2) * ip u ((kb i (e x_1) (e x_3)) u)) = ∑ k ∈ range M, ∑ x ∈ range M, ∑ x_1 ∈ range M, o k x * o k x_1 * ip u ((kb i (e x) (e x_1)) u)
  refine sum_congr rfl fun t ht => sum_congr rfl fun p _ => ?_
  --> t : ℕ;  ht : t ∈ range M;  p : ℕ;  x✝ : p ∈ range M
  --> ⊢ o t p * ∑ x ∈ range M, ∑ x_1 ∈ range M, o x x_1 * (ip (e t) (e x) * ip u ((kb i (e p) (e x_1)) u)) = ∑ x ∈ range M, o t p * o t x * ip u ((kb i (e p) (e x)) u)
  simp only [mul_left_comm (o _ _) (ip (e _) _), ← mul_sum]
  --> ⊢ o t p * ∑ x ∈ range M, ip (e t) (e x) * ∑ i_1 ∈ range M, o x i_1 * ip u ((kb i (e p) (e i_1)) u) = …
  rw [H.sum ht]; /-> ⊢ o t p * ∑ i_1 ∈ range M, o t i_1 * ip u ((kb i (e p) (e i_1)) u) = … -/ simp only [mul_sum, mul_assoc]
lemma Op3 (H : ON M e) (o) (h : i ≠ j) : ip (Op M e o i u) (Op M e o j u) = G2 M e u i j fun p q r s => o r p * o q s := by
  simp only [Op, sum_ip, smul_ip]
  --> ⊢ ∑ x ∈ range M, ∑ x_1 ∈ range M, o x x_1 * ip ((kb i (e x) (e x_1)) u) (∑ p ∈ range M, ∑ q ∈ range M, o p q • (kb j (e p) (e q)) u) = …
  simp only [G2, ip_sum, ip_smul, mul_sum]
  --> ⊢ ∑ x ∈ range M, ∑ x_1 ∈ range M, ∑ x_2 ∈ range M, ∑ i_1 ∈ range M, o x x_1 * (o x_2 i_1 * ip ((kb i (e x) (e x_1)) u) ((kb j (e x_2) (e i_1)) u)) = ∑ x ∈ range M, ∑ x_1 ∈ range M, ∑ x_2 ∈ range M, ∑ x_3 ∈ range M, o x_2 x * o x_1 x_3 * ip ((An e i x) ((An e j x_1) u)) ((An e i x_2) ((An e j x_3) u))
  rw [sum_comm]; refine sum_congr rfl fun p _ => ?_
  --> p : ℕ;  x✝ : p ∈ range M
  --> ⊢ ∑ x ∈ range M, ∑ x_1 ∈ range M, ∑ i_1 ∈ range M, o x p * (o x_1 i_1 * ip ((kb i (e x) (e p)) u) ((kb j (e x_1) (e i_1)) u)) = ∑ x ∈ range M, ∑ x_1 ∈ range M, ∑ x_2 ∈ range M, o x_1 p * o x x_2 * ip ((An e i p) ((An e j x) u)) ((An e i x_1) ((An e j x_2) u))
  rw [sum_comm]; refine sum_congr rfl fun q _ => sum_congr rfl fun r _ => sum_congr rfl fun s _ => ?_
  --> q : ℕ;  x✝² : q ∈ range M;  r : ℕ;  x✝¹ : r ∈ range M;  s : ℕ;  x✝ : s ∈ range M
  --> ⊢ o r p * (o q s * ip ((kb i (e r) (e p)) u) ((kb j (e q) (e s)) u)) = o r p * o q s * ip ((An e i p) ((An e j q) u)) ((An e i r) ((An e j s) u))
  rw [mul_assoc, An_ip H, ← ip_kb]
  --> ⊢ o r p * (o q s * ip u ((kb i (e p) (e r)) ((kb j (e q) (e s)) u))) = o r p * (o q s * ip ((An e j q) u) ((kb i (e p) (e r)) ((An e j s) u)))
  simp only [An]; /-> ⊢ … = o r p * (o q s * ip ((kb j (e 0) (e q)) u) ((kb i (e p) (e r)) ((kb j (e 0) (e s)) u))) -/ rw [kb_comm h, kb_comm h, kb_ip, H.n0, one_mul]
lemma kb_anti (h : i ≠ j) (ha : pm (Equiv.swap i j) u = -u) (f g g' : Orb) : kb i f g (kb j f g' u) = -kb i f g' (kb j f g u) := by
  have : pm (Equiv.swap i j) (kb i f g (kb j f g' u)) = kb i f g (kb j f g' u) := by
    ext x
    --> x : Cf n  ⊢ ((pm (Equiv.swap i j)) ((kb i f g) ((kb j f g') u))) x = ((kb i f g) ((kb j f g') u)) x
    have e : ∀ y z, update (update (x ∘ Equiv.swap i j) i y) j z = update (update x i y) j z := fun y z => by
      --> y z : Space  ⊢ update (update (x ∘ ⇑(Equiv.swap i j)) i y) j z = update (update x i y) j z
      funext k; by_cases a : k = j; /-> k : Fin n;  a : k = j  ⊢ update (update (x ∘ ⇑(Equiv.swap i j)) i y) j z k = update (update x i y) j z k -/ · simp [a]
      --> k : Fin n;  a : ¬k = j
      --> ⊢ update (update (x ∘ ⇑(Equiv.swap i j)) i y) j z k = update (update x i y) j z k
      by_cases b : k = i; /-> b : k = i -/ · simp [b, h]
      --> b : ¬k = i
      simp [a, b, Equiv.swap_apply_of_ne_of_ne b a]
    simp only [pm_apply, kb_apply', e, Function.update_of_ne h.symm, Function.comp_apply, Equiv.swap_apply_left, Equiv.swap_apply_right, mul_left_comm (g _), integral_const_mul]; /-> ⊢ f (x j) * (f (x i) * ∫ (a : Space), g a * ∫ (y : Space), g' y * u (update (update x i a) j y)) = f (x i) * (f (x j) * ∫ (a : Space), g a * ∫ (y : Space), g' y * u (update (update x i a) j y)) -/ ring
  rw [← this, pm_kb, pm_kb, ha, Equiv.swap_apply_left, Equiv.swap_apply_right, map_neg, map_neg, kb_comm h]
lemma cAnti (h : i ≠ j) (ha : pm (Equiv.swap i j) u = -u) (K : ℕ → ℕ → ℕ → ℕ → ℝ) : G2 M e u i j (fun p q r s => K p q s r) = -G2 M e u i j K := by
  simp only [G2, ← sum_neg_distrib]
  --> ⊢ ∑ x ∈ range M, ∑ x_1 ∈ range M, ∑ x_2 ∈ range M, ∑ x_3 ∈ range M, K x x_1 x_3 x_2 * ip ((An e i x) ((An e j x_1) u)) ((An e i x_2) ((An e j x_3) u)) = ∑ x ∈ range M, ∑ x_1 ∈ range M, ∑ x_2 ∈ range M, ∑ x_3 ∈ range M, -(K x x_1 x_2 x_3 * ip ((An e i x) ((An e j x_1) u)) ((An e i x_2) ((An e j x_3) u)))
  refine sum_congr rfl fun p _ => sum_congr rfl fun q _ => sum_comm.trans (sum_congr rfl fun r _ => sum_congr rfl fun s _ => ?_)
  --> p : ℕ;  x✝³ : p ∈ range M;  q : ℕ;  x✝² : q ∈ range M;  r : ℕ;  x✝¹ : r ∈ range M;  s : ℕ
  --> x✝ : s ∈ range M
  --> ⊢ K p q r s * ip ((An e i p) ((An e j q) u)) ((An e i s) ((An e j r) u)) = -(K p q r s * ip ((An e i p) ((An e j q) u)) ((An e i r) ((An e j s) u)))
  simp only [An]; /-> ⊢ K p q r s * ip ((kb i (e 0) (e p)) ((kb j (e 0) (e q)) u)) ((kb i (e 0) (e s)) ((kb j (e 0) (e r)) u)) = -(K p q r s * ip ((kb i (e 0) (e p)) ((kb j (e 0) (e q)) u)) ((kb i (e 0) (e r)) ((kb j (e 0) (e s)) u))) -/ rw [kb_anti u h ha _ (e s), ip_neg, mul_neg]
lemma G2_one (h : i ≠ j) (hM : 0 < M) (Z : ℕ → ℕ → ℝ) : G2 M e u i j (fun p q r s => Z p r * (dl 0 q * dl 0 s)) = G1 M e (An e j 0 u) i Z := by
  refine sum_congr rfl fun p _ => sum_comm.trans (sum_congr rfl fun r _ => ?_)
  --> p : ℕ;  x✝¹ : p ∈ range M;  r : ℕ;  x✝ : r ∈ range M
  --> ⊢ ∑ x ∈ range M, ∑ s ∈ range M, (fun p q r s => Z p r * (dl 0 q * dl 0 s)) p x r s * ip ((An e i p) ((An e j x) u)) ((An e i r) ((An e j s) u)) = Z p r * ip ((An e i p) ((An e j 0) u)) ((An e i r) ((An e j 0) u))
  simp only [dl, mul_ite, ite_mul, mul_one, mul_zero, zero_mul, sum_ite_eq, mem_range, hM, if_true]
def ot0 (f g : Orb) : ∃ G : Wf 2, ∀ x, G x = f (x 0) * g (x 1) := by
  simpa only [ten_apply] using cmp_ex (ten f g) (fun x : Cf 2 => (x 0, x 1)) (fun _ _ => rfl) (fun _ _ => rfl) (finTwoArrowEquiv Space).injective
def ot (f g : Orb) : Wf 2 := (ot0 f g).choose
@[simp] lemma ot_apply (f g : Orb) (x) : ot f g x = f (x 0) * g (x 1) := (ot0 f g).choose_spec x
lemma int_two (F : Space → Space → ℝ) : ∫ x : Cf 2, F (x 0) (x 1) = ∫ p : Space × Space, F p.1 p.2 :=
  (volume_preserving_finTwoArrow Space).integral_comp' fun p => F p.1 p.2
@[simp] lemma ip_ot (f g f' g' : Orb) : ip (ot f g) (ot f' g') = ip f f' * ip g g' := by
  simp only [ip, ot_apply]; rw [int_two fun a b => f a * g b * (f' a * g' b), ← integral_prod_mul]; /-> ⊢ ∫ (p : Space × Space), f p.1 * g p.2 * (f' p.1 * g' p.2) = ∫ (z : Space × Space), f z.1 * f' z.1 * (g z.2 * g' z.2) ∂volume.prod volume -/ exact icongr fun _ => by ring
instance haarCC (m n : ℕ) : (volume : Measure (Cf m × Cf n)).IsAddHaarMeasure := Measure.prod.instIsAddHaarMeasure _ _
lemma pair_int (h : i ≠ j) (F : Space → Space → ℝ) (c g g' g2 g2' : Orb) (hc : ip c c = 1) (f f' f2 f2' : Orb) (v w : Wf n) :
    ∫ x, F (x i) (x j) * (kb i f g (kb j f' g' v) x * kb i f2 g2 (kb j f2' g2' w) x) =
    (∫ y : Cf 2, F (y 0) (y 1) * (ot f f' y * ot f2 f2' y)) * ip (kb i c g (kb j c g' v)) (kb i c g2 (kb j c g2' w)) := by
  have k : ∀ (g g' : Orb) (v : Wf n), ∃ R : Cf n → ℝ, (∀ x y z, R (update (update x i y) j z) = R x) ∧ ∀ (f f' : Orb) x, kb i f g (kb j f' g' v) x = f (x i) * f' (x j) * R x := by
    intro g g' v
    refine ⟨fun x => ∫ y, g y * ∫ z, g' z * v (update (update x i y) j z), fun x y z => ?_, fun f f' x => ?_⟩
    --> x : Fin n → Space;  y z : Space
    --> ⊢ (fun x => ∫ (y : Space), g y * ∫ (z : Space), g' z * v (update (update x i y) j z)) (update (update x i y) j z) = (fun x => ∫ (y : Space), g y * ∫ (z : Space), g' z * v (update (update x i y) j z)) x
    · simp only [Function.update_comm h.symm, Function.update_idem]
    --> x : Cf n
    --> ⊢ ((kb i f g) ((kb j f' g') v)) x = f (x i) * f' (x j) * (fun x => ∫ (y : Space), g y * ∫ (z : Space), g' z * v (update (update x i y) j z)) x
    · simp only [kb_apply', Function.update_of_ne h.symm, mul_left_comm (g _), integral_const_mul, mul_assoc]
  obtain ⟨R, r1, r2⟩ := k g g' v
  --> R : Cf n → ℝ;  r1 : ∀ (x : Fin n → Space) (y z : Space), R (update (update x i y) j z) = R x
  --> r2 : ∀ (f f' : Orb) (x : Cf n), ((kb i f g) ((kb j f' g') v)) x = f (x i) * f' (x j) * R x
  obtain ⟨S, s1, s2⟩ := k g2 g2' w
  --> S : Cf n → ℝ;  s1 : ∀ (x : Fin n → Space) (y z : Space), S (update (update x i y) j z) = S x
  --> s2 : ∀ (f f' : Orb) (x : Cf n), ((kb i f g2) ((kb j f' g2') w)) x = f (x i) * f' (x j) * S x
  have o : ip (ot c c) (ot c c) = 1 := by simp [hc]
  refine ((one_mul _).symm.trans ?_); rw [← o, ip, ip, ← integral_prod_mul, ← integral_prod_mul]
  --> ⊢ ∫ (z : Cf 2 × Cf n), (ot c c) z.1 * (ot c c) z.1 * (F (z.2 i) (z.2 j) * (((kb i f g) ((kb j f' g') v)) z.2 * ((kb i f2 g2) ((kb j f2' g2') w)) z.2)) ∂volume.prod volume = ∫ (z : Cf 2 × Cf n), F (z.1 0) (z.1 1) * ((ot f f') z.1 * (ot f2 f2') z.1) * (((kb i c g) ((kb j c g') v)) z.2 * ((kb i c g2) ((kb j c g2') w)) z.2) ∂volume.prod volume
  refine (invol_int (fun p : Cf 2 × Cf n => (![p.2 i, p.2 j], update (update p.2 i (p.1 0)) j (p.1 1))) (by simp [upd_add]) (by simp [upd_smul]) (fun p => ?_) _).symm.trans (icongr fun p => ?_)
  --> p : Cf 2 × Cf n
  --> ⊢ (![(![p.2 i, p.2 j], update (update p.2 i (p.1 0)) j (p.1 1)).2 i, (![p.2 i, p.2 j], update (update p.2 i (p.1 0)) j (p.1 1)).2 j], update (update (![p.2 i, p.2 j], update (update p.2 i (p.1 0)) j (p.1 1)).2 i ((![p.2 i, p.2 j], update (update p.2 i (p.1 0)) j (p.1 1)).1 0)) j ((![p.2 i, p.2 j], update (update p.2 i (p.1 0)) j (p.1 1)).1 1)) = p
  · refine Prod.ext (funext fun k => by fin_cases k <;> simp [h]) ?_
    --> ⊢ ….2 = p.2
    simp [Function.update_comm h.symm]
  --> p : Cf 2 × Cf n  ⊢ (long)
  · simp only [r2, s2, r1, s1]; simp [h]; /-> ⊢ c (p.2 i) * c (p.2 j) * (c (p.2 i) * c (p.2 j)) * (F (p.1 0) (p.1 1) * (f (p.1 0) * f' (p.1 1) * R p.2 * (f2 (p.1 0) * f2' (p.1 1) * S p.2))) = F (p.1 0) (p.1 1) * (f (p.1 0) * f' (p.1 1) * (f2 (p.1 0) * f2' (p.1 1))) * (c (p.2 i) * c (p.2 j) * R p.2 * (c (p.2 i) * c (p.2 j) * S p.2)) -/ ring
lemma bazley (H : ON M e) (h : i ≠ j) (N : ℕ) (L : ℕ → ℕ → ℝ)
    (hp : Psd N fun k l => dl k l - ∑ a ∈ range (M * M), L k a * ∑ b ∈ range (M * M),
      (rk (fun x : Cf 2 => x 0 - x 1) 1 (ot (e (a / M)) (e (a % M))) (ot (e (b / M)) (e (b % M))) + 1e-30 * (dl (a / M) (b / M) * dl (a % M) (b % M))) * L l b) :
    G2 M e u i j (fun p q r s => ∑ k ∈ range N, L k (p * M + q) * L k (r * M + s)) ≤ ip (ml (fun x => vv (x i - x j)) u) u := by
  have td := (tmp_pr i).fun_sub (tmp_pr j)
  --> td : Function.HasTemperateGrowth fun i_1 => i_1 i - i_1 j
  let c : ℕ → Wf n := fun k => ∑ p ∈ range M, ∑ q ∈ range M, L k (p * M + q) • An e i p (An e j q u)
  let B := fun a (v : Wf n) => kb i (e (a / M)) (e 0) (kb j (e (a % M)) (e 0) v)
  let Y := fun k => ∑ a ∈ range (M * M), L k a • B a (c k)
  let X := ∑ k ∈ range N, (1 : ℝ) • Y k
  have cc : ∀ k, kb i (e 0) (e 0) (kb j (e 0) (e 0) (c k)) = c k := fun k => by
    --> k : ℕ  ⊢ (kb i (e 0) (e 0)) ((kb j (e 0) (e 0)) (c k)) = c k
    simp only [c, An, map_sum, map_smul, kb_comm h.symm, kb_kb, H.n0, one_smul]
  have e1 : G2 M e u i j (fun p q r s => ∑ k ∈ range N, L k (p * M + q) * L k (r * M + s)) = ∑ k ∈ range N, ip (c k) (c k) := by
    rw [G2_sum]; simp only [c, sum_ip, smul_ip]; /-> ⊢ (∑ k ∈ range N, G2 M e u i j fun p q r s => L k (p * M + q) * L k (r * M + s)) = ∑ x ∈ range N, ∑ x_1 ∈ range M, ∑ x_2 ∈ range M, L x (x_1 * M + x_2) * ip ((An e i x_1) ((An e j x_2) u)) (∑ p ∈ range M, ∑ q ∈ range M, L x (p * M + q) • (An e i p) ((An e j q) u)) -/ simp only [G2, ip_sum, ip_smul, mul_sum, mul_assoc]
  have e2 : ip X u = ∑ k ∈ range N, ip (c k) (c k) := by
    simp only [X, Y, B, one_smul, sum_ip, smul_ip, ← ip_kb]
    --> ⊢ ∑ x ∈ range N, ∑ x_1 ∈ range (M * M), L x x_1 * ip (c x) ((kb j (e 0) (e (x_1 % M))) ((kb i (e 0) (e (x_1 / M))) u)) = ∑ k ∈ range N, ip (c k) (c k)
    refine sum_congr rfl fun k _ => ?_
    --> k : ℕ;  x✝ : k ∈ range N
    --> ⊢ ∑ x ∈ range (M * M), L k x * ip (c k) ((kb j (e 0) (e (x % M))) ((kb i (e 0) (e (x / M))) u)) = ip (c k) (c k)
    simp only [← ip_smul, ← ip_sum]; congr 1
    --> ⊢ ∑ i_1 ∈ range (M * M), L k i_1 • (kb j (e 0) (e (i_1 % M))) ((kb i (e 0) (e (i_1 / M))) u) = c k
    simp only [c]; rw [← sum_flat]; /-> ⊢ … = ∑ a ∈ range (M * M), L k (a / M * M + a % M) • (An e i (a / M)) ((An e j (a % M)) u) -/ simp only [Nat.div_add_mod', An, kb_comm h]
  have e3 : ∀ t, rk (fun x : Cf n => x i - x j) t X X = ∑ k ∈ range N, ∑ l ∈ range N, (∑ a ∈ range (M * M), L k a * ∑ b ∈ range (M * M),
      rk (fun x : Cf 2 => x 0 - x 1) t (ot (e (a / M)) (e (a % M))) (ot (e (b / M)) (e (b % M))) * L l b) * ip (c k) (c l) := by
    intro t
    --> t : ℕ
    simp only [X]; rw [rk_lin td]; simp only [Y, rk_lin td, one_mul, mul_one]
    --> ⊢ ∑ x ∈ range N, ∑ x_1 ∈ range N, ∑ i_1 ∈ range (M * M), L x i_1 * ∑ j_1 ∈ range (M * M), rk (fun i_2 => i_2 i - i_2 j) t (B i_1 (c x)) (B j_1 (c x_1)) * L x_1 j_1 = …
    simp only [rk, B, pair_int h (fun a b => ‖a - b‖ ^ t) (e 0) _ _ _ _ H.n0, cc, sum_mul, mul_sum]
    exact sum_congr rfl fun _ _ => sum_congr rfl fun _ _ => sum_congr rfl fun _ _ => sum_congr rfl fun _ _ => by ring
  have e4 : 2 * ip X u ≤ rk (fun x : Cf n => x i - x j) 1 X X + 1e-30 * rk (fun x : Cf n => x i - x j) 0 X X + ip (ml (fun x => vv (x i - x j)) u) u := by
    have i1 := (rk_int td 1 X X).fun_add ((rk_int td 0 X X).const_mul 1e-30)
    --> i1 : Integrable (fun i_1 => ‖i_1 i - i_1 j‖ ^ 1 * (X i_1 * X i_1) + 1e-30 * (‖i_1 i - i_1 j‖ ^ 0 * (X i_1 * X i_1))) volume
    unfold ip rk
    --> ⊢ 2 * ∫ (x : Cf n), X x * u x ≤ ((∫ (x : Cf n), ‖(fun x => x i - x j) x‖ ^ 1 * (X x * X x)) + 1e-30 * ∫ (x : Cf n), ‖(fun x => x i - x j) x‖ ^ 0 * (X x * X x)) + ∫ (x : Cf n), ((ml fun x => vv (x i - x j)) u) x * u x
    rw [← integral_const_mul, ← integral_const_mul, ← integral_add (rk_int td 1 X X) ((rk_int td 0 X X).const_mul 1e-30), ← integral_add i1 (int_mul _ _)]
    --> ⊢ ∫ (a : Cf n), 2 * (X a * u a) ≤ ∫ (a : Cf n), ‖a i - a j‖ ^ 1 * (X a * X a) + 1e-30 * (‖a i - a j‖ ^ 0 * (X a * X a)) + ((ml fun x => vv (x i - x j)) u) a * u a
    refine integral_mono ((int_mul _ _).const_mul 2) (i1.add (int_mul _ _)) fun x => le_of_mul_le_mul_left ?_ (vv_pos (x i - x j))
    --> x : Cf n
    --> ⊢ vv (x i - x j) * (2 * (X x * u x)) ≤ vv (x i - x j) * (‖x i - x j‖ ^ 1 * (X x * X x) + 1e-30 * (‖x i - x j‖ ^ 0 * (X x * X x)) + ((ml fun x => vv (x i - x j)) u) x * u x)
    simp only [ml_apply (tmp_ee i j)]
    --> ⊢ vv (x i - x j) * (2 * (X x * u x)) ≤ vv (x i - x j) * (… + vv (x i - x j) * u x * u x)
    nlinarith [sq_nonneg (X x - vv (x i - x j) * u x), mul_le_mul_of_nonneg_left (vv_r (x i - x j)).2 (sq_nonneg (X x))]
  have e5 := psd_ip hp c
  --> e5 : 0 ≤ ∑ a ∈ range N, ∑ b ∈ range N, (dl a b - ∑ a_1 ∈ range (M * M), L a a_1 * ∑ b_1 ∈ range (M * M), (rk (fun x => x 0 - x 1) 1 (ot (e (a_1 / M)) (e (a_1 % M))) (ot (e (b_1 / M)) (e (b_1 % M))) + 1e-30 * (dl (a_1 / M) (b_1 / M) * dl (a_1 % M) (b_1 % M))) * L b b_1) * ip (c a) (c b)
  suffices ∑ k ∈ range N, ∑ l ∈ range N, (dl k l - ∑ a ∈ range (M * M), L k a * ∑ b ∈ range (M * M),
      (rk (fun x : Cf 2 => x 0 - x 1) 1 (ot (e (a / M)) (e (a % M))) (ot (e (b / M)) (e (b % M))) + 1e-30 * (dl (a / M) (b / M) * dl (a % M) (b % M))) * L l b) * ip (c k) (c l) =
      ∑ k ∈ range N, ip (c k) (c k) - (rk (fun x : Cf n => x i - x j) 1 X X + 1e-30 * rk (fun x : Cf n => x i - x j) 0 X X) by linarith
  rw [e3, e3]; simp only [sub_mul, sum_sub_distrib]; congr 1
  --> ⊢ ∑ x ∈ range N, ∑ x_1 ∈ range N, dl x x_1 * ip (c x) (c x_1) = ∑ k ∈ range N, ip (c k) (c k)
  · exact sum_congr rfl fun q hq => by simp only [dl, ite_mul, one_mul, zero_mul, sum_ite_eq, hq, if_true]
  simp only [mul_sum, sum_mul, ← sum_add_distrib]
  refine sum_congr rfl fun _ _ => sum_congr rfl fun _ _ => sum_congr rfl fun a ha => sum_congr rfl fun b hb => ?_
  --> x✝² : x✝³ ∈ range N;  x✝ : x✝¹ ∈ range N;  a : ℕ;  ha : a ∈ range (M * M);  b : ℕ
  --> hb : b ∈ range (M * M)
  --> ⊢ L x✝³ a * (… * L x✝¹ b) * ip (c x✝³) (c x✝¹) = L x✝³ a * (rk (fun x => x 0 - x 1) 1 (ot (e (a / M)) (e (a % M))) (ot (e (b / M)) (e (b % M))) * L x✝¹ b) * ip (c x✝³) (c x✝¹) + 1e-30 * (L x✝³ a * (rk (fun x => x 0 - x 1) 0 (ot (e (a / M)) (e (a % M))) (ot (e (b / M)) (e (b % M))) * L x✝¹ b) * ip (c x✝³) (c x✝¹))
  have : ∀ f g : Wf 2, rk (fun x : Cf 2 => x 0 - x 1) 0 f g = ip f g := fun f g => by simp only [rk, ip, pow_zero, one_mul]
  rw [this, ip_ot, H.2 _ (Nat.div_lt_of_lt_mul (mem_range.1 ha)) _ (Nat.div_lt_of_lt_mul (mem_range.1 hb)), H.2 _ (Nat.mod_lt _ H.1) _ (Nat.mod_lt _ H.1)]; simp only [dl]; /-> ⊢ L x✝³ a * ((… + 1e-30 * ((if a / M = b / M then 1 else 0) * if a % M = b % M then 1 else 0)) * L x✝¹ b) * ip (c x✝³) (c x✝¹) = … + 1e-30 * (L x✝³ a * (((if a / M = b / M then 1 else 0) * if a % M = b % M then 1 else 0) * L x✝¹ b) * ip (c x✝³) (c x✝¹)) -/ ring
lemma cG (H : ON M e) (u : Wf 4) (o : ℕ → ℕ → ℝ) (c t : ℝ) (ht : t = 1 ∨ t = -1 ∧ c = 0) :
    0 ≤ c * c * ip u u + ∑ i, G1 M e u i (fun p q => 2 * c * o p q + ∑ t ∈ range M, o t p * o t q) +
      (G2 M e u 0 2 (fun p q r s => o r p * o q s + o s q * o p r) + G2 M e u 1 3 (fun p q r s => o r p * o q s + o s q * o p r)) +
      t * (G2 M e u 0 1 (fun p q r s => o r p * o q s + o s q * o p r) + G2 M e u 0 3 (fun p q r s => o r p * o q s + o s q * o p r) +
        G2 M e u 1 2 (fun p q r s => o r p * o q s + o s q * o p r) + G2 M e u 2 3 (fun p q r s => o r p * o q s + o s q * o p r)) := by
  have e2 : ∀ i j : Fin 4, i ≠ j → G2 M e u i j (fun p q r s => o r p * o q s + o s q * o p r) = ip (Op M e o i u) (Op M e o j u) + ip (Op M e o j u) (Op M e o i u) := by
    intro i j h; /-> i j : Fin 4;  h : i ≠ j -/ rw [G2_add, Op3 u H o h, Op3 u H o h.symm, ← G2_swap u h]
  simp (disch := decide) only [e2, G1_add, G1_mul, ← Op2 u H, Fin.sum_univ_four]
  simp only [← Op1 u H]
  have := ip_nonneg (c • u + Op M e o 0 u + Op M e o 2 u + t • (Op M e o 1 u + Op M e o 3 u))
  --> this : 0 ≤ ip (c • u + Op M e o 0 u + Op M e o 2 u + t • (Op M e o 1 u + Op M e o 3 u)) (c • u + Op M e o 0 u + Op M e o 2 u + t • (Op M e o 1 u + Op M e o 3 u))
  --> ⊢ (long)
  simp only [ip_add, add_ip, ip_smul, smul_ip, ip_comm (Op M e o _ u) u] at this
  rcases ht with rfl | ⟨rfl, rfl⟩ <;> linarith
end Sos
section DualB
open scoped FourierTransform RealInnerProductSpace
lemma fatou {α : Type} [MeasureSpace α] {F : α → ℝ} {G : ℕ → α → ℝ} {M : ℝ} (hF : Measurable F) (hG : ∀ n, Integrable (G n)) (G0 : ∀ n x, 0 ≤ G n x) (hM : ∀ n, ∫ x, G n x ≤ M)
    (h : ∀ x, ∀ᶠ n in Filter.atTop, |F x| ≤ G n x) : Integrable F ∧ |∫ x, F x| ≤ M := by
  have k : ∫⁻ x, ENNReal.ofReal ‖F x‖ ≤ ENNReal.ofReal M := by
    refine (lintegral_mono (g := fun x => Filter.liminf (fun n => ENNReal.ofReal (G n x)) Filter.atTop) fun x => ?_).trans
      ((lintegral_liminf_le' fun n => (hG n).aemeasurable.ennreal_ofReal).trans ?_)
    --> x : α
    --> ⊢ ENNReal.ofReal ‖F x‖ ≤ (fun x => Filter.liminf (fun n => ENNReal.ofReal (G n x)) Filter.atTop) x
    · exact Filter.le_liminf_of_le (by isBoundedDefault) ((h x).mono fun n hn => ENNReal.ofReal_le_ofReal hn)
    --> ⊢ Filter.liminf (fun i => ∫⁻ (a : α), ENNReal.ofReal (G i a)) Filter.atTop ≤ ENNReal.ofReal M
    · refine Filter.liminf_le_of_frequently_le' (.of_forall fun n => ?_)
      --> n : ℕ  ⊢ ∫⁻ (a : α), ENNReal.ofReal (G n a) ≤ ENNReal.ofReal M
      rw [← ofReal_integral_eq_lintegral_ofReal (hG n) (.of_forall (G0 n))]; /-> ⊢ ENNReal.ofReal (∫ (x : α), G n x) ≤ ENNReal.ofReal M -/ exact ENNReal.ofReal_le_ofReal (hM n)
  exact ⟨⟨hF.aestronglyMeasurable, (hasFiniteIntegral_iff_norm _).2 (k.trans_lt ENNReal.ofReal_lt_top)⟩,
    (norm_integral_le_lintegral_norm F).trans (ENNReal.toReal_le_of_le_ofReal ((integral_nonneg (G0 0)).trans (hM 0)) k)⟩
def L1 : EuclideanSpace ℝ (Fin 3) ≃L[ℝ] Space := .refl ℝ _
lemma L1_mp : MeasurePreserving L1 volume volume := MeasurePreserving.id _
lemma ft_cont {f : Space → ℝ} (h : Integrable f) : Continuous (ft L1 f) :=
  VectorFourier.fourierIntegral_continuous Real.continuous_fourierChar (by exact continuous_inner) h.ofReal
lemma ft_bd (f : Space → ℝ) (k) : ‖ft L1 f k‖ ≤ ∫ x, ‖(f x : ℂ)‖ := VectorFourier.norm_fourierIntegral_le_integral_norm ..
lemma pars {f g : Space → ℝ} (hf : Integrable f) (hg : Integrable g) (cg : Continuous g) (hG : Integrable (ft L1 g)) :
    HasI (fun k => ⟪ft L1 f k, ft L1 g k⟫) (∫ x, f x * g x) := by
  have i : Integrable fun k => inner ℂ (ft L1 f k) (ft L1 g k) := by
    simp only [RCLike.inner_apply']
    --> ⊢ Integrable (fun k => (starRingEnd ℂ) (ft L1 f k) * ft L1 g k) volume
    have := ft_cont hf
    --> this : Continuous (ft L1 f)
    exact hG.bdd_mul (Continuous.aestronglyMeasurable (by fun_prop)) (.of_forall fun k => by rw [RCLike.norm_conj]; /-> k : EuclideanSpace ℝ (Fin 3)  ⊢ ‖ft L1 f k‖ ≤ ?m.98 -/ exact ft_bd f k)
  refine ⟨i.re, (integral_re i).trans ?_⟩
  --> ⊢ RCLike.re (∫ (x : EuclideanSpace ℝ (Fin 3)), inner ℂ (ft L1 f x) (ft L1 g x)) = ∫ (x : Space), f x * g x
  have h1 : ∫ k, inner ℂ (ft L1 f k) (ft L1 g k) = ∫ x, inner ℂ (f x : ℂ) (𝓕⁻ (ft L1 g) x) := by
    have := VectorFourier.integral_sesq_fourierIntegral_eq_neg_flip (innerSL ℂ) (L := innerₗ Space) (f := fun x => (f x : ℂ)) Real.continuous_fourierChar continuous_inner hf.ofReal hG
    --> this : ∫ (ξ : Space), ((innerSL ℂ) (VectorFourier.fourierIntegral 𝐞 volume (innerₗ Space) (fun x => ↑(f x)) ξ)) (ft L1 g ξ) ∂volume = ∫ (x : Space), ((innerSL ℂ) ↑(f x)) (VectorFourier.fourierIntegral 𝐞 volume (-(innerₗ Space).flip) (ft L1 g) x) ∂volume
    rw [flip_innerₗ] at this; /-> this : … = ∫ (x : Space), ((innerSL ℂ) ↑(f x)) (VectorFourier.fourierIntegral 𝐞 volume (-innerₗ Space) (ft L1 g) x) ∂volume -/ exact this
  have h2 : 𝓕⁻ (ft L1 g) = fun x => (g x : ℂ) := Continuous.fourierInv_fourier_eq (f := fun x => (g x : ℂ)) (by fun_prop) hg.ofReal hG
  have : ∀ x, inner ℂ (f x : ℂ) (g x : ℂ) = ((f x * g x : ℝ) : ℂ) := fun x => by simp [mul_comm]
  rw [h1, h2]; simp only [this]; rw [integral_complex_ofReal]; /-> ⊢ RCLike.re ↑(∫ (x : Space), f x * g x) = ∫ (x : Space), f x * g x -/ rfl
def Hk (s : ℝ) (f g : Space → ℝ) : ℝ := ∫ x, f x * ∫ y, hk s y * g (x - y)
lemma hk_sm {s : ℝ} (hs : 0 < s) : hk s = ⇑((gi (1 / (2 * s)))⁻¹ • ga (1 / (2 * s)) 0) := by
  funext y; rw [SchwartzMap.smul_apply, ga_apply (by positivity), sub_zero]; /-> y : Space  ⊢ hk s y = (gi (1 / (2 * s)))⁻¹ • rexp (-(1 / (2 * s)) * ‖y‖ ^ 2) -/ rfl
lemma pars_heat {f g : Space → ℝ} (hf : Integrable f) (hg : Integrable g) (mg : Measurable g) {s : ℝ} (hs : 0 < s) :
    HasI (fun k => exp (-s * tau k) * ⟪ft L1 f k, ft L1 g k⟫) (Hk s f g) := by
  have e : ∀ k, ft L1 (fun x => ∫ y, hk s y * g (x - y)) k = exp (-s * tau k) • ft L1 g k := fun k => ft_conv L1_mp (.id ℝ _) hg mg hs k k fun _ => rfl
  refine (pars (g := fun x => ∫ y, hk s y * g (x - y)) hf ?_ ?_ ?_).congr (fun k => by rw [e, real_inner_smul_right]) rfl
  --> ⊢ Integrable (fun x => ∫ (y : Space), hk s y * g (x - y)) volume
  · exact Integrable.integrable_convolution (ContinuousLinearMap.mul ℝ ℝ) (f := hk s) (hk_sm hs ▸ SchwartzMap.integrable _) hg
  --> ⊢ Continuous fun x => ∫ (y : Space), hk s y * g (x - y)
  · refine BddAbove.continuous_convolution_left_of_integrable (ContinuousLinearMap.mul ℝ ℝ) (f := hk s) ?_ (by unfold hk; fun_prop) hg
    --> ⊢ BddAbove (Set.range fun x => ‖hk s x‖)
    rw [hk_sm hs]; /-> ⊢ BddAbove (Set.range fun x => ‖((gi (1 / (2 * s)))⁻¹ • ga (1 / (2 * s)) 0) x‖) -/ exact ⟨_, Set.forall_mem_range.2 (SchwartzMap.norm_le_seminorm ℝ _)⟩
  --> ⊢ Integrable (ft L1 fun x => ∫ (y : Space), hk s y * g (x - y)) volume
  · rw [funext e]
    --> ⊢ Integrable (fun x => rexp (-s * tau x) • ft L1 g x) volume
    refine Integrable.smul_bdd (φ := fun k => exp (-s * tau k)) ?_ _ (ft_cont hg).aestronglyMeasurable (.of_forall (ft_bd g))
    --> ⊢ Integrable (fun k => rexp (-s * tau k)) volume
    exact (ga_int0 (a := s * (2 * π ^ 2)) (by positivity) 0).congr (.of_forall fun k => by simp only [tau, sub_zero]; congr 1; /-> k : Space  ⊢ -(s * (2 * π ^ 2)) * ‖k‖ ^ 2 = -s * (2 * π ^ 2 * ‖k‖ ^ 2) -/ ring)
lemma dualB {c m w s w0} (h : KerOK c m w s w0) (N : ℕ) (p : ℕ → Space → ℝ) (hp : ∀ i ∈ range N, Integrable (p i) ∧ Measurable (p i) ∧ ∀ x, 0 ≤ p i x ∧ p i x ≤ 1) (z : ℕ → ℝ) (g u : Orb) :
    2 * (∑ i ∈ range N, z i * (∫ x, p i x * u x) + ip g u) ≤ w0 * (2 * (N * ∑ i ∈ range N, z i ^ 2 * (2 * ∫ x, p i x)) + 2 * ip g g) +
      ∑ t ∈ range m, w t * (∑ i ∈ range N, z i * ∑ j ∈ range N, z j * Hk (s t) (p i) (p j) + 2 * ∑ i ∈ range N, z i * Hk (s t) (p i) g + Hk (s t) g g) + (T1 u u + c * ip u u) := by
  have P : ∀ i ∈ range N, Integrable (fun k => ⟪ft L1 (p i) k, ft L1 (p i) k⟫) ∧ |∫ k, ⟪ft L1 (p i) k, ft L1 (p i) k⟫| ≤ 2 * ∫ x, p i x := by
    intro i hi
    --> i : ℕ;  hi : i ∈ range N
    obtain ⟨a, b, d⟩ := hp i hi
    --> a : Integrable (p i) volume;  b : Measurable (p i);  d : ∀ (x : Space), 0 ≤ p i x ∧ p i x ≤ 1
    have H := fun n : ℕ => (pars_heat a a b (s := 1 / (n + 1)) (by positivity)).mul 2
    --> H : ∀ (n : ℕ), HasI (fun x => 2 * (rexp (-(1 / (↑n + 1)) * tau x) * ⟪ft L1 (p i) x, ft L1 (p i) x⟫)) (2 * Hk (1 / (↑n + 1)) (p i) (p i))
    have cc := ft_cont a
    --> cc : Continuous (ft L1 (p i))
    refine fatou (by fun_prop) (fun n => (H n).1) (fun n x => mul_nonneg zero_le_two (mul_nonneg (exp_pos _).le real_inner_self_nonneg)) (fun n => ?_) fun k => ?_
    --> n : ℕ
    --> ⊢ ∫ (x : EuclideanSpace ℝ (Fin 3)), 2 * (rexp (-(1 / (↑n + 1)) * tau x) * ⟪ft L1 (p i) x, ft L1 (p i) x⟫) ≤ 2 * ∫ (x : Space), p i x
    · rw [(H n).2]
      --> ⊢ 2 * Hk (1 / (↑n + 1)) (p i) (p i) ≤ 2 * ∫ (x : Space), p i x
      have hs : (0 : ℝ) < 1 / (n + 1) := by positivity
      generalize (1 : ℝ) / (n + 1) = s at hs
      --> h : KerOK c m w s✝ w0;  s : ℝ;  hs : 0 < s  ⊢ 2 * Hk s (p i) (p i) ≤ 2 * ∫ (x : Space), p i x
      have gp := gi_pos (a := 1 / (2 * s)) (by positivity)
      --> gp : 0 < gi (1 / (2 * s))
      have k0 : ∀ y, 0 ≤ hk s y := fun y => by unfold hk; /-> y : Space  ⊢ 0 ≤ (gi (1 / (2 * s)))⁻¹ * rexp (-(1 / (2 * s)) * ‖y‖ ^ 2) -/ positivity
      have k1 : ∫ y, hk s y = 1 := by
        have := ga_int (a := 1 / (2 * s)) (by positivity) 0
        --> this : ∫ (x : Space), rexp (-(1 / (2 * s)) * ‖x - 0‖ ^ 2) = gi (1 / (2 * s))
        simp only [sub_zero] at this; /-> this : ∫ (x : Space), rexp (-(1 / (2 * s)) * ‖x‖ ^ 2) = gi (1 / (2 * s)) -/ simp only [hk, integral_const_mul, this, inv_mul_cancel₀ gp.ne']
      refine mul_le_mul_of_nonneg_left (integral_mono_of_nonneg (.of_forall fun x => mul_nonneg (d x).1 (integral_nonneg fun y => mul_nonneg (k0 y) (d _).1)) a (.of_forall fun x => mul_le_of_le_one_right (d x).1 ?_)) zero_le_two
      --> x : Space  ⊢ ∫ (y : Space), hk s y * p i (x - y) ≤ 1
      exact k1 ▸ integral_mono_of_nonneg (.of_forall fun y => mul_nonneg (k0 y) (d _).1) (integrable_of_integral_eq_one k1) (.of_forall fun y => mul_le_of_le_one_right (k0 y) (d _).2)
    --> k : EuclideanSpace ℝ (Fin 3)
    --> ⊢ ∀ᶠ (n : ℕ) in Filter.atTop, |⟪ft L1 (p i) k, ft L1 (p i) k⟫| ≤ 2 * (rexp (-(1 / (↑n + 1)) * tau k) * ⟪ft L1 (p i) k, ft L1 (p i) k⟫)
    · have := ((tendsto_one_div_add_atTop_nhds_zero_nat (𝕜 := ℝ)).neg.mul_const (tau k)).rexp
      --> this : Filter.Tendsto (fun x => rexp (-(1 / (↑x + 1)) * tau k)) Filter.atTop (nhds (rexp (-0 * tau k)))
      refine (this.eventually_const_lt (u := 1 / 2) (by norm_num)).mono fun n hn => ?_
      --> n : ℕ;  hn : 1 / 2 < rexp (-(1 / (↑n + 1)) * tau k)
      rw [abs_of_nonneg real_inner_self_nonneg]; /-> ⊢ ⟪ft L1 (p i) k, ft L1 (p i) k⟫ ≤ 2 * (rexp (-(1 / (↑n + 1)) * tau k) * ⟪ft L1 (p i) k, ft L1 (p i) k⟫) -/ nlinarith [real_inner_self_nonneg (x := ft L1 (p i) k)]
  have gm := g.continuous.measurable
  --> gm : Measurable ⇑g
  have gI := g.integrable (μ := volume)
  --> gI : Integrable (⇑g) volume
  refine ((((HasI.sum _ fun i hi => (pars (hp i hi).1 u.integrable u.continuous (SchwartzMap.integrable (𝓕 (cx L1 u)))).mul (z i)).add (ft_ip L1_mp g u)).mul 2).le
    ((((((HasI.sum _ fun i hi => HasI.mul ⟨(P i hi).1, rfl⟩ (z i ^ 2)).mul N).mul 2).add ((ft_ip L1_mp g g).mul 2)).mul w0).add
      (HasI.sum (range m) fun t ht => (((HasI.sum _ fun i hi => (HasI.sum _ fun j hj => (pars_heat (hp i hi).1 (hp j hj).1 (hp j hj).2.1 (h.2.2.1 t (mem_range.1 ht))).mul (z j)).mul (z i)).add
        ((HasI.sum _ fun i hi => (pars_heat (hp i hi).1 gI gm (h.2.2.1 t (mem_range.1 ht))).mul (z i)).mul 2)).add (pars_heat gI gI gm (h.2.2.1 t (mem_range.1 ht)))).mul (w t)) |>.add
      ((ft_T L1_mp u u).add ((ft_ip L1_mp u u).mul c))) fun k => ?_).trans ?_
  --> k : EuclideanSpace ℝ (Fin 3)  ⊢ (long)
  · have K := ker_pt h (tau_nonneg k) (∑ i ∈ range N, z i • ft L1 (p i) k + ft L1 g k) (ft L1 u k)
    --> K : 2 * ⟪∑ i ∈ range N, z i • ft L1 (p i) k + ft L1 (⇑g) k, ft L1 (⇑u) k⟫ ≤ (w0 + ∑ j ∈ range m, w j * rexp (-s j * tau k)) * ⟪∑ i ∈ range N, z i • ft L1 (p i) k + ft L1 (⇑g) k, ∑ i ∈ range N, z i • ft L1 (p i) k + ft L1 (⇑g) k⟫ + (tau k + c) * ⟪ft L1 (⇑u) k, ft L1 (⇑u) k⟫
    --> ⊢ (long)
    have Q : ‖∑ i ∈ range N, z i • ft L1 (p i) k‖ ^ 2 ≤ N * ∑ i ∈ range N, z i ^ 2 * ⟪ft L1 (p i) k, ft L1 (p i) k⟫ := by
      refine (pow_le_pow_left₀ (norm_nonneg _) (norm_sum_le _ _) 2).trans (sq_sum_le_card_mul_sum_sq.trans ?_)
      --> ⊢ ↑(#(range N)) * ∑ i ∈ range N, ‖z i • ft L1 (p i) k‖ ^ 2 ≤ …
      simp only [norm_smul, mul_pow, Real.norm_eq_abs, sq_abs, card_range, real_inner_self_eq_norm_sq, le_refl]
    have e1 : ∀ b, ∑ i ∈ range N, z i * ⟪ft L1 (p i) k, b⟫ = ⟪∑ i ∈ range N, z i • ft L1 (p i) k, b⟫ := fun b => by simp only [sum_inner, real_inner_smul_left]
    have e2 : ∀ b, ∑ i ∈ range N, z i * ⟪b, ft L1 (p i) k⟫ = ⟪b, ∑ i ∈ range N, z i • ft L1 (p i) k⟫ := fun b => by simp only [inner_sum, real_inner_smul_right]
    simp only [e1, e2]
    generalize ∑ i ∈ range N, z i • ft L1 (p i) k = a at *
    --> a : ℂ;  K : 2 * ⟪a + ft L1 (⇑g) k, ft L1 (⇑u) k⟫ ≤ … * ⟪a + ft L1 (⇑g) k, a + ft L1 (⇑g) k⟫ + …
    --> Q : ‖a‖ ^ 2 ≤ ↑N * ∑ i ∈ range N, z i ^ 2 * ⟪ft L1 (p i) k, ft L1 (p i) k⟫
    --> e1 : ∀ (b : ℂ), ∑ i ∈ range N, z i * ⟪ft L1 (p i) k, b⟫ = ⟪a, b⟫
    --> e2 : ∀ (b : ℂ), ∑ i ∈ range N, z i * ⟪b, ft L1 (p i) k⟫ = ⟪b, a⟫  ⊢ (long)
    simp only [mul_left_comm (z _) (exp _), ← mul_sum, e1, e2, mul_left_comm 2 (exp _), ← mul_add (exp _), ← mul_assoc (w _), ← sum_mul]
    --> ⊢ 2 * (⟪a, ft L1 (⇑u) k⟫ + ⟪ft L1 (⇑g) k, ft L1 (⇑u) k⟫) ≤ w0 * (2 * (↑N * ∑ k_1 ∈ range N, z k_1 ^ 2 * ⟪ft L1 (p k_1) k, ft L1 (p k_1) k⟫) + 2 * ⟪ft L1 (⇑g) k, ft L1 (⇑g) k⟫) + (∑ i ∈ range m, w i * rexp (-s i * tau k)) * (⟪a, a⟫ + 2 * ⟪a, ft L1 (⇑g) k⟫ + ⟪ft L1 (⇑g) k, ft L1 (⇑g) k⟫) + (tau k * ⟪ft L1 (⇑u) k, ft L1 (⇑u) k⟫ + c * ⟪ft L1 (⇑u) k, ft L1 (⇑u) k⟫)
    have R := real_inner_self_nonneg (x := a - ft L1 g k)
    --> R : 0 ≤ ⟪a - ft L1 (⇑g) k, a - ft L1 (⇑g) k⟫
    rw [← real_inner_self_eq_norm_sq] at Q
    --> Q : ⟪a, a⟫ ≤ ↑N * ∑ i ∈ range N, z i ^ 2 * ⟪ft L1 (p i) k, ft L1 (p i) k⟫
    simp only [inner_add_left, inner_add_right, inner_sub_left, inner_sub_right, real_inner_comm a (ft L1 g k)] at K R
    --> K : 2 * (⟪a, ft L1 (⇑u) k⟫ + ⟪ft L1 (⇑g) k, ft L1 (⇑u) k⟫) ≤ … * (⟪a, a⟫ + ⟪a, ft L1 (⇑g) k⟫ + (⟪a, ft L1 (⇑g) k⟫ + ⟪ft L1 (⇑g) k, ft L1 (⇑g) k⟫)) + …
    --> R : 0 ≤ ⟪a, a⟫ - ⟪a, ft L1 (⇑g) k⟫ - (⟪a, ft L1 (⇑g) k⟫ - ⟪ft L1 (⇑g) k, ft L1 (⇑g) k⟫)
    linarith [mul_nonneg h.2.1 R, mul_le_mul_of_nonneg_left Q h.2.1]
  --> ⊢ w0 * (2 * (↑N * ∑ k ∈ range N, z k ^ 2 * ∫ (x : EuclideanSpace ℝ (Fin 3)), ⟪ft L1 (p k) x, ft L1 (p k) x⟫) + 2 * ip g g) + ∑ k ∈ range m, w k * (∑ k_1 ∈ range N, z k_1 * ∑ k_2 ∈ range N, z k_2 * Hk (s k) (p k_1) (p k_2) + 2 * ∑ k_1 ∈ range N, z k_1 * Hk (s k) (p k_1) ⇑g + Hk (s k) ⇑g ⇑g) + (TE L1 u u + c * ip u u) ≤ …
  · have := h.2.1
    --> this : 0 ≤ w0
    rw [show TE L1 u u = T1 u u from rfl]
    --> ⊢ … + (T1 u u + c * ip u u) ≤ …
    gcongr with i hi; /-> i : ℕ;  hi : i ∈ range N  ⊢ ∫ (x : EuclideanSpace ℝ (Fin 3)), ⟪ft L1 (p i) x, ft L1 (p i) x⟫ ≤ 2 * ∫ (x : Space), p i x -/ exact (abs_le.1 (P i hi).2).2
open Numerics (E1 E2)
lemma E1_eq (a x : ℝ) : E1 a x = ∫ t in (0 : ℝ)..x, exp (-a * t ^ 2) := by
  have := intervalIntegral.smul_integral_comp_mul_left (a := 0) (b := 1) (fun t => exp (-a * t ^ 2)) x
  --> this : x • ∫ (x_1 : ℝ) in 0..1, rexp (-a * (x * x_1) ^ 2) = ∫ (x : ℝ) in x * 0..x * 1, rexp (-a * x ^ 2)
  rw [mul_zero, mul_one] at this; rw [← this, E1, F0_eq]; /-> this : x • ∫ (x_1 : ℝ) in 0..1, rexp (-a * (x * x_1) ^ 2) = ∫ (x : ℝ) in 0..x, rexp (-a * x ^ 2)  ⊢ x * ∫ (u : ℝ) in 0..1, rexp (-(a * x ^ 2) * u ^ 2) = x • ∫ (x_1 : ℝ) in 0..1, rexp (-a * (x * x_1) ^ 2) -/ simp only [mul_pow, neg_mul, mul_assoc, smul_eq_mul]
lemma E1_der (a x : ℝ) : HasDerivAt (E1 a) (exp (-a * x ^ 2)) x := by
  rw [funext (E1_eq a)]; /-> ⊢ HasDerivAt (fun x => ∫ (t : ℝ) in 0..x, rexp (-a * t ^ 2)) (rexp (-a * x ^ 2)) x -/ exact ((by fun_prop : Continuous fun t : ℝ => exp (-a * t ^ 2)).integral_hasStrictDerivAt 0 x).hasDerivAt
lemma E2_der {a : ℝ} (h : a ≠ 0) (x : ℝ) : HasDerivAt (E2 a) (E1 a x) x :=
  (((hasDerivAt_id' x).fun_mul (E1_der a x)).fun_add (((hasDerivAt_pow 2 x).const_mul (-a)).exp.div_const (2 * a))).congr_deriv (by norm_num; field_simp; /-> ⊢ E1 a x + x * rexp (-(x ^ 2 * a)) + -(x * rexp (-(x ^ 2 * a))) = E1 a x -/ ring)
lemma E1_cont (a : ℝ) : Continuous (E1 a) := continuous_iff_continuousAt.2 fun x => (E1_der a x).continuousAt
lemma box_ga {l h : ℕ → ℝ} (H : ∀ d < 3, l d < h d) (a : ℝ) (p : Space) : ∫ x, ind l h x * exp (-a * ‖x - p‖ ^ 2) =
    (E1 a (h 0 - p 0) - E1 a (l 0 - p 0)) * (E1 a (h 1 - p 1) - E1 a (l 1 - p 1)) * (E1 a (h 2 - p 2) - E1 a (l 2 - p 2)) := by
  have e : ∀ l h p : ℝ, E1 a (h - p) - E1 a (l - p) = ∫ x in l..h, exp (-a * (x - p) ^ 2) := fun l h p =>
    (intervalIntegral.integral_eq_sub_of_hasDerivAt (fun x _ => (E1_der a _).comp_sub_const x p) (Continuous.intervalIntegrable (by fun_prop) _ _)).symm
  rw [(box_int H (by fun_prop)).2, e, e, e, ← J3_prod]; /-> ⊢ (J3 l h fun x => rexp (-a * ‖x - p‖ ^ 2)) = J3 l h fun x => rexp (-a * (x.ofLp 0 - p.ofLp 0) ^ 2) * rexp (-a * (x.ofLp 1 - p.ofLp 1) ^ 2) * rexp (-a * (x.ofLp 2 - p.ofLp 2) ^ 2) -/ simp only [nsq, mul_add, exp_add, PiLp.sub_apply]
def dE (a l h l' h' : ℝ) := E2 a (h - l') - E2 a (l - l') - (E2 a (h - h') - E2 a (l - h'))
lemma box_box {l h l' h' : ℕ → ℝ} (H : ∀ d < 3, l d < h d) (H' : ∀ d < 3, l' d < h' d) {s : ℝ} (hs : 0 < s) : Hk s (ind l h) (ind l' h') = (gi (1 / (2 * s)))⁻¹ *
    (dE (1 / (2 * s)) (l 0) (h 0) (l' 0) (h' 0) * dE (1 / (2 * s)) (l 1) (h 1) (l' 1) (h' 1) * dE (1 / (2 * s)) (l 2) (h 2) (l' 2) (h' 2)) := by
  have a0 : 1 / (2 * s) ≠ 0 := by positivity
  unfold Hk hk; generalize 1 / (2 * s) = a at *
  --> a : ℝ;  a0 : a ≠ 0
  --> ⊢ ∫ (x : Space), ind l h x * ∫ (y : Space), (gi a)⁻¹ * rexp (-a * ‖y‖ ^ 2) * ind l' h' (x - y) = (gi a)⁻¹ * (dE a (l 0) (h 0) (l' 0) (h' 0) * dE a (l 1) (h 1) (l' 1) (h' 1) * dE a (l 2) (h 2) (l' 2) (h' 2))
  have c := E1_cont a
  --> c : Continuous (E1 a)
  have o : ∀ x y, E1 a (x - y) = -E1 a (y - x) := fun x y => by rw [E1, E1, ← neg_sub y x, neg_sq, neg_mul]
  have e : ∀ l h l' h' : ℝ, dE a l h l' h' = ∫ x in l..h, (E1 a (h' - x) - E1 a (l' - x)) := fun l h l' h' => by
    --> H : ∀ d < 3, l✝ d < h✝ d;  H' : ∀ d < 3, l'✝ d < h'✝ d;  l h l' h' : ℝ
    --> ⊢ dE a l h l' h' = ∫ (x : ℝ) in l..h, E1 a (h' - x) - E1 a (l' - x)
    rw [intervalIntegral.integral_eq_sub_of_hasDerivAt (fun x _ => (((E2_der a0 _).comp_sub_const x l').fun_sub ((E2_der a0 _).comp_sub_const x h')).congr_deriv (by rw [o x, o x]; ring)) (Continuous.intervalIntegrable (by fun_prop) _ _), dE]; /-> ⊢ E2 a (h - l') - E2 a (l - l') - (E2 a (h - h') - E2 a (l - h')) = E2 a (h - l') - E2 a (h - h') - (E2 a (l - l') - E2 a (l - h')) -/ ring
  rw [e, e, e, ← J3_prod, ← (box_int H (by fun_prop)).2, ← integral_const_mul]
  --> ⊢ … = ∫ (a_1 : Space), (gi a)⁻¹ * (ind l h a_1 * ((E1 a (h' 0 - a_1.ofLp 0) - E1 a (l' 0 - a_1.ofLp 0)) * (E1 a (h' 1 - a_1.ofLp 1) - E1 a (l' 1 - a_1.ofLp 1)) * (E1 a (h' 2 - a_1.ofLp 2) - E1 a (l' 2 - a_1.ofLp 2))))
  refine icongr fun x => ?_
  --> x : Space
  --> ⊢ … = (gi a)⁻¹ * (ind l h x * ((E1 a (h' 0 - x.ofLp 0) - E1 a (l' 0 - x.ofLp 0)) * (E1 a (h' 1 - x.ofLp 1) - E1 a (l' 1 - x.ofLp 1)) * (E1 a (h' 2 - x.ofLp 2) - E1 a (l' 2 - x.ofLp 2))))
  rw [← box_ga H', mul_left_comm, ← integral_const_mul _⁻¹, ← integral_sub_left_eq_self _ volume x]; congr 1
  --> ⊢ ∫ (x_1 : Space), (gi a)⁻¹ * rexp (-a * ‖x - x_1‖ ^ 2) * ind l' h' (x - (x - x_1)) = ∫ (a_1 : Space), (gi a)⁻¹ * (ind l' h' a_1 * rexp (-a * ‖a_1 - x‖ ^ 2))
  exact icongr fun y => by rw [sub_sub_cancel, norm_sub_rev]; /-> y : Space  ⊢ (gi a)⁻¹ * rexp (-a * ‖y - x‖ ^ 2) * ind l' h' y = (gi a)⁻¹ * (ind l' h' y * rexp (-a * ‖y - x‖ ^ 2)) -/ ring
end DualB

section Alg
def lc {β : Type} [AddCommGroup β] [Module ℝ β] (n : ℕ) (g : ℕ → β) (c : ℕ → ℝ) : β := ∑ j ∈ range n, c j • g j
def vm (r : ℕ) (c : ℕ → ℝ) (A : ℕ → ℕ → ℝ) (j : ℕ) : ℝ := ∑ q ∈ range r, c q * A q j
lemma lc_lc (r n : ℕ) (g : ℕ → Orb) (A : ℕ → ℕ → ℝ) (c) : lc r (fun q => lc n g (A q)) c = lc n g (vm r c A) := by
  simp only [lc, vm, smul_sum, sum_smul, smul_smul]; /-> ⊢ ∑ j ∈ range r, ∑ x ∈ range n, (c j * A j x) • g x = ∑ j ∈ range n, ∑ i ∈ range r, (c i * A i j) • g j -/ exact sum_comm
lemma qf_add (r) (A B : ℕ → ℕ → ℝ) (c) : qf r (fun p q => A p q + B p q) c = qf r A c + qf r B c := by simp only [qf, mul_add, add_mul, sum_add_distrib]
lemma qf_sub (r) (A B : ℕ → ℕ → ℝ) (c) : qf r (fun p q => A p q - B p q) c = qf r A c - qf r B c := by simp only [qf, mul_sub, sub_mul, sum_sub_distrib]
lemma qf_mul (r) (a : ℝ) (A : ℕ → ℕ → ℝ) (c) : qf r (fun p q => a * A p q) c = a * qf r A c := by
  simp only [qf, mul_sum]; exact sum_congr rfl fun _ _ => sum_congr rfl fun _ _ => by ring
lemma qf_sum (r) (s : Finset ℕ) (A : ℕ → ℕ → ℕ → ℝ) (c) : qf r (fun p q => ∑ k ∈ s, A k p q) c = ∑ k ∈ s, qf r (A k) c := by
  induction s using Finset.induction_on with
  | empty => simp [qf]
  | insert k s h ih => simp only [sum_insert h, qf_add, ih]
def Bil (F : Orb → Orb → ℝ) : Prop := ∀ m n f g a b, F (lc m f a) (lc n g b) = ∑ i ∈ range m, a i * ∑ j ∈ range n, F (f i) (g j) * b j
lemma Bil.qf {F} (h : Bil F) (r) (f g : ℕ → Orb) (c) {A : ℕ → ℕ → ℝ} (H : ∀ p q, F (f p) (g q) = A p q) : qf r A c = F (lc r f c) (lc r g c) := by
  rw [h]; /-> ⊢ _root_.qf r A c = ∑ i ∈ range r, c i * ∑ j ∈ range r, F (f i) (g j) * c j -/ simp only [_root_.qf, H, mul_sum, mul_assoc]
lemma Bil.ev {F} (h : Bil F) {n} {g : ℕ → Orb} {A : ℕ → ℕ → ℝ} (H : ∀ i < n, ∀ j < n, F (g i) (g j) = A i j) (a b) :
    F (lc n g a) (lc n g b) = ∑ i ∈ range n, a i * ∑ j ∈ range n, A i j * b j := by
  rw [h]; /-> ⊢ ∑ i ∈ range n, a i * ∑ j ∈ range n, F (g i) (g j) * b j = ∑ i ∈ range n, a i * ∑ j ∈ range n, A i j * b j -/ exact sum_congr rfl fun i hi => congrArg _ (sum_congr rfl fun j hj => by rw [H i (mem_range.1 hi) j (mem_range.1 hj)])
lemma bil_ip : Bil ip := fun m n f g a b => by simp only [lc, sum_ip, smul_ip]; /-> ⊢ ∑ x ∈ range m, a x * ip (f x) (∑ j ∈ range n, b j • g j) = ∑ i ∈ range m, a i * ∑ j ∈ range n, ip (f i) (g j) * b j -/ simp only [ip_sum, ip_smul, mul_comm (b _)]
lemma bil_rk (z : Space) (k : ℕ) : Bil (rk (fun x => x - z) k) := fun m n f g a b => rk_lin (Function.HasTemperateGrowth.id.sub (.const z)) k ..
lemma T1_comm (f g : Orb) : T1 f g = T1 g f := by simp only [T1, ip_comm (dd _ f)]
@[simp] lemma T1_add (f g h : Orb) : T1 f (g + h) = T1 f g + T1 f h := by simp [T1, sum_add_distrib, add_div]
@[simp] lemma T1_sub (f g h : Orb) : T1 f (g - h) = T1 f g - T1 f h := by simp [T1, sub_div]
@[simp] lemma T1_smul (c : ℝ) (f g : Orb) : T1 f (c • g) = c * T1 f g := by simp [T1, ← mul_sum, mul_div_assoc]
@[simp] lemma add_T1 (f g h : Orb) : T1 (g + h) f = T1 g f + T1 h f := by simp [T1_comm _ f]
@[simp] lemma sub_T1 (f g h : Orb) : T1 (g - h) f = T1 g f - T1 h f := by simp [T1_comm _ f]
@[simp] lemma smul_T1 (c : ℝ) (f g : Orb) : T1 (c • g) f = c * T1 g f := by simp [T1_comm _ f]
lemma bil_T : Bil T1 := fun m n f g a b => by
  --> ⊢ T1 (lc m f a) (lc n g b) = ∑ i ∈ range m, a i * ∑ j ∈ range n, T1 (f i) (g j) * b j
  have : ∀ v n (f : ℕ → Orb) a, dd v (lc n f a) = lc n (fun j => dd v (f j)) a := fun v n f a => by simp only [lc, map_sum, map_smul]
  simp only [T1, this, bil_ip _ _ _ _ _ _, Fin.sum_univ_three, ← sum_add_distrib, mul_sum, sum_div]
  --> ⊢ ∑ x ∈ range m, ∑ i ∈ range n, (a x * (ip ((dd (ek 0)) (f x)) ((dd (ek 0)) (g i)) * b i) + a x * (ip ((dd (ek 1)) (f x)) ((dd (ek 1)) (g i)) * b i) + a x * (ip ((dd (ek 2)) (f x)) ((dd (ek 2)) (g i)) * b i)) / 2 = ∑ x ∈ range m, ∑ i ∈ range n, a x * ((ip ((dd (ek 0)) (f x)) ((dd (ek 0)) (g i)) + ip ((dd (ek 1)) (f x)) ((dd (ek 1)) (g i)) + ip ((dd (ek 2)) (f x)) ((dd (ek 2)) (g i))) / 2 * b i)
  exact sum_congr rfl fun _ _ => sum_congr rfl fun _ _ => by ring
lemma gram_schmidt (M : ℕ) (hM : 0 < M) (e d : ℕ → Orb) (hp : ∀ q < M, 0 < ip (d q) (d q) - ∑ k ∈ range q, ip (e k) (d q) ^ 2)
    (h : ∀ q < M, e q = (√(ip (d q) (d q) - ∑ k ∈ range q, ip (e k) (d q) ^ 2))⁻¹ • (d q - ∑ k ∈ range q, ip (e k) (d q) • e k)) : ON M e := by
  refine ⟨hM, ?_⟩; clear hM
  --> ⊢ ∀ p < M, ∀ q < M, ip (e p) (e q) = if p = q then 1 else 0
  induction M with
  --> hp : ∀ q < 0, 0 < ip (d q) (d q) - ∑ k ∈ range q, ip (e k) (d q) ^ 2
  --> h : ∀ q < 0, e q = (√(ip (d q) (d q) - ∑ k ∈ range q, ip (e k) (d q) ^ 2))⁻¹ • (d q - ∑ k ∈ range q, ip (e k) (d q) • e k)
  --> ⊢ ∀ p < 0, ∀ q < 0, ip (e p) (e q) = if p = q then 1 else 0
  | zero => simp
  | succ M ih =>
    --> ih : (∀ q < M, 0 < ip (d q) (d q) - ∑ k ∈ range q, ip (e k) (d q) ^ 2) → (∀ q < M, e q = (√(ip (d q) (d q) - ∑ k ∈ range q, ip (e k) (d q) ^ 2))⁻¹ • (d q - ∑ k ∈ range q, ip (e k) (d q) • e k)) → ∀ p < M, ∀ q < M, ip (e p) (e q) = if p = q then 1 else 0
    --> hp : ∀ q < M + 1, 0 < ip (d q) (d q) - ∑ k ∈ range q, ip (e k) (d q) ^ 2;  h : ∀ q < M + 1, …
    --> ⊢ ∀ p < M + 1, ∀ q < M + 1, ip (e p) (e q) = if p = q then 1 else 0
    have ih := ih (fun q hq => hp q (by omega)) fun q hq => h q (by omega)
    --> ih : ∀ p < M, ∀ q < M, ip (e p) (e q) = if p = q then 1 else 0
    have h := h M (by simp); have hp := hp M (by simp)
    --> h : e M = (√(ip (d M) (d M) - ∑ k ∈ range M, ip (e k) (d M) ^ 2))⁻¹ • (d M - ∑ k ∈ range M, ip (e k) (d M) • e k)
    --> hp : 0 < ip (d M) (d M) - ∑ k ∈ range M, ip (e k) (d M) ^ 2
    have o : ∀ p < M, ip (e p) (e M) = 0 := fun p hp => by
      --> p : ℕ;  hp : p < M  ⊢ ip (e p) (e M) = 0
      rw [h]; simp only [ip_smul, ip_sub, ip_sum]
      --> ⊢ (√(ip (d M) (d M) - ∑ k ∈ range M, ip (e k) (d M) ^ 2))⁻¹ * (ip (e p) (d M) - ∑ x ∈ range M, ip (e x) (d M) * ip (e p) (e x)) = 0
      rw [sum_congr (f := fun k => _ * ip (e p) (e k)) rfl fun k hk => by rw [ih p hp k (mem_range.1 hk)]]; /-> ⊢ … * (ip (e p) (d M) - ∑ k ∈ range M, ip (e k) (d M) * if p = k then 1 else 0) = 0 -/ simp [hp]
    have o1 : ip (e M) (e M) = 1 := by
      nth_rw 2 [h]; simp only [ip_smul, ip_sub, ip_sum]
      --> ⊢ (√(ip (d M) (d M) - ∑ k ∈ range M, ip (e k) (d M) ^ 2))⁻¹ * (ip (e M) (d M) - ∑ x ∈ range M, ip (e x) (d M) * ip (e M) (e x)) = 1
      rw [sum_eq_zero (f := fun k => _ * ip (e M) (e k)) fun k hk => by rw [ip_comm (e M), o k (mem_range.1 hk), mul_zero], h]
      --> ⊢ … * (ip ((√(ip (d M) (d M) - ∑ k ∈ range M, ip (e k) (d M) ^ 2))⁻¹ • (d M - ∑ k ∈ range M, ip (e k) (d M) • e k)) (d M) - 0) = 1
      simp only [smul_ip, sub_ip, sum_ip, ← sq, sub_zero]
      --> ⊢ … * (… * (ip (d M) (d M) - ∑ k ∈ range M, ip (e k) (d M) ^ 2)) = 1
      rw [← mul_assoc, ← mul_inv, mul_self_sqrt hp.le, inv_mul_cancel₀ hp.ne']
    intro p hp q hq
    --> p : ℕ;  hp : p < M + 1;  q : ℕ;  hq : q < M + 1
    rcases Nat.lt_succ_iff_lt_or_eq.1 hp with a | a <;> rcases Nat.lt_succ_iff_lt_or_eq.1 hq with b | b
    --> a : p < M;  b : q < M
    · exact ih p a q b
    --> a : p < M;  b : q = M
    · rw [b, o p a, if_neg a.ne]
    --> a : p = M;  b : q < M
    · rw [a, ip_comm, o q b, if_neg b.ne']
    --> a : p = M;  b : q = M
    · rw [a, b, o1, if_pos rfl]
end Alg
lemma Ti_kb {n : ℕ} {i j : Fin n} (h : i ≠ j) {f : Orb} (hf : ip f f = 1) (u : Wf n) : Ti i u u = Ti i (kb j f f u) (kb j f f u) + Ti i (u - kb j f f u) (u - kb j f f u) := by
  simp only [Ti, ← add_div, ← sum_add_distrib]; congr 1; refine sum_congr rfl fun k _ => ?_
  --> k : Fin 3;  x✝ : k ∈ univ
  --> ⊢ ip ((di i (ek k)) u) ((di i (ek k)) u) = ip ((di i (ek k)) ((kb j f f) u)) ((di i (ek k)) ((kb j f f) u)) + ip ((di i (ek k)) (u - (kb j f f) u)) ((di i (ek k)) (u - (kb j f f) u))
  simp only [map_sub, di_kb_ne h, ip_sub, sub_ip, kb_ip, hf]; simp only [← ip_kb]; /-> ⊢ … = 1 * ip ((di i (ek k)) u) ((kb j f f) ((di i (ek k)) u)) + (ip ((di i (ek k)) u) ((di i (ek k)) u) - ip ((di i (ek k)) u) ((kb j f f) ((di i (ek k)) u)) - (ip ((di i (ek k)) u) ((kb j f f) ((di i (ek k)) u)) - 1 * ip ((di i (ek k)) u) ((kb j f f) ((di i (ek k)) u)))) -/ ring
section Red
variable {n : ℕ}
lemma Ti_comm (i : Fin n) (f g : Wf n) : Ti i f g = Ti i g f := by simp only [Ti, ip_comm (di _ _ f)]
@[simp] lemma Ti_add (i : Fin n) (f g h : Wf n) : Ti i f (g + h) = Ti i f g + Ti i f h := by simp [Ti, sum_add_distrib, add_div]
@[simp] lemma Ti_sub (i : Fin n) (f g h : Wf n) : Ti i f (g - h) = Ti i f g - Ti i f h := by simp [Ti, sub_div]
@[simp] lemma Ti_neg (i : Fin n) (f g : Wf n) : Ti i f (-g) = -Ti i f g := by simp [Ti, neg_div]
@[simp] lemma Ti_smul (i : Fin n) (c : ℝ) (f g : Wf n) : Ti i f (c • g) = c * Ti i f g := by simp [Ti, ← mul_sum, mul_div_assoc]
@[simp] lemma add_Ti (i : Fin n) (f g h : Wf n) : Ti i (g + h) f = Ti i g f + Ti i h f := by simp [Ti_comm i _ f]
@[simp] lemma sub_Ti (i : Fin n) (f g h : Wf n) : Ti i (g - h) f = Ti i g f - Ti i h f := by simp [Ti_comm i _ f]
@[simp] lemma neg_Ti (i : Fin n) (f g : Wf n) : Ti i (-g) f = -Ti i g f := by simp [Ti, neg_div]
@[simp] lemma smul_Ti (i : Fin n) (c : ℝ) (f g : Wf n) : Ti i (c • g) f = c * Ti i g f := by simp [Ti_comm i _ f]
lemma Ti_pm (s : Equiv.Perm (Fin n)) (i : Fin n) (f g : Wf n) : Ti i (pm s f) (pm s g) = Ti (s.symm i) f g := by
  obtain ⟨j, rfl⟩ := s.surjective i; /-> j : Fin n  ⊢ Ti (s j) ((pm s) f) ((pm s) g) = Ti ((Equiv.symm s) (s j)) f g -/ simp only [Ti, ← pm_di, ip_pm, Equiv.symm_apply_apply]
lemma TT_pm (s : Equiv.Perm (Fin n)) (f g : Wf n) : TT (pm s f) (pm s g) = TT f g := by simp only [TT, Ti_pm]; /-> ⊢ ∑ x, Ti ((Equiv.symm s) x) f g = ∑ i, Ti i f g -/ exact s.symm.sum_comp fun i => Ti i f g
lemma HH_comm (f g : Wf 4) : HH f g = HH g f := by simp only [HH, TT, Ti_comm _ f]; /-> ⊢ ∑ x, Ti x g f + ip ((ml V4) f) g = ∑ x, Ti x g f + ip ((ml V4) g) f -/ rw [← ip_ml V4_tmp, ip_comm]
@[simp] lemma HH_add (f g h : Wf 4) : HH f (g + h) = HH f g + HH f h := by simp only [HH, TT, Ti_add, ip_add, sum_add_distrib]; /-> ⊢ ∑ x, Ti x f g + ∑ x, Ti x f h + (ip ((ml V4) f) g + ip ((ml V4) f) h) = ∑ x, Ti x f g + ip ((ml V4) f) g + (∑ x, Ti x f h + ip ((ml V4) f) h) -/ ring
@[simp] lemma HH_smul (c : ℝ) (f g : Wf 4) : HH f (c • g) = c * HH f g := by simp only [HH, TT, Ti_smul, ip_smul, ← mul_sum]; /-> ⊢ c * ∑ i, Ti i f g + c * ip ((ml V4) f) g = c * (∑ i, Ti i f g + ip ((ml V4) f) g) -/ ring
@[simp] lemma HH_neg (f g : Wf 4) : HH f (-g) = -HH f g := by simpa using HH_smul (-1) f g
@[simp] lemma HH_sub (f g h : Wf 4) : HH f (g - h) = HH f g - HH f h := by simp [sub_eq_add_neg]
@[simp] lemma add_HH (f g h : Wf 4) : HH (g + h) f = HH g f + HH h f := by simp [HH_comm _ f]
@[simp] lemma sub_HH (f g h : Wf 4) : HH (g - h) f = HH g f - HH h f := by simp [HH_comm _ f]
@[simp] lemma smul_HH (c : ℝ) (f g : Wf 4) : HH (c • g) f = c * HH g f := by simp [HH_comm _ f]
lemma Anti.add {f g} (a : Anti f) (b : Anti g) : Anti (f + g) := by simp only [Anti, map_add, a.1, a.2, b.1, b.2, neg_add, and_self]
lemma Anti.smul {f} (a : Anti f) (c : ℝ) : Anti (c • f) := by simp only [Anti, map_smul, a.1, a.2, smul_neg, and_self]
lemma Anti.sub {f g} (a : Anti f) (b : Anti g) : Anti (f - g) := by simpa [sub_eq_add_neg] using a.add (b.smul (-1))
def Sm (u : Wf 4) (W : Cf 4 → ℝ) (c : ℝ) : Prop := ∃ r, HasI (fun x => W x * u x ^ 2) r ∧ |r| ≤ c
lemma Sm.add {u W V c d} (a : Sm u W c) (b : Sm u V d) : Sm u (fun x => W x + V x) (c + d) := by
  obtain ⟨r, a, a'⟩ := a; obtain ⟨s, b, b'⟩ := b
  --> r : ℝ;  a : HasI (fun x => W x * u x ^ 2) r;  a' : |r| ≤ c;  s : ℝ
  --> b : HasI (fun x => V x * u x ^ 2) s;  b' : |s| ≤ d
  exact ⟨_, (a.add b).congr (fun x => by ring) rfl, (abs_add_le _ _).trans (add_le_add a' b')⟩
lemma Sm.mul {u W c} (a : Sm u W c) (k : ℝ) : Sm u (fun x => k * W x) (|k| * c) := by
  obtain ⟨r, a, a'⟩ := a
  --> r : ℝ;  a : HasI (fun x => W x * u x ^ 2) r;  a' : |r| ≤ c
  exact ⟨_, (a.mul k).congr (fun x => by ring) rfl, by rw [abs_mul]; /-> ⊢ |k| * |r| ≤ |k| * c -/ gcongr⟩
def VV (v : Space → ℝ) (x : Cf 4) : ℝ := v (x 0 - x 1) + v (x 0 - x 2) + v (x 0 - x 3) + v (x 1 - x 2) + v (x 1 - x 3) + v (x 2 - x 3) - ∑ i, ∑ A ∈ range 5, ZZ A * v (x i - RR A)
lemma Sm.tot {u : Wf 4} {v : Space → ℝ} {c} (h : ∀ {i : Fin 4} {p}, Ctr i p → Sm u (fun x => v (x i - p x)) c) : Sm u (VV v) (42 * c) := by
  have e := fun (i j : Fin 4) (a : j ≠ i) => h (ctr_e a)
  --> e : ∀ (i j : Fin 4), j ≠ i → Sm u (fun x => v (x i - x j)) c
  have m := fun (i : Fin 4) A => (h (ctr_c i (RR A))).mul (-ZZ A)
  --> m : ∀ (i : Fin 4) (A : ℕ), Sm u (fun x => -ZZ A * v (x i - RR A)) (|(-ZZ A)| * c)
  have N := fun i => ((((m i 0).add (m i 1)).add (m i 2)).add (m i 3)).add (m i 4)
  --> N : ∀ (i : Fin 4), Sm u (fun x => -ZZ 0 * v (x i - RR 0) + -ZZ 1 * v (x i - RR 1) + -ZZ 2 * v (x i - RR 2) + -ZZ 3 * v (x i - RR 3) + -ZZ 4 * v (x i - RR 4)) (|(-ZZ 0)| * c + |(-ZZ 1)| * c + |(-ZZ 2)| * c + |(-ZZ 3)| * c + |(-ZZ 4)| * c)
  obtain ⟨r, a, b⟩ := ((((((e 0 1 (by simp)).add (e 0 2 (by simp))).add (e 0 3 (by simp))).add (e 1 2 (by simp))).add (e 1 3 (by simp))).add (e 2 3 (by simp))).add ((((N 0).add (N 1)).add (N 2)).add (N 3))
  --> r : ℝ
  --> b : |r| ≤ c + c + c + c + c + c + (|(-ZZ 0)| * c + |(-ZZ 1)| * c + |(-ZZ 2)| * c + |(-ZZ 3)| * c + |(-ZZ 4)| * c + (|(-ZZ 0)| * c + |(-ZZ 1)| * c + |(-ZZ 2)| * c + |(-ZZ 3)| * c + |(-ZZ 4)| * c) + (|(-ZZ 0)| * c + |(-ZZ 1)| * c + |(-ZZ 2)| * c + |(-ZZ 3)| * c + |(-ZZ 4)| * c) + (|(-ZZ 0)| * c + |(-ZZ 1)| * c + |(-ZZ 2)| * c + |(-ZZ 3)| * c + |(-ZZ 4)| * c))
  refine ⟨r, a.congr (fun x => ?_) rfl, b.trans ?_⟩
  --> x : Cf 4  ⊢ (long)
  · simp only [VV, Fin.sum_univ_four, sum_range_succ, sum_range_zero]; ring
  --> ⊢ c + c + c + c + c + c + (|(-ZZ 0)| * c + |(-ZZ 1)| * c + |(-ZZ 2)| * c + |(-ZZ 3)| * c + |(-ZZ 4)| * c + (|(-ZZ 0)| * c + |(-ZZ 1)| * c + |(-ZZ 2)| * c + |(-ZZ 3)| * c + |(-ZZ 4)| * c) + (|(-ZZ 0)| * c + |(-ZZ 1)| * c + |(-ZZ 2)| * c + |(-ZZ 3)| * c + |(-ZZ 4)| * c) + (|(-ZZ 0)| * c + |(-ZZ 1)| * c + |(-ZZ 2)| * c + |(-ZZ 3)| * c + |(-ZZ 4)| * c)) ≤ 42 * c
  · norm_num [ZZ]; /-> ⊢ c + c + c + c + c + c + (4 * c + 2 * c + c + c + c + (4 * c + 2 * c + c + c + c) + (4 * c + 2 * c + c + c + c) + (4 * c + 2 * c + c + c + c)) ≤ 42 * c -/ linarith
lemma sm_coul (u : Wf 4) {i : Fin 4} {p} (h : Ctr i p) : Sm u (fun x => 1 / ‖x i - p x‖ - vv (x i - p x)) (1e-30 * (8 * TT u u)) := by
  have c1 := (h.tmp vv_tmp).1.continuous; have c2 := h.1.1.continuous
  --> c1 : Continuous fun x => vv (x i - p x);  c2 : Continuous p
  have e0 : ∀ n : ℕ, (0 : ℝ) < 1 / (n + 1) := fun n => by positivity
  have := fatou (F := fun x => (1 / ‖x i - p x‖ - vv (x i - p x)) * u x ^ 2) (M := 1e-30 * (8 * TT u u))
    (G := fun n x => 1e-30 * (ml (fun x => ve (1 / (n + 1)) (x i - p x)) u x * ml (fun x => ve (1 / (n + 1)) (x i - p x)) u x))
    ((Measurable.sub (by fun_prop) c1.measurable).mul (by fun_prop)) (fun n => (int_mul _ _).const_mul _) (fun n x => mul_nonneg (by norm_num) (mul_self_nonneg _))
    (fun n => by rw [integral_const_mul]; exact mul_le_mul_of_nonneg_left ((hardy (e0 n) h u).trans (by linarith [Ti_le i u])) (by norm_num)) fun x => ?_
  --> this : Integrable (fun x => (1 / ‖x i - p x‖ - vv (x i - p x)) * u x ^ 2) volume ∧ |∫ (x : Cf 4), (1 / ‖x i - p x‖ - vv (x i - p x)) * u x ^ 2| ≤ 1e-30 * (8 * TT u u)
  · exact ⟨_, ⟨this.1, rfl⟩, this.2⟩
  --> x : Cf 4
  --> ⊢ ∀ᶠ (n : ℕ) in Filter.atTop, |(1 / ‖x i - p x‖ - vv (x i - p x)) * u x ^ 2| ≤ 1e-30 * (((ml fun x => ve (1 / (↑n + 1)) (x i - p x)) u) x * ((ml fun x => ve (1 / (↑n + 1)) (x i - p x)) u) x)
  simp only [ml_apply (h.tmp (ve_tmp (e0 _)))]
  --> ⊢ ∀ᶠ (n : ℕ) in Filter.atTop, … ≤ 1e-30 * (ve (1 / (↑n + 1)) (x i - p x) * u x * (ve (1 / (↑n + 1)) (x i - p x) * u x))
  generalize x i - p x = y
  --> y : Space
  --> ⊢ ∀ᶠ (n : ℕ) in Filter.atTop, |(1 / ‖y‖ - vv y) * u x ^ 2| ≤ 1e-30 * (ve (1 / (↑n + 1)) y * u x * (ve (1 / (↑n + 1)) y * u x))
  suffices ∀ᶠ n : ℕ in Filter.atTop, |1 / ‖y‖ - vv y| * ((1 / (n + 1)) ^ 2 + ‖y‖ ^ 2) < 1e-30 from this.mono fun n hn => by
    --> this : ∀ᶠ (n : ℕ) in Filter.atTop, |1 / ‖y‖ - vv y| * ((1 / (↑n + 1)) ^ 2 + ‖y‖ ^ 2) < 1e-30;  n : ℕ
    --> hn : |1 / ‖y‖ - vv y| * ((1 / (↑n + 1)) ^ 2 + ‖y‖ ^ 2) < 1e-30
    rw [abs_mul, abs_sq, mul_mul_mul_comm, ← sq, ← sq, ve_sq, ← mul_assoc]
    --> ⊢ |1 / ‖y‖ - vv y| * u x ^ 2 ≤ 1e-30 * ((1 / (↑n + 1)) ^ 2 + ‖y‖ ^ 2)⁻¹ * u x ^ 2
    exact mul_le_mul_of_nonneg_right ((le_mul_inv_iff₀ (by positivity)).2 hn.le) (sq_nonneg _)
  refine ((((tendsto_one_div_add_atTop_nhds_zero_nat (𝕜 := ℝ)).pow 2).add_const _).const_mul _).eventually_lt_const ?_
  --> ⊢ |1 / ‖y‖ - vv y| * (0 ^ 2 + ‖y‖ ^ 2) < 1e-30
  rcases (norm_nonneg y).eq_or_lt with h | h
  --> h : 0 = ‖y‖
  · rw [← h]; /-> ⊢ |1 / 0 - vv y| * (0 ^ 2 + 0 ^ 2) < 1e-30 -/ norm_num
  --> h : 0 < ‖y‖
  obtain ⟨a, b⟩ := vv_r y
  --> a : ‖y‖ * vv y ≤ 1;  b : 1 ≤ (‖y‖ + 1e-30) * vv y
  have v := vv_pos y
  --> v : 0 < vv y
  have s : vv y ^ 2 * ((1e-30) ^ 2 + ‖y‖ ^ 2) = 1 := by rw [vv, ve_sq, inv_mul_cancel₀ (by positivity)]
  have a' : ‖y‖ * vv y < 1 := lt_of_pow_lt_pow_left₀ 2 zero_le_one (by nlinarith [pow_pos v 2])
  rw [abs_of_nonneg (sub_nonneg.2 ((le_div_iff₀' h).2 a)), show (1 / ‖y‖ - vv y) * (0 ^ 2 + ‖y‖ ^ 2) = ‖y‖ * (1 - ‖y‖ * vv y) by field_simp; /-> ⊢ (1 - ‖y‖ * vv y) * (0 ^ 2 + ‖y‖ ^ 2) = ‖y‖ ^ 2 * (1 - ‖y‖ * vv y) -/ ring]
  --> ⊢ ‖y‖ * (1 - ‖y‖ * vv y) < 1e-30
  nlinarith
lemma hasI_sq (f : Wf n) : HasI (fun x => f x ^ 2) (ip f f) := by simp only [sq]; /-> ⊢ HasI (fun x => f x * f x) (ip f f) -/ exact ⟨int_mul f f, rfl⟩
lemma HH_low (u : Wf 4) : TT u u ≤ 2 * HH u u + 30000 * ip u u := by
  obtain ⟨r, a, b⟩ := Sm.tot (u := u) (v := vv) (c := 0.008 * TT u u + 250 * ip u u) fun {i p} h => by
    --> i : Fin 4;  p : Cf 4 → Space;  h : Ctr i p
    --> ⊢ Sm u (fun x => vv (x i - p x)) (8e-3 * TT u u + 250 * ip u u)
    have t := h.tmp vv_tmp
    --> t : Tmp fun x => vv (x i - p x)
    have I : HasI (fun x => vv (x i - p x) * u x ^ 2) (ip (ml (fun x => vv (x i - p x)) u) u) := HasI.congr ⟨int_mul (ml (fun x => vv (x i - p x)) u) u, rfl⟩ (fun x => by rw [ml_apply t]; ring) rfl
    refine ⟨_, I, ?_⟩
    --> ⊢ |ip ((ml fun x => vv (x i - p x)) u) u| ≤ 8e-3 * TT u u + 250 * ip u u
    rw [abs_of_nonneg (I.2 ▸ integral_nonneg fun x => mul_nonneg (vv_pos _).le (sq_nonneg _))]
    --> ⊢ ip ((ml fun x => vv (x i - p x)) u) u ≤ 8e-3 * TT u u + 250 * ip u u
    have := I.le (((hasI_sq (ml (fun x => vv (x i - p x)) u)).mul 0.001).add ((hasI_sq u).mul 250)) fun x => by rw [ml_apply t]; /-> x : Cf 4  ⊢ vv (x i - p x) * u x ^ 2 ≤ 1e-3 * (vv (x i - p x) * u x) ^ 2 + 250 * u x ^ 2 -/ linarith [sq_nonneg ((vv (x i - p x) - 500) * u x)]
    --> this : ip ((ml fun x => vv (x i - p x)) u) u ≤ 1e-3 * ip ((ml fun x => vv (x i - p x)) u) ((ml fun x => vv (x i - p x)) u) + 250 * ip u u
    have h2 : ip (ml (fun x => vv (x i - p x)) u) (ml (fun x => vv (x i - p x)) u) ≤ _ := hardy (by norm_num) h u
    --> h2 : ip ((ml fun x => vv (x i - p x)) u) ((ml fun x => vv (x i - p x)) u) ≤ 8 * Ti i u u
    linarith [Ti_le i u]
  --> r : ℝ;  a : HasI (fun x => VV vv x * u x ^ 2) r;  b : |r| ≤ 42 * (8e-3 * TT u u + 250 * ip u u)
  have : ip (ml V4 u) u = r := a.2 ▸ icongr fun x => by rw [ml_apply V4_tmp, sq, mul_assoc]; /-> x : Cf 4  ⊢ V4 x * (u x * u x) = VV vv x * (u x * u x) -/ rfl
  rw [HH]; /-> ⊢ TT u u ≤ 2 * (TT u u + ip ((ml V4) u) u) + 30000 * ip u u -/ linarith [(abs_le.1 b).1, TT_nonneg u, ip_nonneg u]
def O4 : Cf 4 := fun _ => !₂[0, 0, -1.292]
def toP (x : Cf 4) : Cf 4 := (x - O4) ∘ Equiv.swap 1 2
def frP (x : Cf 4) : Cf 4 := x ∘ Equiv.swap 1 2 + O4
lemma toP_frP (x) : toP (frP x) = x := by funext i; /-> i : Fin 4  ⊢ toP (frP x) i = x i -/ simp [toP, frP]
lemma frP_toP (x) : frP (toP x) = x := by funext i; /-> i : Fin 4  ⊢ frP (toP x) i = x i -/ simp [toP, frP]
lemma toP_int (G : Cf 4 → ℝ) : ∫ x, G (toP x) = ∫ x, G x := (integral_sub_right_eq_self (fun x : Cf 4 => G (x ∘ Equiv.swap 1 2)) O4).trans (perm_int _ G)
lemma toP_cd : ContDiff ℝ ∞ toP := contDiff_pi.2 fun i => (contDiff_apply ℝ Space _).sub contDiff_const
lemma frP_cd : ContDiff ℝ ∞ frP := contDiff_pi.2 fun i => (contDiff_apply ℝ Space _).add contDiff_const
def toH : Cf 4 ≃ₜ Cf 4 := ⟨⟨toP, frP, frP_toP, toP_frP⟩, toP_cd.continuous, frP_cd.continuous⟩
abbrev Mol := molecule 4 2 nuclei
lemma energy_near (u : Wf 4) : |Mol.energy (fun x => u (toP x)) - nuclearRepulsion nuclei * ip u u - HH u u| ≤ 1e-27 * TT u u := by
  obtain ⟨r, a, b⟩ := Sm.tot (v := fun y => 1 / ‖y‖ - vv y) fun {i p} h => sm_coul u (i := i) (p := p) h
  --> r : ℝ;  a : HasI (fun x => VV (fun y => 1 / ‖y‖ - vv y) x * u x ^ 2) r
  --> b : |r| ≤ 42 * (1e-30 * (8 * TT u u))
  have I := (((HasI.sum univ fun i _ => (HasI.sum univ fun k _ => hasI_sq (di i (ek k) u)).mul 2⁻¹).add (⟨int_mul (ml V4 u) u, rfl⟩ : HasI _ (ip (ml V4 u) u))).add a).add ((hasI_sq u).mul (nuclearRepulsion nuclei))
  --> I : HasI (fun x => ∑ k, 2⁻¹ * ∑ k_1, ((di k (ek k_1)) u) x ^ 2 + ((ml V4) u) x * u x + VV (fun y => 1 / ‖y‖ - vv y) x * u x ^ 2 + nuclearRepulsion nuclei * u x ^ 2) (∑ k, 2⁻¹ * ∑ k_1, ip ((di k (ek k_1)) u) ((di k (ek k_1)) u) + ip ((ml V4) u) u + r + nuclearRepulsion nuclei * ip u u)
  have e := (toP_int _).trans I.2
  --> e : ∫ (x : Cf 4), ∑ k, 2⁻¹ * ∑ k_1, ((di k (ek k_1)) u) (toP x) ^ 2 + ((ml V4) u) (toP x) * u (toP x) + VV (fun y => 1 / ‖y‖ - vv y) (toP x) * u (toP x) ^ 2 + nuclearRepulsion nuclei * u (toP x) ^ 2 = ∑ k, 2⁻¹ * ∑ k_1, ip ((di k (ek k_1)) u) ((di k (ek k_1)) u) + ip ((ml V4) u) u + r + nuclearRepulsion nuclei * ip u u
  rw [Particles.energy, (icongr fun x => ?_).trans e]
  --> ⊢ |∑ k, 2⁻¹ * ∑ k_1, ip ((di k (ek k_1)) u) ((di k (ek k_1)) u) + ip ((ml V4) u) u + r + nuclearRepulsion nuclei * ip u u - nuclearRepulsion nuclei * ip u u - HH u u| ≤ 1e-27 * TT u u
  · simp only [HH, TT, Ti, div_eq_inv_mul] at b ⊢
    --> b : |r| ≤ 42 * (1e-30 * (8 * ∑ i, 2⁻¹ * ∑ k, ip ((di i (ek k)) u) ((di i (ek k)) u)))
    --> ⊢ |… - (∑ i, 2⁻¹ * ∑ k, ip ((di i (ek k)) u) ((di i (ek k)) u) + ip ((ml V4) u) u)| ≤ 1e-27 * ∑ i, 2⁻¹ * ∑ k, ip ((di i (ek k)) u) ((di i (ek k)) u)
    rw [add_sub_cancel_right, add_sub_cancel_left]; /-> ⊢ |r| ≤ 1e-27 * ∑ i, 2⁻¹ * ∑ k, ip ((di i (ek k)) u) ((di i (ek k)) u) -/ linarith [abs_nonneg r]
  --> x : Cf 4
  --> ⊢ kinetic Mol.mass (fun x => u (toP x)) x + Mol.potential x * u (toP x) ^ 2 = ∑ k, 2⁻¹ * ∑ k_1, ((di k (ek k_1)) u) (toP x) ^ 2 + ((ml V4) u) (toP x) * u (toP x) + VV (fun y => 1 / ‖y‖ - vv y) (toP x) * u (toP x) ^ 2 + nuclearRepulsion nuclei * u (toP x) ^ 2
  have d : ∀ i v, fderiv ℝ (fun x => u (toP x)) x (Pi.single i v) = di (Equiv.swap 1 2 i) v u (toP x) := fun i v => by
    --> i : Fin 4;  v : Space
    --> ⊢ (fderiv ℝ (fun x => u (toP x)) x) (Pi.single i v) = ((di ((Equiv.swap 1 2) i) v) u) (toP x)
    simp only [toP, ← pm_apply, pm_di, Equiv.swap_apply_self]; rw [fderiv_comp_sub]; /-> ⊢ (fderiv ℝ (⇑((pm (Equiv.swap 1 2)) u)) (x - O4)) (Pi.single i v) = ((di i v) ((pm (Equiv.swap 1 2)) u)) (x - O4) -/ rfl
  have c : coulomb nuclei x = VV (fun y => 1 / ‖y‖) (toP x) := by
    have h1 : ∀ i j, toP x i - toP x j = x (Equiv.swap 1 2 i) - x (Equiv.swap 1 2 j) := fun i j => sub_sub_sub_cancel_right ..
    have h2 : ∀ i A, toP x i - RR A = x (Equiv.swap 1 2 i) - !₂[0, 0, RZ A - 1.292] := fun i A => by ext k; fin_cases k <;> simp [toP, O4, RR, ek]; /-> i : Fin 4;  A : ℕ  ⊢ (x ((Equiv.swap 1 2) i)).ofLp 2 + 1.292 - RZ A = (x ((Equiv.swap 1 2) i)).ofLp 2 - (RZ A - 1.292) -/ ring
    have h3 : ∀ i : Fin 4, Finset.Iio i = univ.filter (· < i) := fun i => by ext; /-> i a✝ : Fin 4  ⊢ a✝ ∈ Iio i ↔ a✝ ∈ {x | x < i} -/ simp
    simp only [VV, h1, h2, coulomb, h3, sum_filter, Fin.sum_univ_four, sum_range_succ, nuclei]
    simp [Equiv.swap_apply_def, ZZ, RZ, norm_sub_rev (x 0) (x _), norm_sub_rev (x _) (x 3)]; norm_num; ring
  simp only [kinetic, molecule, d, c, ml_apply V4_tmp]
  --> ⊢ ∑ x_1, ∑ x_2, ((di ((Equiv.swap 1 2) x_1) (EuclideanSpace.single x_2 1)) u) (toP x) ^ 2 / (2 * 1) + (VV (fun y => 1 / ‖y‖) (toP x) + nuclearRepulsion nuclei) * u (toP x) ^ 2 = … + V4 (toP x) * u (toP x) * u (toP x) + … + …
  simp only [show V4 = VV vv from rfl, Fin.sum_univ_three, Fin.sum_univ_four, VV, mul_sub, sum_sub_distrib, ek]
  simp only [Equiv.swap_apply_def, Fin.reduceEq, if_true, if_false]; ring
lemma unp_eq (u : Cf 4 → ℝ) : unpaired (fun x => u (toP x)) = unpaired u := by
  unfold unpaired; congr 1
  --> ⊢ ∑ i, ∑ j, ∫ (x : Fin 4 → Space) (y : Fin 4 → Space), (fun x => u (toP x)) x * (fun x => u (toP x)) y * (fun x => u (toP x)) (update x i (y j)) * (fun x => u (toP x)) (update y j (x i)) = ∑ i, ∑ j, ∫ (x : Fin 4 → Space) (y : Fin 4 → Space), u x * u y * u (update x i (y j)) * u (update y j (x i))
  refine Fintype.sum_equiv (Equiv.swap 1 2) _ _ fun i => Fintype.sum_equiv (Equiv.swap 1 2) _ _ fun j => ?_
  --> i j : Fin 4
  --> ⊢ … = ∫ (x : Fin 4 → Space) (y : Fin 4 → Space), u x * u y * u (update x ((Equiv.swap 1 2) i) (y ((Equiv.swap 1 2) j))) * u (update y ((Equiv.swap 1 2) j) (x ((Equiv.swap 1 2) i)))
  conv_rhs => rw [← toP_int]
  --> ⊢ … = ∫ (x : Cf 4) (y : Fin 4 → Space), u (toP x) * u y * u (update (toP x) ((Equiv.swap 1 2) i) (y ((Equiv.swap 1 2) j))) * u (update y ((Equiv.swap 1 2) j) (toP x ((Equiv.swap 1 2) i)))
  refine icongr fun x => ?_
  --> x : Fin 4 → Space  ⊢ ∫ (y : Fin 4 → Space), … = ∫ (y : Fin 4 → Space), …
  conv_rhs => rw [← toP_int]
  --> ⊢ … = ∫ (x_1 : Cf 4), u (toP x) * u (toP x_1) * u (update (toP x) ((Equiv.swap 1 2) i) (toP x_1 ((Equiv.swap 1 2) j))) * u (update (toP x_1) ((Equiv.swap 1 2) j) (toP x ((Equiv.swap 1 2) i)))
  refine icongr fun y => ?_
  --> y : Fin 4 → Space
  --> ⊢ … = u (toP x) * u (toP y) * u (update (toP x) ((Equiv.swap 1 2) i) (toP y ((Equiv.swap 1 2) j))) * u (update (toP y) ((Equiv.swap 1 2) j) (toP x ((Equiv.swap 1 2) i)))
  have : ∀ (x y : Cf 4) i j, toP (update x i (y j)) = update (toP x) (Equiv.swap 1 2 i) (toP y (Equiv.swap 1 2 j)) := fun x y i j => by
    --> x y : Cf 4
    --> ⊢ toP (update x i (y j)) = update (toP x) ((Equiv.swap 1 2) i) (toP y ((Equiv.swap 1 2) j))
    funext k; obtain ⟨k, rfl⟩ := (Equiv.swap (1 : Fin 4) 2).surjective k; /-> k : Fin 4  ⊢ toP (update x i (y j)) ((Equiv.swap 1 2) k) = update (toP x) ((Equiv.swap 1 2) i) (toP y ((Equiv.swap 1 2) j)) ((Equiv.swap 1 2) k) -/ by_cases h : k = i <;> simp [toP, h, O4]
  simp only [this]
lemma pauli_iff (u : Wf 4) : Pauli 2 (fun x => u (toP x)) ↔ Anti u := by
  have a : ∀ x, toP (x ∘ Equiv.swap 0 1) = toP x ∘ Equiv.swap 0 2 := fun x => by funext i; /-> x : Fin 4 → Space;  i : Fin 4  ⊢ toP (x ∘ ⇑(Equiv.swap 0 1)) i = (toP x ∘ ⇑(Equiv.swap 0 2)) i -/ fin_cases i <;> rfl
  have b : ∀ x, toP (x ∘ Equiv.swap 2 3) = toP x ∘ Equiv.swap 1 3 := fun x => by funext i; /-> x : Fin 4 → Space;  i : Fin 4  ⊢ toP (x ∘ ⇑(Equiv.swap 2 3)) i = (toP x ∘ ⇑(Equiv.swap 1 3)) i -/ fin_cases i <;> rfl
  constructor
  --> ⊢ (Pauli 2 fun x => u (toP x)) → Anti u
  · intro h; constructor <;> ext x
    --> h : Pauli 2 fun x => u (toP x);  x : Cf 4  ⊢ ((pm (Equiv.swap 0 2)) u) x = (-u) x
    · simpa [a, toP_frP] using h 0 1 (by simp) (by simp) (frP x)
    --> h : Pauli 2 fun x => u (toP x);  x : Cf 4  ⊢ ((pm (Equiv.swap 1 3)) u) x = (-u) x
    · simpa [b, toP_frP] using h 2 3 (by simp) (by simp) (frP x)
  --> ⊢ Anti u → Pauli 2 fun x => u (toP x)
  · intro h i j h1 h2 x
    --> h : Anti u;  i j : Fin 4;  h1 : i ≠ j;  h2 : ↑i < 2 ↔ ↑j < 2;  x : Fin 4 → Space
    --> ⊢ (fun x => u (toP x)) (x ∘ ⇑(Equiv.swap i j)) = -(fun x => u (toP x)) x
    rcases (by decide : ∀ i j : Fin 4, i ≠ j → (i.val < 2 ↔ j.val < 2) → Equiv.swap i j = Equiv.swap 0 1 ∨ Equiv.swap i j = Equiv.swap 2 3) i j h1 h2 with e | e
    --> e : Equiv.swap i j = Equiv.swap 0 1
    · simp only [e, a, ← pm_apply, h.1]; /-> ⊢ (-u) (toP x) = -u (toP x) -/ rfl
    --> e : Equiv.swap i j = Equiv.swap 2 3
    · simp only [e, b, ← pm_apply, h.2]; rfl
lemma sq_int (u : Wf 4) : ∫ x, u (toP x) ^ 2 = ip u u := (toP_int fun x => u x ^ 2).trans (hasI_sq u).2
lemma state_ex {f} (h : Mol.IsState f) : ∃ u : Wf 4, Anti u ∧ ip u u = 1 ∧ f = fun x => u (toP x) := by
  obtain ⟨u, rfl⟩ : ∃ u : Wf 4, f = fun x => u (toP x) := ⟨(h.2.1.comp_homeomorph toH.symm).toSchwartzMap (h.1.comp frP_cd), funext fun x => congrArg f (frP_toP x).symm⟩
  --> ⊢ ∃ u_1, Anti u_1 ∧ ip u_1 u_1 = 1 ∧ (fun x => u (toP x)) = fun x => u_1 (toP x)
  exact ⟨u, (pauli_iff u).1 h.2.2.1, sq_int u ▸ h.2.2.2, rfl⟩
lemma state_of {u : Wf 4} (a : Anti u) (n : ip u u = 1) (c : HasCompactSupport u) : Mol.IsState fun x => u (toP x) :=
  ⟨(u.smooth ⊤).comp toP_cd, c.comp_homeomorph toH, (pauli_iff u).2 a, (sq_int u).trans n⟩
open Filter Topology in
lemma cutoff {u : Wf 4} (a : Anti u) : ∃ w : ℕ → Wf 4, (∀ k, Anti (w k) ∧ HasCompactSupport (w k)) ∧ Tendsto (fun k => ip (w k) (w k)) atTop (𝓝 (ip u u)) ∧ Tendsto (fun k => HH (w k) (w k)) atTop (𝓝 (HH u u)) := by
  obtain ⟨b, bc, b0, bs⟩ : ∃ b : Wf 4, HasCompactSupport b ∧ b 0 = 1 ∧ ∀ (s : Equiv.Perm (Fin 4)) (x : Cf 4), b (x ∘ s) = b x := by
    let c : ContDiffBump (0 : Space) := default
    have h : HasCompactSupport fun x : Cf 4 => ∏ i, c (x i) := .intro (isCompact_univ_pi fun _ => c.hasCompactSupport) fun x hx => by
      --> x : Cf 4;  hx : x ∉ Set.univ.pi fun x => tsupport ↑c  ⊢ ∏ i, ↑c (x i) = 0
      obtain ⟨i, hi⟩ := not_forall.1 (mt Set.mem_univ_pi.2 hx); /-> i : Fin 4;  hi : x i ∉ tsupport ↑c -/ exact prod_eq_zero (mem_univ i) (image_eq_zero_of_notMem_tsupport hi)
    exact ⟨h.toSchwartzMap (contDiff_prod fun i _ => c.contDiff.comp (contDiff_apply ℝ Space i)), h, prod_eq_one (s := univ) (f := fun _ : Fin 4 => c 0) fun _ _ => c.one_of_mem_closedBall (Metric.mem_closedBall_self c.rIn_pos.le), fun s x => Equiv.prod_comp s fun i => c (x i)⟩
  have T : ∀ t : ℝ, Tmp fun x : Cf 4 => b (t • x) := fun t => b.hasTemperateGrowth.comp (t • ContinuousLinearMap.id ℝ (Cf 4)).hasTemperateGrowth
  obtain ⟨t, t0, t1, tl⟩ : ∃ t : ℕ → ℝ, (∀ k, 0 < t k) ∧ (∀ k, t k ≤ 1) ∧ Tendsto t atTop (𝓝 0) :=
    ⟨fun k => 1 / (k + 1), fun k => by positivity, fun k => (div_le_one (by positivity)).2 (by simp), tendsto_one_div_add_atTop_nhds_zero_nat⟩
  have L : ∀ (c f g h : Wf 4), Tendsto (fun k => ∫ x, (t k * c (t k • x) * h x + b (t k • x) * f x) * (t k * c (t k • x) * h x + b (t k • x) * g x)) atTop (𝓝 (ip f g)) := fun c f g h => by
    --> c f g h : Wf 4
    --> ⊢ Tendsto (fun k => ∫ (x : Cf 4), (t k * c (t k • x) * h x + b (t k • x) * f x) * (t k * c (t k • x) * h x + b (t k • x) * g x)) atTop (𝓝 (ip f g))
    have B : ∀ c : Wf 4, ∃ C, 0 ≤ C ∧ ∀ x, ‖c x‖ ≤ C := fun c => ⟨_, apply_nonneg _ _, c.norm_le_seminorm ℝ⟩
    choose C C0 hC using B
    --> C : Wf 4 → ℝ;  C0 : ∀ (c : Wf 4), 0 ≤ C c;  hC : ∀ (c : Wf 4) (x : Cf 4), ‖c x‖ ≤ C c
    refine tendsto_integral_of_dominated_convergence (fun x => (1 * C c * ‖h x‖ + C b * ‖f x‖) * (1 * C c * C h + C b * C g)) (fun k => Continuous.aestronglyMeasurable (by fun_prop))
      (((h.integrable.norm.const_mul _).add (f.integrable.norm.const_mul _)).mul_const _) (fun k => .of_forall fun x => ?_) (.of_forall fun x => ?_)
    --> k : ℕ;  x : Cf 4  ⊢ ‖…‖ ≤ (1 * C c * ‖h x‖ + C b * ‖f x‖) * (1 * C c * C h + C b * C g)
    · have : ‖t k‖ ≤ 1 := by rw [Real.norm_of_nonneg (t0 k).le]; /-> ⊢ t k ≤ 1 -/ exact t1 k
      have := C0 c; have := C0 b
      --> this✝ : 0 ≤ C c;  this : 0 ≤ C b
      rw [norm_mul]; /-> ⊢ ‖t k * c (t k • x) * h x + b (t k • x) * f x‖ * ‖t k * c (t k • x) * h x + b (t k • x) * g x‖ ≤ … -/ gcongr <;> refine (norm_add_le _ _).trans ?_ <;> simp only [norm_mul] <;> gcongr <;> apply hC
    --> x : Cf 4
    --> ⊢ Tendsto (fun n => (t n * c (t n • x) * h x + b (t n • x) * f x) * (t n * c (t n • x) * h x + b (t n • x) * g x)) atTop (𝓝 (f x * g x))
    · have := ((by fun_prop : Continuous fun t : ℝ => (t * c (t • x) * h x + b (t • x) * f x) * (t * c (t • x) * h x + b (t • x) * g x)).tendsto 0).comp tl
      --> this : Tendsto ((fun t => (t * c (t • x) * h x + b (t • x) * f x) * (t * c (t • x) * h x + b (t • x) * g x)) ∘ t) atTop (𝓝 ((0 * c (0 • x) * h x + b (0 • x) * f x) * (0 * c (0 • x) * h x + b (0 • x) * g x)))
      simpa only [zero_mul, zero_smul, b0, one_mul, zero_add, Function.comp_def] using this
  refine ⟨fun k => ml (fun x => b (t k • x)) u, fun k => ⟨?_, ?_⟩, ?_, Tendsto.add (tendsto_finset_sum _ fun i _ => (tendsto_finset_sum _ fun l _ => ?_).div_const 2) ?_⟩
  --> k : ℕ  ⊢ Anti ((fun k => (ml fun x => b (t k • x)) u) k)
  · have : ∀ s, pm s (ml (fun x => b (t k • x)) u) = ml (fun x => b (t k • x)) (pm s u) := fun s => by ext x; simp only [pm_apply, ml_apply (T _)]; rw [← bs s (t k • x)]; /-> s : Equiv.Perm (Fin 4);  x : Cf 4  ⊢ b (t k • x ∘ ⇑s) * u (x ∘ ⇑s) = b ((t k • x) ∘ ⇑s) * u (x ∘ ⇑s) -/ rfl
    simp only [Anti, this, a.1, a.2, map_neg, and_self]
  --> k : ℕ  ⊢ HasCompactSupport ⇑((fun k => (ml fun x => b (t k • x)) u) k)
  · rw [funext (ml_apply (T _) u)]; /-> ⊢ HasCompactSupport fun x => b (t k • x) * u x -/ exact (bc.comp_smul (t0 k).ne').mul_right
  --> ⊢ Tendsto (fun k => ip ((fun k => (ml fun x => b (t k • x)) u) k) ((fun k => (ml fun x => b (t k • x)) u) k)) atTop (𝓝 (ip u u))
  · simpa [ip, ml_apply (T _)] using L 0 u u 0
  --> i : Fin 4;  x✝¹ : i ∈ univ;  l : Fin 3;  x✝ : l ∈ univ
  --> ⊢ Tendsto (fun k => ip ((di i (ek l)) ((fun k => (ml fun x => b (t k • x)) u) k)) ((di i (ek l)) ((fun k => (ml fun x => b (t k • x)) u) k))) atTop (𝓝 (ip ((di i (ek l)) u) ((di i (ek l)) u)))
  · refine (L (di i (ek l) b) _ _ u).congr fun k => icongr fun x => ?_
    --> k : ℕ;  x : Cf 4
    --> ⊢ (t k * ((di i (ek l)) b) (t k • x) * u x + b (t k • x) * ((di i (ek l)) u) x) * (t k * ((di i (ek l)) b) (t k • x) * u x + b (t k • x) * ((di i (ek l)) u) x) = … x * … x
    have h1 := ((dd_line0 (t k • Pi.single i (ek l)) b (t k • x))).fun_mul (dd_line0 (Pi.single i (ek l)) u x)
    --> h1 : HasDerivAt (fun i_1 => b (t k • x + i_1 • t k • Pi.single i (ek l)) * u (x + i_1 • Pi.single i (ek l))) (((dd (t k • Pi.single i (ek l))) b) (t k • x) * u (x + 0 • Pi.single i (ek l)) + b (t k • x + 0 • t k • Pi.single i (ek l)) * ((dd (Pi.single i (ek l))) u) x) 0
    rw [di, dd_eq (f := ml _ u) h1 fun s => by rw [ml_apply (T _), smul_add, smul_comm]]; simp only [dd_apply, map_smul, zero_smul, add_zero, smul_eq_mul]
  --> ⊢ Tendsto (fun k => ip ((ml V4) ((fun k => (ml fun x => b (t k • x)) u) k)) ((fun k => (ml fun x => b (t k • x)) u) k)) atTop (𝓝 (ip ((ml V4) u) u))
  · refine (L 0 (ml V4 u) u 0).congr fun k => icongr fun x => ?_
    --> k : ℕ;  x : Cf 4
    --> ⊢ (t k * 0 (t k • x) * 0 x + b (t k • x) * ((ml V4) u) x) * (t k * 0 (t k • x) * 0 x + b (t k • x) * u x) = … x * … x
    simp only [ml_apply (T _), ml_apply V4_tmp, SchwartzMap.zero_apply]; /-> ⊢ (t k * 0 * 0 + b (t k • x) * (V4 x * u x)) * (t k * 0 * 0 + b (t k • x) * u x) = V4 x * (b (t k • x) * u x) * (b (t k • x) * u x) -/ ring
lemma reduce {lo hi hi' : ℝ} (hh : hi < hi') (f0 : Wf 4) (a0 : Anti f0) (n0 : 0 < ip f0 f0) (h0 : HH f0 f0 ≤ 0)
    (H : ∀ (e : ℝ) (u : Wf 4), (∀ f, Anti f → e * ip f f ≤ HH f f) → Anti u → ip u u = 1 → HH u u ≤ e + 1e-18 → lo ≤ unpaired u ∧ unpaired u ≤ hi) : Claim lo ∧ ¬Claim hi' := by
  have nm : ∀ {f : Wf 4}, Anti f → HasCompactSupport f → 0 < ip f f → ∃ g : Wf 4, ip g g = 1 ∧ Mol.IsState (fun x => g (toP x)) ∧ HH f f = HH g g * ip f f := fun {f} a c p => by
    --> f : Wf 4;  a : Anti f;  c : HasCompactSupport ⇑f;  p : 0 < ip f f
    --> ⊢ ∃ g, ip g g = 1 ∧ (Mol.IsState fun x => g (toP x)) ∧ HH f f = HH g g * ip f f
    have e : ∀ r, (√(ip f f))⁻¹ * ((√(ip f f))⁻¹ * r) = r / ip f f := fun r => by rw [← mul_assoc, ← mul_inv, mul_self_sqrt p.le, div_eq_inv_mul]
    have o : ip ((√(ip f f))⁻¹ • f) ((√(ip f f))⁻¹ • f) = 1 := by rw [ip_smul, smul_ip, e, div_self p.ne']
    exact ⟨_, o, state_of (a.smul _) o (c.mul_left (f := fun _ => (√(ip f f))⁻¹)), by rw [HH_smul, smul_HH, e, div_mul_cancel₀ _ p.ne']⟩
  have ne : (Mol.energy '' {f | Mol.IsState f}).Nonempty := by
    obtain ⟨w, a, b, -⟩ := cutoff a0
    --> w : ℕ → Wf 4;  a : ∀ (k : ℕ), Anti (w k) ∧ HasCompactSupport ⇑(w k)
    --> b : Filter.Tendsto (fun k => ip (w k) (w k)) Filter.atTop (nhds (ip f0 f0))
    obtain ⟨k, hk⟩ := (b.eventually_const_lt n0).exists
    --> k : ℕ;  hk : 0 < ip (w k) (w k)
    obtain ⟨g, -, h, -⟩ := nm (a k).1 (a k).2 hk
    --> g : Wf 4;  h : Mol.IsState fun x => g (toP x)
    exact ⟨_, _, h, rfl⟩
  have bd : BddBelow (Mol.energy '' {f | Mol.IsState f}) := ⟨nuclearRepulsion nuclei - 20000, by
    --> ⊢ nuclearRepulsion nuclei - 20000 ∈ lowerBounds (Mol.energy '' {f | Mol.IsState f})
    rintro _ ⟨f, hf, rfl⟩; obtain ⟨u, -, o, rfl⟩ := state_ex hf
    --> u : Wf 4;  o : ip u u = 1;  hf : (fun x => u (toP x)) ∈ {f | Mol.IsState f}
    --> ⊢ nuclearRepulsion nuclei - 20000 ≤ Mol.energy fun x => u (toP x)
    have a := (abs_le.1 (energy_near u)).1; have b := HH_low u; rw [o] at a b; /-> a : -(1e-27 * TT u u) ≤ (Mol.energy fun x => u (toP x)) - nuclearRepulsion nuclei * 1 - HH u u;  b : TT u u ≤ 2 * HH u u + 30000 * 1 -/ linarith [TT_nonneg u]⟩
  obtain ⟨e, he⟩ : ∃ e, e = min 1 (Mol.groundEnergy - nuclearRepulsion nuclei - 1e-20) := ⟨_, rfl⟩
  have low : ∀ f, Anti f → e * ip f f ≤ HH f f := fun f af => by
    --> f : Wf 4;  af : Anti f  ⊢ e * ip f f ≤ HH f f
    obtain ⟨w, a, b, c⟩ := cutoff af
    --> w : ℕ → Wf 4;  a : ∀ (k : ℕ), Anti (w k) ∧ HasCompactSupport ⇑(w k)
    --> b : Filter.Tendsto (fun k => ip (w k) (w k)) Filter.atTop (nhds (ip f f))
    --> c : Filter.Tendsto (fun k => HH (w k) (w k)) Filter.atTop (nhds (HH f f))
    refine le_of_tendsto_of_tendsto' (b.const_mul e) c fun k => ?_
    --> k : ℕ  ⊢ e * ip (w k) (w k) ≤ HH (w k) (w k)
    rcases (ip_nonneg (w k)).eq_or_lt with p | p
    --> p : 0 = ip (w k) (w k)
    · rw [← p]; /-> ⊢ e * 0 ≤ HH (w k) (w k) -/ linarith [HH_low (w k), TT_nonneg (w k)]
    --> p : 0 < ip (w k) (w k)
    obtain ⟨g, o, h, q⟩ := nm (a k).1 (a k).2 p
    --> g : Wf 4;  o : ip g g = 1;  h : Mol.IsState fun x => g (toP x)
    --> q : HH (w k) (w k) = HH g g * ip (w k) (w k)
    rw [q]; refine mul_le_mul_of_nonneg_right ?_ p.le
    --> ⊢ e ≤ HH g g
    have h1 : Mol.groundEnergy ≤ _ := csInf_le bd ⟨_, h, rfl⟩
    --> h1 : Mol.groundEnergy ≤ Mol.energy fun x => g (toP x)
    have a := (abs_le.1 (energy_near g)).2; have b := HH_low g; rw [o] at a b
    --> a : (Mol.energy fun x => g (toP x)) - nuclearRepulsion nuclei * 1 - HH g g ≤ 1e-27 * TT g g
    --> b : TT g g ≤ 2 * HH g g + 30000 * 1
    rw [he, min_le_iff]; by_contra! h; /-> h : HH g g < 1 ∧ HH g g < Mol.groundEnergy - nuclearRepulsion nuclei - 1e-20  ⊢ False -/ linarith
  have e0 : e ≤ 0 := by nlinarith [low f0 a0]
  have e1 : e = Mol.groundEnergy - nuclearRepulsion nuclei - 1e-20 := by
    rcases min_choice 1 (Mol.groundEnergy - nuclearRepulsion nuclei - 1e-20) with h | h <;> linarith
  have K : ∀ f, Mol.IsState f → Mol.energy f ≤ Mol.groundEnergy + 1e-20 → lo ≤ unpaired f ∧ unpaired f ≤ hi := fun f hf h => by
    --> f : (Fin 4 → Space) → ℝ;  hf : Mol.IsState f;  h : Mol.energy f ≤ Mol.groundEnergy + 1e-20
    --> ⊢ lo ≤ unpaired f ∧ unpaired f ≤ hi
    obtain ⟨u, au, o, rfl⟩ := state_ex hf
    --> u : Wf 4;  au : Anti u;  o : ip u u = 1;  hf : Mol.IsState fun x => u (toP x)
    --> h : (Mol.energy fun x => u (toP x)) ≤ Mol.groundEnergy + 1e-20
    --> ⊢ (lo ≤ unpaired fun x => u (toP x)) ∧ (unpaired fun x => u (toP x)) ≤ hi
    have a := (abs_le.1 (energy_near u)).1; have b := HH_low u; rw [o] at a b
    --> a : -(1e-27 * TT u u) ≤ (Mol.energy fun x => u (toP x)) - nuclearRepulsion nuclei * 1 - HH u u
    --> b : TT u u ≤ 2 * HH u u + 30000 * 1
    rw [unp_eq]; /-> ⊢ lo ≤ unpaired ⇑u ∧ unpaired ⇑u ≤ hi -/ exact H e u low au o (by linarith)
  have up : ∀ a ∈ {a | ∃ ε > 0, ∀ f, Mol.IsState f → Mol.energy f ≤ Mol.groundEnergy + ε → a ≤ unpaired f}, a ≤ hi := by
    rintro a ⟨d, d0, h⟩
    --> a d : ℝ;  d0 : d > 0
    --> h : ∀ (f : (Fin 4 → Space) → ℝ), Mol.IsState f → Mol.energy f ≤ Mol.groundEnergy + d → a ≤ unpaired f
    obtain ⟨_, ⟨f, hf, rfl⟩, l⟩ := exists_lt_of_csInf_lt ne (lt_min (lt_add_of_pos_right Mol.groundEnergy d0) (lt_add_of_pos_right Mol.groundEnergy (by norm_num : (0 : ℝ) < 1e-20)))
    --> f : (Fin 4 → Space) → ℝ;  hf : f ∈ {f | Mol.IsState f}
    --> l : Mol.energy f < min (Mol.groundEnergy + d) (Mol.groundEnergy + 1e-20)
    rw [lt_min_iff] at l
    --> l : Mol.energy f < Mol.groundEnergy + d ∧ Mol.energy f < Mol.groundEnergy + 1e-20
    exact (h f hf l.1.le).trans (K f hf l.2.le).2
  have mem : lo ∈ {a | ∃ ε > 0, ∀ f, Mol.IsState f → Mol.energy f ≤ Mol.groundEnergy + ε → a ≤ unpaired f} := ⟨1e-20, by norm_num, fun f a b => (K f a b).1⟩
  exact ⟨le_csSup ⟨hi, up⟩ mem, not_le.2 ((csSup_le ⟨lo, mem⟩ up).trans_lt hh)⟩
end Red
section Kern
variable {Y : Type} [NormedAddCommGroup Y] [NormedSpace ℝ Y] [FiniteDimensional ℝ Y] [MeasureSpace Y] [BorelSpace Y] [(volume : Measure Y).IsAddHaarMeasure]
def sk (F : SM (Space × Y)) (a : Space) : SM Y := SchwartzMap.compCLMOfAntilipschitz ℝ (K := 1) (g := fun y : Y => (a, y))
  (Eq.subst (motive := fun g : Y → Space × Y => Function.HasTemperateGrowth g) (by funext y; simp) ((Function.HasTemperateGrowth.const (E := Y) (a, (0 : Y))).add (ContinuousLinearMap.inr ℝ Space Y).hasTemperateGrowth))
  (AntilipschitzWith.of_le_mul_dist fun x y => by simp) F
@[simp] lemma sk_apply (F : SM (Space × Y)) (a y) : sk F a y = F (a, y) := rfl
lemma kk_ex (F G : SM (Space × Y)) : ∃ K : Wf 2, ∀ x, K x = ip (sk F (x 0)) (sk G (x 1)) := by
  obtain ⟨H, h⟩ := cmp_ex (ten F G) (fun p : Y × Cf 2 => ((p.2 0, p.1), (p.2 1, p.1))) (fun _ _ => rfl) (fun _ _ => rfl) fun p q h => by
    --> p q : Y × Cf 2;  h : (fun p => ((p.2 0, p.1), p.2 1, p.1)) p = (fun p => ((p.2 0, p.1), p.2 1, p.1)) q
    --> ⊢ p = q
    simp only [Prod.mk.injEq] at h; /-> h : (p.2 0 = q.2 0 ∧ p.1 = q.1) ∧ p.2 1 = q.2 1 ∧ p.1 = q.1 -/ exact Prod.ext h.1.2 (funext (Fin.forall_fin_two.2 ⟨h.1.1, h.2.1⟩))
  --> H : SM (Y × Cf 2);  h : ∀ (x : Y × Cf 2), H x = (ten F G) ((x.2 0, x.1), x.2 1, x.1)
  exact ⟨pint H, fun x => by simp only [pint_apply, h, ten_apply, ip, sk_apply]⟩
def kk (F G : SM (Space × Y)) : Wf 2 := (kk_ex F G).choose
lemma kk_apply (F G : SM (Space × Y)) (x) : kk F G x = ip (sk F (x 0)) (sk G (x 1)) := (kk_ex F G).choose_spec x
lemma kk_nr (F G : SM (Space × Y)) : nr (kk F G) ≤ nr F * nr G := by
  haveI : (volume : Measure (Space × Y)).IsAddHaarMeasure := Measure.prod.instIsAddHaarMeasure _ _
  have I : ∀ F : SM (Space × Y), HasI (fun a => ip (sk F a) (sk F a)) (ip F F) := fun F => ⟨(int_mul F F).integral_prod_left, (integral_prod _ (int_mul F F)).symm⟩
  refine nr_le (mul_nonneg (nr_nonneg _) (nr_nonneg _)) ?_
  --> ⊢ ip (kk F G) (kk F G) ≤ (nr F * nr G) ^ 2
  rw [mul_pow, nr_sq, nr_sq, ← (I F).2, ← (I G).2, ← integral_prod_mul, ip]
  --> ⊢ ∫ (x : Cf 2), (kk F G) x * (kk F G) x ≤ ∫ (z : Space × Space), ip (sk F z.1) (sk F z.1) * ip (sk G z.2) (sk G z.2) ∂volume.prod volume
  simp only [kk_apply]; rw [int_two fun a b => ip (sk F a) (sk G b) * ip (sk F a) (sk G b)]
  --> ⊢ ∫ (p : Space × Space), ip (sk F p.1) (sk G p.2) * ip (sk F p.1) (sk G p.2) ≤ …
  refine integral_mono_of_nonneg (.of_forall fun _ => mul_self_nonneg _) ((I F).1.mul_prod (I G).1) (.of_forall fun p => ?_)
  --> p : Space × Space  ⊢ (fun p => …) p ≤ (fun z => …) p
  beta_reduce; rw [← nr_sq, ← nr_sq, ← mul_pow, ← sq, ← sq_abs]; /-> ⊢ |ip (sk F p.1) (sk G p.2)| ^ 2 ≤ (nr (sk F p.1) * nr (sk G p.2)) ^ 2 -/ exact pow_le_pow_left₀ (abs_nonneg _) (ip_cs _ _) 2
end Kern
def UB (a : ℕ → ℝ) (N U : ℝ) : Prop := ∃ X S t E : ℝ, 0 ≤ X ∧ 0 ≤ S ∧ 0 ≤ t ∧ 0 ≤ E ∧ S ^ 2 = a 1 ^ 2 + a 3 ^ 2 ∧ 4 * N - 2.5 * N ^ 2 - 32 * X ^ 2 ≤ U ∧ U ≤ 4 * N - N ^ 2 / 2 - 32 * X ^ 2 ∧ |X - 2 * a 0 * S| ≤ E + t ∧
  E ^ 2 ≤ (4 * a 2 ^ 2 + 4 * a 7 ^ 2 + 3 * (4 * a 4 ^ 2 + 8 * a 5 ^ 2)) * S ^ 2 ∧ t ^ 2 ≤ 3 * (4 * a 2 ^ 2 + 4 * a 4 ^ 2 + 8 * a 5 ^ 2 + 4 * a 7 ^ 2 + a 9 ^ 2) * (a 6 ^ 2 + a 8 ^ 2)
lemma unp_alg (a : ℕ → ℝ) (p : ∀ k, 0 ≤ a k) {N r0 r1 r2 r x y : ℝ}
    (eN : N = 8 * a 1 ^ 2 + 8 * a 2 ^ 2 + 8 * a 3 ^ 2 + 8 * a 4 ^ 2 + 16 * a 5 ^ 2 + 12 * a 6 ^ 2 + 8 * a 7 ^ 2 + 12 * a 8 ^ 2 + 4 * a 9 ^ 2)
    (n1 : 4 * a 0 ^ 2 + 8 * a 1 ^ 2 + 4 * a 2 ^ 2 + 8 * a 3 ^ 2 + 4 * a 4 ^ 2 + 8 * a 5 ^ 2 + 4 * a 6 ^ 2 + 4 * a 7 ^ 2 + 4 * a 8 ^ 2 + a 9 ^ 2 = 1) (p2 : 0 ≤ r2) (pr : 0 ≤ r)
    (e0 : r0 = 2 * a 0 ^ 2 + 4 * a 1 ^ 2 + 2 * a 2 ^ 2 + 2 * a 3 ^ 2 + a 4 ^ 2 + 2 * a 5 ^ 2 + a 6 ^ 2) (e1 : r1 = 2 * a 0 ^ 2 + 2 * a 1 ^ 2 + 4 * a 3 ^ 2 + a 4 ^ 2 + 2 * a 5 ^ 2 + 2 * a 7 ^ 2 + a 8 ^ 2)
    (e2 : r2 ≤ N / 4) (er : r ≤ 2 * a 1 * a 3 + 2 * a 2 * a 5 + 2 * a 5 * a 7 + a 6 * a 8)
    (ex : |x - 2 * a 0 * a 3| ≤ 2 * (a 1 * (a 4 + a 5) + a 3 * a 7) + (a 6 * (2 * a 2 + a 9) + a 8 * (a 4 + 2 * a 5)))
    (ey : |y - 2 * a 0 * a 1| ≤ 2 * (a 1 * a 2 + a 3 * (a 4 + a 5)) + (a 6 * (a 4 + 2 * a 5) + a 8 * (2 * a 7 + a 9))) :
    UB a N (8 - 16 * (r0 ^ 2 + r1 ^ 2 + r2 ^ 2 + 2 * r ^ 2 + 2 * x ^ 2 + 2 * y ^ 2)) := by
  have q : ∀ x y : ℝ, ‖(⟨x, y⟩ : ℂ)‖ ^ 2 = x ^ 2 + y ^ 2 := fun x y => by rw [Complex.sq_norm, Complex.normSq_mk]; /-> ex : |x✝ - 2 * a 0 * a 3| ≤ 2 * (a 1 * (a 4 + a 5) + a 3 * a 7) + (a 6 * (2 * a 2 + a 9) + a 8 * (a 4 + 2 * a 5));  ey : |y✝ - 2 * a 0 * a 1| ≤ 2 * (a 1 * a 2 + a 3 * (a 4 + a 5)) + (a 6 * (a 4 + 2 * a 5) + a 8 * (2 * a 7 + a 9))  ⊢ x * x + y * y = x ^ 2 + y ^ 2 -/ ring
  have sq := fun k => sq_nonneg (a k)
  --> sq : ∀ (k : ℕ), 0 ≤ a k ^ 2
  have cs : ∀ a b c d : ℝ, (a * c + b * d) ^ 2 ≤ (c ^ 2 + d ^ 2) * (a ^ 2 + b ^ 2) := fun a b c d => by nlinarith only [sq_nonneg (a * d - b * c)]
  have h0 : 0 ≤ 2 - 4 * r0 := by linarith only [e0, n1, sq 3, sq 4, sq 5, sq 6, sq 7, sq 8, sq 9]
  have h1 : 0 ≤ 2 - 4 * r1 := by linarith only [e1, n1, sq 1, sq 2, sq 4, sq 5, sq 6, sq 8, sq 9]
  have hN : N = 4 - 4 * r0 - 4 * r1 := by linarith only [e0, e1, n1, eN]
  have h2 : r ≤ N / 8 := by linarith only [er, eN, sq_nonneg (a 1 - a 3), sq_nonneg (a 2 - a 5), sq_nonneg (a 5 - a 7), sq_nonneg (a 6 - a 8), sq 4, sq 6, sq 8, sq 9]
  refine ⟨‖(⟨x, y⟩ : ℂ)‖, ‖(⟨a 3, a 1⟩ : ℂ)‖, ‖(⟨a 6 * (2 * a 2 + a 9) + a 8 * (a 4 + 2 * a 5), a 6 * (a 4 + 2 * a 5) + a 8 * (2 * a 7 + a 9)⟩ : ℂ)‖,
    ‖(⟨2 * (a 1 * (a 4 + a 5) + a 3 * a 7), 2 * (a 1 * a 2 + a 3 * (a 4 + a 5))⟩ : ℂ)‖, norm_nonneg _, norm_nonneg _, norm_nonneg _, norm_nonneg _, by rw [q, add_comm], ?_, ?_, ?_, ?_, ?_⟩
  --> ⊢ 4 * N - 2.5 * N ^ 2 - 32 * ‖{ re := x, im := y }‖ ^ 2 ≤ 8 - …
  · have a := pow_le_pow_left₀ p2 e2 2; have b := pow_le_pow_left₀ pr h2 2
    --> p : ∀ (k : ℕ), 0 ≤ a✝ k
    --> eN : N = 8 * a✝ 1 ^ 2 + 8 * a✝ 2 ^ 2 + 8 * a✝ 3 ^ 2 + 8 * a✝ 4 ^ 2 + 16 * a✝ 5 ^ 2 + 12 * a✝ 6 ^ 2 + 8 * a✝ 7 ^ 2 + 12 * a✝ 8 ^ 2 + 4 * a✝ 9 ^ 2
    --> n1 : 4 * a✝ 0 ^ 2 + 8 * a✝ 1 ^ 2 + 4 * a✝ 2 ^ 2 + 8 * a✝ 3 ^ 2 + 4 * a✝ 4 ^ 2 + 8 * a✝ 5 ^ 2 + 4 * a✝ 6 ^ 2 + 4 * a✝ 7 ^ 2 + 4 * a✝ 8 ^ 2 + a✝ 9 ^ 2 = 1
    --> e0 : r0 = 2 * a✝ 0 ^ 2 + 4 * a✝ 1 ^ 2 + 2 * a✝ 2 ^ 2 + 2 * a✝ 3 ^ 2 + a✝ 4 ^ 2 + 2 * a✝ 5 ^ 2 + a✝ 6 ^ 2
    --> e1 : r1 = 2 * a✝ 0 ^ 2 + 2 * a✝ 1 ^ 2 + 4 * a✝ 3 ^ 2 + a✝ 4 ^ 2 + 2 * a✝ 5 ^ 2 + 2 * a✝ 7 ^ 2 + a✝ 8 ^ 2
    --> er : r ≤ 2 * a✝ 1 * a✝ 3 + 2 * a✝ 2 * a✝ 5 + 2 * a✝ 5 * a✝ 7 + a✝ 6 * a✝ 8
    --> ex : |x - 2 * a✝ 0 * a✝ 3| ≤ 2 * (a✝ 1 * (a✝ 4 + a✝ 5) + a✝ 3 * a✝ 7) + (a✝ 6 * (2 * a✝ 2 + a✝ 9) + a✝ 8 * (a✝ 4 + 2 * a✝ 5))
    --> ey : |y - 2 * a✝ 0 * a✝ 1| ≤ 2 * (a✝ 1 * a✝ 2 + a✝ 3 * (a✝ 4 + a✝ 5)) + (a✝ 6 * (a✝ 4 + 2 * a✝ 5) + a✝ 8 * (2 * a✝ 7 + a✝ 9))
    --> sq : ∀ (k : ℕ), 0 ≤ a✝ k ^ 2;  a : r2 ^ 2 ≤ (N / 4) ^ 2;  b : r ^ 2 ≤ (N / 8) ^ 2
    rw [q]; rw [hN] at a b ⊢; /-> a : r2 ^ 2 ≤ ((4 - 4 * r0 - 4 * r1) / 4) ^ 2;  b : r ^ 2 ≤ ((4 - 4 * r0 - 4 * r1) / 8) ^ 2  ⊢ 4 * (4 - 4 * r0 - 4 * r1) - 2.5 * (4 - 4 * r0 - 4 * r1) ^ 2 - 32 * (x ^ 2 + y ^ 2) ≤ … -/ linarith only [a, b, mul_nonneg h0 h1]
  --> ⊢ 8 - … ≤ 4 * N - N ^ 2 / 2 - 32 * ‖{ re := x, im := y }‖ ^ 2
  · rw [q, hN]; /-> ⊢ … ≤ 4 * (4 - 4 * r0 - 4 * r1) - (4 - 4 * r0 - 4 * r1) ^ 2 / 2 - 32 * (x ^ 2 + y ^ 2) -/ linarith only [sq_nonneg (r0 - r1), sq_nonneg r, sq_nonneg r2]
  --> ⊢ |‖{ re := x, im := y }‖ - 2 * a 0 * ‖{ re := a 3, im := a 1 }‖| ≤ ‖{ re := 2 * (a 1 * (a 4 + a 5) + a 3 * a 7), im := 2 * (a 1 * a 2 + a 3 * (a 4 + a 5)) }‖ + ‖{ re := a 6 * (2 * a 2 + a 9) + a 8 * (a 4 + 2 * a 5), im := a 6 * (a 4 + 2 * a 5) + a 8 * (2 * a 7 + a 9) }‖
  · rw [← norm_smul_of_nonneg (mul_nonneg zero_le_two (p 0))]
    --> ⊢ |‖{ re := x, im := y }‖ - ‖(2 * a 0) • { re := a 3, im := a 1 }‖| ≤ …
    refine (abs_norm_sub_norm_le _ _).trans (le_trans ((pow_le_pow_iff_left₀ (norm_nonneg _) (norm_nonneg _) two_ne_zero).1 ?_) (norm_add_le _ _))
    --> ⊢ ‖{ re := x, im := y } - …‖ ^ 2 ≤ ‖… + …‖ ^ 2
    have a := pow_le_pow_left₀ (abs_nonneg _) ex 2; have b := pow_le_pow_left₀ (abs_nonneg _) ey 2
    --> p : ∀ (k : ℕ), 0 ≤ a✝ k
    --> eN : N = 8 * a✝ 1 ^ 2 + 8 * a✝ 2 ^ 2 + 8 * a✝ 3 ^ 2 + 8 * a✝ 4 ^ 2 + 16 * a✝ 5 ^ 2 + 12 * a✝ 6 ^ 2 + 8 * a✝ 7 ^ 2 + 12 * a✝ 8 ^ 2 + 4 * a✝ 9 ^ 2
    --> n1 : 4 * a✝ 0 ^ 2 + 8 * a✝ 1 ^ 2 + 4 * a✝ 2 ^ 2 + 8 * a✝ 3 ^ 2 + 4 * a✝ 4 ^ 2 + 8 * a✝ 5 ^ 2 + 4 * a✝ 6 ^ 2 + 4 * a✝ 7 ^ 2 + 4 * a✝ 8 ^ 2 + a✝ 9 ^ 2 = 1
    --> e0 : r0 = 2 * a✝ 0 ^ 2 + 4 * a✝ 1 ^ 2 + 2 * a✝ 2 ^ 2 + 2 * a✝ 3 ^ 2 + a✝ 4 ^ 2 + 2 * a✝ 5 ^ 2 + a✝ 6 ^ 2
    --> e1 : r1 = 2 * a✝ 0 ^ 2 + 2 * a✝ 1 ^ 2 + 4 * a✝ 3 ^ 2 + a✝ 4 ^ 2 + 2 * a✝ 5 ^ 2 + 2 * a✝ 7 ^ 2 + a✝ 8 ^ 2
    --> er : r ≤ 2 * a✝ 1 * a✝ 3 + 2 * a✝ 2 * a✝ 5 + 2 * a✝ 5 * a✝ 7 + a✝ 6 * a✝ 8
    --> ex : |x - 2 * a✝ 0 * a✝ 3| ≤ 2 * (a✝ 1 * (a✝ 4 + a✝ 5) + a✝ 3 * a✝ 7) + (a✝ 6 * (2 * a✝ 2 + a✝ 9) + a✝ 8 * (a✝ 4 + 2 * a✝ 5))
    --> ey : |y - 2 * a✝ 0 * a✝ 1| ≤ 2 * (a✝ 1 * a✝ 2 + a✝ 3 * (a✝ 4 + a✝ 5)) + (a✝ 6 * (a✝ 4 + 2 * a✝ 5) + a✝ 8 * (2 * a✝ 7 + a✝ 9))
    --> sq : ∀ (k : ℕ), 0 ≤ a✝ k ^ 2
    --> a : |x - 2 * a✝ 0 * a✝ 3| ^ 2 ≤ (2 * (a✝ 1 * (a✝ 4 + a✝ 5) + a✝ 3 * a✝ 7) + (a✝ 6 * (2 * a✝ 2 + a✝ 9) + a✝ 8 * (a✝ 4 + 2 * a✝ 5))) ^ 2
    --> b : |y - 2 * a✝ 0 * a✝ 1| ^ 2 ≤ (2 * (a✝ 1 * a✝ 2 + a✝ 3 * (a✝ 4 + a✝ 5)) + (a✝ 6 * (a✝ 4 + 2 * a✝ 5) + a✝ 8 * (2 * a✝ 7 + a✝ 9))) ^ 2
    --> ⊢ ‖{ re := x, im := y } - (2 * a✝ 0) • { re := a✝ 3, im := a✝ 1 }‖ ^ 2 ≤ ‖{ re := 2 * (a✝ 1 * (a✝ 4 + a✝ 5) + a✝ 3 * a✝ 7), im := 2 * (a✝ 1 * a✝ 2 + a✝ 3 * (a✝ 4 + a✝ 5)) } + { re := a✝ 6 * (2 * a✝ 2 + a✝ 9) + a✝ 8 * (a✝ 4 + 2 * a✝ 5), im := a✝ 6 * (a✝ 4 + 2 * a✝ 5) + a✝ 8 * (2 * a✝ 7 + a✝ 9) }‖ ^ 2
    rw [sq_abs] at a b
    --> a : (x - 2 * a✝ 0 * a✝ 3) ^ 2 ≤ …;  b : (y - 2 * a✝ 0 * a✝ 1) ^ 2 ≤ …
    simp only [Complex.sq_norm, Complex.normSq_apply, Complex.sub_re, Complex.sub_im, Complex.add_re, Complex.add_im, Complex.smul_re, Complex.smul_im, smul_eq_mul]; linarith only [a, b]
  --> ⊢ ‖{ re := 2 * (a 1 * (a 4 + a 5) + a 3 * a 7), im := 2 * (a 1 * a 2 + a 3 * (a 4 + a 5)) }‖ ^ 2 ≤ (4 * a 2 ^ 2 + 4 * a 7 ^ 2 + 3 * (4 * a 4 ^ 2 + 8 * a 5 ^ 2)) * ‖{ re := a 3, im := a 1 }‖ ^ 2
  · rw [q, q]; /-> ⊢ (2 * (a 1 * (a 4 + a 5) + a 3 * a 7)) ^ 2 + (2 * (a 1 * a 2 + a 3 * (a 4 + a 5))) ^ 2 ≤ … * (a 3 ^ 2 + a 1 ^ 2) -/ linarith only [cs (a 1) (a 3) (a 4 + a 5) (a 7), cs (a 1) (a 3) (a 2) (a 4 + a 5), mul_nonneg (sq_nonneg (a 4 - 2 * a 5)) (add_nonneg (sq 1) (sq 3))]
  --> ⊢ ‖{ re := a 6 * (2 * a 2 + a 9) + a 8 * (a 4 + 2 * a 5), im := a 6 * (a 4 + 2 * a 5) + a 8 * (2 * a 7 + a 9) }‖ ^ 2 ≤ 3 * (4 * a 2 ^ 2 + 4 * a 4 ^ 2 + 8 * a 5 ^ 2 + 4 * a 7 ^ 2 + a 9 ^ 2) * (a 6 ^ 2 + a 8 ^ 2)
  · rw [q]; linarith only [cs (a 6) (a 8) (2 * a 2 + a 9) (a 4 + 2 * a 5), cs (a 6) (a 8) (a 4 + 2 * a 5) (2 * a 7 + a 9),
      mul_nonneg (by positivity : 0 ≤ (4 * a 2 - a 9) ^ 2 / 2 + (4 * a 7 - a 9) ^ 2 / 2 + (a 4 - 4 * a 5) ^ 2 + 9 * a 4 ^ 2) (add_nonneg (sq 6) (sq 8))]
section Unp
variable {n : ℕ} (e : ℕ → Orb)
def cs (i : Fin n) (a : Space) : Wf n →ₗ[ℝ] Wf n where
  toFun u := sk (lft i (e 0) u) a
  map_add' u v := by ext; /-> x✝ : Cf n  ⊢ (sk (lft i (e 0) (u + v)) a) x✝ = (sk (lft i (e 0) u) a + sk (lft i (e 0) v) a) x✝ -/ simp [mul_add]
  map_smul' c u := by ext; /-> x✝ : Cf n  ⊢ (sk (lft i (e 0) (c • u)) a) x✝ = ((RingHom.id ℝ) c • sk (lft i (e 0) u) a) x✝ -/ simp [mul_left_comm]
lemma cs_apply (i : Fin n) (a) (u : Wf n) (x) : cs e i a u x = e 0 (x i) * u (update x i a) := lft_apply ..
def rho (i : Fin n) (u v : Wf n) : Wf 2 := kk (lft i (e 0) u) (lft i (e 0) v)
lemma rho_apply (i : Fin n) (u v : Wf n) (x) : rho e i u v x = ip (cs e i (x 0) u) (cs e i (x 1) v) := kk_apply ..
def pr (i : Fin n) (a : Fin 3) : Wf n →ₗ[ℝ] Wf n := if a = 2 then .id - kb i (e 0) (e 0) - kb i (e 1) (e 1) else kb i (e a) (e a)
lemma pr0 (i : Fin n) (u : Wf n) : pr e i 0 u = kb i (e 0) (e 0) u := rfl
lemma pr1 (i : Fin n) (u : Wf n) : pr e i 1 u = kb i (e 1) (e 1) u := rfl
lemma pr2 (i : Fin n) (u : Wf n) : pr e i 2 u = u - kb i (e 0) (e 0) u - kb i (e 1) (e 1) u := rfl
lemma f3 {P : Fin 3 → Prop} (a : Fin 3) (h0 : P 0) (h1 : P 1) (h2 : P 2) : P a := by fin_cases a <;> assumption
lemma pr_sum (i : Fin n) (u : Wf n) : ∑ a, pr e i a u = u := by simp only [Fin.sum_univ_three, pr0, pr1, pr2]; /-> ⊢ (kb i (e 0) (e 0)) u + (kb i (e 1) (e 1)) u + (u - (kb i (e 0) (e 0)) u - (kb i (e 1) (e 1)) u) = u -/ abel
lemma ip_pr (i : Fin n) (a) (u v : Wf n) : ip u (pr e i a v) = ip (pr e i a u) v := by
  induction a using f3 <;> simp only [pr0, pr1, pr2, ip_sub, sub_ip, ip_kb]
lemma pr_comm {i j : Fin n} (h : i ≠ j) (a b) (u : Wf n) : pr e i a (pr e j b u) = pr e j b (pr e i a u) := by
  induction a using f3 <;> induction b using f3 <;> simp only [pr0, pr1, pr2, map_sub, kb_comm h]; abel
lemma pm_pr (s : Equiv.Perm (Fin n)) (i a) (u : Wf n) : pm s (pr e i a u) = pr e (s i) a (pm s u) := by
  induction a using f3 <;> simp only [pr0, pr1, pr2, map_sub, pm_kb]
def fl : Equiv.Perm (Fin 4) := Equiv.swap 0 1 * Equiv.swap 2 3
def Sy (u : Wf 4) : Prop := Anti u ∧ pm fl u = u
def P3 (b c d : Fin 3) (u : Wf 4) := pr e 1 b (pr e 2 c (pr e 3 d u))
def P4 (a b c d : Fin 3) (u : Wf 4) := pr e 0 a (P3 e b c d u)
def am (u : Wf 4) (a b c d : Fin 3) := nr (P4 e a b c d u)
def Nop (u : Wf n) : Wf n := ∑ i, pr e i 2 u
def NN (u : Wf 4) := ip u (Nop e u)
variable {e} (H : ON 2 e)
include H
lemma ON.all : ip (e 0) (e 0) = 1 ∧ ip (e 1) (e 1) = 1 ∧ ip (e 0) (e 1) = 0 ∧ ip (e 1) (e 0) = 0 := by simp [H.2]
lemma pr_pr (i : Fin n) (a b) (u : Wf n) : pr e i a (pr e i b u) = if a = b then pr e i a u else 0 := by
  induction a using f3 <;> induction b using f3 <;> simp [pr0, pr1, pr2, kb_kb, H.all]
lemma ip_dec (i : Fin n) (u v : Wf n) : ip u v = ∑ a, ip (pr e i a u) (pr e i a v) := by
  simp only [← ip_pr, pr_pr H, if_true, ← ip_sum, pr_sum]
lemma nr_pr (i : Fin n) (a) (u : Wf n) : nr (pr e i a u) ≤ nr u :=
  sqrt_le_sqrt ((single_le_sum (f := fun a => ip (pr e i a u) (pr e i a u)) (fun _ _ => ip_nonneg _) (mem_univ a)).trans (ip_dec H i u u).ge)
lemma rho_nr (i : Fin n) (u v : Wf n) : nr (rho e i u v) ≤ nr u * nr v := (kk_nr _ _).trans (by simp only [nr, lft_ip, H.n0, one_mul, le_refl])
omit H in
lemma cs_int (i : Fin n) (g : Orb) (u w : Wf n) : ∫ a, g a * ip (cs e i a u) w = ip (kb i (e 0) g u) w := by
  have := integral_integral_swap (f := fun a x => ten g w (a, x) * lft i (e 0) u (a, x)) (int_mul (ten g w) (lft i (e 0) u))
  --> this : ∫ (x : Space), ∫ (y : Cf n), (ten g w) (x, y) * (lft i (e 0) u) (x, y) ∂volume ∂volume = ∫ (y : Cf n), ∫ (x : Space), (ten g w) (x, y) * (lft i (e 0) u) (x, y) ∂volume ∂volume
  simp only [ten_apply, lft_apply] at this
  --> this : ∫ (x : Space), ∫ (y : Cf n), g x * w y * ((e 0) (y i) * u (update y i x)) ∂volume ∂volume = ∫ (y : Cf n), ∫ (x : Space), g x * w y * ((e 0) (y i) * u (update y i x)) ∂volume ∂volume
  simp only [ip, kb_apply', cs_apply, ← integral_const_mul, ← integral_mul_const]
  --> ⊢ ∫ (a : Space) (a_1 : Cf n), g a * ((e 0) (a_1 i) * u (update a_1 i a) * w a_1) = ∫ (x : Cf n) (a : Space), (e 0) (x i) * (g a * u (update x i a)) * w x
  exact (icongr fun _ => icongr fun _ => by ring).trans (this.trans (icongr fun _ => icongr fun _ => by ring))
lemma unp_rho (u : Wf 4) : unpaired u = 8 - nr (∑ i, rho e i u u) ^ 2 := by
  have L : ∀ (i : Fin 4) (g : Orb) b, ∫ x, u x * (g (x i) * u (update x i b)) = ∫ a, g a * rho e i u u ![b, a] := fun i g b => by
    --> i : Fin 4;  g : Orb;  b : Space
    --> ⊢ ∫ (x : Cf 4), u x * (g (x i) * u (update x i b)) = ∫ (a : Space), g a * (rho e i u u) ![b, a]
    simp only [rho_apply, Matrix.cons_val_zero, Matrix.cons_val_one, ip_comm (cs e i b u)]
    --> ⊢ ∫ (x : Cf 4), u x * (g (x i) * u (update x i b)) = ∫ (a : Space), g a * ip ((cs e i a) u) ((cs e i b) u)
    rw [cs_int, ← ip_kb]; refine icongr fun x => ?_
    --> x : Cf 4  ⊢ u x * (g (x i) * u (update x i b)) = u x * ((kb i g (e 0)) ((cs e i b) u)) x
    rw [kb_apply']; simp only [cs_apply, Function.update_self, Function.update_idem, ← mul_assoc (e 0 _), integral_mul_const]
    --> ⊢ u x * (g (x i) * u (update x i b)) = u x * (g (x i) * ((∫ (a : Space), (e 0) a * (e 0) a) * u (update x i b)))
    rw [← ip, H.n0, one_mul]
  rw [unpaired, nr_sq, sum_ip]; congr 1; /-> ⊢ 2 * ↑4 = 8 -/ norm_num
  --> ⊢ ∑ i, ∑ j, ∫ (x : Fin 4 → Space) (y : Fin 4 → Space), u x * u y * u (update x i (y j)) * u (update y j (x i)) = ∑ i, ip (rho e i u u) (∑ i, rho e i u u)
  refine sum_congr rfl fun i _ => ?_
  --> i : Fin 4;  x✝ : i ∈ univ  ⊢ … = ip (rho e i u u) (∑ i, rho e i u u)
  rw [ip_sum]; refine sum_congr rfl fun j _ => ?_
  --> j : Fin 4;  x✝ : j ∈ univ  ⊢ … = ip (rho e i u u) (rho e j u u)
  trans ∫ x, ∫ b, u x * rho e j u u ![b, x i] * u (update x i b)
  --> ⊢ … = ∫ (x : Cf 4) (b : Space), u x * (rho e j u u) ![b, x i] * u (update x i b)
  · refine icongr fun x => Eq.trans ?_ ((congrArg (u x * ·) (L j (sl i x u) (x i))).trans ?_) <;> beta_reduce <;> rw [← integral_const_mul] <;> refine icongr fun y => ?_
    --> x y : Fin 4 → Space  ⊢ … = u x * (u y * (((sl i x) u) (y j) * u (update y j (x i))))
    · rw [sl_apply]; /-> ⊢ … = u x * (u y * (u (update x i (y j)) * u (update y j (x i)))) -/ ring
    --> x : Fin 4 → Space;  y : Space
    --> ⊢ u x * (((sl i x) u) y * (rho e j u u) ![x i, y]) = u x * (rho e j u u) ![y, x i] * u (update x i y)
    · simp only [sl_apply, rho_apply, Matrix.cons_val_zero, Matrix.cons_val_one]; rw [ip_comm]; /-> ⊢ u x * (u (update x i y) * ip ((cs e j y) u) ((cs e j (x i)) u)) = u x * ip ((cs e j y) u) ((cs e j (x i)) u) * u (update x i y) -/ ring
  --> ⊢ ∫ (x : Cf 4) (b : Space), u x * (rho e j u u) ![b, x i] * u (update x i b) = ip (rho e i u u) (rho e j u u)
  generalize rho e j u u = K
  --> K : Wf 2  ⊢ ∫ (x : Cf 4) (b : Space), u x * K ![b, x i] * u (update x i b) = ip (rho e i u u) K
  obtain ⟨G, hG⟩ := cmp_ex (ten u K) (fun p : Cf 4 × Space => (p.1, ![p.2, p.1 i])) (by simp) (by simp) fun p q h => by
    --> p q : Cf 4 × Space;  h : (fun p => (p.1, ![p.2, p.1 i])) p = (fun p => (p.1, ![p.2, p.1 i])) q
    --> ⊢ p = q
    simp only [Prod.mk.injEq] at h; /-> h : p.1 = q.1 ∧ ![p.2, p.1 i] = ![q.2, q.1 i] -/ exact Prod.ext h.1 (congrFun h.2 0)
  --> G : SM (Cf 4 × Space);  hG : ∀ (x : Cf 4 × Space), G x = (ten u K) (x.1, ![x.2, x.1 i])
  haveI : (volume : Measure (Cf 4 × Space)).IsAddHaarMeasure := Measure.prod.instIsAddHaarMeasure _ _
  rw [integral_integral_swap, ip_comm, ip, int_2 (int_mul _ _)]
  --> ⊢ ∫ (y : Space) (x : Cf 4), u x * K ![y, x i] * u (update x i y) = ∫ (x : Space) (y : Space), K ![x, y] * (rho e i u u) ![x, y]
  · refine icongr fun b => ?_
    --> b : Space
    --> ⊢ ∫ (x : Cf 4), u x * K ![b, x i] * u (update x i b) = ∫ (y : Space), K ![b, y] * (rho e i u u) ![b, y]
    have : ∀ a, sl 1 ![b, b] K a = K ![b, a] := fun a => congrArg K (funext fun k => by fin_cases k <;> rfl)
    simpa only [this, mul_assoc] using L i (sl 1 ![b, b] K) b
  --> ⊢ Integrable (Function.uncurry fun x b => u x * K ![b, x i] * u (update x i b)) (volume.prod volume)
  · refine ((G.integrable (μ := volume)).mul_bdd (g := fun p => u (update p.1 i p.2)) (Continuous.aestronglyMeasurable (by fun_prop)) (.of_forall fun _ => u.norm_le_seminorm ℝ _)).congr (.of_forall fun p => ?_)
    --> p : Cf 4 × Space
    --> ⊢ (fun x => G x * u (update x.1 i x.2)) p = Function.uncurry (fun x b => u x * K ![b, x i] * u (update x i b)) p
    simp only [hG, ten_apply, Function.uncurry]
omit H in
lemma rho_pr (i : Fin n) (a b) (u v : Wf n) : pr e 1 b (pr e 0 a (rho e i u v)) = rho e i (pr e i a u) (pr e i b v) := by
  have c : ∀ (f g : Orb) a (u : Wf n), cs e i a (kb i f g u) = f a • kb i (e 0) g u := fun f g a u => by ext x; simp [cs_apply, kb_apply]; /-> f g : Orb;  a : Space;  x : Cf n  ⊢ (e 0) (x i) * (f a * ip g ((sl i x) u)) = f a * ((e 0) (x i) * ip g ((sl i x) u)) -/ ring
  have h0 : ∀ (g : Orb) (u v : Wf n), kb 0 g g (rho e i u v) = rho e i (kb i g g u) v := fun g u v => by ext x; rw [kb_apply']; /-> g : Orb;  x : Cf 2  ⊢ g (x 0) * ∫ (y : Space), g y * (rho e i u v) (update x 0 y) = (rho e i ((kb i g g) u) v) x -/ simp [rho_apply, cs_int, c]
  have h1 : ∀ (g : Orb) (u v : Wf n), kb 1 g g (rho e i u v) = rho e i u (kb i g g v) := fun g u v => by ext x; rw [kb_apply']; /-> g : Orb;  x : Cf 2  ⊢ g (x 1) * ∫ (y : Space), g y * (rho e i u v) (update x 1 y) = (rho e i u ((kb i g g) v)) x -/ simp [rho_apply, ip_comm (cs e i (x 0) u), cs_int, c]
  have : pr e 0 a (rho e i u v) = rho e i (pr e i a u) v := by
    induction a using f3 <;> simp only [pr0, pr1, pr2, h0]; ext; /-> x✝ : Cf 2  ⊢ (rho e i u v - rho e i ((kb i (e 0) (e 0)) u) v - rho e i ((kb i (e 1) (e 1)) u) v) x✝ = (rho e i (u - (kb i (e 0) (e 0)) u - (kb i (e 1) (e 1)) u) v) x✝ -/ simp [rho_apply]
  rw [this]; induction b using f3 <;> simp only [pr0, pr1, pr2, h1]; ext; /-> x✝ : Cf 2  ⊢ (rho e i ((pr e i a) u) v - rho e i ((pr e i a) u) ((kb i (e 0) (e 0)) v) - rho e i ((pr e i a) u) ((kb i (e 1) (e 1)) v)) x✝ = (rho e i ((pr e i a) u) (v - (kb i (e 0) (e 0)) v - (kb i (e 1) (e 1)) v)) x✝ -/ simp [rho_apply]
lemma rho_dec (a a') (u : Wf 4) : rho e 0 (pr e 0 a u) (pr e 0 a' u) = ∑ t : Fin 3 × Fin 3 × Fin 3, rho e 0 (P4 e a t.2.2 t.2.1 t.1 u) (P4 e a' t.2.2 t.2.1 t.1 u) := by
  have c : ∀ j : Fin 4, j ≠ 0 → ∀ b y (u : Wf 4), pr e j b (cs e 0 y u) = cs e 0 y (pr e j b u) := fun j h b y u => by
    --> j : Fin 4;  h : j ≠ 0;  b : Fin 3;  y : Space
    --> ⊢ (pr e j b) ((cs e 0 y) u) = (cs e 0 y) ((pr e j b) u)
    have : ∀ g : Orb, kb j g g (cs e 0 y u) = cs e 0 y (kb j g g u) := fun g => by
      --> g : Orb  ⊢ (kb j g g) ((cs e 0 y) u) = (cs e 0 y) ((kb j g g) u)
      ext x; /-> x : Cf 4  ⊢ ((kb j g g) ((cs e 0 y) u)) x = ((cs e 0 y) ((kb j g g) u)) x -/ simp only [cs_apply, kb_apply', Function.update_of_ne h, Function.update_of_ne h.symm, Function.update_comm h, mul_left_comm (g _) (e 0 _), integral_const_mul]
    induction b using f3 <;> simp only [pr0, pr1, pr2, this, map_sub]
  ext x; simp only [SchwartzMap.sum_apply, rho_apply, Fintype.sum_prod_type]
  --> x : Cf 2
  --> ⊢ ip ((cs e 0 (x 0)) ((pr e 0 a) u)) ((cs e 0 (x 1)) ((pr e 0 a') u)) = ∑ x_1, ∑ x_2, ∑ x_3, ip ((cs e 0 (x 0)) (P4 e a x_3 x_2 x_1 u)) ((cs e 0 (x 1)) (P4 e a' x_3 x_2 x_1 u))
  rw [ip_dec H 3]; refine sum_congr rfl fun d _ => ?_
  --> d : Fin 3;  x✝ : d ∈ univ
  --> ⊢ ip ((pr e 3 d) ((cs e 0 (x 0)) ((pr e 0 a) u))) ((pr e 3 d) ((cs e 0 (x 1)) ((pr e 0 a') u))) = ∑ x_1, ∑ x_2, ip ((cs e 0 (x 0)) (P4 e a x_2 x_1 d u)) ((cs e 0 (x 1)) (P4 e a' x_2 x_1 d u))
  rw [ip_dec H 2]; refine sum_congr rfl fun c' _ => ?_
  --> c' : Fin 3;  x✝ : c' ∈ univ
  --> ⊢ ip ((pr e 2 c') …) ((pr e 2 c') …) = ∑ x_1, ip ((cs e 0 (x 0)) (P4 e a x_1 c' d u)) ((cs e 0 (x 1)) (P4 e a' x_1 c' d u))
  rw [ip_dec H 1]; refine sum_congr rfl fun b _ => ?_
  --> b : Fin 3;  x✝ : b ∈ univ
  --> ⊢ ip ((pr e 1 b) …) ((pr e 1 b) …) = ip ((cs e 0 (x 0)) (P4 e a b c' d u)) ((cs e 0 (x 1)) (P4 e a' b c' d u))
  simp (disch := decide) only [c, P4, P3, pr_comm e (i := (0 : Fin 4))]
omit H in
lemma rho_pm (s : Equiv.Perm (Fin n)) (i) (u v : Wf n) : rho e (s i) (pm s u) (pm s v) = rho e i u v := by
  have : ∀ a (u : Wf n), cs e (s i) a (pm s u) = pm s (cs e i a u) := fun a u => by ext x; /-> a : Space;  x : Cf n  ⊢ ((cs e (s i) a) ((pm s) u)) x = ((pm s) ((cs e i a) u)) x -/ simp [cs_apply, Function.update_comp_equiv]
  ext x; /-> x : Cf 2  ⊢ (rho e (s i) ((pm s) u) ((pm s) v)) x = (rho e i u v) x -/ simp only [rho_apply, this, ip_pm]
omit H in
lemma rho_neg (i : Fin n) (u v : Wf n) : rho e i (-u) (-v) = rho e i u v := by ext; /-> x✝ : Cf 2  ⊢ (rho e i (-u) (-v)) x✝ = (rho e i u v) x✝ -/ simp [rho_apply]
omit H in
lemma pr_sort : (∀ a b (u : Wf 4), pr e 1 a (pr e 0 b u) = pr e 0 b (pr e 1 a u)) ∧ (∀ a b (u : Wf 4), pr e 2 a (pr e 0 b u) = pr e 0 b (pr e 2 a u)) ∧ (∀ a b (u : Wf 4), pr e 3 a (pr e 0 b u) = pr e 0 b (pr e 3 a u)) ∧
    (∀ a b (u : Wf 4), pr e 2 a (pr e 1 b u) = pr e 1 b (pr e 2 a u)) ∧ (∀ a b (u : Wf 4), pr e 3 a (pr e 1 b u) = pr e 1 b (pr e 3 a u)) ∧ (∀ a b (u : Wf 4), pr e 3 a (pr e 2 b u) = pr e 2 b (pr e 3 a u)) := by
  refine ⟨?_, ?_, ?_, ?_, ?_, ?_⟩ <;> exact pr_comm e (by decide)
omit H in
lemma sw_ev : (fl 0 = 1 ∧ fl 1 = 0 ∧ fl 2 = 3 ∧ fl 3 = 2) ∧ (Equiv.swap (0 : Fin 4) 2 0 = 2 ∧ Equiv.swap (0 : Fin 4) 2 1 = 1 ∧ Equiv.swap (0 : Fin 4) 2 2 = 0 ∧ Equiv.swap (0 : Fin 4) 2 3 = 3) ∧
  (Equiv.swap (1 : Fin 4) 3 0 = 0 ∧ Equiv.swap (1 : Fin 4) 3 1 = 3 ∧ Equiv.swap (1 : Fin 4) 3 2 = 2 ∧ Equiv.swap (1 : Fin 4) 3 3 = 1) ∧
  (Equiv.swap (0 : Fin 4) 1 0 = 1 ∧ Equiv.swap (0 : Fin 4) 1 1 = 0 ∧ Equiv.swap (0 : Fin 4) 1 2 = 2 ∧ Equiv.swap (0 : Fin 4) 1 3 = 3) := by decide
omit H in
lemma P4_sy {u} (h : Sy u) (a b c d) : pm (Equiv.swap 0 2) (P4 e a b c d u) = -P4 e c b a d u ∧ pm (Equiv.swap 1 3) (P4 e a b c d u) = -P4 e a d c b u ∧ pm fl (P4 e a b c d u) = P4 e b a d c u := by
  simp only [P4, P3, pm_pr, sw_ev, h.1.1, h.1.2, h.2, map_neg, pr_sort, and_self]
omit H in
lemma kb_pauli {u : Wf n} {i j} (h : i ≠ j) (ha : pm (Equiv.swap i j) u = -u) (f : Orb) : kb i f f (kb j f f u) = 0 := by
  ext x; have := congrArg (· x) (kb_anti u h ha f f f); simp only [SchwartzMap.neg_apply, SchwartzMap.zero_apply] at this ⊢; /-> x : Cf n;  this : ((kb i f f) ((kb j f f) u)) x = -((kb i f f) ((kb j f f) u)) x  ⊢ ((kb i f f) ((kb j f f) u)) x = 0 -/ linarith
omit H in
def reps : Fin 11 → Fin 3 × Fin 3 × Fin 3 × Fin 3 := ![(0,0,1,1), (0,0,2,1), (0,0,2,2), (1,0,2,1), (2,0,2,1), (1,0,2,2), (2,0,2,2), (1,1,2,2), (2,1,2,2), (2,2,2,2), (0,0,0,0)]
omit H in
def cls (a b c d : Fin 3) : ℕ := if (a = c ∧ a ≠ 2) ∨ (b = d ∧ b ≠ 2) then 10 else
  ([[0,1,3,4],[1,2,5,6],[3,5,7,8],[4,6,8,9]].getD (a.val + c.val - 1) []).getD (b.val + d.val - 1) 0
omit H in
def aa (e : ℕ → Orb) (u : Wf 4) (k : ℕ) : ℝ := let t := reps (Fin.ofNat 11 k); am e u t.1 t.2.1 t.2.2.1 t.2.2.2
omit H in
lemma am_cls {u} (h : Sy u) (a b c d) : am e u a b c d = aa e u (cls a b c d) ∧ aa e u 10 = 0 := by
  have s1 : ∀ a b c d, am e u a b c d = am e u c b a d := fun a b c d => by simpa [am] using congrArg nr (P4_sy (e := e) h a b c d).1
  have s2 : ∀ a b c d, am e u a b c d = am e u a d c b := fun a b c d => by simpa [am] using congrArg nr (P4_sy (e := e) h a b c d).2.1
  have s3 : ∀ a b c d, am e u a b c d = am e u b a d c := fun a b c d => by simpa [am] using congrArg nr (P4_sy (e := e) h a b c d).2.2
  have z : ∀ a b d, a ≠ 2 → am e u a b a d = 0 := fun a b d ha => by
    --> ha : a ≠ 2  ⊢ am e u a b a d = 0
    rw [am, P4, P3, ← pr_sort.2.2.2.2.2, ← pr_sort.1, ← pr_sort.2.2.1, show pr e 0 a (pr e 2 a u) = 0 by simp only [pr, ha, if_false]; exact kb_pauli (by decide) h.1.1 _]; /-> ⊢ nr ((pr e 1 b) ((pr e 3 d) 0)) = 0 -/ simp
  have z0 : aa e u 10 = 0 := z 0 0 0 (by decide)
  refine ⟨?_, z0⟩
  --> ⊢ am e u a b c d = aa e u (cls a b c d)
  have : ∀ a b c d : Fin 3, (cls a b c d = 10 ∧ ((a = c ∧ a ≠ 2) ∨ (b = d ∧ b ≠ 2))) ∨ reps (Fin.ofNat 11 (cls a b c d)) ∈ [(a,b,c,d),(c,b,a,d),(a,d,c,b),(c,d,a,b),(b,a,d,c),(d,a,b,c),(b,c,d,a),(d,c,b,a)] := by decide +kernel
  rcases this a b c d with ⟨k, ⟨rfl, q⟩ | ⟨rfl, q⟩⟩ | k
  --> q : a ≠ 2;  k : cls a b a d = 10  ⊢ am e u a b a d = aa e u (cls a b a d)
  · rw [k, z0, z _ _ _ q]
  --> q : b ≠ 2;  k : cls a b c b = 10  ⊢ am e u a b c b = aa e u (cls a b c b)
  · rw [k, z0, s3, z _ _ _ q]
  --> k : reps (Fin.ofNat 11 (cls a b c d)) ∈ [(a, b, c, d), (c, b, a, d), (a, d, c, b), (c, d, a, b), (b, a, d, c), (d, a, b, c), (b, c, d, a), (d, c, b, a)]
  simp only [List.mem_cons, List.not_mem_nil, or_false] at k
  --> k : reps (Fin.ofNat 11 (cls a b c d)) = (a, b, c, d) ∨ reps (Fin.ofNat 11 (cls a b c d)) = (c, b, a, d) ∨ reps (Fin.ofNat 11 (cls a b c d)) = (a, d, c, b) ∨ reps (Fin.ofNat 11 (cls a b c d)) = (c, d, a, b) ∨ reps (Fin.ofNat 11 (cls a b c d)) = (b, a, d, c) ∨ reps (Fin.ofNat 11 (cls a b c d)) = (d, a, b, c) ∨ reps (Fin.ofNat 11 (cls a b c d)) = (b, c, d, a) ∨ reps (Fin.ofNat 11 (cls a b c d)) = (d, c, b, a)
  rcases k with k | k | k | k | k | k | k | k <;> simp only [aa, k]
  --> k : reps (Fin.ofNat 11 (cls a b c d)) = (c, b, a, d)  ⊢ am e u a b c d = am e u c b a d
  exacts [s1 .., s2 .., (s1 ..).trans (s2 ..), s3 .., (s3 ..).trans (s1 ..), (s3 ..).trans (s2 ..), ((s3 ..).trans (s1 ..)).trans (s2 ..)]
lemma ip_P4 (u v : Wf 4) : ip u v = ∑ d, ∑ c, ∑ b, ∑ a, ip (P4 e a b c d u) (P4 e a b c d v) := by
  rw [ip_dec H 3]; refine sum_congr rfl fun d _ => ?_
  --> d : Fin 3;  x✝ : d ∈ univ
  --> ⊢ ip ((pr e 3 d) u) ((pr e 3 d) v) = ∑ c, ∑ b, ∑ a, ip (P4 e a b c d u) (P4 e a b c d v)
  rw [ip_dec H 2]; refine sum_congr rfl fun c _ => ?_
  --> c : Fin 3;  x✝ : c ∈ univ
  --> ⊢ ip ((pr e 2 c) ((pr e 3 d) u)) ((pr e 2 c) ((pr e 3 d) v)) = ∑ b, ∑ a, ip (P4 e a b c d u) (P4 e a b c d v)
  rw [ip_dec H 1]; /-> ⊢ ∑ a, ip ((pr e 1 a) ((pr e 2 c) ((pr e 3 d) u))) ((pr e 1 a) ((pr e 2 c) ((pr e 3 d) v))) = … -/ exact sum_congr rfl fun b _ => ip_dec H 0 _ _
omit H in
def Dg (e : ℕ → Orb) (u v : Wf 4) (w : (Fin 4 → Fin 3) → ℝ) : Prop := ∀ a b c d, P4 e a b c d v = w ![a, b, c, d] • P4 e a b c d u
omit H in
lemma Dg.one (u : Wf 4) : Dg e u u fun _ => 1 := fun _ _ _ _ => (one_smul _ _).symm
omit H in
lemma Dg.add {u v v' w w'} (h : Dg e u v w) (h' : Dg e u v' w') : Dg e u (v + v') fun s => w s + w' s := fun a b c d => by
  --> ⊢ P4 e a b c d (v + v') = (fun s => w s + w' s) ![a, b, c, d] • P4 e a b c d u
  rw [add_smul, ← h, ← h']; /-> ⊢ P4 e a b c d (v + v') = P4 e a b c d v + P4 e a b c d v' -/ simp only [P4, P3, map_add]
omit H in
lemma Dg.sub {u v v' w w'} (h : Dg e u v w) (h' : Dg e u v' w') : Dg e u (v - v') fun s => w s - w' s := fun a b c d => by
  --> ⊢ P4 e a b c d (v - v') = (fun s => w s - w' s) ![a, b, c, d] • P4 e a b c d u
  rw [sub_smul, ← h, ← h']; /-> ⊢ P4 e a b c d (v - v') = P4 e a b c d v - P4 e a b c d v' -/ simp only [P4, P3, map_sub]
lemma Dg.pr {u v w} (h : Dg e u v w) (i : Fin 4) (k) : Dg e u (pr e i k v) fun s => if s i = k then w s else 0 := fun a b c d => by
  --> ⊢ P4 e a b c d ((_root_.pr e i k) v) = (fun s => if s i = k then w s else 0) ![a, b, c, d] • P4 e a b c d u
  rw [ite_smul, ← h, zero_smul]
  --> ⊢ P4 e a b c d ((_root_.pr e i k) v) = if ![a, b, c, d] i = k then P4 e a b c d v else 0
  rcases (by decide : ∀ i : Fin 4, i = 0 ∨ i = 1 ∨ i = 2 ∨ i = 3) i with rfl | rfl | rfl | rfl <;> simp only [P4, P3, pr_sort, pr_pr H, apply_ite (_root_.pr e _ _), map_zero] <;> rfl
lemma Dg.N (u : Wf 4) : Dg e u (Nop e u) fun s => (if s 0 = 2 then 1 else 0) + (if s 1 = 2 then 1 else 0) + (if s 2 = 2 then 1 else 0) + (if s 3 = 2 then 1 else 0) := by
  have := fun i => (Dg.one (e := e) u).pr H i 2
  --> this : ∀ (i : Fin 4), Dg e u ((_root_.pr e i 2) u) fun s => if s i = 2 then 1 else 0
  rw [Nop, Fin.sum_univ_four]; /-> ⊢ Dg e u ((_root_.pr e 0 2) u + (_root_.pr e 1 2) u + (_root_.pr e 2 2) u + (_root_.pr e 3 2) u) … -/ exact (((this 0).add (this 1)).add (this 2)).add (this 3)
lemma Dg.ip {u v v' w w'} (h : Dg e u v w) (h' : Dg e u v' w') (s : Sy u) : ip v v' = ∑ d, ∑ c, ∑ b, ∑ a, w ![a, b, c, d] * w' ![a, b, c, d] * aa e u (cls a b c d) ^ 2 := by
  rw [ip_P4 H]; simp only [h _ _ _ _, h' _ _ _ _, smul_ip]; /-> ⊢ ∑ x, ∑ x_1, ∑ x_2, ∑ x_3, w ![x_3, x_2, x_1, x] * _root_.ip (P4 e x_3 x_2 x_1 x u) (w' ![x_3, x_2, x_1, x] • P4 e x_3 x_2 x_1 x u) = … -/ simp only [ip_smul, ← (am_cls s _ _ _ _).1, am, nr_sq, mul_assoc]
omit H in
lemma aa10 {u} (h : Sy u) : aa e u 10 = 0 := (am_cls h 0 0 0 0).2
omit H in
lemma cls_ev : (cls 0 0 0 0 = 10 ∧ cls 0 0 0 1 = 10 ∧ cls 0 0 0 2 = 10 ∧ cls 0 0 1 0 = 10 ∧ cls 0 0 1 1 = 0 ∧ cls 0 0 1 2 = 1 ∧ cls 0 0 2 0 = 10 ∧ cls 0 0 2 1 = 1 ∧ cls 0 0 2 2 = 2) ∧ (cls 0 1 0 0 = 10 ∧ cls 0 1 0 1 = 10 ∧ cls 0 1 0 2 = 10 ∧ cls 0 1 1 0 = 0 ∧ cls 0 1 1 1 = 10 ∧ cls 0 1 1 2 = 3 ∧ cls 0 1 2 0 = 1 ∧ cls 0 1 2 1 = 10 ∧ cls 0 1 2 2 = 5) ∧ (cls 0 2 0 0 = 10 ∧ cls 0 2 0 1 = 10 ∧ cls 0 2 0 2 = 10 ∧ cls 0 2 1 0 = 1 ∧ cls 0 2 1 1 = 3 ∧ cls 0 2 1 2 = 4 ∧ cls 0 2 2 0 = 2 ∧ cls 0 2 2 1 = 5 ∧ cls 0 2 2 2 = 6) ∧ (cls 1 0 0 0 = 10 ∧ cls 1 0 0 1 = 0 ∧ cls 1 0 0 2 = 1 ∧ cls 1 0 1 0 = 10 ∧ cls 1 0 1 1 = 10 ∧ cls 1 0 1 2 = 10 ∧ cls 1 0 2 0 = 10 ∧ cls 1 0 2 1 = 3 ∧ cls 1 0 2 2 = 5) ∧ (cls 1 1 0 0 = 0 ∧ cls 1 1 0 1 = 10 ∧ cls 1 1 0 2 = 3 ∧ cls 1 1 1 0 = 10 ∧ cls 1 1 1 1 = 10 ∧ cls 1 1 1 2 = 10 ∧ cls 1 1 2 0 = 3 ∧ cls 1 1 2 1 = 10 ∧ cls 1 1 2 2 = 7) ∧ (cls 1 2 0 0 = 1 ∧ cls 1 2 0 1 = 3 ∧ cls 1 2 0 2 = 4 ∧ cls 1 2 1 0 = 10 ∧ cls 1 2 1 1 = 10 ∧ cls 1 2 1 2 = 10 ∧ cls 1 2 2 0 = 5 ∧ cls 1 2 2 1 = 7 ∧ cls 1 2 2 2 = 8) ∧ (cls 2 0 0 0 = 10 ∧ cls 2 0 0 1 = 1 ∧ cls 2 0 0 2 = 2 ∧ cls 2 0 1 0 = 10 ∧ cls 2 0 1 1 = 3 ∧ cls 2 0 1 2 = 5 ∧ cls 2 0 2 0 = 10 ∧ cls 2 0 2 1 = 4 ∧ cls 2 0 2 2 = 6) ∧ (cls 2 1 0 0 = 1 ∧ cls 2 1 0 1 = 10 ∧ cls 2 1 0 2 = 5 ∧ cls 2 1 1 0 = 3 ∧ cls 2 1 1 1 = 10 ∧ cls 2 1 1 2 = 7 ∧ cls 2 1 2 0 = 4 ∧ cls 2 1 2 1 = 10 ∧ cls 2 1 2 2 = 8) ∧ (cls 2 2 0 0 = 2 ∧ cls 2 2 0 1 = 5 ∧ cls 2 2 0 2 = 6 ∧ cls 2 2 1 0 = 5 ∧ cls 2 2 1 1 = 7 ∧ cls 2 2 1 2 = 8 ∧ cls 2 2 2 0 = 6 ∧ cls 2 2 2 1 = 8 ∧ cls 2 2 2 2 = 9) := by and_intros <;> rfl
macro "evsum" h:term : tactic => `(tactic| simp only [Fin.sum_univ_three, Fintype.sum_prod_type, cls_ev, aa10 $h, Matrix.cons_val, Fin.reduceEq, if_true, if_false])
lemma ip_aa {u} (h : Sy u) : ip u u = 4 * aa e u 0 ^ 2 + 8 * aa e u 1 ^ 2 + 4 * aa e u 2 ^ 2 + 8 * aa e u 3 ^ 2 + 4 * aa e u 4 ^ 2 + 8 * aa e u 5 ^ 2 + 4 * aa e u 6 ^ 2 + 4 * aa e u 7 ^ 2 + 4 * aa e u 8 ^ 2 + aa e u 9 ^ 2 := by
  rw [(Dg.one u).ip H (Dg.one u) h]; evsum h; ring
lemma NN_aa {u} (h : Sy u) : NN e u = 8 * aa e u 1 ^ 2 + 8 * aa e u 2 ^ 2 + 8 * aa e u 3 ^ 2 + 8 * aa e u 4 ^ 2 + 16 * aa e u 5 ^ 2 + 12 * aa e u 6 ^ 2 + 8 * aa e u 7 ^ 2 + 12 * aa e u 8 ^ 2 + 4 * aa e u 9 ^ 2 := by
  rw [NN, (Dg.one u).ip H (Dg.N H u) h]; evsum h; ring
omit H in
lemma prod_ip {f g : Fin n → Orb} {u v : Wf n} (hu : ∀ x, u x = ∏ i, f i (x i)) (hv : ∀ x, v x = ∏ i, g i (x i)) : ip u v = ∏ i, ip (f i) (g i) := by
  simp only [ip, hu, hv, ← prod_mul_distrib]; /-> ⊢ ∫ (x : Cf n), ∏ x_1, (f x_1) (x x_1) * (g x_1) (x x_1) = ∏ i, ∫ (x : Space), (f i) x * (g i) x -/ exact integral_fintype_prod_volume_eq_prod fun i x => f i x * g i x
lemma P3_prod {b c d : Fin 3} (hb : b ≠ 2) (hc : c ≠ 2) (hd : d ≠ 2) (u : Wf 4) : ∃ z : Orb, ∀ x, P3 e b c d u x = ∏ i, ![z, e b, e c, e d] i (x i) := by
  have nz : ∀ b : Fin 3, b ≠ 2 → ∃ y, e b y ≠ 0 := fun b hb => by
    --> hb✝ : b✝ ≠ 2  ⊢ ∃ y, (e ↑b) y ≠ 0
    by_contra! h; have := H.2 b (by omega) b (by omega); /-> h : ∀ (y : Space), (e ↑b) y = 0;  this : ip (e ↑b) (e ↑b) = if ↑b = ↑b then 1 else 0  ⊢ False -/ simp [ip, h] at this
  obtain ⟨R, hR⟩ : ∃ R : Space → ℝ, ∀ x, P3 e b c d u x = R (x 0) * e b (x 1) * e c (x 2) * e d (x 3) := by
    refine ⟨fun x => ∫ y, e b y * ∫ z, e c z * ∫ w, e d w * u ![x, y, z, w], fun x => ?_⟩
    --> x : Cf 4
    --> ⊢ (P3 e b c d u) x = (fun x => ∫ (y : Space), (e ↑b) y * ∫ (z : Space), (e ↑c) z * ∫ (w : Space), (e ↑d) w * u ![x, y, z, w]) (x 0) * (e ↑b) (x 1) * (e ↑c) (x 2) * (e ↑d) (x 3)
    have : ∀ y z w, update (update (update x 1 y) 2 z) 3 w = ![x 0, y, z, w] := fun y z w => by funext i; /-> y z w : Space;  i : Fin 4  ⊢ update (update (update x 1 y) 2 z) 3 w i = ![x 0, y, z, w] i -/ fin_cases i <;> rfl
    simp only [P3, pr, hb, hc, hd, if_false, kb_apply', this]
    --> ⊢ (e ↑b) (x 1) * ∫ (y : Space), (e ↑b) y * ((e ↑c) (update x 1 y 2) * ∫ (y_1 : Space), (e ↑c) y_1 * ((e ↑d) (update (update x 1 y) 2 y_1 3) * ∫ (y_2 : Space), (e ↑d) y_2 * u ![x 0, y, y_1, y_2])) = (∫ (y : Space), (e ↑b) y * ∫ (z : Space), (e ↑c) z * ∫ (w : Space), (e ↑d) w * u ![x 0, y, z, w]) * (e ↑b) (x 1) * (e ↑c) (x 2) * (e ↑d) (x 3)
    simp (disch := decide) only [Function.update_of_ne, mul_left_comm (e c _) (e d (x 3)), integral_const_mul]
    --> ⊢ (e ↑b) (x 1) * ∫ (y : Space), (e ↑b) y * ((e ↑d) (x 3) * ((e ↑c) (x 2) * ∫ (a : Space), (e ↑c) a * ∫ (y_1 : Space), (e ↑d) y_1 * u ![x 0, y, a, y_1])) = …
    simp only [mul_left_comm (e b _) (e c (x 2)), mul_left_comm (e b _) (e d (x 3)), integral_const_mul]; /-> ⊢ (e ↑d) (x 3) * ((e ↑c) (x 2) * ((e ↑b) (x 1) * ∫ (a : Space), (e ↑b) a * ∫ (a_1 : Space), (e ↑c) a_1 * ∫ (y : Space), (e ↑d) y * u ![x 0, a, a_1, y])) = … -/ ring
  obtain ⟨y, hy⟩ := nz b hb; obtain ⟨z, hz⟩ := nz c hc; obtain ⟨w, hw⟩ := nz d hd
  --> y : Space;  hy : (e ↑b) y ≠ 0;  z : Space;  hz : (e ↑c) z ≠ 0;  w : Space;  hw : (e ↑d) w ≠ 0
  refine ⟨(e b y * e c z * e d w)⁻¹ • sl 0 ![0, y, z, w] (P3 e b c d u), fun x => ?_⟩
  --> x : Cf 4
  --> ⊢ (P3 e b c d u) x = ∏ i, (![((e ↑b) y * (e ↑c) z * (e ↑d) w)⁻¹ • (sl 0 ![0, y, z, w]) (P3 e b c d u), e ↑b, e ↑c, e ↑d] i) (x i)
  simp (disch := decide) only [Fin.prod_univ_four, Matrix.cons_val, SchwartzMap.smul_apply, sl_apply, hR, Function.update_of_ne, Function.update_self, smul_eq_mul]; /-> ⊢ R (x 0) * (e ↑b) (x 1) * (e ↑c) (x 2) * (e ↑d) (x 3) = ((e ↑b) y * (e ↑c) z * (e ↑d) w)⁻¹ * (R (x 0) * (e ↑b) y * (e ↑c) z * (e ↑d) w) * (e ↑b) (x 1) * (e ↑c) (x 2) * (e ↑d) (x 3) -/ field_simp
lemma rho_main {c : Fin 3} (hc : c ≠ 2) (a a') (u : Wf 4) : nr (rho e 0 (P4 e a 0 c 1 u) (P4 e a' 0 c 1 u)) = am e u a 0 c 1 * am e u a' 0 c 1 := by
  have k : ∀ a, P4 e a 0 c 1 u = P3 e 0 c 1 (pr e 0 a u) := fun a => by simp only [P4, P3, pr_sort]
  obtain ⟨z, hz⟩ := P3_prod H (b := 0) (d := 1) (by decide) hc (by decide) (pr e 0 a u)
  --> z : Orb;  hz : ∀ (x : Cf 4), (P3 e 0 c 1 ((pr e 0 a) u)) x = ∏ i, (![z, e ↑0, e ↑c, e ↑1] i) (x i)
  obtain ⟨z', hz'⟩ := P3_prod H (b := 0) (d := 1) (by decide) hc (by decide) (pr e 0 a' u)
  --> z' : Orb;  hz' : ∀ (x : Cf 4), (P3 e 0 c 1 ((pr e 0 a') u)) x = ∏ i, (![z', e ↑0, e ↑c, e ↑1] i) (x i)
  have nc : ip (e c) (e c) = 1 := by simpa using H.2 c (by omega) c (by omega)
  have : rho e 0 (P3 e 0 c 1 (pr e 0 a u)) (P3 e 0 c 1 (pr e 0 a' u)) = ot z z' := by
    ext y; rw [rho_apply, prod_ip (f := ![z (y 0) • e 0, e 0, e c, e 1]) (g := ![z' (y 1) • e 0, e 0, e c, e 1])]
    --> y : Cf 2
    --> ⊢ ∏ i, ip (![z (y 0) • e 0, e 0, e ↑c, e 1] i) (![z' (y 1) • e 0, e 0, e ↑c, e 1] i) = (ot z z') y
    · simp [Fin.prod_univ_four, H.all, nc, mul_comm]
    --> y : Cf 2
    --> ⊢ ∀ (x : Cf (Nat.succ 0).succ.succ.succ), ((cs e 0 (y 0)) (P3 e 0 c 1 ((pr e 0 a) u))) x = ∏ i, (![z (y 0) • e 0, e 0, e ↑c, e 1] i) (x i)
    all_goals intro x; simp [cs_apply, hz, hz', Fin.prod_univ_four]; ring
  simp only [am, k, this, nr, ip_ot, prod_ip hz hz, prod_ip hz' hz', sqrt_mul (ip_nonneg z)]; /-> ⊢ √(ip z z) * √(ip z' z') = √(∏ i, ip (![z, e ↑0, e ↑c, e ↑1] i) (![z, e ↑0, e ↑c, e ↑1] i)) * √(∏ i, ip (![z', e ↑0, e ↑c, e ↑1] i) (![z', e ↑0, e ↑c, e ↑1] i)) -/ simp [Fin.prod_univ_four, H.all, nc]
lemma unp_bounds {u} (h : Sy u) (n1 : ip u u = 1) : UB (aa e u) (NN e u) (unpaired u) := by
  have r1 : rho e 1 u u = rho e 0 u u := by simpa only [h.2, sw_ev] using rho_pm (e := e) fl 0 u u
  have r2 : rho e 2 u u = rho e 0 u u := by simpa only [h.1.1, sw_ev, rho_neg] using rho_pm (e := e) (Equiv.swap 0 2) 0 u u
  have r3 : rho e 3 u u = rho e 1 u u := by simpa only [h.1.2, sw_ev, rho_neg] using rho_pm (e := e) (Equiv.swap 1 3) 1 u u
  obtain ⟨R, hR⟩ : ∃ R : Fin 3 → Fin 3 → ℝ, ∀ a b, nr (rho e 0 (pr e 0 a u) (pr e 0 b u)) = R a b := ⟨_, fun _ _ => rfl⟩
  have sy : ∀ a b, R a b = R b a := fun a b => by
    --> a b : Fin 3  ⊢ R a b = R b a
    rw [← hR, ← hR, ← nr_pm (Equiv.swap 0 1)]; congr 1; ext x; /-> x : Cf 2  ⊢ ((pm (Equiv.swap 0 1)) (rho e 0 ((pr e 0 a) u) ((pr e 0 b) u))) x = (rho e 0 ((pr e 0 b) u) ((pr e 0 a) u)) x -/ simp [rho_apply, ip_comm]
  have eU : unpaired u = 8 - 16 * (R 0 0 ^ 2 + R 1 1 ^ 2 + R 2 2 ^ 2 + 2 * R 0 1 ^ 2 + 2 * R 0 2 ^ 2 + 2 * R 1 2 ^ 2) := by
    have : ip (rho e 0 u u) (rho e 0 u u) = ∑ a, ∑ b, R a b ^ 2 := by
      rw [ip_dec H 0]; refine sum_congr rfl fun a _ => ?_; rw [ip_dec H 1]; /-> a : Fin 3;  x✝ : a ∈ univ  ⊢ ∑ a_1, ip ((pr e 1 a_1) ((pr e 0 a) (rho e 0 u u))) ((pr e 1 a_1) ((pr e 0 a) (rho e 0 u u))) = ∑ b, R a b ^ 2 -/ simp only [rho_pr, ← hR, nr_sq]
    rw [unp_rho H, Fin.sum_univ_four, r3, r2, r1, nr_sq]; simp only [ip_add, add_ip, this, Fin.sum_univ_three, sy 1 0, sy 2 0, sy 2 1]; ring
  have up : ∀ a b, R a b ≤ ∑ t : Fin 3 × Fin 3 × Fin 3, aa e u (cls a t.2.2 t.2.1 t.1) * aa e u (cls b t.2.2 t.2.1 t.1) := fun a b => by
    --> a b : Fin 3  ⊢ R a b ≤ ∑ t, aa e u (cls a t.2.2 t.2.1 t.1) * aa e u (cls b t.2.2 t.2.1 t.1)
    rw [← hR, rho_dec H]; refine (nr_sum _ _).trans (sum_le_sum fun t _ => ?_); simp only [← (am_cls h _ _ _ _).1]; /-> t : Fin 3 × Fin 3 × Fin 3;  x✝ : t ∈ univ  ⊢ nr (rho e 0 (P4 e a t.2.2 t.2.1 t.1 u) (P4 e b t.2.2 t.2.1 t.1 u)) ≤ am e u a t.2.2 t.2.1 t.1 * am e u b t.2.2 t.2.1 t.1 -/ exact rho_nr H ..
  have dg : ∀ a : Fin 3, a ≠ 2 → R a a = ip (pr e 0 a u) (pr e 0 a u) := fun a ha => by
    --> a : Fin 3;  ha : a ≠ 2  ⊢ R a a = ip ((pr e 0 a) u) ((pr e 0 a) u)
    have nc : ip (e a) (e a) = 1 := by simpa using H.2 a (by omega) a (by omega)
    have c : ∀ y, cs e 0 y (kb 0 (e a) (e a) u) = e a y • kb 0 (e 0) (e a) u := fun y => by ext x; simp [cs_apply, kb_apply]; /-> y : Space;  x : Cf 4  ⊢ (e 0) (x 0) * ((e ↑a) y * ip (e ↑a) ((sl 0 x) u)) = (e ↑a) y * ((e 0) (x 0) * ip (e ↑a) ((sl 0 x) u)) -/ ring
    rw [← hR, show rho e 0 (pr e 0 a u) (pr e 0 a u) = ip (pr e 0 a u) (pr e 0 a u) • ot (e a) (e a) by
      ext x; simp only [rho_apply, pr, ha, if_false, c, ip_smul, smul_ip, kb_ip, nc, H.n0, SchwartzMap.smul_apply, ot_apply, smul_eq_mul]; ring, nr_smul, abs_of_nonneg (ip_nonneg _)]
    --> ⊢ ip ((pr e 0 a) u) ((pr e 0 a) u) * nr (ot (e ↑a) (e ↑a)) = ip ((pr e 0 a) u) ((pr e 0 a) u)
    simp [nr, nc]
  have lo : ∀ a c : Fin 3, c ≠ 2 → 4 * (aa e u (cls a 0 c 1) * aa e u (cls 2 0 c 1)) ≤ R a 2 + ∑ t : Fin 3 × Fin 3 × Fin 3, aa e u (cls a t.2.2 t.2.1 t.1) * aa e u (cls 2 t.2.2 t.2.1 t.1) := fun a c hc => by
    --> a c : Fin 3;  hc : c ≠ 2
    --> ⊢ 4 * (aa e u (cls a 0 c 1) * aa e u (cls 2 0 c 1)) ≤ R a 2 + ∑ t, aa e u (cls a t.2.2 t.2.1 t.1) * aa e u (cls 2 t.2.2 t.2.1 t.1)
    have d := rho_dec H a 2 u
    --> d : rho e 0 ((pr e 0 a) u) ((pr e 0 2) u) = ∑ t, rho e 0 (P4 e a t.2.2 t.2.1 t.1 u) (P4 e 2 t.2.2 t.2.1 t.1 u)
    have ne : ((1, c, 0) : Fin 3 × Fin 3 × Fin 3) ≠ (0, c, 1) := by simp
    have q := rho_pm (e := e) (Equiv.swap 1 3) 0 (P4 e a 0 c 1 u) (P4 e 2 0 c 1 u)
    --> q : rho e ((Equiv.swap 1 3) 0) ((pm (Equiv.swap 1 3)) (P4 e a 0 c 1 u)) ((pm (Equiv.swap 1 3)) (P4 e 2 0 c 1 u)) = rho e 0 (P4 e a 0 c 1 u) (P4 e 2 0 c 1 u)
    simp only [(P4_sy h _ _ _ _).2.1, rho_neg, sw_ev] at q
    --> q : rho e 0 (P4 e a 1 c 0 u) (P4 e 2 1 c 0 u) = rho e 0 (P4 e a 0 c 1 u) (P4 e 2 0 c 1 u)
    simp only [← (am_cls h _ _ _ _).1]
    --> ⊢ 4 * (am e u a 0 c 1 * am e u 2 0 c 1) ≤ R a 2 + ∑ x, am e u a x.2.2 x.2.1 x.1 * am e u 2 x.2.2 x.2.1 x.1
    rw [← sum_add_sum_compl {(1, c, 0), (0, c, 1)}, sum_pair ne] at d ⊢
    --> d : … = rho e 0 (P4 e a (1, c, 0).2.2 (1, c, 0).2.1 (1, c, 0).1 u) (P4 e 2 (1, c, 0).2.2 (1, c, 0).2.1 (1, c, 0).1 u) + rho e 0 (P4 e a (0, c, 1).2.2 (0, c, 1).2.1 (0, c, 1).1 u) (P4 e 2 (0, c, 1).2.2 (0, c, 1).2.1 (0, c, 1).1 u) + ∑ i ∈ {(1, c, 0), (0, c, 1)}ᶜ, rho e 0 (P4 e a i.2.2 i.2.1 i.1 u) (P4 e 2 i.2.2 i.2.1 i.1 u)
    --> ⊢ … ≤ R a 2 + (am e u a (1, c, 0).2.2 (1, c, 0).2.1 (1, c, 0).1 * am e u 2 (1, c, 0).2.2 (1, c, 0).2.1 (1, c, 0).1 + am e u a (0, c, 1).2.2 (0, c, 1).2.1 (0, c, 1).1 * am e u 2 (0, c, 1).2.2 (0, c, 1).2.1 (0, c, 1).1 + ∑ i ∈ {(1, c, 0), (0, c, 1)}ᶜ, am e u a i.2.2 i.2.1 i.1 * am e u 2 i.2.2 i.2.1 i.1)
    have b := (nr_sub (rho e 0 (pr e 0 a u) (pr e 0 2 u)) _).trans (add_le_add (hR a 2).le ((nr_sum ({(1, c, 0), (0, c, 1)} : Finset (Fin 3 × Fin 3 × Fin 3))ᶜ _).trans (sum_le_sum fun t _ => rho_nr H 0 (P4 e a t.2.2 t.2.1 t.1 u) (P4 e 2 t.2.2 t.2.1 t.1 u))))
    --> b : nr (rho e 0 ((pr e 0 a) u) ((pr e 0 2) u) - ∑ i ∈ {(1, c, 0), (0, c, 1)}ᶜ, rho e 0 (P4 e a i.2.2 i.2.1 i.1 u) (P4 e 2 i.2.2 i.2.1 i.1 u)) ≤ R a 2 + ∑ i ∈ {(1, c, 0), (0, c, 1)}ᶜ, nr (P4 e a i.2.2 i.2.1 i.1 u) * nr (P4 e 2 i.2.2 i.2.1 i.1 u)
    have m := rho_nr H 0 (P4 e a 1 c 0 u) (P4 e 2 1 c 0 u)
    --> m : nr (rho e 0 (P4 e a 1 c 0 u) (P4 e 2 1 c 0 u)) ≤ nr (P4 e a 1 c 0 u) * nr (P4 e 2 1 c 0 u)
    rw [d, add_sub_cancel_right] at b
    --> b : nr (rho e 0 (P4 e a (1, c, 0).2.2 (1, c, 0).2.1 (1, c, 0).1 u) (P4 e 2 (1, c, 0).2.2 (1, c, 0).2.1 (1, c, 0).1 u) + rho e 0 (P4 e a (0, c, 1).2.2 (0, c, 1).2.1 (0, c, 1).1 u) (P4 e 2 (0, c, 1).2.2 (0, c, 1).2.1 (0, c, 1).1 u)) ≤ …
    simp only [q, ← two_smul ℝ, nr_smul, rho_main H hc, abs_two] at b m
    --> b : 2 * (am e u a 0 c 1 * am e u 2 0 c 1) ≤ …
    --> m : am e u a 0 c 1 * am e u 2 0 c 1 ≤ nr (P4 e a 1 c 0 u) * nr (P4 e 2 1 c 0 u)
    simp only [am] at b m ⊢; /-> b : 2 * (nr (P4 e a 0 c 1 u) * nr (P4 e 2 0 c 1 u)) ≤ …;  m : nr (P4 e a 0 c 1 u) * nr (P4 e 2 0 c 1 u) ≤ nr (P4 e a 1 c 0 u) * nr (P4 e 2 1 c 0 u)  ⊢ 4 * (nr (P4 e a 0 c 1 u) * nr (P4 e 2 0 c 1 u)) ≤ R a 2 + (nr (P4 e a 0 c 1 u) * nr (P4 e 2 0 c 1 u) + nr (P4 e a 1 c 0 u) * nr (P4 e 2 1 c 0 u) + ∑ i ∈ {(1, c, 0), (0, c, 1)}ᶜ, nr (P4 e a i.2.2 i.2.1 i.1 u) * nr (P4 e 2 i.2.2 i.2.1 i.1 u)) -/ linarith
  have d0 := (dg 0 (by decide)).trans (((Dg.one u).pr H 0 0).ip H ((Dg.one u).pr H 0 0) h)
  --> d0 : R 0 0 = ∑ d, ∑ c, ∑ b, ∑ a, ((if ![a, b, c, d] 0 = 0 then 1 else 0) * if ![a, b, c, d] 0 = 0 then 1 else 0) * aa e u (cls a b c d) ^ 2
  have d1 := (dg 1 (by decide)).trans (((Dg.one u).pr H 0 1).ip H ((Dg.one u).pr H 0 1) h)
  --> d1 : R 1 1 = ∑ d, ∑ c, ∑ b, ∑ a, ((if ![a, b, c, d] 0 = 1 then 1 else 0) * if ![a, b, c, d] 0 = 1 then 1 else 0) * aa e u (cls a b c d) ^ 2
  have u01 := up 0 1; have u02 := up 0 2; have u12 := up 1 2; have u22 := up 2 2
  --> u01 : R 0 1 ≤ ∑ t, aa e u (cls 0 t.2.2 t.2.1 t.1) * aa e u (cls 1 t.2.2 t.2.1 t.1)
  --> u02 : R 0 2 ≤ ∑ t, aa e u (cls 0 t.2.2 t.2.1 t.1) * aa e u (cls 2 t.2.2 t.2.1 t.1)
  --> u12 : R 1 2 ≤ ∑ t, aa e u (cls 1 t.2.2 t.2.1 t.1) * aa e u (cls 2 t.2.2 t.2.1 t.1)
  --> u22 : R 2 2 ≤ ∑ t, aa e u (cls 2 t.2.2 t.2.1 t.1) * aa e u (cls 2 t.2.2 t.2.1 t.1)
  have l0 := lo 0 1 (by decide); have l1 := lo 1 0 (by decide)
  --> l0 : 4 * (aa e u (cls 0 0 1 1) * aa e u (cls 2 0 1 1)) ≤ R 0 2 + ∑ t, aa e u (cls 0 t.2.2 t.2.1 t.1) * aa e u (cls 2 t.2.2 t.2.1 t.1)
  --> l1 : 4 * (aa e u (cls 1 0 0 1) * aa e u (cls 2 0 0 1)) ≤ R 1 2 + ∑ t, aa e u (cls 1 t.2.2 t.2.1 t.1) * aa e u (cls 2 t.2.2 t.2.1 t.1)
  have R0 : ∀ a b, 0 ≤ R a b := fun a b => hR a b ▸ nr_nonneg _
  revert d0 d1 u01 u02 u12 u22 l0 l1; evsum h; intro d0 d1 u01 u02 u12 u22 l0 l1
  rw [eU]; rw [ip_aa H h] at n1
  --> n1 : 4 * aa e u 0 ^ 2 + 8 * aa e u 1 ^ 2 + 4 * aa e u 2 ^ 2 + 8 * aa e u 3 ^ 2 + 4 * aa e u 4 ^ 2 + 8 * aa e u 5 ^ 2 + 4 * aa e u 6 ^ 2 + 4 * aa e u 7 ^ 2 + 4 * aa e u 8 ^ 2 + aa e u 9 ^ 2 = 1
  --> ⊢ UB (aa e u) (NN e u) (8 - 16 * (R 0 0 ^ 2 + R 1 1 ^ 2 + R 2 2 ^ 2 + 2 * R 0 1 ^ 2 + 2 * R 0 2 ^ 2 + 2 * R 1 2 ^ 2))
  exact unp_alg (r0 := R 0 0) (r1 := R 1 1) (x := R 0 2) (y := R 1 2) (aa e u) (fun k => nr_nonneg _) (NN_aa H h) n1 (R0 _ _) (R0 _ _) (by rw [d0]; ring) (by rw [d1]; ring)
    (u22.trans (le_of_eq (by rw [NN_aa H h]; ring))) (u01.trans (le_of_eq (by ring))) (abs_le.2 ⟨by linarith only [l0], by linarith only [u02]⟩) (abs_le.2 ⟨by linarith only [l1], by linarith only [u12]⟩)
lemma unp_cont {u v : Wf 4} (hu : nr u ≤ 1) (hv : nr v ≤ 1) : unpaired u ≤ unpaired v + 64 * nr (v - u) := by
  have b : ∀ {u : Wf 4}, nr u ≤ 1 → nr (∑ i, rho e i u u) ≤ 4 := fun {u} h =>
    (nr_sum _ _).trans ((sum_le_sum fun i _ => (rho_nr H i u u).trans (mul_le_one₀ h (nr_nonneg _) h)).trans (by simp))
  have : nr (∑ i, rho e i v v) ≤ nr (∑ i, rho e i u u) + 8 * nr (v - u) := by
    rw [show ∑ i, rho e i v v = ∑ i, rho e i u u + ∑ i, (rho e i (v - u) v + rho e i u (v - u)) by
      rw [← sum_add_distrib]; /-> ⊢ ∑ i, rho e i v v = ∑ x, (rho e x u u + (rho e x (v - u) v + rho e x u (v - u))) -/ exact sum_congr rfl fun i _ => by ext; /-> i : Fin 4;  x✝¹ : i ∈ univ;  x✝ : Cf 2  ⊢ (rho e i v v) x✝ = (rho e i u u + (rho e i (v - u) v + rho e i u (v - u))) x✝ -/ simp [rho_apply]]
    --> ⊢ nr (∑ i, rho e i u u + ∑ i, (rho e i (v - u) v + rho e i u (v - u))) ≤ nr (∑ i, rho e i u u) + 8 * nr (v - u)
    refine (nr_add _ _).trans (add_le_add le_rfl ((nr_sum _ _).trans ((sum_le_sum fun i _ => (nr_add _ _).trans (add_le_add ((rho_nr H ..).trans (mul_le_of_le_one_right (nr_nonneg _) hv)) ((rho_nr H ..).trans (mul_le_of_le_one_left (nr_nonneg _) hu)))).trans (by simp; /-> ⊢ 4 * nr (v - u) + 4 * nr (v - u) ≤ 8 * nr (v - u) -/ linarith))))
  rw [unp_rho H, unp_rho H]; /-> ⊢ 8 - nr (∑ i, rho e i u u) ^ 2 ≤ 8 - nr (∑ i, rho e i v v) ^ 2 + 64 * nr (v - u) -/ nlinarith [b hu, b hv, nr_nonneg (∑ i, rho e i v v), nr_nonneg (∑ i, rho e i u u), nr_nonneg (v - u)]
end Unp
section Prod
variable {n : ℕ}
def tn (i : Fin n) (f : Wf n) : ℝ := √(Ti i f f)
lemma tn_nonneg (i : Fin n) (f) : 0 ≤ tn i f := sqrt_nonneg _
lemma tn_sq (i : Fin n) (f) : tn i f ^ 2 = Ti i f f := sq_sqrt (Ti_nonneg _ _)
lemma Ti_cs (i : Fin n) (f g) : |Ti i f g| ≤ tn i f * tn i g := cs_quad fun t => by have := Ti_nonneg i (f + t • g); simp [Ti_comm i g f] at this; /-> this : 0 ≤ Ti i f f + t * Ti i f g + t * (Ti i f g + t * Ti i g g)  ⊢ 0 ≤ Ti i f f + 2 * t * Ti i f g + t ^ 2 * Ti i g g -/ linarith
lemma tn_add (i : Fin n) (f g) : tn i (f + g) ≤ tn i f + tn i g := sqrt_le_iff.2 ⟨add_nonneg (tn_nonneg _ _) (tn_nonneg _ _), by
  --> ⊢ Ti i (f + g) (f + g) ≤ (tn i f + tn i g) ^ 2
  simp [Ti_comm i g f]; /-> ⊢ Ti i f f + Ti i f g + (Ti i f g + Ti i g g) ≤ (tn i f + tn i g) ^ 2 -/ linarith [tn_sq i f, tn_sq i g, (abs_le.1 (Ti_cs i f g)).2]⟩
@[simp] lemma tn_neg (i : Fin n) (f) : tn i (-f) = tn i f := by simp [tn]
lemma tn_sub (i : Fin n) (f g) : tn i (f - g) ≤ tn i f + tn i g := by simpa [sub_eq_add_neg] using tn_add i f (-g)
@[simp] lemma tn_smul (i : Fin n) (c : ℝ) (f) : tn i (c • f) = |c| * tn i f := by
  simp only [tn, Ti_smul, smul_Ti]; /-> ⊢ √(c * (c * Ti i f f)) = |c| * √(Ti i f f) -/ rw [← mul_assoc, sqrt_mul (mul_self_nonneg c), sqrt_mul_self_eq_abs]
lemma tn_pm (s : Equiv.Perm (Fin n)) {i j} (h : s j = i) (f) : tn i (pm s f) = tn j f := by simp [tn, Ti_pm, ← h]
lemma self_bound {a b : ℝ} (b0 : 0 ≤ b) (h : a ^ 2 ≤ a * b) : a ≤ b := by by_contra! c; nlinarith
lemma nr_hardy {i : Fin n} {c} (h : Ctr i c) (f : Wf n) : nr (ml (fun x => vv (x i - c x)) f) ≤ 2.83 * tn i f :=
  nr_le (mul_nonneg (by norm_num) (tn_nonneg _ _)) ((hardy (by norm_num) h f).trans (by nlinarith [tn_sq i f, Ti_nonneg i f]))
lemma nr_ml {X : Type} [NormedAddCommGroup X] [NormedSpace ℝ X] [FiniteDimensional ℝ X] [MeasureSpace X] [BorelSpace X] [(volume : Measure X).IsAddHaarMeasure]
    {m : X → ℝ} (h : Tmp m) {C} (b : ∀ x, |m x| ≤ C) (f : SM X) : nr (ml m f) ≤ C * nr f := by
  rw [← abs_of_nonneg ((abs_nonneg _).trans (b 0)), ← nr_smul]; refine sqrt_le_sqrt (ip_mono fun x => ?_)
  --> x : X  ⊢ ((ml m) f) x * ((ml m) f) x ≤ (C • f) x * (C • f) x
  simp only [ml_apply h, SchwartzMap.smul_apply, smul_eq_mul]
  --> ⊢ m x * f x * (m x * f x) ≤ C * f x * (C * f x)
  linarith [mul_le_mul_of_nonneg_right (sq_le_sq' (abs_le.1 (b x)).1 (abs_le.1 (b x)).2) (sq_nonneg (f x))]
@[simp] lemma v2_eta (x : Cf 2) : ![x 0, x 1] = x := by funext i; fin_cases i <;> rfl
def j22 (p : Cf 2 × Cf 2) : Cf 4 := ![p.1 0, p.1 1, p.2 0, p.2 1]
lemma j22_int {F : Cf 4 → ℝ} (h : Integrable F) : HasI (fun p => ∫ q, F (j22 (p, q))) (∫ x, F x) := by
  let E := (MeasurableEquiv.sumPiEquivProdPi fun _ : Fin 2 ⊕ Fin 2 => Space).symm.trans (MeasurableEquiv.piCongrLeft (fun _ : Fin 2 ⊕ Fin 2 => Space) (finSumFinEquiv (m := 2) (n := 2)).symm).symm
  have mp : MeasurePreserving E volume volume := (volume_measurePreserving_piCongrLeft _ _).symm.comp (volume_measurePreserving_sumPiEquivProdPi_symm _)
  have e : j22 = E := by funext p i; /-> p : Cf 2 × Cf 2;  i : Fin 4  ⊢ j22 p i = E p i -/ fin_cases i <;> rfl
  have i := (mp.integrable_comp_emb E.measurableEmbedding).2 h
  --> i : Integrable (F ∘ ⇑E) volume
  rw [e]; /-> ⊢ HasI (fun p => ∫ (q : Cf 2), F (E (p, q))) (∫ (x : Cf 4), F x) -/ exact ⟨i.integral_prod_left, (integral_prod _ i).symm.trans (mp.integral_comp' F)⟩
def pp (y x : Wf 2) : Wf 4 := mkS fun r => y ![r 0, r 1] * x ![r 2, r 3]
@[simp] lemma pp_apply (y x : Wf 2) (r) : pp y x r = y ![r 0, r 1] * x ![r 2, r 3] := mkS_apply (by
  --> ⊢ ∃ G, ∀ (x_1 : Cf 4), G x_1 = y ![x_1 0, x_1 1] * x ![x_1 2, x_1 3]
  simpa only [ten_apply] using cmp_ex (ten y x) (fun r : Cf 4 => (![r 0, r 1], ![r 2, r 3])) (by simp) (by simp) fun a b h => by simp at h; funext i; fin_cases i <;> simp [h]) r
lemma con_ex (x : Wf 2) (u : Wf 4) : ∃ c : Wf 2, ∀ y, ip (pp y x) u = ip y c := by
  obtain ⟨G, hG⟩ := cmp_ex (ten x u) (fun p : Cf 2 × Cf 2 => (p.1, j22 (p.2, p.1))) (fun _ _ => Prod.ext rfl (funext fun i => by fin_cases i <;> rfl)) (fun _ _ => Prod.ext rfl (funext fun i => by fin_cases i <;> rfl)) fun a b h => by
    --> a b : Cf 2 × Cf 2;  h : (fun p => (p.1, j22 (p.2, p.1))) a = (fun p => (p.1, j22 (p.2, p.1))) b
    --> ⊢ a = b
    simp [j22] at h; /-> h : a.1 = b.1 ∧ a.2 0 = b.2 0 ∧ a.2 1 = b.2 1 ∧ a.1 = b.1 -/ exact Prod.ext h.1 (funext fun i => by fin_cases i <;> simp [h])
  --> G : SM (Cf 2 × Cf 2);  hG : ∀ (x_1 : Cf 2 × Cf 2), G x_1 = (ten x u) (x_1.1, j22 (x_1.2, x_1.1))
  refine ⟨pint G, fun y => (j22_int (int_mul _ _)).2.symm.trans (icongr fun p => ?_)⟩
  --> y : Wf 2;  p : Cf 2  ⊢ ∫ (q : Cf 2), (pp y x) (j22 (p, q)) * u (j22 (p, q)) = y p * (pint G) p
  rw [pint_apply, ← integral_const_mul]; /-> ⊢ ∫ (q : Cf 2), (pp y x) (j22 (p, q)) * u (j22 (p, q)) = ∫ (a : Cf 2), y p * G (a, p) -/ exact icongr fun q => by simp [hG, j22, mul_assoc]
def con (x : Wf 2) (u : Wf 4) : Wf 2 := (con_ex x u).choose
lemma ip_con (y x u) : ip y (con x u) = ip (pp y x) u := ((con_ex x u).choose_spec y).symm
@[simp] lemma ip_pp (y x y' x') : ip (pp y x) (pp y' x') = ip y y' * ip x x' := by
  rw [ip, ← (j22_int (int_mul _ _)).2, ip, ip, ← integral_mul_const]; refine icongr fun p => ?_
  --> p : Cf 2
  --> ⊢ ∫ (q : Cf 2), (pp y x) (j22 (p, q)) * (pp y' x') (j22 (p, q)) = y p * y' p * ∫ (x_1 : Cf 2), x x_1 * x' x_1
  rw [← integral_const_mul]; /-> ⊢ ∫ (q : Cf 2), (pp y x) (j22 (p, q)) * (pp y' x') (j22 (p, q)) = ∫ (a : Cf 2), y p * y' p * (x a * x' a) -/ exact icongr fun q => by simp [j22]; /-> q : Cf 2  ⊢ y p * x q * (y' p * x' q) = y p * y' p * (x q * x' q) -/ ring
@[simp] lemma nr_pp (y x) : nr (pp y x) = nr y * nr x := by simp only [nr, ip_pp, sqrt_mul (ip_nonneg y)]
lemma ip_ext {f g : Wf n} (h : ∀ y, ip y f = ip y g) : f = g := by
  have : ip (f - g) (f - g) = 0 := by rw [ip_sub, h, sub_self]
  ext x; by_contra c
  --> x : Cf n;  c : ¬f x = g x  ⊢ False
  exact (integral_pos_of_integrable_nonneg_nonzero (x := x) (by fun_prop) (int_mul (f - g) (f - g)) (fun x => mul_self_nonneg _) (mul_self_ne_zero.2 (sub_ne_zero.2 c))).ne' this
@[simp] lemma upd20 (a b c : Space) : update ![a, b] 0 c = ![c, b] := by funext i; fin_cases i <;> rfl
@[simp] lemma upd21 (a b c : Space) : update ![a, b] 1 c = ![a, c] := by funext i; fin_cases i <;> rfl
@[simp] lemma swp2 (a b : Space) : ![a, b] ∘ Equiv.swap (0 : Fin 2) 1 = ![b, a] := by funext i; /-> i : Fin 2  ⊢ (![a, b] ∘ ⇑(Equiv.swap 0 1)) i = ![b, a] i -/ fin_cases i <;> rfl
lemma ext2 {f g : Wf 2} (h : ∀ a b, f ![a, b] = g ![a, b]) : f = g := by ext x; /-> x : Cf 2  ⊢ f x = g x -/ simpa using h (x 0) (x 1)
lemma sl_pp (y x : Wf 2) (r : Cf 4) : sl 0 r (pp y x) = x ![r 2, r 3] • sl 0 ![r 0, r 1] y ∧ sl 1 r (pp y x) = x ![r 2, r 3] • sl 1 ![r 0, r 1] y ∧
    sl 2 r (pp y x) = y ![r 0, r 1] • sl 0 ![r 2, r 3] x ∧ sl 3 r (pp y x) = y ![r 0, r 1] • sl 1 ![r 2, r 3] x := by and_intros <;> ext <;> simp [mul_comm]
lemma di_pp (y x : Wf 2) (v) : di 0 v (pp y x) = pp (di 0 v y) x ∧ di 1 v (pp y x) = pp (di 1 v y) x ∧ di 2 v (pp y x) = pp y (di 0 v x) ∧ di 3 v (pp y x) = pp y (di 1 v x) := by
  and_intros <;> ext <;> simp [di_apply, sl_pp, mul_comm]
lemma kb_pp (y x : Wf 2) (f g) : kb 0 f g (pp y x) = pp (kb 0 f g y) x ∧ kb 1 f g (pp y x) = pp (kb 1 f g y) x ∧ kb 2 f g (pp y x) = pp y (kb 0 f g x) ∧ kb 3 f g (pp y x) = pp y (kb 1 f g x) := by
  and_intros <;> ext <;> simp [kb_apply, sl_pp] <;> ring
lemma sl_ot (f g : Orb) (x) : sl 0 x (ot f g) = g (x 1) • f ∧ sl 1 x (ot f g) = f (x 0) • g := by and_intros <;> ext <;> simp [mul_comm]
lemma kb_ot (a b f g : Orb) : kb 0 a b (ot f g) = ip b f • ot a g ∧ kb 1 a b (ot f g) = ip b g • ot f a := by and_intros <;> ext <;> simp [kb_apply, sl_ot] <;> ring
lemma pp_lin (y y' x : Wf 2) (c : ℝ) : pp (y + y') x = pp y x + pp y' x ∧ pp (y - y') x = pp y x - pp y' x ∧ pp x (y + y') = pp x y + pp x y' ∧ pp x (y - y') = pp x y - pp x y' := by
  and_intros <;> ext <;> simp <;> ring
@[simp] lemma add_pp (y y' x : Wf 2) : pp (y + y') x = pp y x + pp y' x := (pp_lin y y' x 0).1
@[simp] lemma sub_pp (y y' x : Wf 2) : pp (y - y') x = pp y x - pp y' x := (pp_lin y y' x 0).2.1
@[simp] lemma pp_add (y y' x : Wf 2) : pp x (y + y') = pp x y + pp x y' := (pp_lin y y' x 0).2.2.1
@[simp] lemma pp_sub (y y' x : Wf 2) : pp x (y - y') = pp x y - pp x y' := (pp_lin y y' x 0).2.2.2
@[simp] lemma pp_smul (c : ℝ) (y x : Wf 2) : pp y (c • x) = c • pp y x := by ext; simp; /-> x✝ : Cf 4  ⊢ y ![x✝ 0, x✝ 1] * (c * x ![x✝ 2, x✝ 3]) = c * (y ![x✝ 0, x✝ 1] * x ![x✝ 2, x✝ 3]) -/ ring
@[simp] lemma smul_pp (c : ℝ) (y x : Wf 2) : pp (c • y) x = c • pp y x := by ext; simp; /-> x✝ : Cf 4  ⊢ c * y ![x✝ 0, x✝ 1] * x ![x✝ 2, x✝ 3] = c * (y ![x✝ 0, x✝ 1] * x ![x✝ 2, x✝ 3]) -/ ring
@[simp] lemma pp_zero (y : Wf 2) : pp y 0 = 0 ∧ pp 0 y = 0 := by and_intros <;> ext <;> simp
lemma tn_pp (y x : Wf 2) : tn 0 (pp y x) = tn 0 y * nr x ∧ tn 2 (pp y x) = nr y * tn 0 x := by
  simp only [tn, nr, ← sqrt_mul (Ti_nonneg _ _), ← sqrt_mul (ip_nonneg _)]; simp only [Ti, di_pp, ip_pp, ← sum_mul, ← mul_sum]; /-> ⊢ √((∑ i, ip ((di 0 (ek i)) y) ((di 0 (ek i)) y)) * ip x x / 2) = √((∑ k, ip ((di 0 (ek k)) y) ((di 0 (ek k)) y)) / 2 * ip x x) ∧ √((ip y y * ∑ i, ip ((di 0 (ek i)) x) ((di 0 (ek i)) x)) / 2) = √(ip y y * ((∑ k, ip ((di 0 (ek k)) x) ((di 0 (ek k)) x)) / 2)) -/ constructor <;> congr 1 <;> ring
lemma Ti_con (y x u) : Ti 0 y (con x u) = Ti 0 (pp y x) u ∧ Ti 1 y (con x u) = Ti 1 (pp y x) u := by
  have : ∀ {n} (i : Fin n) v f g, ip f (di i v g) = -ip (di i v f) g := fun i v f g => ip_dd _ f g
  simp only [Ti, this _ _ _ u, this _ _ _ (con x u), di_pp, ip_con, and_self]
lemma nr_con (x u) : nr (con x u) ≤ nr x * nr u := self_bound (mul_nonneg (nr_nonneg _) (nr_nonneg _)) (by
  --> ⊢ nr (con x u) ^ 2 ≤ nr (con x u) * (nr x * nr u)
  rw [nr_sq, ip_con, ← mul_assoc, ← nr_pp]; /-> ⊢ ip (pp (con x u) x) u ≤ nr (pp (con x u) x) * nr u -/ exact (abs_le.1 (ip_cs _ _)).2)
lemma tn_con (x u) : tn 0 (con x u) ≤ nr x * tn 0 u := self_bound (mul_nonneg (nr_nonneg _) (tn_nonneg _ _)) (by
  --> ⊢ tn 0 (con x u) ^ 2 ≤ tn 0 (con x u) * (nr x * tn 0 u)
  rw [tn_sq, (Ti_con _ _ _).1, ← mul_assoc, ← (tn_pp _ _).1]; /-> ⊢ Ti 0 (pp (con x u) x) u ≤ tn 0 (pp (con x u) x) * tn 0 u -/ exact (abs_le.1 (Ti_cs _ _ _)).2)
def Sw (y : Wf 2) : Prop := ∀ a b, y ![a, b] = y ![b, a]
lemma Sw.pm {y} (h : Sw y) : pm (Equiv.swap 0 1) y = y := ext2 fun a b => by simp [h a b]
lemma Sw.sub {y x} (h : Sw y) (g : Sw x) : Sw (y - x) := fun a b => by simp [h a b, g a b]
lemma Sw.smul {y} (h : Sw y) (c : ℝ) : Sw (c • y) := fun a b => by simp [h a b]
lemma sw_ot (f : Orb) : Sw (ot f f) := fun a b => by simp [mul_comm]
abbrev p02 := pm (Equiv.swap (0 : Fin 4) 2)
abbrev p13 := pm (Equiv.swap (1 : Fin 4) 3)
abbrev p01 := pm (Equiv.swap (0 : Fin 4) 1)
lemma ip_sw (i j : Fin n) (f g : Wf n) : ip f (pm (Equiv.swap i j) g) = ip (pm (Equiv.swap i j) f) g := by
  rw [← ip_pm (Equiv.swap i j)]; congr 1; ext x; /-> x : Cf n  ⊢ ((pm (Equiv.swap i j)) ((pm (Equiv.swap i j)) g)) x = g x -/ simp [Function.comp_def]
lemma Anti.ip_xy {u} (h : Anti u) (y x) : ip (pp y x) u = ip (pp x y) u := by
  rw [← ip_pm (Equiv.swap 0 2), ← ip_pm (Equiv.swap 1 3), h.1, map_neg, h.2, neg_neg]; congr 1; ext; /-> x✝ : Cf 4  ⊢ ((pm (Equiv.swap 1 3)) ((pm (Equiv.swap 0 2)) (pp y x))) x✝ = (pp x y) x✝ -/ simp [sw_ev, mul_comm]
lemma Sy.con {u x} (h : Sy u) (s : Sw x) : Sw (con x u) := by
  have : pm (Equiv.swap 0 1) (_root_.con x u) = _root_.con x u := ip_ext fun y => by
    --> y : SM (Cf 2)  ⊢ ip y ((pm (Equiv.swap 0 1)) (_root_.con x u)) = ip y (_root_.con x u)
    rw [ip_sw, ip_con, ip_con, ← ip_pm fl, h.2]; congr 1; ext r; /-> r : Cf 4  ⊢ ((pm fl) (pp ((pm (Equiv.swap 0 1)) y) x)) r = (pp y x) r -/ simp [sw_ev, s (r 2)]
  intro a b; nth_rw 1 [← this]; /-> a b : Space  ⊢ ((pm (Equiv.swap 0 1)) (_root_.con x u)) ![a, b] = (_root_.con x u) ![b, a] -/ simp
lemma Sy.tn {u} (h : Sy u) : tn 1 u = tn 0 u ∧ tn 2 u = tn 0 u ∧ tn 3 u = tn 0 u := by
  have a := tn_pm fl (i := 1) (j := 0) rfl u; have b := tn_pm (Equiv.swap 0 2) (i := 2) (j := 0) rfl u; have c := tn_pm fl (i := 3) (j := 2) rfl u
  --> a : _root_.tn 1 ((pm fl) u) = _root_.tn 0 u
  --> b : _root_.tn 2 ((pm (Equiv.swap 0 2)) u) = _root_.tn 0 u
  --> c : _root_.tn 3 ((pm fl) u) = _root_.tn 2 u
  rw [h.2] at a c; rw [h.1.1, tn_neg] at b; /-> a : _root_.tn 1 u = _root_.tn 0 u;  b : _root_.tn 2 u = _root_.tn 0 u;  c : _root_.tn 3 u = _root_.tn 2 u -/ exact ⟨a, b, c.trans b⟩
variable {g : Orb} (g1 : ip g g = 1)
abbrev pj' (g : Orb) (i : Fin n) := kb i g g
include g1
lemma pj_pj (i : Fin n) (u) : kb i g g (kb i g g u) = kb i g g u := by rw [kb_kb, g1, one_smul]
lemma pj_pyth (i : Fin n) (u) : ip u u = ip (kb i g g u) (kb i g g u) + ip (u - kb i g g u) (u - kb i g g u) := by simp only [ip_sub, sub_ip, kb_ip, g1]; simp only [← ip_kb]; /-> ⊢ ip u u = 1 * ip u ((kb i g g) u) + (ip u u - ip u ((kb i g g) u) - (ip u ((kb i g g) u) - 1 * ip u ((kb i g g) u))) -/ ring
lemma nr_pj (i : Fin n) (u) : nr (kb i g g u) ≤ nr u := sqrt_le_sqrt (by linarith [pj_pyth g1 i u, ip_nonneg (u - kb i g g u)])
lemma nr_qj (i : Fin n) (u) : nr (u - kb i g g u) ≤ nr u := sqrt_le_sqrt (by linarith [pj_pyth g1 i u, ip_nonneg (kb i g g u)])
lemma tn_pj {i j : Fin n} (h : i ≠ j) (u) : tn i (kb j g g u) ≤ tn i u := sqrt_le_sqrt (by linarith [Ti_kb h g1 u, Ti_nonneg i (u - kb j g g u)])
lemma tn_qj {i j : Fin n} (h : i ≠ j) (u) : tn i (u - kb j g g u) ≤ tn i u := sqrt_le_sqrt (by linarith [Ti_kb h g1 u, Ti_nonneg i (kb j g g u)])
lemma tn_pi (i : Fin n) (u) : tn i (kb i g g u) = √(T1 g g) * nr (kb i g g u) := by
  rw [tn, nr, ← sqrt_mul (T1_nonneg g)]; simp only [Ti, T1, di_kb, kb_ip, g1, ← sum_mul]; congr 1; /-> ⊢ (∑ i, ip ((dd (ek i)) g) ((dd (ek i)) g)) * ip u ((kb i g g) u) / 2 = (∑ k, ip ((dd (ek k)) g) ((dd (ek k)) g)) / 2 * (1 * ip u ((kb i g g) u)) -/ ring
end Prod

structure Cx where
  g : Orb
  n : Space → ℝ
  dJ : ℝ
  g1 : ip g g = 1
  gT : √(T1 g g) ≤ 2.62
  nt : Tmp n
  nb : ∀ a, |n a| ≤ 3.8
  hJ : ∀ a, |ip (ml (fun x => vv (x - a)) g) g - n a| ≤ dJ
  dJ1 : dJ ≤ 0.01
namespace Cx
variable (C : Cx)
def J (a : Space) := ip (ml (fun x => vv (x - a)) C.g) C.g
def ex (z : Space) : ℝ := ∑ A ∈ range 4, -ZZ (A + 1) * (vv (z - RR (A + 1)) - C.J (RR (A + 1)))
def e0 : ℝ := ∑ A ∈ range 4, -ZZ (A + 1) * C.J (RR (A + 1))
def Fm (c : Cf 4 → Space) : Wf 4 →ₗ[ℝ] Wf 4 := ml fun r => vv (r 2 - c r) - C.n (c r)
def Fe : Wf 4 →ₗ[ℝ] Wf 4 := ml fun r => C.ex (r 2)
def F2 (f : Wf 4) := C.Fm (· 0) f + C.Fm (· 1) f + C.Fe f
def gg := ot C.g C.g
def Hu (u : Wf 4) := u - kb 2 C.g C.g u - kb 0 C.g C.g u
lemma ex_tmp : Tmp C.ex := Function.HasTemperateGrowth.sum fun A _ => (Function.HasTemperateGrowth.const _).mul ((tmp_sub vv_tmp _).sub (.const _))
lemma Fm_tmp {c} (h : Ctr (2 : Fin 4) c) : Tmp fun r : Cf 4 => vv (r 2 - c r) - C.n (c r) := (h.tmp vv_tmp).sub (C.nt.comp h.1)
lemma c0 : Ctr (2 : Fin 4) (· 0) := ctr_e (by decide)
lemma c1 : Ctr (2 : Fin 4) (· 1) := ctr_e (by decide)
lemma Fm_apply {c} (h : Ctr (2 : Fin 4) c) (f r) : C.Fm c f r = (vv (r 2 - c r) - C.n (c r)) * f r := ml_apply (C.Fm_tmp h) f r
lemma Fe_apply (f r) : C.Fe f r = C.ex (r 2) * f r := ml_apply (tmp_at C.ex_tmp 2) f r
lemma Fm_split {c} (h : Ctr (2 : Fin 4) c) (f) : nr (C.Fm c f) ≤ nr (ml (fun r => vv (r 2 - c r)) f) + 3.8 * nr f := by
  have t : Tmp fun r => C.n (c r) := C.nt.comp h.1
  rw [show C.Fm c f = ml (fun r => vv (r 2 - c r)) f - ml (fun r => C.n (c r)) f by ext; /-> x✝ : Cf 4  ⊢ ((C.Fm c) f) x✝ = ((ml fun r => vv (r 2 - c r)) f - (ml fun r => C.n (c r)) f) x✝ -/ simp [C.Fm_apply h, ml_apply (h.tmp vv_tmp), ml_apply t, sub_mul]]
  --> ⊢ nr ((ml fun r => vv (r 2 - c r)) f - (ml fun r => C.n (c r)) f) ≤ …
  exact (nr_sub _ _).trans (add_le_add le_rfl (nr_ml t (fun _ => C.nb _) f))
lemma Fm_nr {c} (h : Ctr (2 : Fin 4) c) (f) : nr (C.Fm c f) ≤ 2.83 * tn 2 f + 3.8 * nr f := by linarith [C.Fm_split h f, nr_hardy h f]
lemma Fe_eq (f) : C.Fe f = ∑ A ∈ range 4, -ZZ (A + 1) • (C.Fm (fun _ => RR (A + 1)) f - (C.J (RR (A + 1)) - C.n (RR (A + 1))) • f) := by
  ext r; rw [Fe_apply, ex, sum_mul, SchwartzMap.sum_apply]; /-> r : Cf 4  ⊢ ∑ i ∈ range 4, -ZZ (i + 1) * (vv (r 2 - RR (i + 1)) - C.J (RR (i + 1))) * f r = ∑ i ∈ range 4, (-ZZ (i + 1) • ((C.Fm fun x => RR (i + 1)) f - (C.J (RR (i + 1)) - C.n (RR (i + 1))) • f)) r -/ exact sum_congr rfl fun A _ => by simp only [SchwartzMap.smul_apply, SchwartzMap.sub_apply, C.Fm_apply (ctr_c _ _), smul_eq_mul]; /-> A : ℕ;  x✝ : A ∈ range 4  ⊢ -ZZ (A + 1) * (vv (r 2 - RR (A + 1)) - C.J (RR (A + 1))) * f r = -ZZ (A + 1) * ((vv (r 2 - RR (A + 1)) - C.n (RR (A + 1))) * f r - (C.J (RR (A + 1)) - C.n (RR (A + 1))) * f r) -/ ring
lemma Fe_le (f w) : |ip (C.Fe f) w| ≤ 2 * |ip (C.Fm (fun _ => RR 1) f) w| + |ip (C.Fm (fun _ => RR 2) f) w| + |ip (C.Fm (fun _ => RR 3) f) w| + |ip (C.Fm (fun _ => RR 4) f) w| + 5 * (C.dJ * (nr f * nr w)) := by
  rw [Fe_eq, sum_ip]; refine (abs_sum_le_sum_abs _ _).trans ((sum_le_sum (g := fun A => |ZZ (A + 1)| * (|ip (C.Fm (fun _ => RR (A + 1)) f) w| + C.dJ * (nr f * nr w))) fun A _ => ?_).trans ?_)
  --> A : ℕ;  x✝ : A ∈ range 4
  --> ⊢ |ip (-ZZ (A + 1) • ((C.Fm fun x => RR (A + 1)) f - (C.J (RR (A + 1)) - C.n (RR (A + 1))) • f)) w| ≤ |ZZ (A + 1)| * (|ip ((C.Fm fun x => RR (A + 1)) f) w| + C.dJ * (nr f * nr w))
  · rw [smul_ip, abs_mul, abs_neg, sub_ip, smul_ip]; refine mul_le_mul_of_nonneg_left ((abs_sub _ _).trans (add_le_add le_rfl ?_)) (abs_nonneg _)
    --> ⊢ |(C.J (RR (A + 1)) - C.n (RR (A + 1))) * ip f w| ≤ C.dJ * (nr f * nr w)
    rw [abs_mul]; /-> ⊢ |C.J (RR (A + 1)) - C.n (RR (A + 1))| * |ip f w| ≤ C.dJ * (nr f * nr w) -/ exact mul_le_mul (C.hJ _) (ip_cs _ _) (abs_nonneg _) ((abs_nonneg _).trans (C.hJ 0))
  --> ⊢ ∑ i ∈ range 4, |ZZ (i + 1)| * (|ip ((C.Fm fun x => RR (i + 1)) f) w| + C.dJ * (nr f * nr w)) ≤ …
  · norm_num [sum_range_succ, ZZ]; /-> ⊢ 2 * (|ip ((C.Fm fun x => RR 1) f) w| + C.dJ * (nr f * nr w)) + (|ip ((C.Fm fun x => RR 2) f) w| + C.dJ * (nr f * nr w)) + (|ip ((C.Fm fun x => RR 3) f) w| + C.dJ * (nr f * nr w)) + (|ip ((C.Fm fun x => RR 4) f) w| + C.dJ * (nr f * nr w)) ≤ … -/ linarith
lemma Fm_cr {c} (h : Ctr (2 : Fin 4) c) {f w a t m} (hf : nr f ≤ a) (ht : tn 2 w ≤ t) (hm : nr w ≤ m) : |ip (C.Fm c f) w| ≤ a * (2.83 * t + 3.8 * m) := by
  rw [Fm, ← ip_ml (C.Fm_tmp h)]; /-> ⊢ |ip f ((ml fun r => vv (r 2 - c r) - C.n (c r)) w)| ≤ a * (2.83 * t + 3.8 * m) -/ exact ip_le hf ((C.Fm_nr h w).trans (by linarith))
lemma Fe_cr {f w a t m} (hf : nr f ≤ a) (ht : tn 2 w ≤ t) (hm : nr w ≤ m) : |ip (C.Fe f) w| ≤ a * (14.15 * t + 19.05 * m) := by
  have := fun A => C.Fm_cr (ctr_c _ (RR A)) hf ht hm
  --> this : ∀ (A : ℕ), |ip ((C.Fm fun x => RR A) f) w| ≤ a * (2.83 * t + 3.8 * m)
  linarith [C.Fe_le f w, this 1, this 2, this 3, this 4, mul_le_mul C.dJ1 (mul_le_mul hf hm (nr_nonneg _) ((nr_nonneg _).trans hf)) (mul_nonneg (nr_nonneg _) (nr_nonneg _)) (by norm_num)]
lemma kb_Fm {i j : Fin 4} (h : j ≠ 2) (a : 2 ≠ i) (b : j ≠ i) (f g w) : kb i f g (C.Fm (· j) w) = C.Fm (· j) (kb i f g w) := kb_ml (C.Fm_tmp (ctr_e h)) (by simp [a, b]) ..
lemma kb_Fe {i : Fin 4} (a : 2 ≠ i) (f g w) : kb i f g (C.Fe w) = C.Fe (kb i f g w) := kb_ml (tmp_at C.ex_tmp 2) (by simp [a]) ..
lemma kb_gg : kb 0 C.g C.g C.gg = C.gg ∧ kb 1 C.g C.g C.gg = C.gg := by simp [gg, kb_ot, C.g1]
@[simp] lemma ip_gg : ip C.gg C.gg = 1 := by simp [gg, C.g1]
@[simp] lemma nr_gg : nr C.gg = 1 := by simp [nr]
lemma mean {c} (h : Ctr (2 : Fin 4) c) (y r) : kb 2 C.g C.g (C.Fm c (pp y C.gg)) r = (C.J (c r) - C.n (c r)) * pp y C.gg r := by
  rw [kb_apply, show sl 2 r (C.Fm c (pp y C.gg)) = (y ![r 0, r 1] * C.g (r 3)) • (ml (fun x => vv (x - c r)) C.g - C.n (c r) • C.g) by
    ext; simp [C.Fm_apply h, h.2, ml_apply (tmp_sub vv_tmp _), gg]; /-> x✝ : Space  ⊢ (vv (x✝ - c r) - C.n (c r)) * (y ![r 0, r 1] * (C.g x✝ * C.g (r 3))) = y ![r 0, r 1] * C.g (r 3) * (vv (x✝ - c r) * C.g x✝ - C.n (c r) * C.g x✝) -/ ring]
  --> ⊢ C.g (r 2) * ip C.g ((y ![r 0, r 1] * C.g (r 3)) • ((ml fun x => vv (x - c r)) C.g - C.n (c r) • C.g)) = …
  simp [C.g1, J, gg, ip_comm C.g (ml _ _)]; /-> ⊢ C.g (r 2) * (y ![r 0, r 1] * C.g (r 3) * (ip ((ml fun x => vv (x - c r)) C.g) C.g - C.n (c r))) = (ip ((ml fun x => vv (x - c r)) C.g) C.g - C.n (c r)) * (y ![r 0, r 1] * (C.g (r 2) * C.g (r 3))) -/ ring
lemma mean_nr {c} (h : Ctr (2 : Fin 4) c) (y) : nr (kb 2 C.g C.g (C.Fm c (pp y C.gg))) ≤ C.dJ * nr y := by
  refine (sqrt_le_sqrt (ip_mono (f' := C.dJ • pp y C.gg) (g' := C.dJ • pp y C.gg) fun r => ?_)).trans (le_of_eq ?_)
  --> r : Cf 4
  --> ⊢ … r * ((kb 2 C.g C.g) ((C.Fm c) (pp y C.gg))) r ≤ (C.dJ • pp y C.gg) r * (C.dJ • pp y C.gg) r
  · rw [C.mean h, SchwartzMap.smul_apply, smul_eq_mul]; have := abs_le.1 (C.hJ (c r)); unfold J
    --> this : -C.dJ ≤ ip ((ml fun x => vv (x - c r)) C.g) C.g - C.n (c r) ∧ ip ((ml fun x => vv (x - c r)) C.g) C.g - C.n (c r) ≤ C.dJ
    --> ⊢ (ip ((ml fun x => vv (x - c r)) C.g) C.g - C.n (c r)) * (pp y C.gg) r * ((ip ((ml fun x => vv (x - c r)) C.g) C.g - C.n (c r)) * (pp y C.gg) r) ≤ C.dJ * (pp y C.gg) r * (C.dJ * (pp y C.gg) r)
    linarith [mul_le_mul_of_nonneg_right (sq_le_sq' this.1 this.2) (sq_nonneg (pp y C.gg r))]
  --> ⊢ √(ip (C.dJ • pp y C.gg) (C.dJ • pp y C.gg)) = C.dJ * nr y
  · rw [← nr]; /-> ⊢ nr (C.dJ • pp y C.gg) = C.dJ * nr y -/ simp [(abs_nonneg _).trans (C.hJ 0)]
lemma mean_e (y) : kb 2 C.g C.g (C.Fe (pp y C.gg)) = 0 := by
  rw [Fe_eq, map_sum]; refine sum_eq_zero fun A _ => ?_
  --> A : ℕ;  x✝ : A ∈ range 4
  --> ⊢ (kb 2 C.g C.g) (-ZZ (A + 1) • ((C.Fm fun x => RR (A + 1)) (pp y C.gg) - (C.J (RR (A + 1)) - C.n (RR (A + 1))) • pp y C.gg)) = 0
  simp only [map_smul, map_sub, kb_pp, kb_gg]; ext r; simp only [SchwartzMap.smul_apply, SchwartzMap.sub_apply, C.mean (ctr_c _ _)]; /-> r : Cf 4  ⊢ -ZZ (A + 1) • (… * (pp y C.gg) r - (C.J (RR (A + 1)) - C.n (RR (A + 1))) • (pp y C.gg) r) = 0 r -/ simp
lemma val_eq (u) : kb 2 C.g C.g (kb 3 C.g C.g u) = pp (con C.gg u) C.gg := by
  obtain ⟨G, hG⟩ := cmp_ex (ten C.gg u) (fun p : Space × Space × Cf 2 => (![p.2.1, p.1], ![p.2.2 0, p.2.2 1, p.2.1, p.1])) (by simp) (by simp) fun a b h => by
    --> a b : Space × Space × Cf 2
    --> h : (fun p => (![p.2.1, p.1], ![p.2.2 0, p.2.2 1, p.2.1, p.1])) a = (fun p => (![p.2.1, p.1], ![p.2.2 0, p.2.2 1, p.2.1, p.1])) b
    --> ⊢ a = b
    simp at h; /-> h : (a.2.1 = b.2.1 ∧ a.1 = b.1) ∧ a.2.2 0 = b.2.2 0 ∧ a.2.2 1 = b.2.2 1 ∧ a.2.1 = b.2.1 ∧ a.1 = b.1 -/ exact Prod.ext h.1.2 (Prod.ext h.1.1 (funext fun i => by fin_cases i <;> simp [h]))
  --> G : SM (Space × Space × Cf 2)
  --> hG : ∀ (x : Space × Space × Cf 2), G x = (ten C.gg u) (![x.2.1, x.1], ![x.2.2 0, x.2.2 1, x.2.1, x.1])
  have : kb 2 C.g C.g (kb 3 C.g C.g u) = pp (pint (pint G)) C.gg := by
    ext r; have : ∀ a b, update (update r 2 a) 3 b = ![r 0, r 1, a, b] := fun a b => by funext i; /-> r : Cf 4;  a b : Space;  i : Fin 4  ⊢ update (update r 2 a) 3 b i = ![r 0, r 1, a, b] i -/ fin_cases i <;> rfl
    --> r : Cf 4  ⊢ ((kb 2 C.g C.g) ((kb 3 C.g C.g) u)) r = (pp (pint (pint G)) C.gg) r
    simp only [kb_apply', this, pp_apply, pint_apply, hG, ← integral_const_mul, ← integral_mul_const]; /-> ⊢ ∫ (a : Space) (a_1 : Space), C.g (r 2) * (C.g a * (C.g (update r 2 a 3) * (C.g a_1 * u ![r 0, r 1, a, a_1]))) = ∫ (a : Space) (a_1 : Space), (ten C.gg u) (![a, a_1], ![![r 0, r 1] 0, ![r 0, r 1] 1, a, a_1]) * C.gg ![r 2, r 3] -/ exact icongr fun _ => icongr fun _ => by simp [gg]; /-> x✝¹ x✝ : Space  ⊢ C.g (r 2) * (C.g x✝¹ * (C.g (r 3) * (C.g x✝ * u ![r 0, r 1, x✝¹, x✝]))) = C.g x✝¹ * C.g x✝ * u ![r 0, r 1, x✝¹, x✝] * (C.g (r 2) * C.g (r 3)) -/ ring
  rw [this]; congr 1; refine ip_ext fun y => ?_
  --> y : SM (Cf 2)  ⊢ ip y (pint (pint G)) = ip y (con C.gg u)
  simpa [ip_kb, kb_pp, kb_gg, ip_con] using congrArg (ip (pp y C.gg)) this.symm
variable {u : Wf 4}
lemma pauli (h : Anti u) : kb 0 C.g C.g (kb 2 C.g C.g u) = 0 ∧ kb 2 C.g C.g (kb 0 C.g C.g u) = 0 ∧ kb 1 C.g C.g (kb 3 C.g C.g u) = 0 :=
  ⟨kb_pauli (by decide) h.1 _, (kb_comm (by decide) ..).trans (kb_pauli (by decide) h.1 _), kb_pauli (by decide) h.2 _⟩
lemma Hu_eq (h : Anti u) : C.Hu u = u - kb 0 C.g C.g u - kb 2 C.g C.g (u - kb 0 C.g C.g u) := by simp only [Hu, map_sub, C.pauli h]; /-> ⊢ u - (kb 2 C.g C.g) u - (kb 0 C.g C.g) u = u - (kb 0 C.g C.g) u - ((kb 2 C.g C.g) u - 0) -/ abel
lemma Hu_sy (h : Anti u) : Anti (C.Hu u) ∧ kb 2 C.g C.g (C.Hu u) = 0 := by
  simp only [Anti, Hu, map_sub, pm_kb, sw_ev, h.1, h.2, map_neg, pj_pj C.g1, C.pauli h]; /-> ⊢ (-u - -(kb 0 C.g C.g) u - -(kb 2 C.g C.g) u = -(u - (kb 2 C.g C.g) u - (kb 0 C.g C.g) u) ∧ -u - -(kb 2 C.g C.g) u - -(kb 0 C.g C.g) u = -(u - (kb 2 C.g C.g) u - (kb 0 C.g C.g) u)) ∧ (kb 2 C.g C.g) u - (kb 2 C.g C.g) u - 0 = 0 -/ and_intros <;> abel
lemma half {i j : Fin 4} (h : i ≠ j) (a : pm (Equiv.swap i j) u = -u) : 2 * ip (kb j C.g C.g u) (kb j C.g C.g u) ≤ ip u u := by
  have e := ip_pm (Equiv.swap i j) u (kb j C.g C.g u)
  --> e : ip ((pm (Equiv.swap i j)) u) ((pm (Equiv.swap i j)) ((kb j C.g C.g) u)) = ip u ((kb j C.g C.g) u)
  simp only [pm_kb, a, Equiv.swap_apply_right, map_neg, ip_neg, neg_ip, neg_neg] at e
  --> e : ip u ((kb i C.g C.g) u) = ip u ((kb j C.g C.g) u)
  have := ip_nonneg (u - kb i C.g C.g u - kb j C.g C.g u)
  --> this : 0 ≤ ip (u - (kb i C.g C.g) u - (kb j C.g C.g) u) (u - (kb i C.g C.g) u - (kb j C.g C.g) u)
  simp only [ip_sub, sub_ip, ← ip_kb, pj_pj C.g1, kb_comm h.symm, kb_pauli h a, ip_zero] at this ⊢; /-> this : 0 ≤ ip u u - ip u ((kb i C.g C.g) u) - ip u ((kb j C.g C.g) u) - (ip u ((kb i C.g C.g) u) - ip u ((kb i C.g C.g) u) - 0) - (ip u ((kb j C.g C.g) u) - 0 - ip u ((kb j C.g C.g) u))  ⊢ 2 * ip u ((kb j C.g C.g) u) ≤ ip u u -/ linarith
lemma halfT {i j k : Fin 4} (h : i ≠ j) (hi : k ≠ i) (hj : k ≠ j) (a : pm (Equiv.swap i j) u = -u) : 2 * Ti k (kb j C.g C.g u) (kb j C.g C.g u) ≤ Ti k u u := by
  have := sum_le_sum fun l (_ : l ∈ univ) => C.half (u := di k (ek l) u) h (by rw [pm_di, a, Equiv.swap_apply_of_ne_of_ne hi hj, map_neg])
  --> this : ∑ i, 2 * ip ((kb j C.g C.g) ((di k (ek i)) u)) ((kb j C.g C.g) ((di k (ek i)) u)) ≤ ∑ i, ip ((di k (ek i)) u) ((di k (ek i)) u)
  simp only [Ti, di_kb_ne hj, ← mul_sum] at this ⊢; /-> this : 2 * ∑ i, … ≤ …  ⊢ 2 * ((∑ x, ip ((kb j C.g C.g) ((di k (ek x)) u)) ((kb j C.g C.g) ((di k (ek x)) u))) / 2) ≤ (∑ k_1, ip ((di k (ek k_1)) u) ((di k (ek k_1)) u)) / 2 -/ linarith
lemma u0_nr (h : Anti u) : nr (con C.gg u) ≤ nr u / 2 := by
  have a := C.half (by decide) h.2
  --> a : 2 * ip ((kb 3 C.g C.g) u) ((kb 3 C.g C.g) u) ≤ ip u u
  have b := C.half (u := kb 3 C.g C.g u) (i := 0) (j := 2) (by decide) (by simp only [pm_kb, sw_ev, h.1, map_neg])
  --> b : 2 * ip ((kb 2 C.g C.g) ((kb 3 C.g C.g) u)) ((kb 2 C.g C.g) ((kb 3 C.g C.g) u)) ≤ ip ((kb 3 C.g C.g) u) ((kb 3 C.g C.g) u)
  rw [val_eq, ip_pp, ip_gg] at b; /-> b : 2 * (ip (con C.gg u) (con C.gg u) * 1) ≤ ip ((kb 3 C.g C.g) u) ((kb 3 C.g C.g) u) -/ exact nr_le (by linarith [nr_nonneg u]) (by linarith [nr_sq u])
def VA (E : ℝ) (r : Cf 2) := vv (r 0 - r 1) - 4 * vv (r 0 - RR 0) - 4 * vv (r 1 - RR 0) - E
def VB (E : ℝ) (r : Cf 2) := vv (r 0 - r 1) - VN (r 0) - VN (r 1) + 2 * C.n (r 0) + 2 * C.n (r 1) - E
lemma VA_tmp (E) : Tmp (VA E) := (((tmp_ee 0 1).sub (.mul (.const 4) ((ctr_c 0 _).tmp vv_tmp))).sub (.mul (.const 4) ((ctr_c 1 _).tmp vv_tmp))).sub (.const E)
lemma VB_tmp (E) : Tmp (C.VB E) := (((((tmp_ee 0 1).sub (tmp_at VN_tmp 0)).sub (tmp_at VN_tmp 1)).add (.mul (.const 2) (tmp_at C.nt 0))).add (.mul (.const 2) (tmp_at C.nt 1))).sub (.const E)
def Kf (y t : Wf 2) := ip (C.Fm (· 0) (pp y C.gg)) (p02 (pp t C.gg))
structure XF (x sx : Wf 2) (EA al aA bA nx tx s : ℝ) : Prop where
  sw : Sw x
  al0 : 0 ≤ al ∧ 0 ≤ aA ∧ 0 ≤ bA
  eq : ∀ t, Sw t → |TT x t + ip (ml (VA EA) x) t - ip sx t| ≤ aA * tn 0 t + bA * nr t
  nx : nr (x - al • C.gg) ≤ nx
  tx : tn 0 (x - al • C.gg) ≤ tx
  s : nr (kb 1 C.g C.g (x - al • C.gg)) ≤ s
structure YF (y sy k : Wf 2) (EB aB bB ny ty z nk zk k1 kq : ℝ) : Prop where
  sw : Sw y
  p : 0 ≤ aB ∧ 0 ≤ bB ∧ 0 ≤ k1 ∧ 0 ≤ kq
  eq : ∀ t, Sw t → |TT y t + ip (ml (C.VB EB) y) t - ip sy t - 2 * ip k t| ≤ aB * tn 0 t + bB * nr t
  ny : nr y ≤ ny
  ty : tn 0 y ≤ ty
  z : nr (kb 1 C.g C.g y) ≤ z
  nk : nr k ≤ nk
  zk : nr (kb 1 C.g C.g k) ≤ zk
  K : ∀ t, kb 0 C.g C.g t = 0 → |C.Kf y t - ip k t| ≤ k1 * nr t ∧ |ip k t| ≤ kq * nr t
lemma _root_.Sw.kb {y} (h : Sw y) (f : Orb) : nr (kb 0 f f y) = nr (kb 1 f f y) := by rw [← nr_pm (Equiv.swap 0 1), pm_kb, h.pm, Equiv.swap_apply_left]
lemma split (h : Sy u) {x y} (sx : Sw x) (sy : Sw y) (EA EB : ℝ) : HH (pp y x) u - (EA + EB + 2 * C.e0) * ip (pp y x) u =
    TT x (con y u) + ip (ml (VA EA) x) (con y u) + (TT y (con x u) + ip (ml (C.VB EB) y) (con x u)) + 2 * ip (C.F2 (pp y x)) u := by
  have T : Ti 2 (pp y x) u = Ti 0 (pp x y) u ∧ Ti 3 (pp y x) u = Ti 1 (pp x y) u := by
    have a : pp y x = p13 (p02 (pp x y)) := by ext; /-> x✝ : Cf 4  ⊢ (pp y x) x✝ = (p13 (p02 (pp x y))) x✝ -/ simp [sw_ev, mul_comm]
    have b : u = p13 (p02 u) := by simp only [p02, p13, h.1.1, h.1.2, map_neg, neg_neg]
    constructor <;> (conv_lhs => rw [a, b, Ti_pm, Ti_pm]) <;> rfl
  have V : ml V4 (pp y x) = (EA + EB + 2 * C.e0) • pp y x + pp y (ml (VA EA) x) + pp (ml (C.VB EB) y) x + C.F2 (pp y x) + pm fl (C.F2 (pp y x)) := by
    ext r
    --> r : Cf 4  ⊢ ((ml V4) (pp y x)) r = (… + (pm fl) (C.F2 (pp y x))) r
    simp only [F2, SchwartzMap.add_apply, SchwartzMap.smul_apply, pm_apply, C.Fm_apply c0, C.Fm_apply c1, Fe_apply, pp_apply, ml_apply V4_tmp, ml_apply (VA_tmp _), ml_apply (C.VB_tmp _), Function.comp_apply, sw_ev, sx (r 3), sy (r 1)]
    simp only [V4, VA, VB, VN, ex, e0, Fin.sum_univ_four, sum_range_succ, sum_range_zero, Matrix.cons_val, smul_eq_mul, Nat.reduceAdd, show ZZ 0 = 4 from rfl, vv_sub (r 2) (r 0), vv_sub (r 2) (r 1), vv_sub (r 3) (r _)]; ring
  simp only [HH, TT, Fin.sum_univ_four, Fin.sum_univ_two, Ti_con, T, V, add_ip, smul_ip, ip_con, h.1.ip_xy y (ml _ _)]
  --> ⊢ Ti 0 (pp y x) u + Ti 1 (pp y x) u + Ti 0 (pp x y) u + Ti 1 (pp x y) u + (… + ip (pp ((ml (VA EA)) x) y) u + ip (pp ((ml (C.VB EB)) y) x) u + ip (C.F2 (pp y x)) u + ip ((pm fl) (C.F2 (pp y x))) u) - (EA + EB + 2 * C.e0) * ip (pp y x) u = Ti 0 (pp x y) u + Ti 1 (pp x y) u + ip (pp ((ml (VA EA)) x) y) u + (Ti 0 (pp y x) u + Ti 1 (pp y x) u + ip (pp ((ml (C.VB EB)) y) x) u) + 2 * ip (C.F2 (pp y x)) u
  have := ip_pm fl (C.F2 (pp y x)) u; rw [h.2] at this; rw [this]; /-> this : ip ((pm fl) (C.F2 (pp y x))) u = ip (C.F2 (pp y x)) u  ⊢ … + (… + ip (C.F2 (pp y x)) u) - … = … -/ ring
variable {x sx y sy k : Wf 2} {EA al aA bA nx tx s EB aB bB ny ty z nk zk k1 kq ne te : ℝ}
lemma core_part (Y : C.YF y sy k EB aB bB ny ty z nk zk k1 kq) (hE : ∀ t w, |ip (C.Fe (pp t C.gg)) w| ≤ nr t * (0.2 * nr w + 0.1 * tn 2 w)) (h : Sy u) :
    |ip (C.F2 (pp y C.gg) + pp k C.gg) u - ip (C.F2 (pp y C.gg)) (kb 3 C.g C.g (C.Hu u))| ≤ (C.dJ * ny + k1 / 2 + 11.42 * z) * nr u + 0.1 * z * tn 0 u := by
  have d0 := (abs_nonneg _).trans (C.hJ 0)
  --> d0 : 0 ≤ C.dJ
  have n0 := C.u0_nr h.1
  --> n0 : nr (con C.gg u) ≤ nr u / 2
  have z0 := (Y.sw.kb C.g).trans_le Y.z
  --> z0 : nr ((kb 0 C.g C.g) y) ≤ z
  have q0 : kb 0 C.g C.g (con C.gg u) = 0 := ip_ext fun t => by
    --> t : SM (Cf 2)  ⊢ ip t ((kb 0 C.g C.g) (con C.gg u)) = ip t 0
    have := congrArg (fun w => ip (pp t C.gg) (kb 0 C.g C.g w)) (C.val_eq u)
    --> this : ip (pp t C.gg) ((kb 0 C.g C.g) ((kb 2 C.g C.g) ((kb 3 C.g C.g) u))) = ip (pp t C.gg) ((kb 0 C.g C.g) (pp (con C.gg u) C.gg))
    simpa [kb_comm (by decide : (2 : Fin 4) ≠ 3), kb_comm (by decide : (0 : Fin 4) ≠ 3), C.pauli h.1, kb_pp] using this.symm
  have e0 : kb 0 C.g C.g (kb 3 C.g C.g u) = -p02 (pp (con C.gg u) C.gg) := by simp only [← val_eq, p02, pm_kb, sw_ev, h.1.1, map_neg, neg_neg]
  have e1 : kb 3 C.g C.g u = kb 3 C.g C.g (C.Hu u) + kb 2 C.g C.g (kb 3 C.g C.g u) + kb 0 C.g C.g (kb 3 C.g C.g u) := by
    simp (disch := decide) only [Hu, map_sub, kb_comm (i := (3 : Fin 4))]; /-> ⊢ (kb 3 C.g C.g) u = (kb 3 C.g C.g) u - (kb 2 C.g C.g) ((kb 3 C.g C.g) u) - (kb 0 C.g C.g) ((kb 3 C.g C.g) u) + (kb 2 C.g C.g) ((kb 3 C.g C.g) u) + (kb 0 C.g C.g) ((kb 3 C.g C.g) u) -/ abel
  have e2 : ip (C.F2 (pp y C.gg) + pp k C.gg) u = ip (C.F2 (pp y C.gg) + pp k C.gg) (kb 3 C.g C.g u) := by
    simp (disch := decide) only [ip_kb, F2, map_add, kb_Fm, kb_Fe, kb_pp, kb_gg]
  have k2 : ip (pp k C.gg) (kb 3 C.g C.g (C.Hu u)) = 0 := by
    simpa only [ip_kb, kb_pp, kb_gg, ip_zero] using congrArg (ip (pp k C.gg)) (C.Hu_sy h.1).2
  have k3 : ip (pp k C.gg) (kb 0 C.g C.g (kb 3 C.g C.g u)) = 0 := by
    simpa only [ip_kb, kb_pp, kb_gg, ip_zero] using congrArg (ip (pp k C.gg)) (C.pauli h.1).1
  have k4 : ip (pp k C.gg) (kb 2 C.g C.g (kb 3 C.g C.g u)) = ip k (con C.gg u) := by simp [val_eq]
  have m : ∀ {c}, Ctr (2 : Fin 4) c → |ip (C.Fm c (pp y C.gg)) (kb 2 C.g C.g (kb 3 C.g C.g u))| ≤ C.dJ * ny * (nr u / 2) := fun hc => by
    --> c✝ : Cf 4 → Space;  hc : Ctr 2 c✝
    --> ⊢ |ip ((C.Fm c✝) (pp y C.gg)) ((kb 2 C.g C.g) ((kb 3 C.g C.g) u))| ≤ C.dJ * ny * (nr u / 2)
    rw [← pj_pj C.g1 2, ip_kb, val_eq]; /-> ⊢ |ip ((kb 2 C.g C.g) ((C.Fm c✝) (pp y C.gg))) (pp (con C.gg u) C.gg)| ≤ C.dJ * ny * (nr u / 2) -/ exact ip_le ((C.mean_nr hc y).trans (mul_le_mul_of_nonneg_left Y.ny d0)) (by simpa using n0)
  have me : ip (C.Fe (pp y C.gg)) (kb 2 C.g C.g (kb 3 C.g C.g u)) = 0 := by rw [ip_kb, mean_e, zero_ip]
  have x0 : ip (C.Fm (· 0) (pp y C.gg)) (kb 0 C.g C.g (kb 3 C.g C.g u)) = -C.Kf y (con C.gg u) := by rw [e0, ip_neg, Kf]
  have x1 : |ip (C.Fm (· 1) (pp y C.gg)) (kb 0 C.g C.g (kb 3 C.g C.g u))| ≤ 11.22 * z * nr u := by
    rw [ip_kb]; simp (disch := decide) only [kb_Fm, kb_pp]
    --> ⊢ |ip ((C.Fm fun x => x 1) (pp ((kb 0 C.g C.g) y) C.gg)) ((kb 3 C.g C.g) u)| ≤ 11.22 * z * nr u
    refine ip_le ((C.Fm_nr c1 _).trans ?_) (nr_pj C.g1 _ _)
    --> ⊢ 2.83 * tn 2 (pp ((kb 0 C.g C.g) y) C.gg) + 3.8 * nr (pp ((kb 0 C.g C.g) y) C.gg) ≤ 11.22 * z
    have := tn_pi C.g1 0 C.gg; simp only [kb_gg, nr_gg, mul_one] at this
    --> this : tn 0 C.gg = √(T1 C.g C.g)
    simp only [tn_pp, this, nr_pp, nr_gg]; /-> ⊢ 2.83 * (nr ((kb 0 C.g C.g) y) * √(T1 C.g C.g)) + 3.8 * (nr ((kb 0 C.g C.g) y) * 1) ≤ 11.22 * z -/ nlinarith only [C.gT, z0, nr_nonneg (kb 0 C.g C.g y)]
  have xe : |ip (C.Fe (pp y C.gg)) (kb 0 C.g C.g (kb 3 C.g C.g u))| ≤ z * (0.2 * nr u + 0.1 * tn 0 u) := by
    simp (disch := decide) only [ip_kb, kb_Fe, kb_pp, kb_gg]
    --> ⊢ |ip (C.Fe (pp ((kb 0 C.g C.g) y) C.gg)) u| ≤ z * (0.2 * nr u + 0.1 * tn 0 u)
    rw [← h.tn.2.1]; /-> ⊢ |ip (C.Fe (pp ((kb 0 C.g C.g) y) C.gg)) u| ≤ z * (0.2 * nr u + 0.1 * tn 2 u) -/ exact (hE _ _).trans (mul_le_mul_of_nonneg_right z0 (by linarith only [nr_nonneg u, tn_nonneg 2 u]))
  have kk := (Y.K _ q0).1.trans (mul_le_mul_of_nonneg_left n0 Y.p.2.2.1)
  --> kk : |C.Kf y (con C.gg u) - ip k (con C.gg u)| ≤ k1 * (nr u / 2)
  have m0 := m c0; have m1 := m c1
  --> m0 : |ip ((C.Fm fun x => x 0) (pp y C.gg)) ((kb 2 C.g C.g) ((kb 3 C.g C.g) u))| ≤ C.dJ * ny * (nr u / 2)
  --> m1 : |ip ((C.Fm fun x => x 1) (pp y C.gg)) ((kb 2 C.g C.g) ((kb 3 C.g C.g) u))| ≤ C.dJ * ny * (nr u / 2)
  rw [e2, congrArg (ip _) e1]; simp only [F2, ip_add, add_ip, k2, k3, k4, me, x0]
  rw [abs_le] at m0 m1 x1 xe kk ⊢; constructor <;> linarith only [m0.1, m0.2, m1.1, m1.2, x1.1, x1.2, xe.1, xe.2, kk.1, kk.2]
lemma pauli_part (Y : C.YF y sy k EB aB bB ny ty z nk zk k1 kq) (h : Sy u) (x : Wf 2) :
    |ip (C.Fm (· 1) (pp y x)) (kb 1 C.g C.g (kb 2 C.g C.g u))| ≤ (kq + k1 + C.dJ * ny) * (nr x * (nr u / 2)) := by
  have d0 := (abs_nonneg _).trans (C.hJ 0)
  --> d0 : 0 ≤ C.dJ
  have e0 : kb 1 C.g C.g (kb 2 C.g C.g u) = -p13 (pp (con C.gg u) C.gg) := by simp only [← val_eq, p13, pm_kb, sw_ev, h.1.2, map_neg, neg_neg]; /-> ⊢ (kb 1 C.g C.g) ((kb 2 C.g C.g) u) = (kb 2 C.g C.g) ((kb 1 C.g C.g) u) -/ exact kb_comm (by decide) ..
  haveI : (volume : Measure (Space × Space)).IsAddHaarMeasure := Measure.prod.instIsAddHaarMeasure _ _
  have cv : ∀ f : Wf 2, ∃ G : SM (Space × Space), (∀ p, G p = f ![p.1, p.2]) ∧ nr G = nr f := fun f => by
    --> f : Wf 2  ⊢ ∃ G, (∀ (p : Space × Space), G p = f ![p.1, p.2]) ∧ nr G = nr f
    obtain ⟨G, hG⟩ := cmp_ex f (fun p : Space × Space => ![p.1, p.2]) (by simp) (by simp) (finTwoArrowEquiv Space).symm.injective
    --> G : SM (Space × Space);  hG : ∀ (x : Space × Space), G x = f ![x.1, x.2]
    exact ⟨G, hG, by simp only [nr, ip, hG, ← int_two fun a b => f ![a, b] * f ![a, b], v2_eta]⟩
  obtain ⟨X, hX, nX⟩ := cv x; obtain ⟨U, hU, nU⟩ := cv (con C.gg u)
  --> X : SM (Space × Space);  hX : ∀ (p : Space × Space), X p = x ![p.1, p.2];  nX : nr X = nr x
  --> U : SM (Space × Space);  hU : ∀ (p : Space × Space), U p = (con C.gg u) ![p.1, p.2]
  --> nU : nr U = nr (con C.gg u)
  have nt : nr (kk X U) ≤ nr x * (nr u / 2) := (kk_nr _ _).trans (by rw [nX, nU]; /-> ⊢ nr x * nr (con C.gg u) ≤ nr x * (nr u / 2) -/ exact mul_le_mul_of_nonneg_left (C.u0_nr h.1) (nr_nonneg _))
  have e1 : ip (C.Fm (· 1) (pp y x)) (p13 (pp (con C.gg u) C.gg)) = C.Kf y (kk X U) := by
    rw [← ip_pm (Equiv.swap 0 1), Kf, ip, ip, int_cons (int_mul _ _), int_cons (int_mul _ _)]
    --> ⊢ ∫ (x_1 : Cf 3) (y_1 : Space), ((pm (Equiv.swap 0 1)) ((C.Fm fun x => x 1) (pp y x))) (Fin.snoc x_1 y_1) * ((pm (Equiv.swap 0 1)) (p13 (pp (con C.gg u) C.gg))) (Fin.snoc x_1 y_1) = ∫ (x : Cf 3) (y_1 : Space), ((C.Fm fun x => x 0) (pp y C.gg)) (Fin.snoc x y_1) * (p02 (pp (kk X U) C.gg)) (Fin.snoc x y_1)
    refine icongr fun r => ?_
    --> r : Cf 3
    --> ⊢ ∫ (y_1 : Space), … (Fin.snoc r y_1) * … (Fin.snoc r y_1) = ∫ (y_1 : Space), ((C.Fm fun x => x 0) (pp y C.gg)) (Fin.snoc r y_1) * (p02 (pp (kk X U) C.gg)) (Fin.snoc r y_1)
    have s : ∀ a : Space, (Fin.snoc r a : Cf 4) = ![r 0, r 1, r 2, a] := fun a => by funext i; /-> a : Space;  i : Fin (3 + 1)  ⊢ Fin.snoc r a i = ![r 0, r 1, r 2, a] i -/ fin_cases i <;> rfl
    simp only [s, p13, p02, pm_apply, C.Fm_apply c0, C.Fm_apply c1, pp_apply, Function.comp_apply, sw_ev, Matrix.cons_val]
    --> ⊢ ∫ (y_1 : Space), (vv (r 2 - r 0) - C.n (r 0)) * (y ![r 1, r 0] * x ![r 2, y_1]) * ((con C.gg u) ![r 1, y_1] * C.gg ![r 2, r 0]) = ∫ (y_1 : Space), (vv (r 2 - r 0) - C.n (r 0)) * (y ![r 0, r 1] * C.gg ![r 2, y_1]) * ((kk X U) ![r 2, r 1] * C.gg ![r 0, y_1])
    trans (vv (r 2 - r 0) - C.n (r 0)) * y ![r 0, r 1] * C.g (r 2) * C.g (r 0) * kk X U ![r 2, r 1]
    --> ⊢ … = (vv (r 2 - r 0) - C.n (r 0)) * y ![r 0, r 1] * C.g (r 2) * C.g (r 0) * (kk X U) ![r 2, r 1]
    · rw [kk_apply, ip, ← integral_const_mul]; /-> ⊢ … = ∫ (a : Space), … * ((sk X (![r 2, r 1] 0)) a * (sk U (![r 2, r 1] 1)) a) -/ exact icongr fun a => by simp only [sk_apply, hX, hU, Matrix.cons_val, Y.sw (r 1), show ∀ x, C.gg x = _ from ot_apply _ _]; /-> a : Space  ⊢ (vv (r 2 - r 0) - C.n (r 0)) * (y ![r 0, r 1] * x ![r 2, a]) * ((con C.gg u) ![r 1, a] * (C.g (r 2) * C.g (r 0))) = … * (x ![r 2, a] * (con C.gg u) ![r 1, a]) -/ ring
    --> ⊢ (vv (r 2 - r 0) - C.n (r 0)) * y ![r 0, r 1] * C.g (r 2) * C.g (r 0) * (kk X U) ![r 2, r 1] = …
    · refine (mul_one _).symm.trans ?_; rw [← C.g1, ip, ← integral_const_mul]; /-> ⊢ ∫ (a : Space), … * (C.g a * C.g a) = … -/ exact icongr fun a => by simp only [Matrix.cons_val, show ∀ x, C.gg x = _ from ot_apply _ _]; /-> a : Space  ⊢ … = (vv (r 2 - r 0) - C.n (r 0)) * (y ![r 0, r 1] * (C.g (r 2) * C.g a)) * ((kk X U) ![r 2, r 1] * (C.g (r 0) * C.g a)) -/ ring
  rw [e0, ip_neg, abs_neg, e1]; generalize kk X U = t at nt ⊢
  --> t : Wf 2;  nt : nr t ≤ nr x * (nr u / 2)  ⊢ |C.Kf y t| ≤ (kq + k1 + C.dJ * ny) * (nr x * (nr u / 2))
  obtain ⟨a, b⟩ := Y.K (t - kb 0 C.g C.g t) (by simp [pj_pj C.g1])
  --> a : |C.Kf y (t - (kb 0 C.g C.g) t) - ip k (t - (kb 0 C.g C.g) t)| ≤ k1 * nr (t - (kb 0 C.g C.g) t)
  --> b : |ip k (t - (kb 0 C.g C.g) t)| ≤ kq * nr (t - (kb 0 C.g C.g) t)
  have c : |C.Kf y (kb 0 C.g C.g t)| ≤ C.dJ * ny * (nr x * (nr u / 2)) := by
    rw [Kf, ← (kb_pp _ _ _ _).1, p02, pm_kb, Equiv.swap_apply_left, ip_kb]; /-> ⊢ |ip ((kb 2 C.g C.g) ((C.Fm fun x => x 0) (pp y C.gg))) ((pm (Equiv.swap 0 2)) (pp t C.gg))| ≤ C.dJ * ny * (nr x * (nr u / 2)) -/ exact ip_le ((C.mean_nr c0 y).trans (mul_le_mul_of_nonneg_left Y.ny d0)) (by simpa using nt)
  have d := mul_le_mul_of_nonneg_left ((nr_qj C.g1 0 t).trans nt) (add_nonneg Y.p.2.2.1 Y.p.2.2.2)
  --> d : (k1 + kq) * nr (t - (kb 0 C.g C.g) t) ≤ (k1 + kq) * (nr x * (nr u / 2))
  rw [show C.Kf y (t - kb 0 C.g C.g t) = C.Kf y t - C.Kf y (kb 0 C.g C.g t) by simp only [Kf, sub_pp, map_sub, ip_sub]] at a
  --> a : |C.Kf y t - C.Kf y ((kb 0 C.g C.g) t) - ip k (t - (kb 0 C.g C.g) t)| ≤ k1 * nr (t - (kb 0 C.g C.g) t)
  rw [abs_le] at a b c ⊢; constructor <;> linarith only [a.1, a.2, b.1, b.2, c.1, c.2, d]
def x2 (x : Wf 2) (al : ℝ) := x - al • C.gg - kb 1 C.g C.g (x - al • C.gg)
lemma resid (X : C.XF x sx EA al aA bA nx tx s) (Y : C.YF y sy k EB aB bB ny ty z nk zk k1 kq) (hE : ∀ t w, |ip (C.Fe (pp t C.gg)) w| ≤ nr t * (0.2 * nr w + 0.1 * tn 2 w)) (h : Sy u) :
    |HH (pp y x) u - (EA + EB + 2 * C.e0) * ip (pp y x) u - ip (pp sy x + pp y sx) u - al * (TT y (con C.gg u) + ip (ml (C.VB EB) y) (con C.gg u) - ip sy (con C.gg u) - 2 * ip k (con C.gg u))| ≤
    (ny * bA + nx * bB + 2 * al * (C.dJ * ny + k1 / 2 + 11.42 * z) + 53.3 * (ny * s + z * nx) + 2 * nk * s + 2 * zk * nx + (kq + k1 + C.dJ * ny) * nx) * nr u +
    (ny * aA + nx * aB + 0.2 * al * z + 39.62 * (ny * s + z * nx)) * tn 0 u + 2 * nk * nx * nr (C.Hu u) +
    2 * al * |ip (C.F2 (pp y C.gg)) (kb 3 C.g C.g (C.Hu u))| + 2 * |ip (C.F2 (pp y (C.x2 x al))) (pm fl (C.Hu u))| + 2 * |ip (C.Fm (· 1) (pp y (C.x2 x al))) (kb 1 C.g C.g (C.Hu u))| := by
  have sx' : Sw (x - al • C.gg) := X.sw.sub ((sw_ot _).smul al)
  have cb : ∀ {f a b c}, 0 ≤ a → 0 ≤ b → nr f ≤ c → a * tn 0 (con f u) + b * nr (con f u) ≤ a * (c * tn 0 u) + b * (c * nr u) := fun a b c => by
    --> f✝ : SM (Cf 2);  a : 0 ≤ a✝;  b : 0 ≤ b✝;  c : nr f✝ ≤ c✝
    --> ⊢ a✝ * tn 0 (con f✝ u) + b✝ * nr (con f✝ u) ≤ a✝ * (c✝ * tn 0 u) + b✝ * (c✝ * nr u)
    have := tn_nonneg 0 u; have := nr_nonneg u; /-> this✝ : 0 ≤ tn 0 u;  this : 0 ≤ nr u -/ grw [tn_con, nr_con, c]
  have a1 := (X.eq _ (h.con Y.sw)).trans (cb X.al0.2.1 X.al0.2.2 Y.ny)
  --> a1 : |TT x (con y u) + ip ((ml (VA EA)) x) (con y u) - ip sx (con y u)| ≤ aA * (ny * tn 0 u) + bA * (ny * nr u)
  have a2 := (Y.eq _ (h.con sx')).trans (cb Y.p.1 Y.p.2.1 X.nx)
  --> a2 : |TT y (con (x - al • C.gg) u) + ip ((ml (C.VB EB)) y) (con (x - al • C.gg) u) - ip sy (con (x - al • C.gg) u) - 2 * ip k (con (x - al • C.gg) u)| ≤ aB * (nx * tn 0 u) + bB * (nx * nr u)
  have a3 := mul_le_mul_of_nonneg_left ((abs_sub_abs_le_abs_sub _ _).trans (C.core_part Y hE h)) X.al0.1
  --> a3 : al * (|ip (C.F2 (pp y C.gg) + pp k C.gg) u| - |ip (C.F2 (pp y C.gg)) ((kb 3 C.g C.g) (C.Hu u))|) ≤ al * ((C.dJ * ny + k1 / 2 + 11.42 * z) * nr u + 0.1 * z * tn 0 u)
  have a4 := abs_le.1 (le_of_eq (show |al * ip (C.F2 (pp y C.gg) + pp k C.gg) u| = al * |ip (C.F2 (pp y C.gg) + pp k C.gg) u| by rw [abs_mul, abs_of_nonneg X.al0.1]))
  --> a4 : -(al * |ip (C.F2 (pp y C.gg) + pp k C.gg) u|) ≤ al * ip (C.F2 (pp y C.gg) + pp k C.gg) u ∧ al * ip (C.F2 (pp y C.gg) + pp k C.gg) u ≤ al * |ip (C.F2 (pp y C.gg) + pp k C.gg) u|
  have pl : ∀ {f g a b}, nr f ≤ a → nr g ≤ b → nr (pp f g) ≤ a * b := fun a b => by rw [nr_pp]; /-> f✝ g✝ : SM (Cf 2);  a : nr f✝ ≤ a✝;  b : nr g✝ ≤ b✝  ⊢ nr f✝ * nr g✝ ≤ a✝ * b✝ -/ exact mul_le_mul a b (nr_nonneg _) ((nr_nonneg _).trans a)
  have t2 := h.tn.2.1.le
  --> t2 : tn 2 u ≤ tn 0 u
  have n2 : nr (C.x2 x al) ≤ nx := (nr_qj C.g1 _ _).trans X.nx
  have s0 := C.Fm_cr c0 (pl Y.ny X.s) t2 le_rfl; have s1 := C.Fm_cr c1 (pl Y.ny X.s) t2 le_rfl; have s2 := C.Fe_cr (pl Y.ny X.s) t2 le_rfl
  --> s0 : |ip ((C.Fm fun x => x 0) (pp y ((kb 1 C.g C.g) (x - al • C.gg)))) u| ≤ ny * s * (2.83 * tn 0 u + 3.8 * nr u)
  --> s1 : |ip ((C.Fm fun x => x 1) (pp y ((kb 1 C.g C.g) (x - al • C.gg)))) u| ≤ ny * s * (2.83 * tn 0 u + 3.8 * nr u)
  --> s2 : |ip (C.Fe (pp y ((kb 1 C.g C.g) (x - al • C.gg)))) u| ≤ ny * s * (14.15 * tn 0 u + 19.05 * nr u)
  have s3 := ip_le (pl Y.nk X.s) (le_refl (nr u))
  --> s3 : |ip (pp k ((kb 1 C.g C.g) (x - al • C.gg))) u| ≤ nk * s * nr u
  have z0 := C.Fm_cr c0 (pl Y.z n2) t2 le_rfl; have z2 := C.Fe_cr (pl Y.z n2) t2 le_rfl
  --> z0 : |ip ((C.Fm fun x => x 0) (pp ((kb 1 C.g C.g) y) (C.x2 x al))) u| ≤ z * nx * (2.83 * tn 0 u + 3.8 * nr u)
  --> z2 : |ip (C.Fe (pp ((kb 1 C.g C.g) y) (C.x2 x al))) u| ≤ z * nx * (14.15 * tn 0 u + 19.05 * nr u)
  have z1 := C.Fm_cr c1 (pl ((Y.sw.kb C.g).trans_le Y.z) n2) ((tn_pj C.g1 (j := 1) (by decide) u).trans t2) (nr_pj C.g1 _ _)
  --> z1 : |ip ((C.Fm fun x => x 1) (pp ((kb 0 C.g C.g) y) (C.x2 x al))) ((kb 1 C.g C.g) u)| ≤ z * nx * (2.83 * tn 0 u + 3.8 * nr u)
  have z3 := ip_le (pl Y.zk n2) (le_refl (nr u))
  --> z3 : |ip (pp ((kb 1 C.g C.g) k) (C.x2 x al)) u| ≤ zk * nx * nr u
  have z4 := ip_le (pl Y.nk n2) (nr_pm fl (C.Hu u)).le
  --> z4 : |ip (pp k (C.x2 x al)) ((pm fl) (C.Hu u))| ≤ nk * nx * nr (C.Hu u)
  have z5 := (C.pauli_part Y h (C.x2 x al)).trans (mul_le_mul_of_nonneg_left (mul_le_mul_of_nonneg_right n2 (by linarith only [nr_nonneg u]))
    (add_nonneg (add_nonneg Y.p.2.2.2 Y.p.2.2.1) (mul_nonneg ((abs_nonneg _).trans (C.hJ 0)) ((nr_nonneg _).trans Y.ny))))
  --> z5 : |ip ((C.Fm fun x => x 1) (pp y (C.x2 x al))) ((kb 1 C.g C.g) ((kb 2 C.g C.g) u))| ≤ (kq + k1 + C.dJ * ny) * (nx * (nr u / 2))
  have q : kb 1 C.g C.g (C.x2 x al) = 0 := by rw [x2, map_sub, pj_pj C.g1, sub_self]
  have e1 : con x u = al • con C.gg u + con (x - al • C.gg) u := ip_ext fun t => by simp [ip_con]
  have e2 : x = al • C.gg + kb 1 C.g C.g (x - al • C.gg) + C.x2 x al := by rw [x2]; /-> ⊢ x = al • C.gg + (kb 1 C.g C.g) (x - al • C.gg) + (x - al • C.gg - (kb 1 C.g C.g) (x - al • C.gg)) -/ abel
  have e3 := congrArg (fun x => ip (C.F2 (pp y x) + pp k x) u) e2
  --> e3 : ip (C.F2 (pp y x) + pp k x) u = ip (C.F2 (pp y (al • C.gg + (kb 1 C.g C.g) (x - al • C.gg) + C.x2 x al)) + pp k (al • C.gg + (kb 1 C.g C.g) (x - al • C.gg) + C.x2 x al)) u
  have e4 := congrArg (ip (C.F2 (pp y (C.x2 x al)) + pp k (C.x2 x al))) (show u = pm fl (C.Hu u) + kb 3 C.g C.g u + kb 1 C.g C.g u by simp only [Hu, map_sub, pm_kb, sw_ev, h.2]; /-> ⊢ u = u - (kb 3 C.g C.g) u - (kb 1 C.g C.g) u + (kb 3 C.g C.g) u + (kb 1 C.g C.g) u -/ abel)
  --> e4 : ip (C.F2 (pp y (C.x2 x al)) + pp k (C.x2 x al)) u = ip (C.F2 (pp y (C.x2 x al)) + pp k (C.x2 x al)) ((pm fl) (C.Hu u) + (kb 3 C.g C.g) u + (kb 1 C.g C.g) u)
  have e5 : ip (C.Fm (· 1) (pp y (C.x2 x al))) (kb 1 C.g C.g u) = _ + _ + ip (C.Fm (· 1) (pp (kb 0 C.g C.g y) (C.x2 x al))) (kb 1 C.g C.g u) :=
    show _ = ip (C.Fm (· 1) (pp y (C.x2 x al))) (kb 1 C.g C.g (C.Hu u)) + ip (C.Fm (· 1) (pp y (C.x2 x al))) (kb 1 C.g C.g (kb 2 C.g C.g u)) + _ by
    rw [← (kb_pp _ _ _ _).1, ← C.kb_Fm (by decide) (by decide) (by decide), ← ip_kb, kb_comm (by decide : (0 : Fin 4) ≠ 1)]; simp only [Hu, map_sub, ip_sub]; /-> ⊢ … = ip … ((kb 1 C.g C.g) u) - … - ip ((C.Fm fun x => x 1) (pp y (C.x2 x al))) ((kb 1 C.g C.g) ((kb 0 C.g C.g) u)) + ip ((C.Fm fun x => x 1) (pp y (C.x2 x al))) ((kb 1 C.g C.g) ((kb 2 C.g C.g) u)) + ip ((C.Fm fun x => x 1) (pp y (C.x2 x al))) ((kb 1 C.g C.g) ((kb 0 C.g C.g) u)) -/ ring
  --> e5 : ip ((C.Fm fun x => x 1) (pp y (C.x2 x al))) ((kb 1 C.g C.g) u) = ip ((C.Fm fun x => x 1) (pp y (C.x2 x al))) ((kb 1 C.g C.g) (C.Hu u)) + ip ((C.Fm fun x => x 1) (pp y (C.x2 x al))) ((kb 1 C.g C.g) ((kb 2 C.g C.g) u)) + ip ((C.Fm fun x => x 1) (pp ((kb 0 C.g C.g) y) (C.x2 x al))) ((kb 1 C.g C.g) u)
  have e6 := congrArg (fun t => TT y t + ip (ml (C.VB EB) y) t - ip sy t - 2 * ip k t) e1
  --> e6 : TT y (con x u) + ip ((ml (C.VB EB)) y) (con x u) - ip sy (con x u) - 2 * ip k (con x u) = TT y (al • con C.gg u + con (x - al • C.gg) u) + ip ((ml (C.VB EB)) y) (al • con C.gg u + con (x - al • C.gg) u) - ip sy (al • con C.gg u + con (x - al • C.gg) u) - 2 * ip k (al • con C.gg u + con (x - al • C.gg) u)
  have b1 := abs_le.1 (le_refl |ip (C.F2 (pp y (C.x2 x al))) (pm fl (C.Hu u))|)
  --> b1 : -|ip (C.F2 (pp y (C.x2 x al))) ((pm fl) (C.Hu u))| ≤ ip (C.F2 (pp y (C.x2 x al))) ((pm fl) (C.Hu u)) ∧ ip (C.F2 (pp y (C.x2 x al))) ((pm fl) (C.Hu u)) ≤ |ip (C.F2 (pp y (C.x2 x al))) ((pm fl) (C.Hu u))|
  have b2 := abs_le.1 (le_refl |ip (C.Fm (· 1) (pp y (C.x2 x al))) (kb 1 C.g C.g (C.Hu u))|)
  --> b2 : -|ip ((C.Fm fun x => x 1) (pp y (C.x2 x al))) ((kb 1 C.g C.g) (C.Hu u))| ≤ ip ((C.Fm fun x => x 1) (pp y (C.x2 x al))) ((kb 1 C.g C.g) (C.Hu u)) ∧ ip ((C.Fm fun x => x 1) (pp y (C.x2 x al))) ((kb 1 C.g C.g) (C.Hu u)) ≤ |ip ((C.Fm fun x => x 1) (pp y (C.x2 x al))) ((kb 1 C.g C.g) (C.Hu u))|
  rw [C.split h X.sw Y.sw, add_ip, h.1.ip_xy y sx, ← ip_con sx]
  --> ⊢ |TT x (con y u) + ip ((ml (VA EA)) x) (con y u) + (TT y (con x u) + ip ((ml (C.VB EB)) y) (con x u)) + 2 * ip (C.F2 (pp y x)) u - (ip (pp sy x) u + ip sx (con y u)) - …| ≤ …
  generalize |ip (C.F2 (pp y (C.x2 x al))) (pm fl (C.Hu u))| = A1 at b1 ⊢
  --> A1 : ℝ
  --> b1 : -A1 ≤ ip (C.F2 (pp y (C.x2 x al))) ((pm fl) (C.Hu u)) ∧ ip (C.F2 (pp y (C.x2 x al))) ((pm fl) (C.Hu u)) ≤ A1
  --> ⊢ … ≤ … + 2 * A1 + …
  generalize |ip (C.F2 (pp y C.gg) + pp k C.gg) u| = A2 at a3 a4
  --> A2 : ℝ;  a3 : al * (A2 - …) ≤ …
  --> a4 : -(al * A2) ≤ al * ip (C.F2 (pp y C.gg) + pp k C.gg) u ∧ al * ip (C.F2 (pp y C.gg) + pp k C.gg) u ≤ al * A2
  generalize kb 1 C.g C.g (x - al • C.gg) = xs at e3 s0 s1 s2 s3
  --> xs : Wf 2
  --> e3 : ip (C.F2 (pp y x) + pp k x) u = ip (C.F2 (pp y (al • C.gg + xs + C.x2 x al)) + pp k (al • C.gg + xs + C.x2 x al)) u
  --> s0 : |ip ((C.Fm fun x => x 0) (pp y xs)) u| ≤ ny * s * (2.83 * tn 0 u + 3.8 * nr u)
  --> s1 : |ip ((C.Fm fun x => x 1) (pp y xs)) u| ≤ ny * s * (2.83 * tn 0 u + 3.8 * nr u)
  --> s2 : |ip (C.Fe (pp y xs)) u| ≤ ny * s * (14.15 * tn 0 u + 19.05 * nr u)
  --> s3 : |ip (pp k xs) u| ≤ nk * s * nr u
  simp only [TT, Fin.sum_univ_two, Ti_add, Ti_smul, ip_add, ip_smul, ip_con sy x, ip_con k x] at e6 a1 a2 ⊢
  --> a1 : |Ti 0 x (con y u) + Ti 1 x (con y u) + ip ((ml (VA EA)) x) (con y u) - ip sx (con y u)| ≤ …
  --> a2 : |Ti 0 y (con (x - al • C.gg) u) + Ti 1 y (con (x - al • C.gg) u) + … - ip sy (con (x - al • C.gg) u) - 2 * ip k (con (x - al • C.gg) u)| ≤ …
  --> ⊢ |Ti 0 x (con y u) + Ti 1 x (con y u) + ip ((ml (VA EA)) x) (con y u) + (Ti 0 y (con x u) + Ti 1 y (con x u) + ip ((ml (C.VB EB)) y) (con x u)) + 2 * ip (C.F2 (pp y x)) u - (ip (pp sy x) u + ip sx (con y u)) - al * (Ti 0 y (con C.gg u) + Ti 1 y (con C.gg u) + ip ((ml (C.VB EB)) y) (con C.gg u) - ip sy (con C.gg u) - 2 * ip k (con C.gg u))| ≤ …
  simp only [F2, pp_add, pp_smul, map_add, map_smul, add_ip, smul_ip] at e3 a3 a4 b1 ⊢
  --> a3 : al * (A2 - |ip ((C.Fm fun x => x 0) (pp y C.gg)) ((kb 3 C.g C.g) (C.Hu u)) + ip ((C.Fm fun x => x 1) (pp y C.gg)) ((kb 3 C.g C.g) (C.Hu u)) + ip (C.Fe (pp y C.gg)) ((kb 3 C.g C.g) (C.Hu u))|) ≤ …
  --> a4 : -(al * A2) ≤ al * (ip ((C.Fm fun x => x 0) (pp y C.gg)) u + ip ((C.Fm fun x => x 1) (pp y C.gg)) u + ip (C.Fe (pp y C.gg)) u + ip (pp k C.gg) u) ∧ al * (ip ((C.Fm fun x => x 0) (pp y C.gg)) u + ip ((C.Fm fun x => x 1) (pp y C.gg)) u + ip (C.Fe (pp y C.gg)) u + ip (pp k C.gg) u) ≤ al * A2
  --> b1 : -A1 ≤ ip ((C.Fm fun x => x 0) (pp y (C.x2 x al))) ((pm fl) (C.Hu u)) + ip ((C.Fm fun x => x 1) (pp y (C.x2 x al))) ((pm fl) (C.Hu u)) + ip (C.Fe (pp y (C.x2 x al))) ((pm fl) (C.Hu u)) ∧ ip ((C.Fm fun x => x 0) (pp y (C.x2 x al))) ((pm fl) (C.Hu u)) + ip ((C.Fm fun x => x 1) (pp y (C.x2 x al))) ((pm fl) (C.Hu u)) + ip (C.Fe (pp y (C.x2 x al))) ((pm fl) (C.Hu u)) ≤ A1
  --> ⊢ |… + 2 * (ip ((C.Fm fun x => x 0) (pp y x)) u + ip ((C.Fm fun x => x 1) (pp y x)) u + ip (C.Fe (pp y x)) u) - (ip (pp sy x) u + ip sx (con y u)) - …| ≤ … + 2 * al * |ip ((C.Fm fun x => x 0) (pp y C.gg)) ((kb 3 C.g C.g) (C.Hu u)) + ip ((C.Fm fun x => x 1) (pp y C.gg)) ((kb 3 C.g C.g) (C.Hu u)) + ip (C.Fe (pp y C.gg)) ((kb 3 C.g C.g) (C.Hu u))| + 2 * A1 + …
  simp only [F2, ip_add, add_ip] at e4
  generalize ip (C.Fm (· 1) (pp y (C.x2 x al))) (kb 1 C.g C.g u) = A3 at e4 e5
  --> A3 : ℝ
  --> e5 : A3 = ip ((C.Fm fun x => x 1) (pp y (C.x2 x al))) ((kb 1 C.g C.g) (C.Hu u)) + ip ((C.Fm fun x => x 1) (pp y (C.x2 x al))) ((kb 1 C.g C.g) ((kb 2 C.g C.g) u)) + ip ((C.Fm fun x => x 1) (pp ((kb 0 C.g C.g) y) (C.x2 x al))) ((kb 1 C.g C.g) u)
  simp (disch := decide) only [ip_kb, kb_Fm, kb_Fe, kb_pp, q, pp_zero, map_zero, zero_ip] at e4
  rw [abs_le] at a1 a2 s0 s1 s2 s3 z0 z1 z2 z3 z4 z5 ⊢
  --> z0 : -(z * nx * (2.83 * tn 0 u + 3.8 * nr u)) ≤ … ∧ ip ((C.Fm fun x => x 0) (pp ((kb 1 C.g C.g) y) (C.x2 x al))) u ≤ …
  --> z2 : -(z * nx * (14.15 * tn 0 u + 19.05 * nr u)) ≤ … ∧ ip (C.Fe (pp ((kb 1 C.g C.g) y) (C.x2 x al))) u ≤ …
  --> z1 : -(z * nx * (2.83 * tn 0 u + 3.8 * nr u)) ≤ … ∧ ip ((C.Fm fun x => x 1) (pp ((kb 0 C.g C.g) y) (C.x2 x al))) ((kb 1 C.g C.g) u) ≤ …
  --> z3 : -(zk * nx * nr u) ≤ … ∧ ip (pp ((kb 1 C.g C.g) k) (C.x2 x al)) u ≤ zk * nx * nr u
  --> z4 : -(nk * nx * nr (C.Hu u)) ≤ … ∧ ip (pp k (C.x2 x al)) ((pm fl) (C.Hu u)) ≤ nk * nx * nr (C.Hu u)
  --> z5 : -((kq + k1 + C.dJ * ny) * (nx * (nr u / 2))) ≤ … ∧ ip ((C.Fm fun x => x 1) (pp y (C.x2 x al))) ((kb 1 C.g C.g) ((kb 2 C.g C.g) u)) ≤ …
  --> s0 : -(ny * s * (2.83 * tn 0 u + 3.8 * nr u)) ≤ … ∧ ip ((C.Fm fun x => x 0) (pp y xs)) u ≤ …
  --> s1 : -(ny * s * (2.83 * tn 0 u + 3.8 * nr u)) ≤ … ∧ ip ((C.Fm fun x => x 1) (pp y xs)) u ≤ …
  --> s2 : -(ny * s * (14.15 * tn 0 u + 19.05 * nr u)) ≤ ip (C.Fe (pp y xs)) u ∧ ip (C.Fe (pp y xs)) u ≤ …
  --> s3 : -(nk * s * nr u) ≤ ip (pp k xs) u ∧ ip (pp k xs) u ≤ nk * s * nr u
  --> a1 : -(aA * (ny * tn 0 u) + bA * (ny * nr u)) ≤ … ∧ Ti 0 x (con y u) + Ti 1 x (con y u) + ip ((ml (VA EA)) x) (con y u) - ip sx (con y u) ≤ …
  --> a2 : -(aB * (nx * tn 0 u) + bB * (nx * nr u)) ≤ … ∧ Ti 0 y (con (x - al • C.gg) u) + Ti 1 y (con (x - al • C.gg) u) + ip ((ml (C.VB EB)) y) (con (x - al • C.gg) u) - ip sy (con (x - al • C.gg) u) - 2 * ip k (con (x - al • C.gg) u) ≤ …
  --> ⊢ (long)
  constructor
  · linarith only [a1.1, a2.1, a3, a4.1, s0.1, s1.1, s2.1, s3.1, z0.1, z1.1, z2.1, z3.1, z4.1, z5.1, b1.1, b2.1, e3, e4, e5, e6]
  · linarith only [a1.2, a2.2, a3, a4.2, s0.2, s1.2, s2.2, s3.2, z0.2, z1.2, z2.2, z3.2, z4.2, z5.2, b1.2, b2.2, e3, e4, e5, e6]
end Cx
section Lists
open Numerics
def dt (x y : Space) : ℝ := x 0 * y 0 + x 1 * y 1 + x 2 * y 2
lemma dt_self (x : Space) : ‖x‖ ^ 2 = dt x x := by rw [nsq, dt]; ring
def ge (t : ℕ → ℝ) (x y z : Space) : ℝ := -(t 1 * dt x x + t 2 * dt y y + t 3 * dt z z + 2 * (t 4 * dt x y + t 5 * dt x z + t 6 * dt y z)) + 2 * (t 7 * x 2 + t 8 * y 2 + t 9 * z 2)
def gf (t : ℕ → ℝ) (x y z : Space) : ℝ := t 0 * exp (ge t x y z)
lemma gstepk {a : ℝ} (ha : 0 < a) (b z : Space) (c C : ℝ) {k} (hk : k ≤ 2) {E : Space → ℝ} (h : ∀ y, E y = -a * dt y y + 2 * dt b y + (C - dt b b / a)) :
    HasI (fun y => ‖y - z‖ ^ k * (c * exp (E y))) (c * gi a * exp C * Er k a (‖a⁻¹ • b - z‖ ^ 2)) := by
  refine (HasI.mul ⟨ga_mint ha (a⁻¹ • b) z k, ga_mom ha _ _ hk⟩ (c * exp C)).congr (fun y => ?_) (by ring)
  --> y : Space
  --> ⊢ c * rexp C * (‖y - z‖ ^ k * rexp (-a * ‖y - a⁻¹ • b‖ ^ 2)) = ‖y - z‖ ^ k * (c * rexp (E y))
  rw [show E y = C + -a * ‖y - a⁻¹ • b‖ ^ 2 by simp only [h, dt, nsq, PiLp.sub_apply, PiLp.smul_apply, smul_eq_mul]; field_simp; ring, exp_add]; /-> ⊢ … = ‖y - z‖ ^ k * (c * (rexp C * rexp (-a * ‖y - a⁻¹ • b‖ ^ 2))) -/ ring
lemma gstep {a : ℝ} (ha : 0 < a) (b : Space) (c C : ℝ) {E : Space → ℝ} (h : ∀ y, E y = -a * dt y y + 2 * dt b y + (C - dt b b / a)) : HasI (fun y => c * exp (E y)) (c * gi a * exp C) := by
  simpa [Er] using gstepk ha b 0 c C (Nat.zero_le 2) h
macro "gsimp" : tactic => `(tactic| simp only [ge, dt, opInt, opHeat, opShear, pick, s01, s12, Nat.reduceEqDiff, if_true, if_false, one_ne_zero, zero_ne_one, PiLp.add_apply, PiLp.sub_apply, PiLp.smul_apply, PiLp.zero_apply, smul_eq_mul, pt0, pt1, pt2])
lemma hasI_snoc {n : ℕ} {F : Cf (n + 1) → ℝ} {G : Cf n → ℝ} {r} (c : Continuous F) (p : ∀ x, 0 ≤ F x) (h : ∀ x, HasI (fun y => F (Fin.snoc x y)) (G x)) (g : HasI G r) : HasI F r := by
  have mp := (volume_preserving_piFinSuccAbove (fun _ : Fin (n + 1) => Space) (Fin.last n)).symm
  --> mp : MeasurePreserving (⇑(MeasurableEquiv.piFinSuccAbove (fun x => Space) (Fin.last n)).symm) volume volume
  have i : Integrable F := by
    refine (mp.integrable_comp_emb (MeasurableEquiv.measurableEmbedding _)).1 ((integrable_prod_iff' (c.measurable.comp mp.measurable).aestronglyMeasurable).2 ?_)
    --> ⊢ (∀ᵐ (y : Fin n → Space), Integrable (fun x => (F ∘ ⇑(MeasurableEquiv.piFinSuccAbove (fun x => Space) (Fin.last n)).symm) (x, y)) volume) ∧ Integrable (fun y => ∫ (x : Space), ‖(F ∘ ⇑(MeasurableEquiv.piFinSuccAbove (fun x => Space) (Fin.last n)).symm) (x, y)‖) volume
    have e : ∀ y x, (MeasurableEquiv.piFinSuccAbove (fun _ : Fin (n + 1) => Space) (Fin.last n)).symm (y, x) = Fin.snoc x y := fun y x => by simp [MeasurableEquiv.piFinSuccAbove, Fin.snocEquiv]
    --> e : ∀ (y : Space) (x : Fin n → Space), (MeasurableEquiv.piFinSuccAbove (fun x => Space) (Fin.last n)).symm (y, x) = Fin.snoc x y
    simp only [Function.comp_apply, e, Real.norm_of_nonneg (p _), (h _).2]
    --> ⊢ (∀ᵐ (y : Fin n → Space), Integrable (fun x => F (Fin.snoc y x)) volume) ∧ Integrable (fun y => G y) volume
    exact ⟨.of_forall fun x => (h x).1, g.1⟩
  exact ⟨i, by rw [int_cons i, ← g.2]; /-> ⊢ ∫ (x : Cf n) (y : Space), F (Fin.snoc x y) = ∫ (x : Cf n), G x -/ exact icongr fun x => (h x).2⟩
lemma gq2 {a b k d e : ℝ} (hb : 0 < b) (ha : 0 < a - k * (k / b)) (z : ℝ) {j} (hj : j ≤ 2) :
    HasI (fun x : Cf 2 => ‖x 0 - z • ek 2‖ ^ j * exp (-(a * dt (x 0) (x 0) + b * dt (x 1) (x 1) + 2 * k * dt (x 0) (x 1)) + 2 * (d * x 0 2 + e * x 1 2))) (gi 1 ^ 2 * R2 j z a b k d e) := by
  have h := gstepk ha (pt 0 0 (d - e * (k / b))) (z • ek 2) (gi b) (e * e / b + (d - e * (k / b)) * (d - e * (k / b)) / (a - k * (k / b))) hj
    (E := fun x => -(a - k * (k / b)) * dt x x + 2 * (d - e * (k / b)) * x 2 + e * e / b) fun y => by gsimp; /-> y : Space  ⊢ (long) -/ ring
  --> h : HasI (fun y => ‖y - z • ek 2‖ ^ j * (gi b * rexp (-(a - k * (k / b)) * dt y y + 2 * (d - e * (k / b)) * y.ofLp 2 + e * e / b))) (gi b * gi (a - k * (k / b)) * rexp (e * e / b + (d - e * (k / b)) * (d - e * (k / b)) / (a - k * (k / b))) * Er j (a - k * (k / b)) (‖(a - k * (k / b))⁻¹ • pt 0 0 (d - e * (k / b)) - z • ek 2‖ ^ 2))
  have mp := volume_preserving_funUnique (Fin 1) Space
  --> mp : MeasurePreserving (⇑(MeasurableEquiv.funUnique (Fin 1) Space)) volume volume
  refine (hasI_snoc (by unfold dt; fun_prop) (fun x => by positivity) (fun x => ?_) ⟨(mp.integrable_comp_emb (MeasurableEquiv.measurableEmbedding _)).2 h.1, (mp.integral_comp' _).trans h.2⟩).congr (fun _ => rfl) ?_
  --> x : Fin 1 → Space  ⊢ (long)
  · refine (gstep hb (pt 0 0 e - k • x 0) (‖x 0 - z • ek 2‖ ^ j) (-(a - k * (k / b)) * dt (x 0) (x 0) + 2 * (d - e * (k / b)) * x 0 2 + e * e / b)
      (E := fun y => -(a * dt (x 0) (x 0) + b * dt y y + 2 * k * dt (x 0) y) + 2 * (d * x 0 2 + e * y 2)) fun y => by gsimp; ring).congr (fun _ => rfl) (mul_assoc ..)
  --> ⊢ gi b * gi (a - k * (k / b)) * rexp (e * e / b + (d - e * (k / b)) * (d - e * (k / b)) / (a - k * (k / b))) * Er j (a - k * (k / b)) (‖(a - k * (k / b))⁻¹ • pt 0 0 (d - e * (k / b)) - z • ek 2‖ ^ 2) = gi 1 ^ 2 * R2 j z a b k d e
  simp only [R2, I2]; generalize a - k * (k / b) = A at *
  --> A : ℝ;  ha : 0 < A
  --> h : HasI (fun y => ‖y - z • ek 2‖ ^ j * (gi b * rexp (-A * dt y y + 2 * (d - e * (k / b)) * y.ofLp 2 + e * e / b))) (gi b * gi A * rexp (e * e / b + … / A) * Er j A (‖A⁻¹ • pt 0 0 (d - e * (k / b)) - z • ek 2‖ ^ 2))
  --> ⊢ gi b * gi A * rexp (e * e / b + … / A) * Er j A (‖A⁻¹ • pt 0 0 (d - e * (k / b)) - z • ek 2‖ ^ 2) = gi 1 ^ 2 * (rexp (e * e / b + (d - e * (k / b)) * (d - e * (k / b)) / A) / (A * b * √(A * b)) * Er j A (((d - e * (k / b)) / A - z) ^ 2))
  rw [← mul_assoc (gi 1 ^ 2)]; congr 1
  --> ⊢ … = gi 1 ^ 2 * (… / (A * b * √(A * b)))
  · rw [gi_eq ha, gi_eq hb, sqrt_mul ha.le]; /-> ⊢ gi 1 / (b * √b) * (gi 1 / (A * √A)) * … = gi 1 ^ 2 * (… / (A * b * (√A * √b))) -/ ring
  --> ⊢ Er j A (‖A⁻¹ • pt 0 0 (d - e * (k / b)) - z • ek 2‖ ^ 2) = Er j A (((d - e * (k / b)) / A - z) ^ 2)
  · simp [nsq, ek, div_eq_inv_mul]
structure GX where
  n : ℕ
  t : ℕ → ℕ → ℝ
  ok : Prop
namespace GX
def f (L : GX) (x y z : Space) : ℝ := ∑ i ∈ range L.n, gf (L.t i) x y z
def base (n : ℕ) (d : ℕ → ℕ → ℝ) : GX := ⟨n, fun i k => if k = 0 then d i 10 * exp (d i 0) else d i k, True⟩
def gex (a : ℝ) : GX := ⟨1, fun i k => if k = 0 then 1 else if k = 1 then a else 0, True⟩
def add (A B : GX) : GX := ⟨A.n + B.n, fun i k => if i < A.n then A.t i k else B.t (i - A.n) k, A.ok ∧ B.ok⟩
def acc (A B : GX) : GX := ⟨A.n, fun i k => if k = 0 then A.t i 0 + B.t i 0 else A.t i k, A.ok ∧ B.ok ∧ (A.n = B.n ∧ ∀ i < A.n, ∀ k < 9, A.t i (k + 1) = B.t i (k + 1))⟩
def sc (c : ℝ) (A : GX) : GX := ⟨A.n, fun i k => if k = 0 then c * A.t i 0 else A.t i k, A.ok⟩
def mul (A B : GX) : GX := ⟨A.n * B.n, fun i k => if k = 0 then A.t (i / B.n) 0 * B.t (i % B.n) 0 else A.t (i / B.n) k + B.t (i % B.n) k, A.ok ∧ B.ok⟩
def p01 (A : GX) : GX := ⟨A.n, fun i k => A.t i (s01 k), A.ok⟩
def p12 (A : GX) : GX := ⟨A.n, fun i k => A.t i (s12 k), A.ok⟩
def ap (o : ℕ → ℝ → ℝ → ℝ → ℝ → ℝ → ℝ → ℝ → ℝ → ℝ → ℝ → ℝ) (t : ℕ → ℝ) (k : ℕ) := o k (t 0) (t 1) (t 2) (t 3) (t 4) (t 5) (t 6) (t 7) (t 8) (t 9)
def int (A : GX) : GX := ⟨A.n, fun i k => ap opInt (A.t i) k, A.ok ∧ ∀ i < A.n, 0 < A.t i 3⟩
def heat (s : ℝ) (A : GX) : GX := ⟨A.n, fun i k => ap (opHeat s) (A.t i) k, A.ok ∧ ∀ i < A.n, 0 < A.t i 1⟩
def shear (A : GX) : GX := ⟨A.n, fun i k => ap opShear (A.t i) k, A.ok⟩
variable (A B : GX) (x y z : Space)
@[simp] lemma gex_f (a) : (gex a).f x y z = exp (-a * ‖x‖ ^ 2) := by simp [f, gex, gf, ge, dt_self]
@[simp] lemma add_f : (A.add B).f x y z = A.f x y z + B.f x y z := by
  simp only [f, add]; rw [sum_range_add]; congr 1
  --> ⊢ ∑ x_1 ∈ range A.n, gf (fun k => if x_1 < A.n then A.t x_1 k else B.t (x_1 - A.n) k) x y z = ∑ i ∈ range A.n, gf (A.t i) x y z
  · exact sum_congr rfl fun i hi => by simp only [mem_range.1 hi, if_true]
  --> ⊢ ∑ x_1 ∈ range B.n, gf (fun k => if A.n + x_1 < A.n then A.t (A.n + x_1) k else B.t (A.n + x_1 - A.n) k) x y z = ∑ i ∈ range B.n, gf (B.t i) x y z
  · simp
lemma acc_f {A B : GX} (h : (A.acc B).ok) (x y z) : (A.acc B).f x y z = A.f x y z + B.f x y z := by
  simp only [f, acc, ← h.2.2.1, ← sum_add_distrib]
  --> ⊢ ∑ x_1 ∈ range A.n, gf (fun k => if k = 0 then A.t x_1 0 + B.t x_1 0 else A.t x_1 k) x y z = ∑ x_1 ∈ range A.n, (gf (A.t x_1) x y z + gf (B.t x_1) x y z)
  refine sum_congr rfl fun i hi => ?_
  --> i : ℕ;  hi : i ∈ range A.n
  --> ⊢ gf (fun k => if k = 0 then A.t i 0 + B.t i 0 else A.t i k) x y z = gf (A.t i) x y z + gf (B.t i) x y z
  have := h.2.2.2 i (mem_range.1 hi)
  --> this : ∀ k < 9, A.t i (k + 1) = B.t i (k + 1)
  simp [gf, ge, add_mul, this 0, this 1, this 2, this 3, this 4, this 5, this 6, this 7, this 8]
@[simp] lemma sc_f (c) : (A.sc c).f x y z = c * A.f x y z := by simp [f, sc, gf, ge, mul_sum, mul_assoc]
@[simp] lemma mul_f : (A.mul B).f x y z = A.f x y z * B.f x y z := by
  rw [f, f, f, sum_mul_sum, ← sum_flat]; refine sum_congr rfl fun i _ => ?_
  --> i : ℕ;  x✝ : i ∈ range (A.n * B.n)
  --> ⊢ gf ((A.mul B).t i) x y z = gf (A.t (i / B.n)) x y z * gf (B.t (i % B.n)) x y z
  simp only [gf, mul, if_true]; rw [mul_mul_mul_comm, ← exp_add]; congr 2; gsimp; ring
@[simp] lemma p01_f : A.p01.f x y z = A.f y x z := sum_congr rfl fun i _ => congrArg (A.t i 0 * exp ·) (by simp only [p01]; gsimp; ring)
@[simp] lemma p12_f : A.p12.f x y z = A.f x z y := sum_congr rfl fun i _ => congrArg (A.t i 0 * exp ·) (by simp only [p12]; gsimp; ring)
@[simp] lemma shear_f : A.shear.f x y z = A.f (x + y) y z := sum_congr rfl fun i _ => congrArg (A.t i 0 * exp ·) (by simp only [shear, ge, ap]; gsimp; ring)
lemma int_f {A : GX} (h : A.int.ok) (x y z) : HasI (fun w => A.f x y w) (A.int.f x y z) := HasI.sum _ fun i hi =>
  gstep (h.2 i (mem_range.1 hi)) (pt 0 0 (A.t i 9) - A.t i 5 • x - A.t i 6 • y) (A.t i 0) (A.t i 9 * A.t i 9 / A.t i 3 + ge (A.int.t i) x y z) (E := ge (A.t i) x y)
    (fun w => by simp only [int, ge, ap]; gsimp; ring) |>.congr (fun _ => rfl) (by rw [exp_add, ← mul_assoc]; /-> ⊢ A.t i 0 * gi (A.t i 3) * rexp (A.t i 9 * A.t i 9 / A.t i 3) * rexp (ge (A.int.t i) x y z) = gf (A.int.t i) x y z -/ rfl)
lemma heat_f {A : GX} {s} (hs : 0 < s) (h : (A.heat s).ok) (x y z) : (A.heat s).f x y z = ∫ w, hk s (x - w) * A.f w y z := by
  simp only [f, mul_sum]; refine (HasI.sum _ fun i hi => ?_).2.symm
  --> i : ℕ;  hi : i ∈ range (heat s A).n
  --> ⊢ HasI (fun w => hk s (x - w) * gf (A.t i) w y z) (gf ((heat s A).t i) x y z)
  have p : 0 < A.t i 1 + 1 / (2 * s) := add_pos (h.2 i (mem_range.1 hi)) (by positivity)
  refine (gstep p (pt 0 0 (A.t i 7) + (1 / (2 * s)) • x - A.t i 4 • y - A.t i 5 • z) (A.t i 0 / gi (1 / (2 * s))) (A.t i 7 * A.t i 7 / (A.t i 1 + 1 / (2 * s)) + ge ((A.heat s).t i) x y z)
    (E := fun w => -(1 / (2 * s)) * ‖x - w‖ ^ 2 + ge (A.t i) w y z) fun w => ?_).congr (fun w => by simp only [hk, gf, exp_add]; ring) ?_
  --> w : Space
  --> ⊢ -(1 / (2 * s)) * ‖x - w‖ ^ 2 + ge (A.t i) w y z = -(A.t i 1 + 1 / (2 * s)) * dt w w + 2 * dt (pt 0 0 (A.t i 7) + (1 / (2 * s)) • x - A.t i 4 • y - A.t i 5 • z) w + (A.t i 7 * A.t i 7 / (A.t i 1 + 1 / (2 * s)) + ge ((heat s A).t i) x y z - dt (pt 0 0 (A.t i 7) + (1 / (2 * s)) • x - A.t i 4 • y - A.t i 5 • z) (pt 0 0 (A.t i 7) + (1 / (2 * s)) • x - A.t i 4 • y - A.t i 5 • z) / (A.t i 1 + 1 / (2 * s)))
  · simp only [heat, ge, ap, nsq]; gsimp; generalize 1 / (2 * s) = k at *
    --> k : ℝ;  p : 0 < A.t i 1 + k  ⊢ (long)
    obtain ⟨W, e⟩ : ∃ W, A.t i 1 = W - k := ⟨_, (add_sub_cancel_right _ k).symm⟩
    rw [e, sub_add_cancel] at p ⊢; field_simp; /-> p : 0 < W  ⊢ (long) -/ ring
  --> ⊢ A.t i 0 / gi (1 / (2 * s)) * gi (A.t i 1 + 1 / (2 * s)) * rexp (A.t i 7 * A.t i 7 / (A.t i 1 + 1 / (2 * s)) + ge ((heat s A).t i) x y z) = gf ((heat s A).t i) x y z
  · rw [exp_add, ← mul_assoc, gf]; congr 1; simp only [heat, ap]; gsimp; simp only [gI_eq]; /-> ⊢ … * rexp (A.t i 7 * A.t i 7 / (A.t i 1 + 1 / (2 * s))) = A.t i 0 * gi (A.t i 1 + 1 / (2 * s)) / gi (1 / (2 * s)) * rexp (A.t i 7 * A.t i 7 / (A.t i 1 + 1 / (2 * s))) -/ ring
def V1 : Prop := ∀ i < A.n, A.t i 2 = 0 ∧ A.t i 3 = 0 ∧ A.t i 4 = 0 ∧ A.t i 5 = 0 ∧ A.t i 6 = 0 ∧ A.t i 8 = 0 ∧ A.t i 9 = 0 ∧ 0 < A.t i 1
def V2 : Prop := ∀ i < A.n, A.t i 3 = 0 ∧ A.t i 5 = 0 ∧ A.t i 6 = 0 ∧ A.t i 9 = 0 ∧ 0 < A.t i 2 ∧ 0 < A.t i 1 - A.t i 4 * (A.t i 4 / A.t i 2)
def V3 : Prop := (∀ i < A.n, 0 < A.t i 3) ∧ A.int.V2
def S1 : Orb := mkS fun x => A.f x 0 0
def S2 : Wf 2 := mkS fun x => A.f (x 0) (x 1) 0
def S3 : Wf 3 := mkS fun x => A.f (x 0) (x 1) (x 2)
variable {A B}
lemma ex_sum {X : Type} [NormedAddCommGroup X] [NormedSpace ℝ X] {n} {c : ℕ → ℝ} {F : ℕ → X → ℝ} (h : ∀ i < n, ∃ G : SM X, ∀ x, G x = F i x) : ∃ G : SM X, ∀ x, G x = ∑ i ∈ range n, c i * F i x := by
  choose! G h using h
  --> G : ℕ → SM X;  h : ∀ i < n, ∀ (x : X), (G i) x = F i x
  exact ⟨∑ i ∈ range n, c i • G i, fun x => by rw [SchwartzMap.sum_apply]; /-> x : X  ⊢ ∑ i ∈ range n, (c i • G i) x = ∑ i ∈ range n, c i * F i x -/ exact sum_congr rfl fun i hi => by simp [h i (mem_range.1 hi)]⟩
lemma ex1 {a : ℝ} (ha : 0 < a) (d C : ℝ) : ∃ G : Orb, ∀ x, G x = exp (-a * dt x x + 2 * d * x 2 + C) :=
  ⟨exp (d * d / a + C) • ga a (pt 0 0 (d / a)), fun x => by rw [SchwartzMap.smul_apply, ga_apply ha, smul_eq_mul, ← exp_add, nsq]; congr 1; gsimp; field_simp; /-> ⊢ d ^ 2 + a * C + -(a ^ 2 * ((x.ofLp 0 - 0) ^ 2 + (x.ofLp 1 - 0) ^ 2) + (a * x.ofLp 2 - d) ^ 2) = a * (-(a * (x.ofLp 0 ^ 2 + x.ofLp 1 ^ 2 + x.ofLp 2 ^ 2)) + d * x.ofLp 2 * 2 + C) -/ ring⟩
lemma exS {n} (G : Wf n) (g : Orb) (c : Fin n → ℝ) : ∃ H : Wf (n + 1), ∀ x, H x = G (fun i => x i.castSucc) * g (x (Fin.last n) + ∑ i, c i • x i.castSucc) := by
  simpa only [ten_apply] using cmp_ex (ten G g) (fun x : Cf (n + 1) => (fun i => x i.castSucc, x (Fin.last n) + ∑ i, c i • x i.castSucc))
    (fun x y => Prod.ext rfl (by simp [sum_add_distrib]; abel)) (fun r x => Prod.ext rfl (by simp [smul_sum, smul_comm r])) fun x y h => by
      --> x y : Cf (n + 1)
      --> h : (fun x => (fun i => x i.castSucc, x (Fin.last n) + ∑ i, c i • x i.castSucc)) x = (fun x => (fun i => x i.castSucc, x (Fin.last n) + ∑ i, c i • x i.castSucc)) y
      --> ⊢ x = y
      simp only [Prod.mk.injEq, funext_iff] at h
      --> h : (∀ (x_1 : Fin n), x x_1.castSucc = y x_1.castSucc) ∧ … = y (Fin.last n) + ∑ i, c i • y i.castSucc
      funext i; induction i using Fin.lastCases with
      --> ⊢ x (Fin.last n) = y (Fin.last n)
      | last => simpa [h.1] using h.2
      --> i : Fin n  ⊢ x i.castSucc = y i.castSucc
      | cast i => exact h.1 i
lemma ex2 (h : A.V2) {i} (hi : i < A.n) : ∃ G : Wf 2, ∀ x, G x = exp (ge (A.t i) (x 0) (x 1) 0) := by
  obtain ⟨-, -, -, -, b, a⟩ := h i hi; generalize A.t i = t at *
  --> t : ℕ → ℝ;  b : 0 < t 2;  a : 0 < t 1 - t 4 * (t 4 / t 2)
  --> ⊢ ∃ G, ∀ (x : Cf 2), G x = rexp (ge t (x 0) (x 1) 0)
  obtain ⟨g, hg⟩ := ex1 b (t 8) 0; obtain ⟨k, hk⟩ := ex1 a (t 7 - t 8 * (t 4 / t 2)) 0
  --> g : Orb;  hg : ∀ (x : Space), g x = rexp (-t 2 * dt x x + 2 * t 8 * x.ofLp 2 + 0);  k : Orb
  --> hk : ∀ (x : Space), k x = rexp (-(t 1 - t 4 * (t 4 / t 2)) * dt x x + 2 * (t 7 - t 8 * (t 4 / t 2)) * x.ofLp 2 + 0)
  obtain ⟨K, hK⟩ := cmp_ex k (fun x : Cf 1 => x 0) (fun _ _ => rfl) (fun _ _ => rfl) (Equiv.funUnique (Fin 1) Space).injective
  --> K : SM (Cf 1);  hK : ∀ (x : Cf 1), K x = k (x 0)
  obtain ⟨H, h⟩ := exS K g fun _ => t 4 / t 2
  --> H : Wf (1 + 1)
  --> h : ∀ (x : Cf (1 + 1)), H x = (K fun i => x i.castSucc) * g (x (Fin.last 1) + ∑ i, (t 4 / t 2) • x i.castSucc)
  refine ⟨H, fun x => ?_⟩
  --> x : Cf 2  ⊢ H x = rexp (ge t (x 0) (x 1) 0)
  rw [h, hK, hg, hk, ← exp_add, Fin.sum_univ_one]; congr 1; simp only [Fin.reduceLast, Fin.castSucc_zero]; gsimp; field_simp; ring
lemma V1.f (h : A.V1) (x y z) : A.f x y z = A.S1 x := by
  rw [S1, mkS_apply]
  --> ⊢ A.f x y z = A.f x 0 0
  · exact sum_congr rfl fun i hi => by have := h i (mem_range.1 hi); /-> i : ℕ;  hi : i ∈ range A.n;  this : A.t i 2 = 0 ∧ A.t i 3 = 0 ∧ A.t i 4 = 0 ∧ A.t i 5 = 0 ∧ A.t i 6 = 0 ∧ A.t i 8 = 0 ∧ A.t i 9 = 0 ∧ 0 < A.t i 1  ⊢ gf (A.t i) x y z = gf (A.t i) x 0 0 -/ simp [gf, ge, this]
  --> ⊢ ∃ G, ∀ (x : Space), G x = A.f x 0 0
  refine ex_sum fun i hi => (ex1 (h i hi).2.2.2.2.2.2.2 (A.t i 7) 0).imp fun G g x => ?_
  --> i : ℕ;  hi : i < A.n;  G : SM Space
  --> g : ∀ (x : Space), G x = rexp (-A.t i 1 * dt x x + 2 * A.t i 7 * x.ofLp 2 + 0)
  --> ⊢ G x = rexp (ge (A.t i) x 0 0)
  rw [g]; congr 1; gsimp; ring
lemma V2.f (h : A.V2) (x : Cf 2) (z) : A.S2 x = A.f (x 0) (x 1) z :=
  (mkS_apply (ex_sum fun i hi => ex2 h hi) x).trans (sum_congr rfl fun i hi => by have := h i (mem_range.1 hi); /-> this : A.t i 3 = 0 ∧ A.t i 5 = 0 ∧ A.t i 6 = 0 ∧ A.t i 9 = 0 ∧ 0 < A.t i 2 ∧ 0 < A.t i 1 - A.t i 4 * (A.t i 4 / A.t i 2)  ⊢ A.t i 0 * rexp (ge (A.t i) (x 0) (x 1) 0) = gf (A.t i) (x 0) (x 1) z -/ simp [gf, ge, this])
lemma V3.f (h : A.V3) (x : Cf 3) : A.S3 x = A.f (x 0) (x 1) (x 2) := by
  refine mkS_apply (ex_sum fun i hi => ?_) x
  --> i : ℕ;  hi : i < A.n  ⊢ ∃ G, ∀ (x : Cf 3), G x = rexp (ge (A.t i) (x 0) (x 1) (x 2))
  have b := h.1 i hi
  --> b : 0 < A.t i 3
  obtain ⟨K, hK⟩ := ex2 h.2 hi; obtain ⟨g, hg⟩ := ex1 b (A.t i 9) 0
  --> K : Wf 2;  hK : ∀ (x : Cf 2), K x = rexp (ge (A.int.t i) (x 0) (x 1) 0);  g : Orb
  --> hg : ∀ (x : Space), g x = rexp (-A.t i 3 * dt x x + 2 * A.t i 9 * x.ofLp 2 + 0)
  obtain ⟨H, h⟩ := exS K g ![A.t i 5 / A.t i 3, A.t i 6 / A.t i 3]
  --> H : Wf (2 + 1)
  --> h : ∀ (x : Cf (2 + 1)), H x = (K fun i => x i.castSucc) * g (x (Fin.last 2) + ∑ i_1, ![A.t i 5 / A.t i 3, A.t i 6 / A.t i 3] i_1 • x i_1.castSucc)
  refine ⟨H, fun x => ?_⟩
  --> ⊢ H x = rexp (ge (A.t i) (x 0) (x 1) (x 2))
  rw [h, hK, hg, ← exp_add, Fin.sum_univ_two]; congr 1; simp only [Fin.reduceLast, Fin.castSucc_zero, Fin.castSucc_one, Matrix.cons_val, int, ge, ap]; gsimp; field_simp; ring
def k1 (s t : ℕ → ℝ) := I1 (s 1 + t 1) (s 7 + t 7)
def k2 (j : ℕ) (z : ℝ) (s t : ℕ → ℝ) := R2 j z (s 1 + t 1) (s 2 + t 2) (s 4 + t 4) (s 7 + t 7) (s 8 + t 8)
def k20 (s t : ℕ → ℝ) := I2 (s 1 + t 1) (s 2 + t 2) (s 4 + t 4) (s 7 + t 7) (s 8 + t 8)
def k3 (s t : ℕ → ℝ) := I3 (s 1 + t 1) (s 2 + t 2) (s 3 + t 3) (s 4 + t 4) (s 5 + t 5) (s 6 + t 6) (s 7 + t 7) (s 8 + t 8) (s 9 + t 9)
def gr (m : ℕ) (k : (ℕ → ℝ) → (ℕ → ℝ) → ℝ) (A B : GX) : ℝ := gI 1 ^ m * ∑ i ∈ range A.n, A.t i 0 * ∑ j ∈ range B.n, k (A.t i) (B.t j) * B.t j 0
def gs (m : ℕ) (k : (ℕ → ℝ) → (ℕ → ℝ) → ℝ) (A : GX) : ℝ := gI 1 ^ m * ∑ i ∈ range A.n, A.t i 0 * (k (A.t i) (A.t i) * A.t i 0 + 2 * ∑ j ∈ range i, k (A.t i) (A.t j) * A.t j 0)
lemma gs_eq {m k} (h : ∀ s t, k s t = k t s) (A : GX) : gs m k A = gr m k A A := by
  unfold gs gr; congr 1
  --> ⊢ ∑ i ∈ range A.n, A.t i 0 * (k (A.t i) (A.t i) * A.t i 0 + 2 * ∑ j ∈ range i, k (A.t i) (A.t j) * A.t j 0) = ∑ i ∈ range A.n, A.t i 0 * ∑ j ∈ range A.n, k (A.t i) (A.t j) * A.t j 0
  induction A.n with
  --> ⊢ ∑ i ∈ range 0, … = ∑ i ∈ range 0, A.t i 0 * ∑ j ∈ range 0, k (A.t i) (A.t j) * A.t j 0
  | zero => simp
  | succ n ih =>
    --> n : ℕ
    --> ih : ∑ i ∈ range n, A.t i 0 * (k (A.t i) (A.t i) * A.t i 0 + 2 * ∑ j ∈ range i, k (A.t i) (A.t j) * A.t j 0) = ∑ i ∈ range n, A.t i 0 * ∑ j ∈ range n, k (A.t i) (A.t j) * A.t j 0
    --> ⊢ ∑ i ∈ range (n + 1), … = ∑ i ∈ range (n + 1), A.t i 0 * ∑ j ∈ range (n + 1), k (A.t i) (A.t j) * A.t j 0
    rw [sum_range_succ, ih]; simp only [sum_range_succ, mul_add, sum_add_distrib]
    --> ⊢ ∑ i ∈ range n, A.t i 0 * ∑ j ∈ range n, k (A.t i) (A.t j) * A.t j 0 + (A.t n 0 * (k (A.t n) (A.t n) * A.t n 0) + A.t n 0 * (2 * ∑ j ∈ range n, k (A.t n) (A.t j) * A.t j 0)) = ∑ i ∈ range n, A.t i 0 * ∑ j ∈ range n, k (A.t i) (A.t j) * A.t j 0 + A.t n 0 * ∑ j ∈ range n, k (A.t n) (A.t j) * A.t j 0 + (∑ x ∈ range n, A.t x 0 * (k (A.t x) (A.t n) * A.t n 0) + A.t n 0 * (k (A.t n) (A.t n) * A.t n 0))
    have : ∑ i ∈ range n, A.t i 0 * (k (A.t i) (A.t n) * A.t n 0) = A.t n 0 * ∑ j ∈ range n, k (A.t n) (A.t j) * A.t j 0 := by rw [mul_sum]; /-> ⊢ … = ∑ i ∈ range n, A.t n 0 * (k (A.t n) (A.t i) * A.t i 0) -/ exact sum_congr rfl fun i _ => by rw [h]; /-> i : ℕ;  x✝ : i ∈ range n  ⊢ A.t i 0 * (k (A.t n) (A.t i) * A.t n 0) = A.t n 0 * (k (A.t n) (A.t i) * A.t i 0) -/ ring
    rw [this]; /-> ⊢ … = … + (A.t n 0 * ∑ j ∈ range n, k (A.t n) (A.t j) * A.t j 0 + …) -/ ring
lemma gr_int {X : Type} [MeasureSpace X] {m k} (w : X → ℝ) (a b c : X → Space)
    (h : ∀ i < A.n, ∀ j < B.n, HasI (fun x => w x * exp (ge (A.t i) (a x) (b x) (c x) + ge (B.t j) (a x) (b x) (c x))) (gi 1 ^ m * k (A.t i) (B.t j))) :
    ∫ x, w x * (A.f (a x) (b x) (c x) * B.f (a x) (b x) (c x)) = gr m k A B := by
  refine ((HasI.sum _ fun i hi => HasI.sum _ fun j hj => (h i (mem_range.1 hi) j (mem_range.1 hj)).mul (A.t i 0 * B.t j 0)).congr (fun x => ?_) ?_).2
  --> x : X
  --> ⊢ ∑ k ∈ range A.n, ∑ k_1 ∈ range B.n, A.t k 0 * B.t k_1 0 * (w x * rexp (ge (A.t k) (a x) (b x) (c x) + ge (B.t k_1) (a x) (b x) (c x))) = …
  · rw [f, f, sum_mul_sum]; simp only [mul_sum, gf, exp_add]; /-> ⊢ ∑ x_1 ∈ range A.n, ∑ x_2 ∈ range B.n, A.t x_1 0 * B.t x_2 0 * (w x * (rexp (ge (A.t x_1) (a x) (b x) (c x)) * rexp (ge (B.t x_2) (a x) (b x) (c x)))) = ∑ x_1 ∈ range A.n, ∑ i ∈ range B.n, w x * (A.t x_1 0 * rexp (ge (A.t x_1) (a x) (b x) (c x)) * (B.t i 0 * rexp (ge (B.t i) (a x) (b x) (c x)))) -/ exact sum_congr rfl fun _ _ => sum_congr rfl fun _ _ => by ring
  --> ⊢ ∑ k_1 ∈ range A.n, ∑ k_2 ∈ range B.n, A.t k_1 0 * B.t k_2 0 * (gi 1 ^ m * k (A.t k_1) (B.t k_2)) = gr m k A B
  · simp only [gr, mul_sum, gI_eq]; /-> ⊢ … = ∑ x ∈ range A.n, ∑ i ∈ range B.n, gi 1 ^ m * (A.t x 0 * (k (A.t x) (B.t i) * B.t i 0)) -/ exact sum_congr rfl fun _ _ => sum_congr rfl fun _ _ => by ring
lemma gr1 (a : A.V1) (b : B.V1) : gr 1 k1 A B = ip A.S1 B.S1 := by
  rw [← gr_int (fun _ => 1) (fun x => x) (fun _ => 0) (fun _ => 0)]; /-> ⊢ ∫ (x : Space), 1 * (A.f x 0 0 * B.f x 0 0) = ip A.S1 B.S1 -/ simp only [a.f, b.f, one_mul, ip]
  --> ⊢ ∀ i < A.n, ∀ j < B.n, HasI (fun x => 1 * rexp (ge (A.t i) x 0 0 + ge (B.t j) x 0 0)) (gi 1 ^ 1 * k1 (A.t i) (B.t j))
  intro i hi j hj
  --> i : ℕ;  hi : i < A.n;  j : ℕ;  hj : j < B.n
  have p := add_pos (a i hi).2.2.2.2.2.2.2 (b j hj).2.2.2.2.2.2.2
  --> p : 0 < A.t i 1 + B.t j 1
  exact (gstep p (pt 0 0 (A.t i 7 + B.t j 7)) 1 ((A.t i 7 + B.t j 7) * (A.t i 7 + B.t j 7) / (A.t i 1 + B.t j 1)) fun y => by gsimp; ring).congr (fun _ => rfl) (by rw [gi_eq p, k1, I1]; /-> ⊢ 1 * (gi 1 / ((A.t i 1 + B.t j 1) * √(A.t i 1 + B.t j 1))) * rexp ((A.t i 7 + B.t j 7) * (A.t i 7 + B.t j 7) / (A.t i 1 + B.t j 1)) = gi 1 ^ 1 * (rexp ((A.t i 7 + B.t j 7) * (A.t i 7 + B.t j 7) / (A.t i 1 + B.t j 1)) / ((A.t i 1 + B.t j 1) * √(A.t i 1 + B.t j 1))) -/ ring)
lemma pd2 {a b k : ℝ} (hb : 0 < b) : 0 < a - k * (k / b) ↔ ∀ y, 0 < a + 2 * k * y + b * y ^ 2 := by
  have : ∀ y, a + 2 * k * y + b * y ^ 2 = a - k * (k / b) + b * (y + k / b) ^ 2 := fun y => by field_simp; /-> y : ℝ  ⊢ b * (a + 2 * k * y + y ^ 2 * b) = a * b - k ^ 2 + (y * b + k) ^ 2 -/ ring
  simp only [this]; /-> ⊢ 0 < a - k * (k / b) ↔ ∀ (y : ℝ), 0 < a - k * (k / b) + b * (y + k / b) ^ 2 -/ exact ⟨fun h y => by positivity, fun h => by simpa using h (-(k / b))⟩
lemma gr2 (a : A.V2) (b : B.V2) {j} (hj : j ≤ 2) (z) : gr 2 (k2 j z) A B = rk (fun x : Cf 2 => x 0 - z • ek 2) j A.S2 B.S2 := by
  simp only [rk, a.f _ 0, b.f _ 0]; refine (gr_int _ _ _ _ fun i hi l hl => ?_).symm
  --> i : ℕ;  hi : i < A.n;  l : ℕ;  hl : l < B.n
  --> ⊢ HasI (fun x => ‖x 0 - z • ek 2‖ ^ j * rexp (ge (A.t i) (x 0) (x 1) 0 + ge (B.t l) (x 0) (x 1) 0)) (gi 1 ^ 2 * k2 j z (A.t i) (B.t l))
  obtain ⟨-, -, -, -, p, q⟩ := a i hi; obtain ⟨-, -, -, -, r, s⟩ := b l hl
  --> p : 0 < A.t i 2;  q : 0 < A.t i 1 - A.t i 4 * (A.t i 4 / A.t i 2);  r : 0 < B.t l 2
  --> s : 0 < B.t l 1 - B.t l 4 * (B.t l 4 / B.t l 2)
  refine (gq2 (add_pos p r) ((pd2 (add_pos p r)).2 fun y => ?_) z hj).congr (fun x => ?_) rfl
  --> y : ℝ  ⊢ 0 < A.t i 1 + B.t l 1 + 2 * (A.t i 4 + B.t l 4) * y + (A.t i 2 + B.t l 2) * y ^ 2
  · linarith [(pd2 p).1 q y, (pd2 r).1 s y]
  --> x : Cf 2
  --> ⊢ ‖x 0 - z • ek 2‖ ^ j * rexp (-((A.t i 1 + B.t l 1) * dt (x 0) (x 0) + (A.t i 2 + B.t l 2) * dt (x 1) (x 1) + 2 * (A.t i 4 + B.t l 4) * dt (x 0) (x 1)) + 2 * ((A.t i 7 + B.t l 7) * (x 0).ofLp 2 + (A.t i 8 + B.t l 8) * (x 1).ofLp 2)) = …
  · congr 2; gsimp; ring
lemma gr20 (a : A.V2) (b : B.V2) : gr 2 k20 A B = ip A.S2 B.S2 := by
  simpa [gr, k2, k20, R2, Er, rk, ip] using gr2 a b (Nat.zero_le 2) 0
lemma gr3 (a : A.V3) (b : B.V3) : gr 3 k3 A B = ip A.S3 B.S3 := by
  rw [← gr_int (X := Cf 3) (fun _ => 1) (· 0) (· 1) (· 2)]; /-> ⊢ ∫ (x : Cf 3), 1 * (A.f (x 0) (x 1) (x 2) * B.f (x 0) (x 1) (x 2)) = ip A.S3 B.S3 -/ simp only [a.f, b.f, one_mul, ip]
  --> ⊢ ∀ i < A.n, ∀ j < B.n, HasI (fun x => 1 * rexp (ge (A.t i) (x 0) (x 1) (x 2) + ge (B.t j) (x 0) (x 1) (x 2))) (gi 1 ^ 3 * k3 (A.t i) (B.t j))
  intro i hi j hj
  --> i : ℕ;  hi : i < A.n;  j : ℕ;  hj : j < B.n
  have P : ∀ {A : GX} {i}, A.V3 → i < A.n → (∀ z, 0 < A.t i 2 + 2 * A.t i 6 * z + A.t i 3 * z ^ 2) ∧ ∀ y z, 0 < (A.t i 1 + 2 * A.t i 4 * y + A.t i 2 * y ^ 2) + 2 * (A.t i 5 + A.t i 6 * y) * z + A.t i 3 * z ^ 2 := fun {A i} a hi => by
    --> a✝ : A✝.V3;  hi✝ : i✝ < A✝.n
    --> ⊢ (∀ (z : ℝ), 0 < A.t i 2 + 2 * A.t i 6 * z + A.t i 3 * z ^ 2) ∧ ∀ (y z : ℝ), 0 < A.t i 1 + 2 * A.t i 4 * y + A.t i 2 * y ^ 2 + 2 * (A.t i 5 + A.t i 6 * y) * z + A.t i 3 * z ^ 2
    obtain ⟨-, -, -, -, p, q⟩ := a.2 i hi
    --> p : 0 < A.int.t i 2;  q : 0 < A.int.t i 1 - A.int.t i 4 * (A.int.t i 4 / A.int.t i 2)
    refine ⟨(pd2 (a.1 i hi)).1 p, fun y => (pd2 (a.1 i hi)).1 (((pd2 p).1 q y).trans_eq ?_)⟩
    --> y : ℝ
    --> ⊢ A.int.t i 1 + 2 * A.int.t i 4 * y + A.int.t i 2 * y ^ 2 = … - (A.t i 5 + A.t i 6 * y) * ((A.t i 5 + A.t i 6 * y) / A.t i 3)
    simp only [int, ap]; gsimp; /-> ⊢ A.t i 1 - A.t i 5 * (A.t i 5 / A.t i 3) + 2 * (A.t i 4 - A.t i 5 * (A.t i 6 / A.t i 3)) * y + (A.t i 2 - A.t i 6 * (A.t i 6 / A.t i 3)) * y ^ 2 = … -/ ring
  have g := add_pos (a.1 i hi) (b.1 j hj)
  --> g : 0 < A.t i 3 + B.t j 3
  have p1 := (pd2 (a := A.t i 2 + B.t j 2) (k := A.t i 6 + B.t j 6) g).2 fun z => by linarith [(P a hi).1 z, (P b hj).1 z]
  --> p1 : 0 < A.t i 2 + B.t j 2 - (A.t i 6 + B.t j 6) * ((A.t i 6 + B.t j 6) / (A.t i 3 + B.t j 3))
  have p2 := fun y => (pd2 (a := A.t i 1 + B.t j 1 + 2 * (A.t i 4 + B.t j 4) * y + (A.t i 2 + B.t j 2) * y ^ 2) (k := A.t i 5 + B.t j 5 + (A.t i 6 + B.t j 6) * y) g).2 fun z => by linarith [(P a hi).2 y z, (P b hj).2 y z]
  --> p2 : ∀ (y : ℝ), 0 < A.t i 1 + B.t j 1 + 2 * (A.t i 4 + B.t j 4) * y + (A.t i 2 + B.t j 2) * y ^ 2 - (A.t i 5 + B.t j 5 + (A.t i 6 + B.t j 6) * y) * ((A.t i 5 + B.t j 5 + (A.t i 6 + B.t j 6) * y) / (A.t i 3 + B.t j 3))
  obtain ⟨t, ht⟩ : ∃ t : ℕ → ℝ, ∀ k, A.t i k + B.t j k = t k := ⟨_, fun _ => rfl⟩
  have e : ∀ x y z, ge (A.t i) x y z + ge (B.t j) x y z = ge t x y z := fun x y z => by simp only [ge, ← ht]; /-> x y z : Space  ⊢ (long) -/ ring
  simp only [k3, ht, e] at g p1 p2 ⊢
  --> g : 0 < t 3;  p1 : 0 < t 2 - t 6 * (t 6 / t 3)
  --> p2 : ∀ (y : ℝ), 0 < t 1 + 2 * t 4 * y + t 2 * y ^ 2 - (t 5 + t 6 * y) * ((t 5 + t 6 * y) / t 3)
  --> ⊢ HasI (fun x => 1 * rexp (ge t (x 0) (x 1) (x 2))) (gi 1 ^ 3 * I3 (t 1) (t 2) (t 3) (t 4) (t 5) (t 6) (t 7) (t 8) (t 9))
  have p3 := (pd2 (a := t 1 - t 5 * (t 5 / t 3)) (k := t 4 - t 5 * (t 6 / t 3)) p1).2 fun y => (p2 y).trans_eq (by ring)
  --> p3 : 0 < t 1 - t 5 * (t 5 / t 3) - (t 4 - t 5 * (t 6 / t 3)) * ((t 4 - t 5 * (t 6 / t 3)) / (t 2 - t 6 * (t 6 / t 3)))
  refine (hasI_snoc (by unfold ge dt; fun_prop) (fun x => by positivity) (fun x => ?_) ((gq2 (d := t 7 - t 9 * (t 5 / t 3)) (e := t 8 - t 9 * (t 6 / t 3)) p1 p3 0 (Nat.zero_le 2)).mul (gi (t 3) * exp (t 9 * t 9 / t 3)))).congr (fun _ => rfl) ?_
  --> x : Fin 2 → Space
  --> ⊢ HasI (fun y => 1 * rexp (ge t (Fin.snoc x y 0) (Fin.snoc x y 1) (Fin.snoc x y 2))) (gi (t 3) * rexp (t 9 * t 9 / t 3) * (‖x 0 - 0 • ek 2‖ ^ 0 * rexp (-((t 1 - t 5 * (t 5 / t 3)) * dt (x 0) (x 0) + (t 2 - t 6 * (t 6 / t 3)) * dt (x 1) (x 1) + 2 * (t 4 - t 5 * (t 6 / t 3)) * dt (x 0) (x 1)) + 2 * ((t 7 - t 9 * (t 5 / t 3)) * (x 0).ofLp 2 + (t 8 - t 9 * (t 6 / t 3)) * (x 1).ofLp 2))))
  · rw [pow_zero, one_mul, mul_assoc, ← exp_add, ← one_mul (gi _)]
    --> ⊢ HasI … (1 * gi (t 3) * rexp (t 9 * t 9 / t 3 + …))
    exact gstep g (pt 0 0 (t 9) - t 5 • x 0 - t 6 • x 1) 1 _ (E := ge t (x 0) (x 1)) fun y => by gsimp; ring
  --> ⊢ gi (t 3) * rexp (t 9 * t 9 / t 3) * (gi 1 ^ 2 * R2 0 0 (t 1 - t 5 * (t 5 / t 3)) (t 2 - t 6 * (t 6 / t 3)) (t 4 - t 5 * (t 6 / t 3)) (t 7 - t 9 * (t 5 / t 3)) (t 8 - t 9 * (t 6 / t 3))) = gi 1 ^ 3 * …
  simp only [R2, I2, I3, Er, if_true]; rw [sqrt_mul' _ g.le, gi_eq g]; simp only [exp_add, div_eq_mul_inv (_ * exp _), mul_inv]; ring
def N1 (A : GX) (c : ℝ) : Prop := A.ok ∧ A.V1 ∧ √(gs 1 k1 A) ≤ c
def N2 (A : GX) (c : ℝ) : Prop := A.ok ∧ A.V2 ∧ √(gs 2 k20 A) ≤ c
lemma gs1 (a : A.V1) : gs 1 k1 A = ip A.S1 A.S1 := by rw [gs_eq fun s t => by simp only [k1, add_comm], gr1 a a]
lemma gs2 (a : A.V2) : gs 2 k20 A = ip A.S2 A.S2 := by rw [gs_eq fun s t => by simp only [k20, add_comm], gr20 a a]
lemma gs3 (a : A.V3) : gs 3 k3 A = ip A.S3 A.S3 := by rw [gs_eq fun s t => by simp only [k3, add_comm], gr3 a a]
lemma V2.eq (h : A.V2) {g : Wf 2} (e : ∀ x y, g ![x, y] = A.f x y 0) : A.S2 = g := by
  ext x; rw [h.f x 0, ← e]; /-> x : Cf 2  ⊢ g ![x 0, x 1] = g x -/ exact congrArg g (funext fun i => by fin_cases i <;> rfl)
lemma V2.g (h : A.V2) (x y z) : A.f x y z = A.S2 ![x, y] := (h.f ![x, y] z).symm
lemma N2.le {c} (h : A.N2 c) {g : Wf 2} (e : ∀ x y, g ![x, y] = A.f x y 0) : nr g ≤ c := by rw [← h.2.1.eq e, nr, ← gs2 h.2.1]; /-> ⊢ √(gs 2 k20 A) ≤ c -/ exact h.2.2
lemma N1.le {c} (h : A.N1 c) {g : Orb} (e : ∀ x, g x = A.f x 0 0) : nr g ≤ c := by rw [show g = A.S1 by ext; rw [e, h.2.1.f], nr, ← gs1 h.2.1]; /-> ⊢ √(gs 1 k1 A) ≤ c -/ exact h.2.2
def posAt (A : GX) (s h : ℝ) : ℝ :=
  let e (j : ℕ) : ℝ := A.t j 0 * exp (-A.t j 1 * s)
  ∑ j ∈ range A.n, e j + min 0 (-(∑ j ∈ range A.n, e j * A.t j 1) * h) + (∑ j ∈ range A.n, min 0 (e j) * A.t j 1 ^ 2) * h ^ 2 / 2
def Pos (A : GX) (N : ℕ) (T : ℕ → ℝ) : Prop := A.ok ∧ (∀ i < A.n, A.t i 7 = 0 ∧ 0 ≤ A.t i 1) ∧ T 0 ≤ 0 ∧
  0 ≤ ∑ j ∈ range A.n, (if A.t j 1 = 0 then A.t j 0 else min 0 (A.t j 0 * exp (-A.t j 1 * T N))) ∧ ∀ i < N, 0 ≤ posAt A (T i) (T (i + 1) - T i)
lemma Pos.le {N T} (h : A.Pos N T) (x) : 0 ≤ A.f x 0 0 := by
  obtain ⟨-, a, b, c, d⟩ := h
  --> a : ∀ i < A.n, A.t i 7 = 0 ∧ 0 ≤ A.t i 1;  b : T 0 ≤ 0
  --> c : 0 ≤ ∑ j ∈ range A.n, if A.t j 1 = 0 then A.t j 0 else min 0 (A.t j 0 * rexp (-A.t j 1 * T N))
  --> d : ∀ i < N, 0 ≤ A.posAt (T i) (T (i + 1) - T i)
  have a := fun i (hi : i ∈ range A.n) => a i (mem_range.1 hi)
  --> a : ∀ i ∈ range A.n, A.t i 7 = 0 ∧ 0 ≤ A.t i 1
  rw [f, sum_congr (g := fun j => A.t j 0 * exp (-A.t j 1 * ‖x‖ ^ 2)) rfl fun j hj => by rw [gf, nsq]; congr 2; gsimp; rw [(a j hj).1]; ring]
  --> ⊢ 0 ≤ ∑ j ∈ range A.n, A.t j 0 * rexp (-A.t j 1 * ‖x‖ ^ 2)
  have s0 := sq_nonneg ‖x‖; generalize ‖x‖ ^ 2 = s at *
  --> s : ℝ;  s0 : 0 ≤ s  ⊢ 0 ≤ ∑ j ∈ range A.n, A.t j 0 * rexp (-A.t j 1 * s)
  rcases cover T N s with h | h | ⟨i, hi, h, h'⟩
  --> h : s < T 0
  · linarith
  --> h : T N ≤ s
  · refine c.trans (sum_le_sum fun j hj => ?_)
    --> j : ℕ;  hj : j ∈ range A.n
    --> ⊢ (if A.t j 1 = 0 then A.t j 0 else min 0 (A.t j 0 * rexp (-A.t j 1 * T N))) ≤ A.t j 0 * rexp (-A.t j 1 * s)
    split_ifs with e; /-> e : A.t j 1 = 0  ⊢ A.t j 0 ≤ A.t j 0 * rexp (-A.t j 1 * s) -/ simp [e]
    --> e : ¬A.t j 1 = 0  ⊢ min 0 (A.t j 0 * rexp (-A.t j 1 * T N)) ≤ A.t j 0 * rexp (-A.t j 1 * s)
    rcases le_total 0 (A.t j 0) with p | p
    --> p : 0 ≤ A.t j 0
    · exact min_le_of_left_le (by positivity)
    --> p : A.t j 0 ≤ 0
    · exact min_le_of_right_le (mul_le_mul_of_nonpos_left (exp_le_exp.2 (by nlinarith [(a j hj).2])) p)
  --> i : ℕ;  hi : i < N;  h : T i ≤ s;  h' : s < T (i + 1)
  obtain ⟨r, rfl⟩ : ∃ r, s = T i + r := ⟨s - T i, by ring⟩
  --> ⊢ 0 ≤ ∑ j ∈ range A.n, A.t j 0 * rexp (-A.t j 1 * (T i + r))
  have r0 : 0 ≤ r := by linarith
  have r1 : r ≤ T (i + 1) - T i := by linarith
  refine (d i hi).trans ?_
  --> ⊢ A.posAt (T i) (T (i + 1) - T i) ≤ ∑ j ∈ range A.n, A.t j 0 * rexp (-A.t j 1 * (T i + r))
  simp only [posAt, mul_add, exp_add, ← mul_assoc (A.t _ 0)]
  --> ⊢ ∑ x ∈ range A.n, A.t x 0 * rexp (-A.t x 1 * T i) + min 0 ((-∑ x ∈ range A.n, A.t x 0 * rexp (-A.t x 1 * T i) * A.t x 1) * (T (i + 1) - T i)) + (∑ x ∈ range A.n, min 0 (A.t x 0 * rexp (-A.t x 1 * T i)) * A.t x 1 ^ 2) * (T (i + 1) - T i) ^ 2 / 2 ≤ ∑ x ∈ range A.n, A.t x 0 * rexp (-A.t x 1 * T i) * rexp (-A.t x 1 * r)
  obtain ⟨e, he⟩ : ∃ e : ℕ → ℝ, ∀ j, A.t j 0 * exp (-A.t j 1 * T i) = e j := ⟨_, fun _ => rfl⟩
  simp only [he]; generalize T (i + 1) - T i = H at *
  --> H : ℝ;  r1 : r ≤ H
  --> ⊢ ∑ x ∈ range A.n, e x + min 0 ((-∑ x ∈ range A.n, e x * A.t x 1) * H) + (∑ x ∈ range A.n, min 0 (e x) * A.t x 1 ^ 2) * H ^ 2 / 2 ≤ ∑ x ∈ range A.n, e x * rexp (-A.t x 1 * r)
  refine le_trans ?_ (sum_le_sum (f := fun j => e j - e j * A.t j 1 * r + min 0 (e j) * A.t j 1 ^ 2 * (r ^ 2 / 2)) fun j hj => ?_)
  --> ⊢ … ≤ ∑ i ∈ range A.n, (e i - e i * A.t i 1 * r + min 0 (e i) * A.t i 1 ^ 2 * (r ^ 2 / 2))
  · simp only [sum_add_distrib, sum_sub_distrib, ← sum_mul]
    --> ⊢ … ≤ ∑ x ∈ range A.n, e x - (∑ x ∈ range A.n, e x * A.t x 1) * r + (∑ x ∈ range A.n, min 0 (e x) * A.t x 1 ^ 2) * (r ^ 2 / 2)
    have := mul_le_mul_of_nonpos_left (pow_le_pow_left₀ r0 r1 2) (sum_nonpos fun j (_ : j ∈ range A.n) => mul_nonpos_of_nonpos_of_nonneg (min_le_left 0 (e j)) (sq_nonneg (A.t j 1)))
    --> this : (∑ i ∈ range A.n, min 0 (e i) * A.t i 1 ^ 2) * H ^ 2 ≤ (∑ i ∈ range A.n, min 0 (e i) * A.t i 1 ^ 2) * r ^ 2
    generalize ∑ j ∈ range A.n, e j * A.t j 1 = D
    --> D : ℝ  ⊢ ∑ x ∈ range A.n, e x + min 0 (-D * H) + … ≤ ∑ x ∈ range A.n, e x - D * r + …
    have : min 0 (-D * H) ≤ -D * r := by
      rcases le_total 0 D with p | p
      --> p : 0 ≤ D
      · exact min_le_of_right_le (by nlinarith)
      --> p : D ≤ 0
      · exact min_le_of_left_le (by nlinarith)
    linarith
  --> j : ℕ;  hj : j ∈ range A.n
  --> ⊢ e j - e j * A.t j 1 * r + min 0 (e j) * A.t j 1 ^ 2 * (r ^ 2 / 2) ≤ e j * rexp (-A.t j 1 * r)
  have y0 := mul_nonneg (a j hj).2 r0
  --> y0 : 0 ≤ A.t j 1 * r
  have l := add_one_le_exp (-A.t j 1 * r)
  --> l : -A.t j 1 * r + 1 ≤ rexp (-A.t j 1 * r)
  have u : exp (-A.t j 1 * r) ≤ 1 - A.t j 1 * r + (A.t j 1 * r) ^ 2 / 2 := by
    have q := quadratic_le_exp_of_nonneg y0
    --> q : 1 + A.t j 1 * r + (A.t j 1 * r) ^ 2 / 2 ≤ rexp (A.t j 1 * r)
    rw [neg_mul, exp_neg, inv_le_iff_one_le_mul₀ (exp_pos _)]; generalize A.t j 1 * r = y at *
    --> y : ℝ;  y0 : 0 ≤ y;  q : 1 + y + y ^ 2 / 2 ≤ rexp y  ⊢ 1 ≤ (1 - y + y ^ 2 / 2) * rexp y
    nlinarith [mul_le_mul_of_nonneg_left q (by nlinarith [sq_nonneg (y - 1)] : 0 ≤ 1 - y + y ^ 2 / 2), pow_nonneg y0 4]
  rcases le_total 0 (e j) with p | p
  --> p : 0 ≤ e j
  · rw [min_eq_left p]; /-> ⊢ e j - e j * A.t j 1 * r + 0 * A.t j 1 ^ 2 * (r ^ 2 / 2) ≤ e j * rexp (-A.t j 1 * r) -/ nlinarith
  --> p : e j ≤ 0
  · rw [min_eq_right p]; /-> ⊢ e j - e j * A.t j 1 * r + e j * A.t j 1 ^ 2 * (r ^ 2 / 2) ≤ e j * rexp (-A.t j 1 * r) -/ nlinarith
end GX
end Lists
structure MF : Prop where
  f0 : (∀ «q» : ℕ, «q» < (8 : ℕ) → (((0 : ℝ) < (Numerics.«kC» «q»)) ∧ (((0 : ℝ) ≤ (Numerics.«kZ» «q»)) ∧ (((1 : ℝ) ≤ (((Numerics.«kT» «q» (Numerics.«kN» «q»)) + (Numerics.«kC» «q»)) * (Numerics.«kZ» «q»))) ∧ ((∀ «j» : ℕ, «j» < (Numerics.«kM» «q») → (((0 : ℝ) < … (the rest restates the numerics in Lean)
section MI
open Numerics
variable (F : MF)
lemma Zn_eq : Zn = ZZ := rfl
lemma Rn_eq : Rn = RZ := rfl
lemma tE1_eq (k j d a s) : tE1 k j d a s = E1 (ha (kS k s) (pA j)) (bT a - pP j d) := by
  unfold tE1; split_ifs with h
  --> h : qE j d = 1 ∧ qM k (qU j d) a = 1  ⊢ tE0 k (qU j d) a s = E1 (ha (kS k s) (pA j)) (bT a - pP j d)
  · have e : qA (qU j d) = pA j ∧ qP (qU j d) = pP j d := by by_contra c; have := h.1; rw [qE, if_neg c] at this; /-> c : ¬(qA (qU j d) = pA j ∧ qP (qU j d) = pP j d);  this : 0 = 1  ⊢ False -/ omega
    rw [tE0, if_pos h.2, e.1, e.2]
  --> h : ¬(qE j d = 1 ∧ qM k (qU j d) a = 1)
  --> ⊢ E1 (ha (kS k s) (pA j)) (bT a - pP j d) = E1 (ha (kS k s) (pA j)) (bT a - pP j d)
  rfl
lemma kd_eq : kd = dl := rfl
lemma ZZ_pos (A) : 0 < ZZ A := by unfold ZZ; split_ifs <;> norm_num
lemma ZZ_sum : ∑ A ∈ range 5, ZZ A = 9 := by norm_num [sum_range_succ, ZZ]
def PP (j : ℕ) : Space := pt (pP j 0) (pP j 1) (pP j 2)
def pg (j : ℕ) : Orb := ga (pA j) (PP j)
def dg (j : ℕ) : Orb := ga (dA j) (PP (j % pN))
def eo (q : ℕ) : Orb := lc aN pg (eQ q)
def ek' (k q : ℕ) : Orb := lc pN pg (eE k q)
lemma pD_eq (i j) : ‖PP i - PP j‖ ^ 2 = pD i j := by simp [nsq, PP, pD]
def PC (i j : ℕ) : Space := (pA i + pA j)⁻¹ • (pA i • PP i + pA j • PP j)
lemma pR_eq (A i j) : ‖PC i j - RR A‖ ^ 2 = pR A i j := by simp [nsq, PP, PC, pR, pC, RR, ek, Rn_eq, div_eq_inv_mul, mul_add]
include F
lemma kerOK {q} (hq : q < 8) : KerOK (kC q) (kM q) (kW q) (kS q) (kZ q) := by
  obtain ⟨a, b, c, d, e⟩ := F.f0 q hq
  --> a : 0 < kC q;  b : 0 ≤ kZ q;  c : 1 ≤ (kT q (kN q) + kC q) * kZ q
  --> d : ∀ j < kM q, 0 < kS q j ∧ 0 ≤ kW q j
  --> e : ∀ i < kN q, 1 ≤ (kT q i + kC q) * (kZ q + ∑ j ∈ range (kM q), kW q j * rexp (-kS q j * kT q (i + 1)))
  refine ⟨a, b, fun j hj => (d j hj).1, fun t ht => ?_⟩
  --> t : ℝ;  ht : t ≥ 0  ⊢ 1 ≤ (t + kC q) * (kZ q + ∑ j ∈ range (kM q), kW q j * rexp (-kS q j * t))
  have p : ∀ t, 0 ≤ ∑ j ∈ range (kM q), kW q j * exp (-kS q j * t) := fun t => sum_nonneg fun j hj => mul_nonneg (d j (mem_range.1 hj)).2 (exp_pos _).le
  rcases cover (kT q) (kN q) t with h | h | ⟨i, hi, h, h'⟩
  --> h : t < kT q 0
  · simp [kT] at h; /-> h : t < 0 -/ linarith
  --> h : kT q (kN q) ≤ t
  · exact c.trans (mul_le_mul (by linarith) (by linarith [p t]) b (by linarith))
  --> i : ℕ;  hi : i < kN q;  h : kT q i ≤ t;  h' : t < kT q (i + 1)
  · refine (e i hi).trans (mul_le_mul (by linarith) (add_le_add le_rfl (sum_le_sum fun j hj => ?_)) (add_nonneg b (p _)) (by linarith))
    --> j : ℕ;  hj : j ∈ range (kM q)  ⊢ kW q j * rexp (-kS q j * kT q (i + 1)) ≤ kW q j * rexp (-kS q j * t)
    have := d j (mem_range.1 hj)
    --> this : 0 < kS q j ∧ 0 ≤ kW q j
    exact mul_le_mul_of_nonneg_left (exp_le_exp.2 (by nlinarith)) this.2
lemma vG (x : Space) : |vv x - gF (‖x‖ ^ 2)| ≤ 0.0000007 * vv x ^ 2 + 0.00006 := by
  obtain ⟨a, b, c, d, e, f, g⟩ := F.f1
  --> a : ∀ i < gN, 0 ≤ gC i ∧ 0 ≤ gA i;  b : ∀ i < gM + 1, 0 ≤ gT i;  c : 1 ≤ 7e-7 * vS (gT 0)
  --> d : gF 0 ≤ gE (gT 0);  e : gV gM ≤ 6e-5;  f : vS (gT gM) ≤ 6e-5
  --> g : ∀ i < gM, gV i - vS (gT (i + 1)) ≤ gE (gT (i + 1)) ∧ vS (gT i) - gV (i + 1) ≤ gE (gT (i + 1))
  have p := vv_pos x
  --> p : 0 < vv x
  have ev : vv x = vS (‖x‖ ^ 2) := by simp only [vv, ve, vS, one_div]; /-> ⊢ (√(1e-30 ^ 2 + ‖x‖ ^ 2))⁻¹ = (√(1e-60 + ‖x‖ ^ 2))⁻¹ -/ norm_num
  have s0 := sq_nonneg ‖x‖
  --> s0 : 0 ≤ ‖x‖ ^ 2
  rw [ev] at p ⊢; generalize ‖x‖ ^ 2 = s at *
  --> s : ℝ;  p : 0 < vS s;  ev : vv x = vS s;  s0 : 0 ≤ s  ⊢ |vS s - gF s| ≤ 7e-7 * vS s ^ 2 + 6e-5
  have m1 : ∀ {s t}, s ≤ t → gF t ≤ gF s := fun h => sum_le_sum fun i hi =>
    mul_le_mul_of_nonneg_left (exp_le_exp.2 (by nlinarith [(a i (mem_range.1 hi)).2])) (a i (mem_range.1 hi)).1
  have m2 : ∀ {s t}, 0 ≤ s → s ≤ t → vS t ≤ vS s ∧ vS t ^ 2 ≤ vS s ^ 2 := fun h0 h => by unfold vS; /-> h0 : 0 ≤ s✝;  h : s✝ ≤ t✝  ⊢ 1 / √(1e-60 + t✝) ≤ 1 / √(1e-60 + s✝) ∧ (1 / √(1e-60 + t✝)) ^ 2 ≤ (1 / √(1e-60 + s✝)) ^ 2 -/ constructor <;> gcongr
  have g0 : 0 ≤ gF s := sum_nonneg fun i hi => mul_nonneg (a i (mem_range.1 hi)).1 (exp_pos _).le
  unfold gE gV at *
  --> d : gF 0 ≤ 7e-7 * vS (gT 0) ^ 2 + 6e-5;  e : gF (gT gM) ≤ 6e-5
  --> g : ∀ i < gM, gF (gT i) - vS (gT (i + 1)) ≤ 7e-7 * vS (gT (i + 1)) ^ 2 + 6e-5 ∧ vS (gT i) - gF (gT (i + 1)) ≤ 7e-7 * vS (gT (i + 1)) ^ 2 + 6e-5
  rw [abs_le]
  --> ⊢ -(7e-7 * vS s ^ 2 + 6e-5) ≤ vS s - gF s ∧ vS s - gF s ≤ 7e-7 * vS s ^ 2 + 6e-5
  rcases cover gT gM s with h | h | ⟨i, hi, h, h'⟩
  --> h : s < gT 0
  · have := m2 s0 h.le; have := m1 s0; /-> this✝ : vS (gT 0) ≤ vS s ∧ vS (gT 0) ^ 2 ≤ vS s ^ 2;  this : gF s ≤ gF 0 -/ constructor <;> nlinarith
  --> h : gT gM ≤ s
  · have := m2 (b _ (by simp)) h; have := m1 h; /-> this✝ : vS s ≤ vS (gT gM) ∧ vS s ^ 2 ≤ vS (gT gM) ^ 2;  this : gF s ≤ gF (gT gM) -/ constructor <;> linarith [sq_nonneg (vS s)]
  --> i : ℕ;  hi : i < gM;  h : gT i ≤ s;  h' : s < gT (i + 1)
  · have := m2 (b _ (by omega)) h; have := m1 h; have := m2 s0 h'.le; have := m1 h'.le; have := g i hi; /-> this✝³ : vS s ≤ vS (gT i) ∧ vS s ^ 2 ≤ vS (gT i) ^ 2;  this✝² : gF s ≤ gF (gT i);  this✝¹ : vS (gT (i + 1)) ≤ vS s ∧ vS (gT (i + 1)) ^ 2 ≤ vS s ^ 2;  this✝ : gF (gT (i + 1)) ≤ gF s;  this : gF (gT i) - vS (gT (i + 1)) ≤ 7e-7 * vS (gT (i + 1)) ^ 2 + 6e-5 ∧ vS (gT i) - gF (gT (i + 1)) ≤ 7e-7 * vS (gT (i + 1)) ^ 2 + 6e-5 -/ constructor <;> linarith
lemma pA_pos {j} (h : j < pN) : 0 < pA j := (F.f2.2.2.1 j h).1
lemma pg_mul {i j} (hi : i < pN) (hj : j < pN) (x) : pg i x * pg j x = exp (-(pA i * pA j / (pA i + pA j)) * pD i j) * exp (-(pA i + pA j) * ‖x - PC i j‖ ^ 2) := by
  rw [pg, pg, ga_apply (pA_pos F hi), ga_apply (pA_pos F hj), ga_mul (add_pos (pA_pos F hi) (pA_pos F hj)).ne', pD_eq, PC]
omit F in
lemma ga_ip {a b : ℝ} (ha : 0 < a) (hb : 0 < b) (i j) : ip (ga a (PP i)) (ga b (PP j)) = ov a b (pD i j) := by
  simp only [ip, ga_apply ha, ga_apply hb, gg_int (add_pos ha hb), pD_eq]; /-> ⊢ rexp (-(a * b / (a + b)) * pD i j) * gi (a + b) = ov a b (pD i j) -/ rfl
lemma pS_eq : ∀ i < pN, ∀ j < pN, ip (pg i) (pg j) = pS i j := fun i hi j hj => ga_ip (pA_pos F hi) (pA_pos F hj) i j
lemma eo_on : ON aM eo := by
  obtain ⟨a, b, c, d⟩ := F.f2
  --> a : 2 ≤ aM;  b : aN ≤ pN;  c : ∀ j < pN, 0 < pA j ∧ pA j < 1000000000
  --> d : ∀ q < aM, 0 < ∑ i ∈ range aN, eD q i * eS q i - ∑ k ∈ range q, (∑ i ∈ range aN, eQ k i * eS q i) ^ 2
  have e : ∀ a q, ip (lc aN pg a) (lc aN pg (eD q)) = ∑ i ∈ range aN, a i * eS q i := fun a q => bil_ip.ev (fun i hi j hj => pS_eq F i (by omega) j (by omega)) _ _
  refine gram_schmidt _ (by omega) _ (fun q => lc aN pg (eD q)) (by simpa only [eo, e] using d) fun q _ => ?_
  --> q : ℕ;  x✝ : q < aM
  --> ⊢ eo q = (√(ip (lc aN pg (eD q)) (lc aN pg (eD q)) - ∑ k ∈ range q, ip (eo k) (lc aN pg (eD q)) ^ 2))⁻¹ • (lc aN pg (eD q) - ∑ k ∈ range q, ip (eo k) (lc aN pg (eD q)) • eo k)
  simp only [eo, e]
  --> ⊢ lc aN pg (eQ q) = (√(∑ i ∈ range aN, eD q i * eS q i - ∑ x ∈ range q, (∑ i ∈ range aN, eQ x i * eS q i) ^ 2))⁻¹ • (lc aN pg (eD q) - ∑ k ∈ range q, (∑ i ∈ range aN, eQ k i * eS q i) • lc aN pg (eQ k))
  simp only [lc, smul_sum, smul_smul]
  --> ⊢ ∑ j ∈ range aN, eQ q j • pg j = … • (∑ j ∈ range aN, eD q j • pg j - ∑ k ∈ range q, ∑ x ∈ range aN, ((∑ i ∈ range aN, eQ k i * eS q i) * eQ k x) • pg x)
  rw [sum_comm (s := range q), ← sum_sub_distrib, smul_sum]
  --> ⊢ ∑ j ∈ range aN, eQ q j • pg j = ∑ x ∈ range aN, … • (eD q x • pg x - ∑ x_1 ∈ range q, ((∑ i ∈ range aN, eQ x_1 i * eS q i) * eQ x_1 x) • pg x)
  refine sum_congr rfl fun j _ => ?_
  --> j : ℕ;  x✝ : j ∈ range aN
  --> ⊢ eQ q j • pg j = … • (eD q j • pg j - ∑ x ∈ range q, ((∑ i ∈ range aN, eQ x i * eS q i) * eQ x j) • pg j)
  rw [← sum_smul, ← sub_smul, smul_smul, ← div_eq_inv_mul]; congr 1; /-> ⊢ eQ q j = (eD q j - ∑ i ∈ range q, (∑ i_1 ∈ range aN, eQ i i_1 * eS q i_1) * eQ i j) / √… -/ rw [eQ]
lemma ek_eq (k) {q} (h : q < aM) : ek' k q = eo q := by
  simp only [ek', eo, lc, eE, h, if_true, ite_smul, zero_smul]
  --> ⊢ (∑ x ∈ range pN, if x < aN then eQ q x • pg x else 0) = ∑ j ∈ range aN, eQ q j • pg j
  rw [← sum_filter]; congr 1; ext j; have := F.f2.2.1; simp; /-> j : ℕ;  this : aN ≤ pN  ⊢ j < aN → j < pN -/ omega
omit F in
def bl (k j d : ℕ) := bT (bL k j d)
omit F in
def bh (k j d : ℕ) := bT (bH k j d)
omit F in
lemma lc_heat {n} {a : ℕ → ℝ} (h : ∀ j < n, 0 < a j) (P : ℕ → Space) (c) {s} (hs : 0 < s) {f : Space → ℝ} (hf : Integrable f) :
    Hk s f (lc n (fun j => ga (a j) (P j)) c : Orb) = ∑ j ∈ range n, hc s (a j) * (∫ x, f x * ga (ha s (a j)) (P j) x) * c j := by
  have B : ∀ {f : Space → ℝ}, Integrable f → ∀ (g : Orb) (t : Space → Space), Continuous t → Integrable fun x => f x * g (t x) := fun hf g t ht =>
    hf.mul_bdd (g.continuous.comp ht).aestronglyMeasurable (.of_forall fun _ => g.norm_le_seminorm ℝ _)
  simp only [← integral_const_mul, ← integral_mul_const]
  --> ⊢ … = ∑ x ∈ range n, ∫ (a_1 : Space), hc s (a x) * (f a_1 * (ga (ha s (a x)) (P x)) a_1) * c x
  rw [← integral_finset_sum _ fun j _ => ((B hf _ (fun x => x) continuous_id).const_mul _).mul_const _]
  --> ⊢ … = ∫ (a_1 : Space), ∑ i ∈ range n, hc s (a i) * (f a_1 * (ga (ha s (a i)) (P i)) a_1) * c i ∂volume
  refine icongr fun x => ?_
  --> x : Space
  --> ⊢ f x * ∫ (y : Space), hk s y * (lc n (fun j => ga (a j) (P j)) c) (x - y) = ∑ i ∈ range n, hc s (a i) * (f x * (ga (ha s (a i)) (P i)) x) * c i
  simp only [lc, SchwartzMap.sum_apply, SchwartzMap.smul_apply, smul_eq_mul, mul_sum, mul_left_comm (hk s _)]
  --> ⊢ f x * ∫ (y : Space), ∑ x_1 ∈ range n, c x_1 * (hk s y * (ga (a x_1) (P x_1)) (x - y)) = …
  rw [integral_finset_sum _ fun j _ => (B (hk_sm hs ▸ SchwartzMap.integrable _) _ (fun y => x - y) (by fun_prop)).const_mul _, mul_sum]
  --> ⊢ ∑ i ∈ range n, f x * ∫ (a_1 : Space), c i * (hk s a_1 * (ga (a i) (P i)) (x - a_1)) ∂volume = …
  refine sum_congr rfl fun j hj => ?_
  --> j : ℕ;  hj : j ∈ range n
  --> ⊢ f x * ∫ (a_1 : Space), c j * (hk s a_1 * (ga (a j) (P j)) (x - a_1)) ∂volume = hc s (a j) * (f x * (ga (ha s (a j)) (P j)) x) * c j
  rw [integral_const_mul, ga_heat (h j (mem_range.1 hj)) hs]; simp only [hc, ha, gI_eq]; /-> ⊢ f x * (c j * (gi (1 / (2 * s) + a j) / gi (1 / (2 * s)) * (ga (a j / (1 + 2 * s * a j)) (P j)) x)) = gi (1 / (2 * s) + a j) / gi (1 / (2 * s)) * (f x * (ga (a j / (1 + 2 * s * a j)) (P j)) x) * c j -/ ring
lemma lc_dual {q} (hq : q < 8) {n} {a : ℕ → ℝ} (h : ∀ j < n, 0 < a j) (P : ℕ → ℕ) (c) {g : Orb} (hg : g = lc n (fun j => ga (a j) (PP (P j))) c) :
    kZ q * (2 * ip g g) + ∑ t ∈ range (kM q), kW q t * Hk (kS q t) g g = ∑ i ∈ range n, c i * ∑ j ∈ range n,
      (2 * kZ q * ov (a i) (a j) (pD (P i) (P j)) + ∑ t ∈ range (kM q), kW q t * hc (kS q t) (a j) * ov (a i) (ha (kS q t) (a j)) (pD (P i) (P j))) * c j := by
  simp only [add_mul, sum_add_distrib, mul_add]; congr 1
  --> ⊢ kZ q * (2 * ip g g) = ∑ x ∈ range n, c x * ∑ x_1 ∈ range n, 2 * kZ q * ov (a x) (a x_1) (pD (P x) (P x_1)) * c x_1
  · rw [hg, bil_ip.ev fun i hi j hj => ga_ip (h i hi) (h j hj) _ _]
    --> ⊢ kZ q * (2 * ∑ i ∈ range n, c i * ∑ j ∈ range n, ov (a i) (a j) (pD (P i) (P j)) * c j) = …
    simp only [mul_sum]; /-> ⊢ ∑ x ∈ range n, ∑ i ∈ range n, kZ q * (2 * (c x * (ov (a x) (a i) (pD (P x) (P i)) * c i))) = ∑ x ∈ range n, ∑ i ∈ range n, c x * (2 * kZ q * ov (a x) (a i) (pD (P x) (P i)) * c i) -/ exact sum_congr rfl fun _ _ => sum_congr rfl fun _ _ => by ring
  --> ⊢ … = ∑ x ∈ range n, c x * ∑ x_1 ∈ range n, (∑ t ∈ range (kM q), kW q t * hc (kS q t) (a x_1) * ov (a x) (ha (kS q t) (a x_1)) (pD (P x) (P x_1))) * c x_1
  simp only [sum_mul, mul_sum]; rw [sum_congr rfl fun i (_ : i ∈ range n) => sum_comm, sum_comm]
  --> ⊢ … = ∑ y ∈ range (kM q), ∑ x ∈ range n, ∑ x_1 ∈ range n, c x * (kW q y * hc (kS q y) (a x_1) * ov (a x) (ha (kS q y) (a x_1)) (pD (P x) (P x_1)) * c x_1)
  refine sum_congr rfl fun t ht => ?_
  --> t : ℕ;  ht : t ∈ range (kM q)
  --> ⊢ kW q t * Hk (kS q t) ⇑g ⇑g = ∑ x ∈ range n, ∑ x_1 ∈ range n, c x * (kW q t * hc (kS q t) (a x_1) * ov (a x) (ha (kS q t) (a x_1)) (pD (P x) (P x_1)) * c x_1)
  have hs := (kerOK F hq).2.2.1 t (mem_range.1 ht)
  --> hs : 0 < kS q t
  nth_rw 2 [hg]; rw [lc_heat h _ _ hs g.integrable, sum_comm, mul_sum]
  --> ⊢ ∑ i ∈ range n, kW q t * ((hc (kS q t) (a i) * ∫ (x : Space), g x * (ga (ha (kS q t) (a i)) (PP (P i))) x) * c i) = ∑ y ∈ range n, ∑ x ∈ range n, c x * (kW q t * hc (kS q t) (a y) * ov (a x) (ha (kS q t) (a y)) (pD (P x) (P y)) * c y)
  refine sum_congr rfl fun j hj => ?_
  --> j : ℕ;  hj : j ∈ range n
  --> ⊢ kW q t * ((hc (kS q t) (a j) * ∫ (x : Space), g x * (ga (ha (kS q t) (a j)) (PP (P j))) x) * c j) = ∑ x ∈ range n, c x * (kW q t * hc (kS q t) (a j) * ov (a x) (ha (kS q t) (a j)) (pD (P x) (P j)) * c j)
  have := h j (mem_range.1 hj)
  --> this : 0 < a j
  rw [← ip, hg]; simp only [lc, sum_ip, smul_ip, mul_sum, sum_mul]
  --> ⊢ ∑ i ∈ range n, kW q t * (hc (kS q t) (a j) * (c i * ip (ga (a i) (PP (P i))) (ga (ha (kS q t) (a j)) (PP (P j)))) * c j) = …
  exact sum_congr rfl fun i hi => by rw [ga_ip (h i (mem_range.1 hi)) (by unfold ha; positivity)]; /-> i : ℕ;  hi : i ∈ range n  ⊢ kW q t * (hc (kS q t) (a j) * (c i * ov (a i) (ha (kS q t) (a j)) (pD (P i) (P j))) * c j) = c i * (kW q t * hc (kS q t) (a j) * ov (a i) (ha (kS q t) (a j)) (pD (P i) (P j)) * c j) -/ ring
lemma box_dual {k} (hk : k < 2) (w : Orb) : ∑ j ∈ range (bN k + 1), bV k j * (J3 (bl k j) (bh k j) w ^ 2 / bW k j) ≤
    cP k 2 * (T1 w w + kC k * ip w w + 1000000 * ∑ q ∈ range (cR k), ip (ek' k q) w ^ 2) := by
  have K := kerOK F (by omega : k < 8)
  --> K : KerOK (kC k) (kM k) (kW k) (kS k) (kZ k)
  have B := fun j (hj : j ∈ range (bN k + 1)) => (F.f4 k hk).2.2 j (mem_range.1 hj)
  --> B : ∀ j ∈ range (bN k + 1), 0 < bV k j ∧ (∀ d < 3, bT (bL k j d) < bT (bH k j d) ∧ ((bT (bH k j d) - bT (bL k j d)) / 3.1) ^ 2 ≤ cP k 1 / 2 / bV k j) ∧ ∑ A ∈ range 5, Zn A / max 1e-3 √(∑ d ∈ range 3, gap (bT (bL k j d)) (bT (bH k j d)) (Rc A d) ^ 2) ≤ cP k 0 + bV k j
  have lt : ∀ j ∈ range (bN k + 1), ∀ d < 3, bl k j d < bh k j d := fun j hj d hd => ((B j hj).2.1 d hd).1
  have I : ∀ j ∈ range (bN k + 1), Integrable (ind (bl k j) (bh k j)) ∧ ∫ x, ind (bl k j) (bh k j) x = bW k j := fun j hj => by
    --> j : ℕ;  hj : j ∈ range (bN k + 1)
    --> ⊢ Integrable (ind (bl k j) (bh k j)) volume ∧ ∫ (x : Space), ind (bl k j) (bh k j) x = bW k j
    have := box_int (lt j hj) (continuous_const (y := (1 : ℝ)))
    --> this : Integrable (fun x => ind (bl k j) (bh k j) x * 1) volume ∧ ∫ (x : Space), ind (bl k j) (bh k j) x * 1 = J3 (bl k j) (bh k j) fun x => 1
    simp only [mul_one] at this
    --> this : Integrable (fun x => ind (bl k j) (bh k j) x) volume ∧ ∫ (x : Space), ind (bl k j) (bh k j) x = J3 (bl k j) (bh k j) fun x => 1
    exact ⟨this.1, by rw [this.2]; simp only [J3, intervalIntegral.integral_const, smul_eq_mul, bW, bl, bh]; /-> ⊢ (bT (bH k j 0) - bT (bL k j 0)) * ((bT (bH k j 1) - bT (bL k j 1)) * ((bT (bH k j 2) - bT (bL k j 2)) * 1)) = (bT (bH k j 0) - bT (bL k j 0)) * (bT (bH k j 1) - bT (bL k j 1)) * (bT (bH k j 2) - bT (bL k j 2)) -/ ring⟩
  have t0 := (F.f6 k hk).2.1
  --> t0 : 0 < cP k 2
  obtain ⟨z, hz⟩ : ∃ z : ℕ → ℝ, ∀ j, z j = bV k j * J3 (bl k j) (bh k j) w / bW k j / cP k 2 := ⟨_, fun _ => rfl⟩
  let y := vm (bN k + 1) z (bY k)
  let c := vm (cR k) y (eE k)
  have D := dualB K (bN k + 1) (fun j => ind (bl k j) (bh k j)) (fun j hj => ⟨(I j hj).1, ind_meas _ _, fun x => by rw [ind_eq (lt j hj)]; split_ifs <;> simp⟩) z (lc pN pg c) w
  have P : 0 ≤ qf _ _ z := F.f5 k hk z
  --> P : 0 ≤ qf (bN k + 1) (fun i j => ((if i = j then bW k i / bV k i * cP k 2 - 4 * (↑(bN k) + 1) * kZ k * bW k i else 0) - if j < i then 2 * gBB k i j else if i = j then gBB k i j else 0) - ∑ q ∈ range (cR k), gU k i q * bY k j q) z
  rw [qf_sub, qf_sub] at P
  --> P : 0 ≤ qf (bN k + 1) (fun i j => if i = j then … else 0) z - qf (bN k + 1) (fun i j => …) z - qf (bN k + 1) (fun i j => …) z
  have e1 : ∑ t ∈ range (kM k), kW k t * ∑ i ∈ range (bN k + 1), z i * ∑ j ∈ range (bN k + 1), z j * Hk (kS k t) (ind (bl k i) (bh k i)) (ind (bl k j) (bh k j)) =
      qf (bN k + 1) (fun i j => if j < i then 2 * gBB k i j else if i = j then gBB k i j else 0) z := by
    have sy : ∀ i j, gBB k i j = gBB k j i := fun i j => by
      --> i j : ℕ  ⊢ gBB k i j = gBB k j i
      have : ∀ a b s, tE2 k a b s = tE2 k b a s := fun a b s => by simp only [tE2, E2, E1]; rw [← neg_sub (bT b), neg_sq]; /-> a b s : ℕ  ⊢ -(bT b - bT a) * (-(bT b - bT a) * F0 (1 / (2 * kS k s) * (bT b - bT a) ^ 2)) + rexp (-(1 / (2 * kS k s)) * (bT b - bT a) ^ 2) / (2 * (1 / (2 * kS k s))) = (bT b - bT a) * ((bT b - bT a) * F0 (1 / (2 * kS k s) * (bT b - bT a) ^ 2)) + rexp (-(1 / (2 * kS k s)) * (bT b - bT a) ^ 2) / (2 * (1 / (2 * kS k s))) -/ ring
      have : ∀ d s, dE2 k i j d s = dE2 k j i d s := fun d s => by simp only [dE2, this (bH k i d), this (bL k i d)]; /-> d s : ℕ  ⊢ tE2 k (bL k j d) (bH k i d) s - tE2 k (bL k j d) (bL k i d) s - (tE2 k (bH k j d) (bH k i d) s - tE2 k (bH k j d) (bL k i d) s) = tE2 k (bH k j d) (bL k i d) s - tE2 k (bL k j d) (bL k i d) s - (tE2 k (bH k j d) (bH k i d) s - tE2 k (bL k j d) (bH k i d) s) -/ ring
      simp only [gBB, this]
    trans qf (bN k + 1) (gBB k) z
    --> ⊢ … = qf (bN k + 1) (gBB k) z
    · unfold gBB; rw [qf_sum]
      --> ⊢ … = ∑ k_1 ∈ range (kM k), qf (bN k + 1) (fun i j => tW k k_1 * (dE2 k i j 0 k_1 * dE2 k i j 1 k_1 * dE2 k i j 2 k_1)) z
      refine sum_congr rfl fun t ht => ?_
      --> t : ℕ;  ht : t ∈ range (kM k)
      --> ⊢ … = qf (bN k + 1) (fun i j => tW k t * (dE2 k i j 0 t * dE2 k i j 1 t * dE2 k i j 2 t)) z
      simp only [qf, mul_sum]; refine sum_congr rfl fun i hi => sum_congr rfl fun j hj => ?_
      --> i : ℕ;  hi : i ∈ range (bN k + 1);  j : ℕ;  hj : j ∈ range (bN k + 1)
      --> ⊢ kW k t * (z i * (z j * …)) = z i * (tW k t * …) * z j
      rw [box_box (lt i hi) (lt j hj) (K.2.2.1 t (mem_range.1 ht))]
      --> ⊢ kW k t * (z i * (z j * ((gi (1 / (2 * kS k t)))⁻¹ * (dE (1 / (2 * kS k t)) (bl k i 0) (bh k i 0) (bl k j 0) (bh k j 0) * dE (1 / (2 * kS k t)) (bl k i 1) (bh k i 1) (bl k j 1) (bh k j 1) * dE (1 / (2 * kS k t)) (bl k i 2) (bh k i 2) (bl k j 2) (bh k j 2))))) = …
      change _ * (_ * (_ * (_ * (dE2 k i j 0 t * dE2 k i j 1 t * dE2 k i j 2 t)))) = _
      --> ⊢ kW k t * (z i * (z j * ((gi (1 / (2 * kS k t)))⁻¹ * …))) = z i * (tW k t * (dE2 k i j 0 t * dE2 k i j 1 t * dE2 k i j 2 t)) * z j
      rw [tW, gI_eq]; /-> ⊢ … = z i * (kW k t / gi (1 / (2 * kS k t)) * …) * z j -/ ring
    --> ⊢ qf (bN k + 1) (gBB k) z = …
    have tr : ∀ A : ℕ → ℕ → ℝ, qf (bN k + 1) (fun i j => A j i) z = qf (bN k + 1) A z := fun A => sum_comm.trans (sum_congr rfl fun _ _ => sum_congr rfl fun _ _ => by ring)
    refine mul_left_cancel₀ two_ne_zero ?_
    --> ⊢ 2 * qf (bN k + 1) (gBB k) z = 2 * …
    rw [← qf_mul, two_mul (qf _ _ _)]; nth_rw 3 [← tr]; rw [← qf_add]; congr 1; funext i j; have := sy i j; /-> i j : ℕ;  this : gBB k i j = gBB k j i  ⊢ 2 * gBB k i j = (if j < i then 2 * gBB k i j else if i = j then gBB k i j else 0) + if i < j then 2 * gBB k j i else if j = i then gBB k j i else 0 -/ grind
  have e2 : ∑ t ∈ range (kM k), kW k t * ∑ i ∈ range (bN k + 1), z i * Hk (kS k t) (ind (bl k i) (bh k i)) (lc pN pg c : Orb) = ∑ i ∈ range (bN k + 1), z i * ∑ j ∈ range pN, gBP k i j * c j := by
    simp only [mul_sum, gBP, sum_mul]; rw [sum_comm]
    --> ⊢ ∑ y ∈ range (bN k + 1), ∑ x ∈ range (kM k), kW k x * (z y * Hk (kS k x) (ind (bl k y) (bh k y)) ⇑(lc pN pg c)) = ∑ x ∈ range (bN k + 1), ∑ x_1 ∈ range pN, ∑ i ∈ range (kM k), z x * (tH k x_1 i * (dE1 k x x_1 0 i * dE1 k x x_1 1 i * dE1 k x x_1 2 i) * c x_1)
    refine sum_congr rfl fun i hi => ?_
    --> i : ℕ;  hi : i ∈ range (bN k + 1)
    --> ⊢ ∑ x ∈ range (kM k), kW k x * (z i * Hk (kS k x) (ind (bl k i) (bh k i)) ⇑(lc pN pg c)) = ∑ x ∈ range pN, ∑ i_1 ∈ range (kM k), z i * (tH k x i_1 * (dE1 k i x 0 i_1 * dE1 k i x 1 i_1 * dE1 k i x 2 i_1) * c x)
    rw [sum_comm]; refine sum_congr rfl fun t ht => ?_
    --> t : ℕ;  ht : t ∈ range (kM k)
    --> ⊢ kW k t * (z i * Hk (kS k t) (ind (bl k i) (bh k i)) ⇑(lc pN pg c)) = ∑ x ∈ range pN, z i * (tH k x t * (dE1 k i x 0 t * dE1 k i x 1 t * dE1 k i x 2 t) * c x)
    have hs := K.2.2.1 t (mem_range.1 ht)
    --> hs : 0 < kS k t
    unfold pg; rw [lc_heat (fun j => pA_pos F) _ _ hs (I i hi).1]; simp only [mul_sum]
    --> ⊢ ∑ i_1 ∈ range pN, kW k t * (z i * ((hc (kS k t) (pA i_1) * ∫ (x : Space), ind (bl k i) (bh k i) x * (ga (ha (kS k t) (pA i_1)) (PP i_1)) x) * c i_1)) = …
    refine sum_congr rfl fun j hj => ?_
    --> j : ℕ;  hj : j ∈ range pN
    --> ⊢ kW k t * (z i * ((hc (kS k t) (pA j) * ∫ (x : Space), ind (bl k i) (bh k i) x * (ga (ha (kS k t) (pA j)) (PP j)) x) * c j)) = z i * (tH k j t * (dE1 k i j 0 t * dE1 k i j 1 t * dE1 k i j 2 t) * c j)
    have := pA_pos F (mem_range.1 hj)
    --> this : 0 < pA j
    simp only [ga_apply (show 0 < ha (kS k t) (pA j) by unfold ha; positivity), box_ga (lt i hi), PP, pt0, pt1, pt2, tH, dE1, tE1_eq]
    simp only [bl, bh]; ring
  have e3 : _ = ∑ i ∈ range pN, c i * ∑ j ∈ range pN, gPP k i j * c j := lc_dual F (by omega : k < 8) (fun j => pA_pos F) (fun j => j) c (g := lc pN pg c) rfl
  --> e3 : kZ k * (2 * ip (lc pN pg c) (lc pN pg c)) + ∑ t ∈ range (kM k), kW k t * Hk (kS k t) ⇑(lc pN pg c) ⇑(lc pN pg c) = ∑ i ∈ range pN, c i * ∑ j ∈ range pN, gPP k i j * c j
  have V : ∀ r n (a : ℕ → ℝ) A (f : ℕ → ℝ), ∑ j ∈ range n, f j * vm r a A j = ∑ q ∈ range r, (∑ j ∈ range n, f j * A q j) * a q := fun r n a A f => by
    --> r n : ℕ;  a : ℕ → ℝ;  A : ℕ → ℕ → ℝ;  f : ℕ → ℝ
    --> ⊢ ∑ j ∈ range n, f j * vm r a A j = ∑ q ∈ range r, (∑ j ∈ range n, f j * A q j) * a q
    simp only [vm, mul_sum, sum_mul]; /-> ⊢ ∑ j ∈ range n, ∑ i ∈ range r, f j * (a i * A i j) = ∑ x ∈ range r, ∑ i ∈ range n, f i * A x i * a x -/ exact sum_comm.trans (sum_congr rfl fun _ _ => sum_congr rfl fun _ _ => by ring)
  have W : ∀ r n m (a b : ℕ → ℝ) A (f : ℕ → ℕ → ℝ), ∑ i ∈ range n, vm r a A i * ∑ q ∈ range m, f i q * b q = ∑ p ∈ range r, a p * ∑ q ∈ range m, (∑ i ∈ range n, A p i * f i q) * b q := fun r n m a b A f => by
    --> r n m : ℕ;  a b : ℕ → ℝ;  A f : ℕ → ℕ → ℝ
    --> ⊢ ∑ i ∈ range n, vm r a A i * ∑ q ∈ range m, f i q * b q = ∑ p ∈ range r, a p * ∑ q ∈ range m, (∑ i ∈ range n, A p i * f i q) * b q
    simp only [vm, sum_mul]; rw [sum_comm]; simp only [mul_sum]
    --> ⊢ ∑ x ∈ range r, ∑ x_1 ∈ range n, ∑ i ∈ range m, a x * A x x_1 * (f x_1 i * b i) = ∑ x ∈ range r, ∑ x_1 ∈ range m, ∑ i ∈ range n, a x * (A x i * f i x_1 * b x_1)
    exact sum_congr rfl fun _ _ => sum_comm.trans (sum_congr rfl fun _ _ => sum_congr rfl fun _ _ => by ring)
  have e4 : qf (bN k + 1) (fun i j => ∑ q ∈ range (cR k), gU k i q * bY k j q) z = 2 * (∑ i ∈ range (bN k + 1), z i * ∑ j ∈ range pN, gBP k i j * c j) +
      (∑ i ∈ range pN, c i * ∑ j ∈ range pN, gPP k i j * c j + 0.000001 * ∑ q ∈ range (cR k), y q ^ 2) := by
    trans ∑ i ∈ range (bN k + 1), z i * ∑ q ∈ range (cR k), gU k i q * y q
    --> ⊢ … = ∑ i ∈ range (bN k + 1), z i * ∑ q ∈ range (cR k), gU k i q * y q
    · simp only [y, V]; /-> ⊢ … = ∑ x ∈ range (bN k + 1), z x * ∑ q ∈ range (bN k + 1), (∑ j ∈ range (cR k), gU k x j * bY k q j) * z q -/ simp only [qf, mul_assoc, ← mul_sum]
    --> ⊢ ∑ i ∈ range (bN k + 1), z i * ∑ q ∈ range (cR k), gU k i q * y q = …
    simp only [c, V]; simp only [W, gU, add_mul, sum_add_distrib, mul_add]; congr 1
    --> ⊢ ∑ x ∈ range (bN k + 1), z x * ∑ x_1 ∈ range (cR k), 2 * gBE k x x_1 * y x_1 = 2 * ∑ x ∈ range (bN k + 1), z x * ∑ q ∈ range (cR k), (∑ j ∈ range pN, gBP k x j * eE k q j) * y q
    · simp only [gBE, mul_assoc, ← mul_sum, mul_left_comm (z _) 2]
    --> ⊢ ∑ x ∈ range (bN k + 1), z x * ∑ x_1 ∈ range (cR k), (∑ p ∈ range (cR k), bY k x p * gEE k p x_1) * y x_1 = ∑ p ∈ range (cR k), y p * ∑ q ∈ range (cR k), (∑ i ∈ range pN, eE k p i * ∑ j ∈ range pN, gPP k i j * eE k q j) * y q + 1e-6 * ∑ q ∈ range (cR k), y q ^ 2
    rw [← W]; simp only [gEE, gPE, add_mul, sum_add_distrib, mul_add]; congr 1
    --> ⊢ ∑ x ∈ range (cR k), vm (bN k + 1) z (bY k) x * ∑ x_1 ∈ range (cR k), 1e-6 * kd x x_1 * y x_1 = 1e-6 * ∑ q ∈ range (cR k), y q ^ 2
    rw [mul_sum]; refine sum_congr rfl fun q hq => ?_
    --> q : ℕ;  hq : q ∈ range (cR k)
    --> ⊢ vm (bN k + 1) z (bY k) q * ∑ x ∈ range (cR k), 1e-6 * kd q x * y x = 1e-6 * y q ^ 2
    simp only [kd, mul_ite, ite_mul, mul_zero, zero_mul, sum_ite_eq, hq, if_true, y]; /-> ⊢ vm (bN k + 1) z (bY k) q * (1e-6 * 1 * vm (bN k + 1) z (bY k) q) = 1e-6 * vm (bN k + 1) z (bY k) q ^ 2 -/ ring
  have e5 : -(0.000001 * ∑ q ∈ range (cR k), y q ^ 2 + 1000000 * ∑ q ∈ range (cR k), ip (ek' k q) w ^ 2) ≤ 2 * ip (lc pN pg c) w := by
    rw [← lc_lc, lc]; simp only [sum_ip, smul_ip, mul_sum, ← sum_add_distrib, ← sum_neg_distrib]
    --> ⊢ ∑ x ∈ range (cR k), -(1e-6 * y x ^ 2 + 1000000 * ip (ek' k x) w ^ 2) ≤ ∑ i ∈ range (cR k), 2 * (y i * ip (lc pN pg (eE k i)) w)
    exact sum_le_sum fun q _ => by unfold ek'; /-> q : ℕ;  x✝ : q ∈ range (cR k)  ⊢ -(1e-6 * y q ^ 2 + 1000000 * ip (lc pN pg (eE k q)) w ^ 2) ≤ 2 * (y q * ip (lc pN pg (eE k q)) w) -/ linarith [sq_nonneg (0.001 * y q + 1000 * ip (lc pN pg (eE k q)) w)]
  have e6 : (∑ j ∈ range (bN k + 1), bV k j * (J3 (bl k j) (bh k j) w ^ 2 / bW k j)) / cP k 2 = 2 * ∑ i ∈ range (bN k + 1), z i * (∫ x, ind (bl k i) (bh k i) x * w x) -
      kZ k * (2 * ((bN k + 1 : ℕ) * ∑ i ∈ range (bN k + 1), z i ^ 2 * (2 * ∫ x, ind (bl k i) (bh k i) x))) -
      qf (bN k + 1) (fun i j => if i = j then bW k i / bV k i * cP k 2 - 4 * (bN k + 1) * kZ k * bW k i else 0) z := by
    simp only [qf, mul_sum, sum_div, ← sum_sub_distrib]
    --> ⊢ ∑ i ∈ range (bN k + 1), bV k i * (J3 (bl k i) (bh k i) ⇑w ^ 2 / bW k i) / cP k 2 = ∑ x ∈ range (bN k + 1), (2 * (z x * ∫ (x_1 : Space), ind (bl k x) (bh k x) x_1 * w x_1) - kZ k * (2 * (↑(bN k + 1) * (z x ^ 2 * (2 * ∫ (x_1 : Space), ind (bl k x) (bh k x) x_1)))) - ∑ x_1 ∈ range (bN k + 1), (z x * if x = x_1 then bW k x / bV k x * cP k 2 - 4 * (↑(bN k) + 1) * kZ k * bW k x else 0) * z x_1)
    refine sum_congr rfl fun j hj => ?_
    --> j : ℕ;  hj : j ∈ range (bN k + 1)
    --> ⊢ bV k j * (J3 (bl k j) (bh k j) ⇑w ^ 2 / bW k j) / cP k 2 = 2 * (z j * ∫ (x : Space), ind (bl k j) (bh k j) x * w x) - kZ k * (2 * (↑(bN k + 1) * (z j ^ 2 * (2 * ∫ (x : Space), ind (bl k j) (bh k j) x)))) - ∑ x ∈ range (bN k + 1), (z j * if j = x then bW k j / bV k j * cP k 2 - 4 * (↑(bN k) + 1) * kZ k * bW k j else 0) * z x
    simp only [mul_ite, ite_mul, mul_zero, zero_mul, sum_ite_eq, hj, if_true, (I j hj).2, (box_int (lt j hj) w.continuous).2, hz]
    --> ⊢ … = 2 * (bV k j * J3 (bl k j) (bh k j) ⇑w / bW k j / cP k 2 * J3 (bl k j) (bh k j) ⇑w) - kZ k * (2 * (↑(bN k + 1) * ((bV k j * J3 (bl k j) (bh k j) ⇑w / bW k j / cP k 2) ^ 2 * (2 * bW k j)))) - bV k j * J3 (bl k j) (bh k j) ⇑w / bW k j / cP k 2 * (bW k j / bV k j * cP k 2 - 4 * (↑(bN k) + 1) * kZ k * bW k j) * (bV k j * J3 (bl k j) (bh k j) ⇑w / bW k j / cP k 2)
    have := (B j hj).1
    --> this : 0 < bV k j
    have : 0 < bW k j := mul_pos (mul_pos (sub_pos.2 (lt j hj 0 (by simp))) (sub_pos.2 (lt j hj 1 (by simp)))) (sub_pos.2 (lt j hj 2 (by simp)))
    push_cast; field_simp; /-> ⊢ J3 (bl k j) (bh k j) ⇑w ^ 2 * cP k 2 = J3 (bl k j) (bh k j) ⇑w ^ 2 * (2 * (cP k 2 - bV k j * 2 * kZ k * (↑(bN k) + 1)) - (cP k 2 - bV k j * kZ k * (↑(bN k) + 1) * 4)) -/ ring
  rw [← div_le_iff₀' t0]
  --> ⊢ (∑ j ∈ range (bN k + 1), …) / cP k 2 ≤ T1 w w + kC k * ip w w + …
  simp only [mul_add (kW _ _), sum_add_distrib, mul_left_comm (kW _ _) 2, ← mul_sum] at D
  linarith
lemma box_cover {k} (hk : k < 2) (x : Space) : ∑ j ∈ range (bN k + 1), ind (bl k j) (bh k j) x ≤ 1 ∧
    VN x ≤ ∑ A ∈ range 5, ZZ A * (0.00025 * vv (x - RR A) ^ 2) + cP k 0 + ∑ j ∈ range (bN k + 1), bV k j * ind (bl k j) (bh k j) x := by
  obtain ⟨a, b, c, d⟩ := F.f3 k hk
  --> a : ∀ j < bN k, bPar k j < 2 * bN k + 1;  b : ∀ j < bN k + 1, bLeaf k j < 2 * bN k + 1
  --> c : ∀ m < 2 * bN k + 1, ((∑ j ∈ range (bN k), if bPar k j = m then 1 else 0) + ∑ j ∈ range (bN k + 1), if bLeaf k j = m then 1 else 0) = 1
  --> d : ∀ j < bN k, bDim k j < 3 ∧ ∀ d < 3, nL k (2 * j + 1) d = nL k (bPar k j) d ∧ nH k (2 * j + 2) d = nH k (bPar k j) d ∧ if d = bDim k j then nH k (2 * j + 1) d = nL k (2 * j + 2) d else nH k (2 * j + 1) d = nH k (bPar k j) d ∧ nL k (2 * j + 2) d = nL k (bPar k j) d
  obtain ⟨-, R, B⟩ := F.f4 k hk
  --> R : ∀ d < 3, (∀ A < 5, bT (nL k 0 d) < Rc A d ∧ Rc A d < bT (nH k 0 d)) ∧ ∑ A ∈ range 5, Zn A / (Rc A d - bT (nL k 0 d)) ≤ cP k 0 ∧ ∑ A ∈ range 5, Zn A / (bT (nH k 0 d) - Rc A d) ≤ cP k 0
  --> B : ∀ j < bN k + 1, 0 < bV k j ∧ (∀ d < 3, bT (bL k j d) < bT (bH k j d) ∧ ((bT (bH k j d) - bT (bL k j d)) / 3.1) ^ 2 ≤ cP k 1 / 2 / bV k j) ∧ ∑ A ∈ range 5, Zn A / max 1e-3 √(∑ d ∈ range 3, gap (bT (bL k j d)) (bT (bH k j d)) (Rc A d) ^ 2) ≤ cP k 0 + bV k j
  have S : ∑ j ∈ range (bN k + 1), ind (bl k j) (bh k j) x = _ := tree_sum (bN k) (bPar k) (bLeaf k) (fun m => ind (fun d => bT (nL k m d)) (fun d => bT (nH k m d)) x) a b c fun j hj => by
    --> j : ℕ;  hj : j < bN k
    --> ⊢ ind (fun d => bT (nL k (bPar k j) d)) (fun d => bT (nH k (bPar k j) d)) x = ind (fun d => bT (nL k (2 * j + 1) d)) (fun d => bT (nH k (2 * j + 1) d)) x + ind (fun d => bT (nL k (2 * j + 2) d)) (fun d => bT (nH k (2 * j + 2) d)) x
    obtain ⟨h, H⟩ := d j hj
    --> h : bDim k j < 3
    --> H : ∀ d < 3, nL k (2 * j + 1) d = nL k (bPar k j) d ∧ nH k (2 * j + 2) d = nH k (bPar k j) d ∧ if d = bDim k j then nH k (2 * j + 1) d = nL k (2 * j + 2) d else nH k (2 * j + 1) d = nH k (bPar k j) d ∧ nL k (2 * j + 2) d = nL k (bPar k j) d
    have h0 := H 0 (by simp); have h1 := H 1 (by simp); have h2 := H 2 (by simp)
    --> h0 : nL k (2 * j + 1) 0 = nL k (bPar k j) 0 ∧ nH k (2 * j + 2) 0 = nH k (bPar k j) 0 ∧ if 0 = bDim k j then nH k (2 * j + 1) 0 = nL k (2 * j + 2) 0 else nH k (2 * j + 1) 0 = nH k (bPar k j) 0 ∧ nL k (2 * j + 2) 0 = nL k (bPar k j) 0
    --> h1 : nL k (2 * j + 1) 1 = nL k (bPar k j) 1 ∧ nH k (2 * j + 2) 1 = nH k (bPar k j) 1 ∧ if 1 = bDim k j then nH k (2 * j + 1) 1 = nL k (2 * j + 2) 1 else nH k (2 * j + 1) 1 = nH k (bPar k j) 1 ∧ nL k (2 * j + 2) 1 = nL k (bPar k j) 1
    --> h2 : nL k (2 * j + 1) 2 = nL k (bPar k j) 2 ∧ nH k (2 * j + 2) 2 = nH k (bPar k j) 2 ∧ if 2 = bDim k j then nH k (2 * j + 1) 2 = nL k (2 * j + 2) 2 else nH k (2 * j + 1) 2 = nH k (bPar k j) 2 ∧ nL k (2 * j + 2) 2 = nL k (bPar k j) 2
    generalize bDim k j = D at *
    --> D : ℕ;  h : D < 3;  H : ∀ d < 3, … ∧ … ∧ if d = D then … else …;  h0 : … ∧ … ∧ if 0 = D then … else …
    --> h1 : … ∧ … ∧ if 1 = D then … else …;  h2 : … ∧ … ∧ if 2 = D then … else …
    interval_cases D <;> simp only [if_true, Nat.reduceEqDiff, if_false, OfNat.ofNat_ne_zero, one_ne_zero, zero_ne_one] at h0 h1 h2 <;> simp only [ind, h0, h1, h2] <;> ring
  --> S : ∑ j ∈ range (bN k + 1), ind (bl k j) (bh k j) x = ind (fun d => bT (nL k 0 d)) (fun d => bT (nH k 0 d)) x
  beta_reduce at S
  rw [ind_eq (a := fun d => bT (nL k 0 d)) (b := fun d => bT (nH k 0 d)) fun d hd => ((R d hd).1 0 (by simp)).1.trans ((R d hd).1 0 (by simp)).2] at S
  --> S : … = if inB (fun d => bT (nL k 0 d)) (fun d => bT (nH k 0 d)) x then 1 else 0
  have Rc' : ∀ A (d : Fin 3), RR A d = Rc A d := fun A d => by fin_cases d <;> simp [RR, Rc, ek, Rn_eq]
  have vr : ∀ (y : Space) t, 0 < t → t ≤ ‖y‖ → vv y ≤ t⁻¹ := fun y t h0 h => by rw [← one_div, le_div_iff₀ h0]; /-> y : Space;  t : ℝ;  h0 : 0 < t;  h : t ≤ ‖y‖  ⊢ vv y * t ≤ 1 -/ nlinarith [(vv_r y).1, vv_pos y]
  refine ⟨by rw [S]; split_ifs <;> simp, ?_⟩
  --> ⊢ VN x ≤ ∑ A ∈ range 5, ZZ A * (25e-5 * vv (x - RR A) ^ 2) + cP k 0 + ∑ j ∈ range (bN k + 1), bV k j * ind (bl k j) (bh k j) x
  obtain ⟨G, hG⟩ : ∃ G, G = VN x - ∑ A ∈ range 5, ZZ A * (0.00025 * vv (x - RR A) ^ 2) - cP k 0 := ⟨_, rfl⟩
  have : G * ∑ j ∈ range (bN k + 1), ind (bl k j) (bh k j) x ≤ ∑ j ∈ range (bN k + 1), bV k j * ind (bl k j) (bh k j) x := by
    rw [mul_sum]; refine sum_le_sum fun j hj => ?_
    --> j : ℕ;  hj : j ∈ range (bN k + 1)  ⊢ G * ind (bl k j) (bh k j) x ≤ bV k j * ind (bl k j) (bh k j) x
    obtain ⟨b1, b2, b3⟩ := B j (mem_range.1 hj)
    --> b1 : 0 < bV k j
    --> b2 : ∀ d < 3, bT (bL k j d) < bT (bH k j d) ∧ ((bT (bH k j d) - bT (bL k j d)) / 3.1) ^ 2 ≤ cP k 1 / 2 / bV k j
    --> b3 : ∑ A ∈ range 5, Zn A / max 1e-3 √(∑ d ∈ range 3, gap (bT (bL k j d)) (bT (bH k j d)) (Rc A d) ^ 2) ≤ cP k 0 + bV k j
    rw [ind_eq (a := bl k j) (b := bh k j) fun d hd => (b2 d hd).1]; split_ifs with h
    swap; /-> h : ¬inB (bl k j) (bh k j) x  ⊢ G * 0 ≤ bV k j * 0 -/ simp
    --> h : inB (bl k j) (bh k j) x  ⊢ G * 1 ≤ bV k j * 1
    rw [mul_one, mul_one, hG, sub_le_iff_le_add', VN, ← sum_sub_distrib]
    --> ⊢ ∑ x_1 ∈ range 5, (ZZ x_1 * vv (x - RR x_1) - ZZ x_1 * (25e-5 * vv (x - RR x_1) ^ 2)) ≤ cP k 0 + bV k j
    refine le_trans (sum_le_sum fun A _ => ?_) b3
    --> A : ℕ;  x✝ : A ∈ range 5
    --> ⊢ ZZ A * vv (x - RR A) - ZZ A * (25e-5 * vv (x - RR A) ^ 2) ≤ Zn A / max 1e-3 √(∑ d ∈ range 3, gap (bT (bL k j d)) (bT (bH k j d)) (Rc A d) ^ 2)
    rw [← mul_sub, div_eq_mul_inv]; refine mul_le_mul_of_nonneg_left ?_ (ZZ_pos A).le
    --> ⊢ vv (x - RR A) - 25e-5 * vv (x - RR A) ^ 2 ≤ (max 1e-3 …)⁻¹
    rcases le_total (√(∑ d ∈ range 3, gap (bT (bL k j d)) (bT (bH k j d)) (Rc A d) ^ 2)) 0.001 with m | m
    --> m : √(∑ d ∈ range 3, gap (bT (bL k j d)) (bT (bH k j d)) (Rc A d) ^ 2) ≤ 1e-3
    · rw [max_eq_left m]; norm_num; /-> ⊢ vv (x - RR A) ≤ 1000 + 1 / 4000 * vv (x - RR A) ^ 2 -/ linarith [sq_nonneg (vv (x - RR A) - 2000)]
    --> m : 1e-3 ≤ √(∑ d ∈ range 3, gap (bT (bL k j d)) (bT (bH k j d)) (Rc A d) ^ 2)
    rw [max_eq_right m]
    --> ⊢ vv (x - RR A) - 25e-5 * vv (x - RR A) ^ 2 ≤ (√(∑ d ∈ range 3, gap (bT (bL k j d)) (bT (bH k j d)) (Rc A d) ^ 2))⁻¹
    refine (sub_le_self _ (by positivity)).trans (vr _ _ (by linarith) (sqrt_le_iff.2 ⟨norm_nonneg _, ?_⟩))
    --> ⊢ ∑ d ∈ range 3, gap (bT (bL k j d)) (bT (bH k j d)) (Rc A d) ^ 2 ≤ ‖x - RR A‖ ^ 2
    have g : ∀ {a b x : ℝ} z, x ∈ Set.Ioc a b → gap a b z ^ 2 ≤ (x - z) ^ 2 := fun {a b x} z h => by
      --> S : ∑ j ∈ range (bN k + 1), ind (bl k j) (bh k j) x✝¹ = if inB (fun d => bT (nL k 0 d)) (fun d => bT (nH k 0 d)) x✝¹ then 1 else 0
      --> hG : G = VN x✝¹ - ∑ A ∈ range 5, ZZ A * (25e-5 * vv (x✝¹ - RR A) ^ 2) - cP k 0
      --> h✝ : inB (bl k j) (bh k j) x✝¹;  a b x z : ℝ;  h : x ∈ Set.Ioc a b  ⊢ gap a b z ^ 2 ≤ (x - z) ^ 2
      rw [← sq_abs (x - z), gap]; /-> ⊢ max 0 (max (a - z) (z - b)) ^ 2 ≤ |x - z| ^ 2 -/ exact pow_le_pow_left₀ (le_max_left _ _) (max_le (abs_nonneg _) (max_le (by linarith [le_abs_self (x - z), h.1]) (by linarith [neg_abs_le (x - z), h.2]))) 2
    simp only [sum_range_succ, sum_range_zero, zero_add, nsq, PiLp.sub_apply, Rc']
    --> ⊢ gap (bT (bL k j 0)) (bT (bH k j 0)) (Rc A 0) ^ 2 + gap (bT (bL k j 1)) (bT (bH k j 1)) (Rc A 1) ^ 2 + gap (bT (bL k j 2)) (bT (bH k j 2)) (Rc A 2) ^ 2 ≤ (x.ofLp 0 - Rc A ↑0) ^ 2 + (x.ofLp 1 - Rc A ↑1) ^ 2 + (x.ofLp 2 - Rc A ↑2) ^ 2
    exact add_le_add (add_le_add (g _ h.1) (g _ h.2.1)) (g _ h.2.2)
  rw [S] at this; split_ifs at this with h
  --> h : inB (fun d => bT (nL k 0 d)) (fun d => bT (nH k 0 d)) x
  --> this : G * 1 ≤ ∑ j ∈ range (bN k + 1), bV k j * ind (bl k j) (bh k j) x
  · linarith
  --> h : ¬inB (fun d => bT (nL k 0 d)) (fun d => bT (nH k 0 d)) x
  --> this : G * 0 ≤ ∑ j ∈ range (bN k + 1), bV k j * ind (bl k j) (bh k j) x
  have p : 0 ≤ ∑ A ∈ range 5, ZZ A * (0.00025 * vv (x - RR A) ^ 2) := sum_nonneg fun A _ => mul_nonneg (ZZ_pos A).le (by positivity)
  by_contra hc
  --> hc : ¬VN x ≤ ∑ A ∈ range 5, ZZ A * (25e-5 * vv (x - RR A) ^ 2) + cP k 0 + ∑ j ∈ range (bN k + 1), bV k j * ind (bl k j) (bh k j) x
  --> ⊢ False
  have o : ∀ d : Fin 3, x d ∈ Set.Ioc (bT (nL k 0 d)) (bT (nH k 0 d)) := fun d => by
    --> d : Fin 3  ⊢ x.ofLp d ∈ Set.Ioc (bT (nL k 0 ↑d)) (bT (nH k 0 ↑d))
    obtain ⟨r1, r2, r3⟩ := R d d.2
    --> r1 : ∀ A < 5, bT (nL k 0 ↑d) < Rc A ↑d ∧ Rc A ↑d < bT (nH k 0 ↑d)
    --> r2 : ∑ A ∈ range 5, Zn A / (Rc A ↑d - bT (nL k 0 ↑d)) ≤ cP k 0
    --> r3 : ∑ A ∈ range 5, Zn A / (bT (nH k 0 ↑d) - Rc A ↑d) ≤ cP k 0
    have n : ∀ A, |x d - Rc A d| ≤ ‖x - RR A‖ := fun A => by rw [← Rc']; /-> A : ℕ  ⊢ |x.ofLp d - (RR A).ofLp d| ≤ ‖x - RR A‖ -/ exact PiLp.norm_apply_le (x - RR A) d
    constructor <;> by_contra! hx
    --> hx : x.ofLp d ≤ bT (nL k 0 ↑d)  ⊢ False
    · have : VN x ≤ _ := le_trans (sum_le_sum fun A hA => mul_le_mul_of_nonneg_left (vr _ _ (sub_pos.2 (r1 A (mem_range.1 hA)).1) (by linarith [(abs_le.1 (n A)).1])) (ZZ_pos A).le) r2
      --> this : VN x ≤ cP k 0
      linarith
    --> hx : bT (nH k 0 ↑d) < x.ofLp d  ⊢ False
    · have : VN x ≤ _ := le_trans (sum_le_sum fun A hA => mul_le_mul_of_nonneg_left (vr _ _ (sub_pos.2 (r1 A (mem_range.1 hA)).2) (by linarith [(abs_le.1 (n A)).2])) (ZZ_pos A).le) r3
      --> this : VN x ≤ cP k 0
      linarith
  exact h ⟨o 0, o 1, o 2⟩
omit F in
lemma hasI_ip {X : Type} [NormedAddCommGroup X] [NormedSpace ℝ X] [FiniteDimensional ℝ X] [MeasureSpace X] [BorelSpace X] [(volume : Measure X).IsAddHaarMeasure] (f g : SM X) :
    HasI (fun x => f x * g x) (ip f g) := ⟨int_mul f g, rfl⟩
omit F in
lemma hardyZ (w : Orb) : ∑ A ∈ range 5, ZZ A * ip (ml (fun x => vv (x - RR A)) w) (ml (fun x => vv (x - RR A)) w) ≤ 72 * T1 w w :=
  (sum_le_sum fun A _ => mul_le_mul_of_nonneg_left (hardy1 (by norm_num) _ w) (ZZ_pos A).le).trans (by rw [← sum_mul, ZZ_sum]; /-> ⊢ 9 * (8 * T1 w w) ≤ 72 * T1 w w -/ linarith)
lemma crude {k} (hk : k < 2) (w : Orb) : ip (ml VN w) w ≤ (0.018 + cP k 1) * T1 w w + cP k 0 * ip w w +
    cP k 2 * (T1 w w + kC k * ip w w + 1000000 * ∑ q ∈ range (cR k), ip (ek' k q) w ^ 2) := by
  have B := fun j (hj : j ∈ range (bN k + 1)) => (F.f4 k hk).2.2 j (mem_range.1 hj)
  --> B : ∀ j ∈ range (bN k + 1), 0 < bV k j ∧ (∀ d < 3, bT (bL k j d) < bT (bH k j d) ∧ ((bT (bH k j d) - bT (bL k j d)) / 3.1) ^ 2 ≤ cP k 1 / 2 / bV k j) ∧ ∑ A ∈ range 5, Zn A / max 1e-3 √(∑ d ∈ range 3, gap (bT (bL k j d)) (bT (bH k j d)) (Rc A d) ^ 2) ≤ cP k 0 + bV k j
  have lt : ∀ j ∈ range (bN k + 1), ∀ d < 3, bl k j d < bh k j d := fun j hj d hd => ((B j hj).2.1 d hd).1
  have I : ∀ j ∈ range (bN k + 1), ∀ f : Orb, HasI _ _ := fun j hj f => box_int (F := fun x => f x ^ 2) (lt j hj) (by fun_prop)
  --> I : ∀ j ∈ range (bN k + 1), ∀ (f : Orb), HasI (fun x => ind (bl k j) (bh k j) x * f x ^ 2) (J3 (bl k j) (bh k j) fun x => f x ^ 2)
  have h1 := (hasI_ip (ml VN w) w).le ((((HasI.sum (range 5) fun A _ => (hasI_ip (ml (fun x => vv (x - RR A)) w) (ml (fun x => vv (x - RR A)) w)).mul (ZZ A)).mul 0.00025).add
    ((hasI_ip w w).mul (cP k 0))).add (HasI.sum _ fun j hj => (I j hj w).mul (bV k j))) fun x => by
    --> x : Space
    --> ⊢ ((ml VN) w) x * w x ≤ 25e-5 * ∑ k ∈ range 5, ZZ k * (((ml fun x => vv (x - RR k)) w) x * ((ml fun x => vv (x - RR k)) w) x) + cP k 0 * (w x * w x) + ∑ k_1 ∈ range (bN k + 1), bV k k_1 * (ind (bl k k_1) (bh k k_1) x * w x ^ 2)
    simp only [ml_apply VN_tmp, ml_apply (tmp_sub vv_tmp _)]
    --> ⊢ VN x * w x * w x ≤ 25e-5 * ∑ x_1 ∈ range 5, ZZ x_1 * (vv (x - RR x_1) * w x * (vv (x - RR x_1) * w x)) + cP k 0 * (w x * w x) + …
    rw [mul_assoc]; refine (mul_le_mul_of_nonneg_right (box_cover F hk x).2 (mul_self_nonneg _)).trans (le_of_eq ?_)
    --> ⊢ (∑ A ∈ range 5, ZZ A * (25e-5 * vv (x - RR A) ^ 2) + cP k 0 + ∑ j ∈ range (bN k + 1), bV k j * ind (bl k j) (bh k j) x) * (w x * w x) = …
    simp only [add_mul, sum_mul, mul_sum]; congr 1; congr 1
    --> ⊢ ∑ i ∈ range 5, ZZ i * (25e-5 * vv (x - RR i) ^ 2) * (w x * w x) = ∑ i ∈ range 5, 25e-5 * (ZZ i * (vv (x - RR i) * w x * (vv (x - RR i) * w x)))
    all_goals exact sum_congr rfl fun _ _ => by ring
  --> h1 : ip ((ml VN) w) w ≤ 25e-5 * ∑ k ∈ range 5, ZZ k * ip ((ml fun x => vv (x - RR k)) w) ((ml fun x => vv (x - RR k)) w) + cP k 0 * ip w w + ∑ k_1 ∈ range (bN k + 1), bV k k_1 * J3 (bl k k_1) (bh k k_1) fun x => w x ^ 2
  have h2 : ∀ f : Orb, ∑ j ∈ range (bN k + 1), J3 (bl k j) (bh k j) (fun x => f x ^ 2) ≤ ip f f := fun f =>
    (HasI.sum _ fun j hj => I j hj f).le (hasI_ip f f) fun x => by rw [← sum_mul, ← sq]; /-> f : Orb;  x : Space  ⊢ (∑ i ∈ range (bN k + 1), ind (bl k i) (bh k i) x) * f x ^ 2 ≤ f x ^ 2 -/ exact mul_le_of_le_one_left (sq_nonneg _) (box_cover F hk x).1
  have h3 : ∑ j ∈ range (bN k + 1), bV k j * J3 (bl k j) (bh k j) (fun x => w x ^ 2) ≤ cP k 1 / 2 * ∑ j ∈ range (bN k + 1), (∑ d, J3 (bl k j) (bh k j) fun x => dd (ek d) w x ^ 2) +
      ∑ j ∈ range (bN k + 1), bV k j * (J3 (bl k j) (bh k j) w ^ 2 / bW k j) := by
    rw [mul_sum, ← sum_add_distrib]; refine sum_le_sum fun j hj => ?_
    --> j : ℕ;  hj : j ∈ range (bN k + 1)  ⊢ (bV k j * …) ≤ (cP k 1 / 2 * …) + …
    have p := (B j hj).1
    --> p : 0 < bV k j
    refine (mul_le_mul_of_nonneg_left (poin3 (lt j hj) (fun d hd => ((B j hj).2.1 d hd).2) w) p.le).trans (le_of_eq ?_)
    --> ⊢ bV k j * ((cP k 1 / 2 / bV k j * ∑ k_1, J3 (bl k j) (bh k j) fun x => ((dd (ek k_1)) w) x ^ 2) + J3 (bl k j) (bh k j) ⇑w ^ 2 / vol (bl k j) (bh k j)) = …
    rw [mul_add]; congr 1; /-> ⊢ bV k j * … = cP k 1 / 2 * … -/ field_simp
  rw [sum_comm] at h3
  --> h3 : … ≤ (cP k 1 / 2 * ∑ y, ∑ x ∈ range (bN k + 1), J3 (bl k x) (bh k x) fun x => ((dd (ek y)) w) x ^ 2) + …
  have h4 := mul_le_mul_of_nonneg_left (sum_le_sum fun d (_ : d ∈ univ) => h2 (dd (ek d) w)) (F.f4 k hk).1
  --> h4 : (cP k 1 * ∑ i, ∑ j ∈ range (bN k + 1), J3 (bl k j) (bh k j) fun x => ((dd (ek i)) w) x ^ 2) ≤ cP k 1 * ∑ i, ip ((dd (ek i)) w) ((dd (ek i)) w)
  have := box_dual F hk w
  --> this : ∑ j ∈ range (bN k + 1), bV k j * (J3 (bl k j) (bh k j) ⇑w ^ 2 / bW k j) ≤ cP k 2 * (T1 w w + kC k * ip w w + 1000000 * ∑ q ∈ range (cR k), ip (ek' k q) w ^ 2)
  have := hardyZ w
  --> this : ∑ A ∈ range 5, ZZ A * ip ((ml fun x => vv (x - RR A)) w) ((ml fun x => vv (x - RR A)) w) ≤ 72 * T1 w w
  unfold T1 at *; linarith
lemma pV_le (a : ℕ → ℝ) : ip (ml VN (lc pN pg a)) (lc pN pg a) ≤ ∑ i ∈ range pN, a i * ∑ j ∈ range pN, pV i j * a j + 0.0000504 * T1 (lc pN pg a) (lc pN pg a) + 0.00054 * ip (lc pN pg a) (lc pN pg a) := by
  have I : ∀ i ∈ range pN, ∀ j ∈ range pN, HasI (fun x => a j * pg j x * pg i x * ∑ A ∈ range 5, ZZ A * gF (‖x - RR A‖ ^ 2)) (pV i j * a j) := fun i hi j hj => by
    --> i : ℕ;  hi : i ∈ range pN;  j : ℕ;  hj : j ∈ range pN
    --> ⊢ HasI (fun x => a j * (pg j) x * (pg i) x * ∑ A ∈ range 5, ZZ A * gF (‖x - RR A‖ ^ 2)) (pV i j * a j)
    replace hi := mem_range.1 hi; replace hj := mem_range.1 hj
    --> hi : i < pN;  hj : j < pN
    generalize a j = c
    --> c : ℝ
    --> ⊢ HasI (fun x => c * (pg j) x * (pg i) x * ∑ A ∈ range 5, ZZ A * gF (‖x - RR A‖ ^ 2)) (pV i j * c)
    wlog h : i ≤ j generalizing i j
    --> this : ∀ (i j : ℕ), i < pN → j < pN → i ≤ j → HasI (fun x => c * (pg j) x * (pg i) x * ∑ A ∈ range 5, ZZ A * gF (‖x - RR A‖ ^ 2)) (pV i j * c)
    --> h : ¬i ≤ j
    · exact (this j i hj hi (by omega)).congr (fun x => by ring) (by rw [pV, pV, min_comm, max_comm])
    --> h : i ≤ j
    rw [pV, min_eq_left h, max_eq_right h, pV0, if_pos h]
    --> ⊢ HasI … ((rexp (-(pA i * pA j / (pA i + pA j)) * pD i j) * ∑ A ∈ range 5, Zn A * ∑ q ∈ range gN, gC q * ov (pA i + pA j) (gA q) (pR A i j)) * c)
    refine (((HasI.sum (range 5) fun A _ => (HasI.sum (range gN) fun q hq => HasI.mul (F := fun x : Space => exp (-(pA i + pA j) * ‖x - PC i j‖ ^ 2) * exp (-gA q * ‖x - RR A‖ ^ 2))
      (r := ov (pA i + pA j) (gA q) (pR A i j)) ?_ (gC q)).mul (ZZ A)).mul (exp (-(pA i * pA j / (pA i + pA j)) * pD i j))).mul c).congr (fun x => ?_) (mul_comm _ _)
    --> A : ℕ;  x✝ : A ∈ range 5;  q : ℕ;  hq : q ∈ range gN
    --> ⊢ HasI (fun x => rexp (-(pA i + pA j) * ‖x - PC i j‖ ^ 2) * rexp (-gA q * ‖x - RR A‖ ^ 2)) (ov (pA i + pA j) (gA q) (pR A i j))
    · have p : 0 < pA i + pA j + gA q := by linarith [pA_pos F hi, pA_pos F hj, (F.f1.1 q (mem_range.1 hq)).2]
      have := gg_int p (PC i j) (RR A)
      --> this : ∫ (x : Space), rexp (-(pA i + pA j) * ‖x - PC i j‖ ^ 2) * rexp (-gA q * ‖x - RR A‖ ^ 2) = rexp (-((pA i + pA j) * gA q / (pA i + pA j + gA q)) * ‖PC i j - RR A‖ ^ 2) * gi (pA i + pA j + gA q)
      exact ⟨.of_integral_ne_zero (by rw [this]; exact (mul_pos (exp_pos _) (gi_pos p)).ne'), by rw [this, pR_eq]; /-> ⊢ rexp (-((pA i + pA j) * gA q / (pA i + pA j + gA q)) * pR A i j) * gi (pA i + pA j + gA q) = ov (pA i + pA j) (gA q) (pR A i j) -/ rfl⟩
    --> x : Space
    --> ⊢ c * (… * ∑ k ∈ range 5, ZZ k * ∑ k_1 ∈ range gN, gC k_1 * (rexp (-(pA i + pA j) * ‖x - PC i j‖ ^ 2) * rexp (-gA k_1 * ‖x - RR k‖ ^ 2))) = c * (pg j) x * (pg i) x * ∑ A ∈ range 5, ZZ A * gF (‖x - RR A‖ ^ 2)
    · rw [mul_assoc c, mul_comm (pg j x), pg_mul F hi hj]; simp only [gF, mul_sum]; /-> ⊢ ∑ x_1 ∈ range 5, ∑ i_1 ∈ range gN, c * (… * (ZZ x_1 * (gC i_1 * (… * rexp (-gA i_1 * ‖x - RR x_1‖ ^ 2))))) = ∑ x_1 ∈ range 5, ∑ i_1 ∈ range gN, c * (rexp (-(pA i * pA j / (pA i + pA j)) * pD i j) * rexp (-(pA i + pA j) * ‖x - PC i j‖ ^ 2)) * (ZZ x_1 * (gC i_1 * rexp (-gA i_1 * ‖x - RR x_1‖ ^ 2))) -/ exact sum_congr rfl fun _ _ => sum_congr rfl fun _ _ => by ring
  set w : Orb := lc pN pg a with hw
  --> ⊢ ip ((ml VN) w) w ≤ ∑ i ∈ range pN, a i * ∑ j ∈ range pN, pV i j * a j + 504e-7 * T1 w w + 54e-5 * ip w w
  have h1 := (hasI_ip (ml VN w) w).le ((((HasI.sum (range 5) fun A _ => (hasI_ip (ml (fun x => vv (x - RR A)) w) (ml (fun x => vv (x - RR A)) w)).mul (ZZ A)).mul 0.0000007).add
    ((hasI_ip w w).mul (0.00006 * ∑ A ∈ range 5, ZZ A))).add (HasI.sum _ fun i hi => (HasI.sum _ (I i hi)).mul (a i))) fun x => by
    --> x : Space
    --> ⊢ ((ml VN) w) x * w x ≤ 7e-7 * ∑ k ∈ range 5, ZZ k * (((ml fun x => vv (x - RR k)) w) x * ((ml fun x => vv (x - RR k)) w) x) + (6e-5 * ∑ A ∈ range 5, ZZ A) * (w x * w x) + ∑ k ∈ range pN, a k * ∑ k_1 ∈ range pN, a k_1 * (pg k_1) x * (pg k) x * ∑ A ∈ range 5, ZZ A * gF (‖x - RR A‖ ^ 2)
    have : ∑ j ∈ range pN, a j * pg j x = w x := by simp [hw, lc]
    simp only [ml_apply VN_tmp, ml_apply (tmp_sub vv_tmp _), ← sum_mul, this, ← mul_assoc (a _), mul_right_comm (a _) (w x)]
    --> ⊢ VN x * w x * w x ≤ 7e-7 * ∑ x_1 ∈ range 5, ZZ x_1 * (vv (x - RR x_1) * w x * (vv (x - RR x_1) * w x)) + … + w x * w x * …
    simp only [VN, sum_mul, mul_sum, ← sum_add_distrib]
    --> ⊢ ∑ i ∈ range 5, ZZ i * vv (x - RR i) * w x * w x ≤ ∑ x_1 ∈ range 5, (7e-7 * (ZZ x_1 * …) + 6e-5 * ZZ x_1 * (w x * w x) + w x * w x * (ZZ x_1 * gF (‖x - RR x_1‖ ^ 2)))
    exact sum_le_sum fun A _ => by linarith [mul_le_mul_of_nonneg_left (abs_le.1 (vG F (x - RR A))).2 (mul_nonneg (ZZ_pos A).le (sq_nonneg (w x)))]
  --> h1 : ip ((ml VN) w) w ≤ 7e-7 * ∑ k ∈ range 5, ZZ k * ip ((ml fun x => vv (x - RR k)) w) ((ml fun x => vv (x - RR k)) w) + (6e-5 * ∑ A ∈ range 5, ZZ A) * ip w w + ∑ k ∈ range pN, a k * ∑ k_1 ∈ range pN, pV k k_1 * a k_1
  rw [ZZ_sum] at h1; /-> h1 : ip ((ml VN) w) w ≤ … + 6e-5 * 9 * ip w w + … -/ linarith [hardyZ w]
omit F in
lemma hardy_fitw {X : Type} [NormedAddCommGroup X] [NormedSpace ℝ X] [FiniteDimensional ℝ X] [MeasureSpace X] [BorelSpace X] [(volume : Measure X).IsAddHaarMeasure]
    {d : X → Space} (h : Function.HasTemperateGrowth d) {w : X → ℝ} (hw : Tmp w) {c : ℝ} (c0 : 0 < c) (H : ∀ x, 1 ≤ (‖d x‖ ^ 2 + c) * w x) (y z u : SM X) :
    2 * ip (ml (fun x => vv (d x)) y - z) u ≤ 1.001 * (rk d 0 (ml w y) y - 2 * rk d 1 (ml w y) z + rk d 2 (ml w z) z) + 1e-50 * rk d 0 (ml w z) z + (c * ip (ml (fun x => vv (d x)) u) (ml (fun x => vv (d x)) u) + ip u u) := by
  have t : Tmp fun x => vv (d x) := vv_tmp.comp h
  have I : ∀ k f g, HasI _ (rk d k f g) := fun k f g => ⟨rk_int h k f g, rfl⟩
  --> I : ∀ (k : ℕ) (f g : SM X), HasI (fun x => ‖d x‖ ^ k * (f x * g x)) (rk d k f g)
  rw [sub_eq_add_neg (rk _ _ _ _), ← neg_mul]
  --> ⊢ … ≤ 1.001 * (rk d 0 ((ml w) y) y + -2 * rk d 1 ((ml w) y) z + rk d 2 ((ml w) z) z) + 1e-50 * rk d 0 ((ml w) z) z + …
  refine ((hasI_ip _ _).mul 2).le ((((((I _ _ _).add ((I _ _ _).mul _)).add (I _ _ _)).mul _).add ((I _ _ _).mul _)).add (((hasI_ip _ _).mul c).add (hasI_ip _ _))) fun x => ?_
  --> x : X
  --> ⊢ 2 * (((ml fun x => vv (d x)) y - z) x * u x) ≤ 1.001 * (‖d x‖ ^ 0 * (((ml w) y) x * y x) + -2 * (‖d x‖ ^ 1 * (((ml w) y) x * z x)) + ‖d x‖ ^ 2 * (((ml w) z) x * z x)) + 1e-50 * (‖d x‖ ^ 0 * (((ml w) z) x * z x)) + (c * (((ml fun x => vv (d x)) u) x * ((ml fun x => vv (d x)) u) x) + u x * u x)
  simp only [SchwartzMap.sub_apply, ml_apply t, ml_apply hw]
  --> ⊢ 2 * ((vv (d x) * y x - z x) * u x) ≤ 1.001 * (‖d x‖ ^ 0 * (w x * y x * y x) + -2 * (‖d x‖ ^ 1 * (w x * y x * z x)) + ‖d x‖ ^ 2 * (w x * z x * z x)) + 1e-50 * (‖d x‖ ^ 0 * (w x * z x * z x)) + (c * (vv (d x) * u x * (vv (d x) * u x)) + u x * u x)
  obtain ⟨a, b⟩ := vv_r (d x)
  --> a : ‖d x‖ * vv (d x) ≤ 1;  b : 1 ≤ (‖d x‖ + 1e-30) * vv (d x)
  have p := vv_pos (d x)
  --> p : 0 < vv (d x)
  have w0 : 0 < w x := pos_of_mul_pos_right (one_pos.trans_le (H x)) (by positivity)
  obtain ⟨e, he⟩ : ∃ e, (‖d x‖ + e) * vv (d x) = 1 := ⟨(vv (d x))⁻¹ - ‖d x‖, by simp [p.ne']⟩
  have e0 : 0 ≤ e := by nlinarith only [a, he, p]
  have e1 : e ≤ 1e-30 := by nlinarith only [b, he, p]
  have e2 := mul_le_mul_of_nonneg_left (pow_le_pow_left₀ e0 e1 2) (sq_nonneg (w x * z x))
  --> e2 : (w x * z x) ^ 2 * e ^ 2 ≤ (w x * z x) ^ 2 * 1e-30 ^ 2
  have e3 : w x * z x * u x = w x * z x * u x * ((‖d x‖ + e) * vv (d x)) := by rw [he, mul_one]
  refine le_of_mul_le_mul_left ?_ w0
  --> ⊢ w x * (2 * ((vv (d x) * y x - z x) * u x)) ≤ w x * (… + …)
  linarith [sq_nonneg (w x * (y x - (‖d x‖ + e) * z x) - vv (d x) * u x), sq_nonneg (w x * (y x - ‖d x‖ * z x + 1000 * e * z x)), sq_nonneg (w x * z x),
    mul_le_mul_of_nonneg_left (H x) (sq_nonneg (vv (d x) * u x)), mul_le_mul_of_nonneg_left (pow_le_pow_left₀ (by positivity) a 2) (mul_nonneg w0.le (sq_nonneg (u x)))]
omit F in
def wH (x : Space) : ℝ := kZ 3 + ∑ j ∈ range (kM 3), kW 3 j * exp (-kS 3 j * ‖x‖ ^ 2)
lemma wH_tmp : Tmp wH := (Function.HasTemperateGrowth.const _).add (.sum fun j hj => .mul (.const _) (tmp_gs ((kerOK F (by norm_num : 3 < 8)).2.2.1 j (mem_range.1 hj)).le))
lemma pM_eq {A t i j} (ht : t ≤ 2) (hi : i < pN) (hj : j < pN) : rk (fun x => x - RR A) t (ml (fun x => wH (x - RR A)) (pg i)) (pg j) = pM A t i j := by
  wlog h : i ≤ j generalizing i j
  --> this : ∀ {i j : ℕ}, i < pN → j < pN → i ≤ j → rk (fun x => x - RR A) t ((ml fun x => wH (x - RR A)) (pg i)) (pg j) = pM A t i j
  --> h : ¬i ≤ j
  · rw [pM, min_comm, max_comm, ← pM, ← this hj hi (by omega)]; /-> ⊢ … = rk (fun x => x - RR A) t ((ml fun x => wH (x - RR A)) (pg j)) (pg i) -/ exact icongr fun x => by simp only [ml_apply (tmp_sub (wH_tmp F) _)]; /-> x : Space  ⊢ ‖x - RR A‖ ^ t * (wH (x - RR A) * (pg i) x * (pg j) x) = ‖x - RR A‖ ^ t * (wH (x - RR A) * (pg j) x * (pg i) x) -/ ring
  --> h : i ≤ j
  have I : ∀ b, 0 ≤ b → HasI (fun x => ‖x - RR A‖ ^ t * (exp (-(pA i + pA j) * ‖x - PC i j‖ ^ 2) * exp (-b * ‖x - RR A‖ ^ 2))) (wM t (pA i + pA j) b (pR A i j)) := fun b hb => by
    --> b : ℝ;  hb : 0 ≤ b
    --> ⊢ HasI (fun x => ‖x - RR A‖ ^ t * (rexp (-(pA i + pA j) * ‖x - PC i j‖ ^ 2) * rexp (-b * ‖x - RR A‖ ^ 2))) (wM t (pA i + pA j) b (pR A i j))
    have p : 0 < pA i + pA j + b := by linarith [pA_pos F hi, pA_pos F hj]
    refine ⟨by simp only [ga_mul p.ne', mul_left_comm (‖_‖ ^ t)]; exact (ga_mint p _ _ _).const_mul _, ?_⟩
    --> ⊢ ∫ (x : Space), … x = wM t (pA i + pA j) b (pR A i j)
    rw [gg_mom p _ _ _ ht, wM, ← pR_eq]; congr 2
    --> ⊢ ‖(pA i + pA j + b)⁻¹ • ((pA i + pA j) • PC i j + b • RR A) - RR A‖ ^ 2 = ((pA i + pA j) / (pA i + pA j + b)) ^ 2 * ‖PC i j - RR A‖ ^ 2
    simp only [nsq, PiLp.sub_apply, PiLp.add_apply, PiLp.smul_apply, smul_eq_mul]; field_simp; ring
  rw [pM, min_eq_left h, max_eq_right h, pM0, if_pos h]
  --> ⊢ … = rexp (-(pA i * pA j / (pA i + pA j)) * pD i j) * (kZ 3 * wM t (pA i + pA j) 0 (pR A i j) + ∑ s ∈ range (kM 3), kW 3 s * wM t (pA i + pA j) (kS 3 s) (pR A i j))
  refine (((((I 0 le_rfl).mul _).add (HasI.sum _ fun s hs => (I _ ((kerOK F (by norm_num : 3 < 8)).2.2.1 s (mem_range.1 hs)).le).mul _)).mul _).congr (fun x => ?_) rfl).2
  --> x : Space
  --> ⊢ … * (kZ 3 * (‖x - RR A‖ ^ t * (rexp (-(pA i + pA j) * ‖x - PC i j‖ ^ 2) * rexp (-0 * ‖x - RR A‖ ^ 2))) + ∑ k ∈ range (kM 3), kW 3 k * (‖x - RR A‖ ^ t * (rexp (-(pA i + pA j) * ‖x - PC i j‖ ^ 2) * rexp (-kS 3 k * ‖x - RR A‖ ^ 2)))) = ‖(fun x => x - RR A) x‖ ^ t * (((ml fun x => wH (x - RR A)) (pg i)) x * (pg j) x)
  rw [ml_apply (tmp_sub (wH_tmp F) _), mul_assoc (wH _), pg_mul F hi hj, wH]; simp only [add_mul (kZ 3), sum_mul, mul_add (exp _), mul_add (_ ^ t), mul_sum]
  congr 1; (simp only [neg_zero, zero_mul, exp_zero]; ring); /-> ⊢ ∑ i_1 ∈ range (kM 3), … * (kW 3 i_1 * (‖x - RR A‖ ^ t * (… * rexp (-kS 3 i_1 * ‖x - RR A‖ ^ 2)))) = ∑ i_1 ∈ range (kM 3), ‖x - RR A‖ ^ t * (kW 3 i_1 * rexp (-kS 3 i_1 * ‖x - RR A‖ ^ 2) * (rexp (-(pA i * pA j / (pA i + pA j)) * pD i j) * …)) -/ exact sum_congr rfl fun _ _ => by ring
lemma one_el {k} (hk : k < 2) (u : Orb) : cP k 3 * T1 (u - ip (eo 0) u • eo 0) (u - ip (eo 0) u • eo 0) + qf aM (hT k) (fun q => ip (eo q) u) + ip (ml VN u) u ≤ T1 u u + cP k 4 * ip u u := by
  obtain ⟨rM, t0, r0, eA, b1, b2, P⟩ := F.f6 k hk
  --> rM : aM ≤ cR k;  t0 : 0 < cP k 2;  r0 : 0 < cP k 5;  eA : ∀ A < 5, 0 < cE k A
  --> b1 : cP k 3 + 1e-3 + 8 * kC 3 * ∑ A ∈ range 5, cE k A + cP k 5 + 18e-3 + cP k 1 + cP k 2 ≤ 1
  --> b2 : cP k 5 * kC 2 + cP k 0 + cP k 2 * kC k + ∑ A ∈ range 5, cE k A ≤ cP k 4
  obtain ⟨c, hc'⟩ : ∃ c : ℕ → ℝ, ∀ q, ip (ek' k q) u = c q := ⟨_, fun _ => rfl⟩
  have M0 := (eo_on F).1
  --> M0 : 0 < aM
  have P : 0 ≤ qf _ _ c := P c
  let Z : (ℕ → ℕ → ℝ) → Orb := fun A => lc (cR k) (fun q => lc pN pg (A q)) c
  let Y : (ℕ → ℕ → ℝ) → Orb := fun A => lc (cR k) (fun q => lc (pN + pN) dg (A q)) c
  have dpos : ∀ j < pN + pN, 0 < dA j := fun j hj => by
    --> j : ℕ;  hj : j < pN + pN  ⊢ 0 < dA j
    unfold dA; split_ifs with h; /-> h : j < pN  ⊢ 0 < pA j -/ exact pA_pos F h
    --> h : ¬j < pN  ⊢ 0 < pA (j - pN) / (1 - 2e-10 * pA (j - pN))
    have := F.f2.2.2.1 (j - pN) (by omega); /-> this : 0 < pA (j - pN) ∧ pA (j - pN) < 1000000000 -/ exact div_pos this.1 (by linarith)
  have hT' : ∀ i < pN, ∀ j < pN, T1 (pg i) (pg j) = pT i j := fun i hi j hj => by rw [pg, pg, ga_T (pA_pos F hi) (pA_pos F hj), pD_eq]; /-> i : ℕ;  hi : i < pN;  j : ℕ;  hj : j < pN  ⊢ rexp (-(pA i * pA j / (pA i + pA j)) * pD i j) * gi (pA i + pA j) * (pA i * pA j / (pA i + pA j) * (3 - 2 * (pA i * pA j / (pA i + pA j)) * pD i j)) = pT i j -/ rfl
  have qS : qf (cR k) (mS k) c = ip (Z (cS k)) (Z (cS k)) := bil_ip.qf _ _ _ _ fun p q => bil_ip.ev (pS_eq F) _ _
  have qT : qf (cR k) (fun p q => ∑ i ∈ range pN, cS k p i * uT k i q) c = T1 (Z (cS k)) (Z (cS k)) := bil_T.qf _ _ _ _ fun p q => bil_T.ev hT' _ _
  have qT1 : qf (cR k) (fun p q => ∑ i ∈ range pN, cS1 k p i * uT1 k i q) c = T1 (Z (cS1 k)) (Z (cS1 k)) := bil_T.qf _ _ _ _ fun p q => bil_T.ev hT' _ _
  have qX : ∀ (B B' : ℕ → ℕ → ℝ) A, ∀ t ≤ 2, qf (cR k) (fun p q => ∑ i ∈ range pN, B p i * ∑ j ∈ range pN, pM A t i j * B' q j) c = rk (fun x => x - RR A) t (ml (fun x => wH (x - RR A)) (Z B)) (Z B') := fun B B' A t ht => by
    --> B B' : ℕ → ℕ → ℝ;  A t : ℕ;  ht : t ≤ 2
    --> ⊢ qf (cR k) (fun p q => ∑ i ∈ range pN, B p i * ∑ j ∈ range pN, pM A t i j * B' q j) c = rk (fun x => x - RR A) t ((ml fun x => wH (x - RR A)) (Z B)) (Z B')
    have b : Bil fun f g => rk (fun x => x - RR A) t (ml (fun x => wH (x - RR A)) f) g := fun m n f g a b => by
      --> m n : ℕ;  f g : ℕ → Orb;  a b : ℕ → ℝ
      --> ⊢ (fun f g => rk (fun x => x - RR A) t ((ml fun x => wH (x - RR A)) f) g) (lc m f a) (lc n g b) = ∑ i ∈ range m, a i * ∑ j ∈ range n, (fun f g => rk (fun x => x - RR A) t ((ml fun x => wH (x - RR A)) f) g) (f i) (g j) * b j
      simp only [lc, map_sum, map_smul]; /-> ⊢ rk (fun x => x - RR A) t (∑ x ∈ range m, a x • (ml fun x => wH (x - RR A)) (f x)) (∑ j ∈ range n, b j • g j) = ∑ x ∈ range m, a x * ∑ x_1 ∈ range n, rk (fun x => x - RR A) t ((ml fun x => wH (x - RR A)) (f x)) (g x_1) * b x_1 -/ exact bil_rk ..
    exact b.qf _ _ _ _ fun p q => b.ev (A := pM A t) (fun i hi j hj => pM_eq F ht hi hj) _ _
  have qL : qf (cR k) (fun p q => ∑ i ∈ range (pN + pN), cL k p i * uL k i q) c = ip (Y (cL k)) (Y (cL k)) :=
    bil_ip.qf _ _ _ _ fun p q => bil_ip.ev (A := dS) (fun i hi j hj => ga_ip (dpos i hi) (dpos j hj) _ _) _ _
  have cg : ∀ n (A G : ℕ → ℕ → ℝ), qf (cR k) (fun p q => ∑ i ∈ range n, A p i * ∑ j ∈ range n, G i j * A q j) c = ∑ i ∈ range n, vm (cR k) c A i * ∑ j ∈ range n, G i j * vm (cR k) c A j := fun n A G => by
    --> n : ℕ;  A G : ℕ → ℕ → ℝ
    --> ⊢ qf (cR k) (fun p q => ∑ i ∈ range n, A p i * ∑ j ∈ range n, G i j * A q j) c = ∑ i ∈ range n, vm (cR k) c A i * ∑ j ∈ range n, G i j * vm (cR k) c A j
    simp only [mul_sum, qf_sum]; refine sum_congr rfl fun _ _ => sum_congr rfl fun _ _ => ?_
    --> x✝² : x✝³ ∈ range n;  x✝ : x✝¹ ∈ range n
    --> ⊢ qf (cR k) (fun p q => A p x✝³ * (G x✝³ x✝¹ * A q x✝¹)) c = vm (cR k) c A x✝³ * (G x✝³ x✝¹ * vm (cR k) c A x✝¹)
    rw [vm, sum_mul]; simp only [qf, vm, mul_sum]; /-> ⊢ ∑ x ∈ range (cR k), ∑ x_1 ∈ range (cR k), c x * (A x x✝³ * (G x✝³ x✝¹ * A x_1 x✝¹)) * c x_1 = ∑ x ∈ range (cR k), ∑ i ∈ range (cR k), c x * A x x✝³ * (G x✝³ x✝¹ * (c i * A i x✝¹)) -/ exact sum_congr rfl fun _ _ => sum_congr rfl fun _ _ => by ring
  have qV : ip (ml VN (Z (cS k))) (Z (cS k)) ≤ qf (cR k) (fun p q => ∑ i ∈ range pN, cS k p i * uV k i q) c + 0.0000504 * T1 (Z (cS k)) (Z (cS k)) + 0.00054 * ip (Z (cS k)) (Z (cS k)) := by
    simp only [uV, cg, Z, lc_lc]; /-> ⊢ ip ((ml VN) (lc pN pg (vm (cR k) c (cS k)))) (lc pN pg (vm (cR k) c (cS k))) ≤ ∑ i ∈ range pN, vm (cR k) c (cS k) i * ∑ j ∈ range pN, pV i j * vm (cR k) c (cS k) j + 504e-7 * T1 (lc pN pg (vm (cR k) c (cS k))) (lc pN pg (vm (cR k) c (cS k))) + 54e-5 * ip (lc pN pg (vm (cR k) c (cS k))) (lc pN pg (vm (cR k) c (cS k))) -/ exact pV_le F _
  obtain ⟨w, rfl⟩ : ∃ w, u = Z (cS k) + w := ⟨u - Z (cS k), by abel⟩
  --> ⊢ (cP k 3 * T1 (Z (cS k) + w - ip (eo 0) (Z (cS k) + w) • eo 0) (Z (cS k) + w - ip (eo 0) (Z (cS k) + w) • eo 0) + qf aM (hT k) fun q => ip (eo q) (Z (cS k) + w)) + ip ((ml VN) (Z (cS k) + w)) (Z (cS k) + w) ≤ T1 (Z (cS k) + w) (Z (cS k) + w) + cP k 4 * ip (Z (cS k) + w) (Z (cS k) + w)
  have qQ : 2 * ip (Y (cQ k)) ((-cP k 5) • w) ≤ qf (cR k) (fun p q => ∑ i ∈ range (pN + pN), cQ k p i * uQ k i q) c + (T1 ((-cP k 5) • w) ((-cP k 5) • w) + kC 2 * ip ((-cP k 5) • w) ((-cP k 5) • w)) := by
    have := dualB (kerOK F (by norm_num : 2 < 8)) 0 0 (by simp) 0 (Y (cQ k)) ((-cP k 5) • w)
    simp only [sum_range_zero, mul_zero, zero_add] at this
    --> this : 2 * ip (Y (cQ k)) (-cP k 5 • w) ≤ kZ 2 * (2 * ip (Y (cQ k)) (Y (cQ k))) + ∑ x ∈ range (kM 2), kW 2 x * Hk (kS 2 x) ⇑(Y (cQ k)) ⇑(Y (cQ k)) + (T1 (-cP k 5 • w) (-cP k 5 • w) + kC 2 * ip (-cP k 5 • w) (-cP k 5 • w))
    rw [lc_dual F (by norm_num : 2 < 8) dpos (· % pN) (vm (cR k) c (cQ k)) (g := Y (cQ k)) (lc_lc ..)] at this
    --> this : 2 * ip (Y (cQ k)) (-cP k 5 • w) ≤ ∑ i ∈ range (pN + pN), vm (cR k) c (cQ k) i * ∑ j ∈ range (pN + pN), (2 * kZ 2 * ov (dA i) (dA j) (pD (i % pN) (j % pN)) + ∑ t ∈ range (kM 2), kW 2 t * hc (kS 2 t) (dA j) * ov (dA i) (ha (kS 2 t) (dA j)) (pD (i % pN) (j % pN))) * vm (cR k) c (cQ k) j + …
    simp only [uQ, cg]; /-> ⊢ 2 * ip (Y (cQ k)) (-cP k 5 • w) ≤ ∑ i ∈ range (pN + pN), vm (cR k) c (cQ k) i * ∑ j ∈ range (pN + pN), dG i j * vm (cR k) c (cQ k) j + … -/ exact this
  have hd : ∀ t ∈ range (cR k), vm (cR k) c (mD k) t = ip (ek' k t) w := fun t ht => by
    --> t : ℕ;  ht : t ∈ range (cR k)  ⊢ vm (cR k) c (mD k) t = ip (ek' k t) w
    have e : ∀ p, ∑ i ∈ range pN, eE k t i * uS k i p = ip (ek' k t) (lc pN pg (cS k p)) := fun p => (bil_ip.ev (pS_eq F) _ _).symm
    simp only [vm, mD, e, mul_sub, sum_sub_distrib, kd, mul_ite, mul_one, mul_zero, sum_ite_eq', ht, if_true]
    --> ⊢ c t - ∑ x ∈ range (cR k), c x * ip (ek' k t) (lc pN pg (cS k x)) = ip (ek' k t) w
    rw [← hc' t, ip_add]; simp only [Z]; rw [lc, ip_sum]; simp only [ip_smul]; /-> ⊢ … + ip (ek' k t) w - ∑ x ∈ range (cR k), c x * ip (ek' k t) (lc pN pg (cS k x)) = ip (ek' k t) w -/ ring
  have qD : ∀ A : ℕ → ℕ → ℝ, qf (cR k) (fun p q => ∑ t ∈ range (cR k), A p t * mD k q t) c = ∑ t ∈ range (cR k), vm (cR k) c A t * ip (ek' k t) w := fun A => by
    --> A : ℕ → ℕ → ℝ
    --> ⊢ qf (cR k) (fun p q => ∑ t ∈ range (cR k), A p t * mD k q t) c = ∑ t ∈ range (cR k), vm (cR k) c A t * ip (ek' k t) w
    rw [qf_sum]; refine sum_congr rfl fun t ht => ?_
    --> t : ℕ;  ht : t ∈ range (cR k)
    --> ⊢ qf (cR k) (fun p q => A p t * mD k q t) c = vm (cR k) c A t * ip (ek' k t) w
    rw [← hd t ht, vm, vm, sum_mul_sum]; /-> ⊢ … = ∑ i ∈ range (cR k), ∑ j ∈ range (cR k), c i * A i t * (c j * mD k j t) -/ exact sum_congr rfl fun _ _ => sum_congr rfl fun _ _ => by ring
  have qH : qf (cR k) (fun p q => if p < aM ∧ q < aM then hT k p q else 0) c = qf aM (hT k) (fun q => ip (eo q) (Z (cS k) + w)) := by
    symm; refine sum_subset_zero_on_sdiff (range_mono rM) (fun p hp => ?_) fun p hp => sum_subset_zero_on_sdiff (range_mono rM) (fun q hq => ?_) fun q hq => ?_
    --> p : ℕ;  hp : p ∈ range (cR k) \ range aM
    --> ⊢ ∑ j ∈ range (cR k), c p * (fun p q => if p < aM ∧ q < aM then hT k p q else 0) p j * c j = 0
    · simp only [mem_sdiff, mem_range] at hp; /-> hp : p < cR k ∧ ¬p < aM -/ simp [hp.2]
    --> p : ℕ;  hp : p ∈ range aM;  q : ℕ;  hq : q ∈ range (cR k) \ range aM
    --> ⊢ c p * (fun p q => if p < aM ∧ q < aM then hT k p q else 0) p q * c q = 0
    · simp only [mem_sdiff, mem_range] at hq; /-> hq : q < cR k ∧ ¬q < aM -/ simp [hq.2]
    --> p : ℕ;  hp : p ∈ range aM;  q : ℕ;  hq : q ∈ range aM
    --> ⊢ (fun q => ip (eo q) (Z (cS k) + w)) p * hT k p q * (fun q => ip (eo q) (Z (cS k) + w)) q = c p * … p q * c q
    · rw [mem_range] at hp hq; /-> hp : p < aM;  hq : q < aM -/ simp only [hp, hq, and_self, if_true, ← hc', ek_eq F k hp, ek_eq F k hq]
  have eS1 : Z (cS1 k) = Z (cS k) - c 0 • eo 0 := by
    rw [← ek_eq F k M0]; /-> ⊢ Z (cS1 k) = Z (cS k) - c 0 • ek' k 0 -/ simp only [Z, lc, cS1, sub_smul, sum_sub_distrib, smul_sub, mul_smul, ← smul_sum, kd, ite_smul, one_smul, zero_smul, smul_ite, smul_zero, sum_ite_irrel, sum_const_zero, sum_ite_eq', mem_range, M0.trans_le rM, if_true, ek']
  have d1 : ∀ j ∈ range pN, dg j = pg j := fun j hj => by have := mem_range.1 hj; /-> j : ℕ;  hj : j ∈ range pN;  this : j < pN  ⊢ dg j = pg j -/ simp only [dg, pg, dA, this, if_true, Nat.mod_eq_of_lt this]
  have eQ' : Y (cQ k) = Y (cL k) + (cP k 4 • Z (cS k) - ∑ A ∈ range 5, ZZ A • Z (cX k A) - lc (cR k) (ek' k) (vm (cR k) c (cH k))) := by
    have : ∀ q, lc (pN + pN) dg (cQ k q) = lc (pN + pN) dg (cL k q) + (cP k 4 • lc pN pg (cS k q) - lc 5 (fun A => lc pN pg (cX k A q)) ZZ - lc (cR k) (ek' k) (cH k q)) := fun q => by
      --> q : ℕ
      --> ⊢ lc (pN + pN) dg (cQ k q) = lc (pN + pN) dg (cL k q) + (cP k 4 • lc pN pg (cS k q) - lc 5 (fun A => lc pN pg (cX k A q)) ZZ - lc (cR k) (ek' k) (cH k q))
      unfold ek'; simp only [lc_lc]; simp only [lc, cQ, add_smul, sum_add_distrib]; congr 1
      --> ⊢ ∑ x ∈ range (pN + pN), (if x < pN then cP k 4 * cS k q x - ∑ A ∈ range 5, Zn A * cX k A q x - ∑ p ∈ range (cR k), cH k q p * eE k p x else 0) • dg x = cP k 4 • ∑ j ∈ range pN, cS k q j • pg j - ∑ j ∈ range pN, vm 5 ZZ (fun q_1 => cX k q_1 q) j • pg j - ∑ j ∈ range pN, vm (cR k) (cH k q) (eE k) j • pg j
      rw [sum_range_add]; simp only [add_lt_iff_neg_left, not_lt_zero, if_false, zero_smul, sum_const_zero, add_zero, smul_sum, ← sum_sub_distrib]
      --> ⊢ ∑ x ∈ range pN, … = ∑ x ∈ range pN, (cP k 4 • cS k q x • pg x - vm 5 ZZ (fun q_1 => cX k q_1 q) x • pg x - vm (cR k) (cH k q) (eE k) x • pg x)
      exact sum_congr rfl fun j hj => by rw [d1 j hj, if_pos (mem_range.1 hj), sub_smul, sub_smul, mul_smul]; /-> j : ℕ;  hj : j ∈ range pN  ⊢ cP k 4 • cS k q j • pg j - (∑ A ∈ range 5, Zn A * cX k A q j) • pg j - (∑ p ∈ range (cR k), cH k q p * eE k p j) • pg j = cP k 4 • cS k q j • pg j - vm 5 ZZ (fun q_1 => cX k q_1 q) j • pg j - vm (cR k) (cH k q) (eE k) j • pg j -/ rfl
    rw [← lc_lc]; simp only [Y, Z, this]; simp only [lc.eq_1 (cR k) _ c, lc.eq_1 5, smul_add, smul_sub, sum_add_distrib, sum_sub_distrib, smul_sum, smul_comm (c _)]
    rw [sum_comm]
  have fd : 2 * (T1 (Z (cS k) - cP k 3 • Z (cS1 k)) ((-0.001 : ℝ) • w) - ip (Y (cL k)) ((-0.001 : ℝ) • w)) ≤ 0.0000000001 * ip (Y (cL k)) (Y (cL k)) + T1 ((-0.001 : ℝ) • w) ((-0.001 : ℝ) • w) := by
    obtain ⟨t, ht⟩ : ∃ t, t = vm (cR k) c fun q j => cS k q j - cP k 3 * cS1 k q j := ⟨_, rfl⟩
    have e1 : Z (cS k) - cP k 3 • Z (cS1 k) = lc pN pg t := by
      simp only [Z, lc_lc]; /-> ⊢ lc pN pg (vm (cR k) c (cS k)) - cP k 3 • lc pN pg (vm (cR k) c (cS1 k)) = lc pN pg t -/ simp only [lc, ht, smul_sum, ← sum_sub_distrib, smul_smul, ← sub_smul, vm, mul_sum, mul_sub, mul_left_comm]
    let f : Orb := lc pN (fun j => ga (dA (pN + j)) (PP ((pN + j) % pN))) fun j => t j / hc 0.0000000001 (dA (pN + j))
    have e2 : Y (cL k) = (0.0000000001 : ℝ)⁻¹ • (f - lc pN pg t) := by
      simp only [Y, lc_lc]; simp only [lc, f]; rw [sum_range_add, ← sum_add_distrib, ← sum_sub_distrib, smul_sum]
      --> ⊢ ∑ x ∈ range pN, (vm (cR k) c (cL k) x • dg x + vm (cR k) c (cL k) (pN + x) • dg (pN + x)) = ∑ x ∈ range pN, 1e-10⁻¹ • ((t x / hc 1e-10 (dA (pN + x))) • ga (dA (pN + x)) (PP ((pN + x) % pN)) - t x • pg x)
      refine sum_congr rfl fun j hj => ?_
      --> j : ℕ;  hj : j ∈ range pN
      --> ⊢ vm (cR k) c (cL k) j • dg j + vm (cR k) c (cL k) (pN + j) • dg (pN + j) = 1e-10⁻¹ • ((t j / hc 1e-10 (dA (pN + j))) • ga (dA (pN + j)) (PP ((pN + j) % pN)) - t j • pg j)
      rw [d1 j hj, smul_sub, smul_smul, smul_smul, sub_eq_neg_add, ← neg_smul]; congr 2
      --> ⊢ vm (cR k) c (cL k) j = -(1e-10⁻¹ * t j)
      all_goals simp only [ht, vm, cL, mem_range.1 hj, if_true, add_lt_iff_neg_left, not_lt_zero, if_false, Nat.add_sub_cancel_left, sum_div, mul_sum, ← sum_neg_distrib]; exact sum_congr rfl fun _ _ => by ring
    rw [e1, e2]
    --> ⊢ 2 * (T1 (lc pN pg t) (-1e-3 • w) - ip (1e-10⁻¹ • (f - lc pN pg t)) (-1e-3 • w)) ≤ 1e-10 * ip (1e-10⁻¹ • (f - lc pN pg t)) (1e-10⁻¹ • (f - lc pN pg t)) + T1 (-1e-3 • w) (-1e-3 • w)
    refine fdE L1_mp (by norm_num) f _ _ fun x => Eq.trans ?_ (ft_conv L1_mp (.id ℝ _) f.integrable f.continuous.measurable (by norm_num) x x fun _ => rfl)
    --> x : EuclideanSpace ℝ (Fin 3)
    --> ⊢ ft _root_.L1 (⇑(lc pN pg t)) x = ft _root_.L1 (fun x => ∫ (y : Space), _root_.hk 1e-10 y * f (x - _root_.L1 ((ContinuousLinearMap.id ℝ Space) y))) x
    congr 1; funext x
    --> x : Space
    --> ⊢ (lc pN pg t) x = ∫ (y : Space), _root_.hk 1e-10 y * f (x - _root_.L1 ((ContinuousLinearMap.id ℝ Space) y))
    show _ = ∫ y, _root_.hk _ y * f (x - y)
    --> ⊢ (lc pN pg t) x = ∫ (y : Space), _root_.hk 1e-10 y * f (x - y)
    simp only [f, lc, SchwartzMap.sum_apply, SchwartzMap.smul_apply, smul_eq_mul, mul_sum, mul_left_comm (_root_.hk _ _)]
    --> ⊢ ∑ x_1 ∈ range pN, t x_1 * (pg x_1) x = ∫ (y : Space), ∑ x_1 ∈ range pN, t x_1 / hc 1e-10 (dA (pN + x_1)) * (_root_.hk 1e-10 y * (ga (dA (pN + x_1)) (PP ((pN + x_1) % pN))) (x - y))
    rw [integral_finset_sum _ fun j _ => (Integrable.mul_bdd (hk_sm (by norm_num : (0:ℝ) < 0.0000000001) ▸ SchwartzMap.integrable _) (Continuous.aestronglyMeasurable (by fun_prop)) (.of_forall fun _ => SchwartzMap.norm_le_seminorm ℝ _ _)).const_mul _]
    --> ⊢ … = ∑ i ∈ range pN, ∫ (a : Space), t i / hc 1e-10 (dA (pN + i)) * (_root_.hk 1e-10 a * (ga (dA (pN + i)) (PP ((pN + i) % pN))) (x - a))
    refine sum_congr rfl fun j hj => ?_
    --> j : ℕ;  hj : j ∈ range pN
    --> ⊢ t j * (pg j) x = ∫ (a : Space), t j / hc 1e-10 (dA (pN + j)) * (_root_.hk 1e-10 a * (ga (dA (pN + j)) (PP ((pN + j) % pN))) (x - a))
    have hj := mem_range.1 hj
    --> hj : j < pN
    have p := dpos (pN + j) (by omega)
    --> p : 0 < dA (pN + j)
    rw [integral_const_mul, ga_heat p (by norm_num), ← mul_assoc]; congr 1
    --> ⊢ t j = t j / hc 1e-10 (dA (pN + j)) * (gi (1 / (2 * 1e-10) + dA (pN + j)) / gi (1 / (2 * 1e-10)))
    · exact (div_mul_cancel₀ _ (div_pos (gi_pos (by positivity)) (gi_pos (by positivity))).ne').symm
    --> ⊢ (pg j) x = (ga (dA (pN + j) / (1 + 2 * 1e-10 * dA (pN + j))) (PP ((pN + j) % pN))) x
    rw [Nat.add_mod_left, Nat.mod_eq_of_lt hj, pg]; congr 2
    --> ⊢ pA j = dA (pN + j) / (1 + 2 * 1e-10 * dA (pN + j))
    have : 1 - 0.0000000002 * pA j ≠ 0 := by linarith [(F.f2.2.2.1 j hj).2]
    rw [eq_div_iff (by positivity)]; simp only [dA, add_lt_iff_neg_left, not_lt_zero, if_false, Nat.add_sub_cancel_left]
    --> ⊢ pA j * (1 + 2 * 1e-10 * (pA j / (1 - 2e-10 * pA j))) = pA j / (1 - 2e-10 * pA j)
    linear_combination (-1 : ℝ) * div_mul_cancel₀ (pA j) this
  have hX : 2 * (ip (ml VN (Z (cS k))) w - ∑ A ∈ range 5, ZZ A * ip (Z (cX k A)) w) ≤ qf (cR k) (fun p q => ∑ A ∈ range 5, Zn A ^ 2 / cE k A * mX k A p q) c + (∑ A ∈ range 5, cE k A) * (8 * kC 3 * T1 w w + ip w w) := by
    have : ∀ f : Orb, ml VN f = ∑ A ∈ range 5, ZZ A • ml (fun x => vv (x - RR A)) f := fun f => by
      --> f : Orb  ⊢ (ml VN) f = ∑ A ∈ range 5, ZZ A • (ml fun x => vv (x - RR A)) f
      ext x; /-> x : Space  ⊢ ((ml VN) f) x = (∑ A ∈ range 5, ZZ A • (ml fun x => vv (x - RR A)) f) x -/ simp [ml_apply VN_tmp, ml_apply (tmp_sub vv_tmp _), VN, sum_mul, mul_assoc]
    rw [this, qf_sum]; simp only [sum_ip, smul_ip, ← sum_sub_distrib, mul_sum, sum_mul, ← sum_add_distrib]
    --> ⊢ ∑ i ∈ range 5, 2 * (ZZ i * ip ((ml fun x => vv (x - RR i)) (Z (cS k))) w - ZZ i * ip (Z (cX k i)) w) ≤ ∑ x ∈ range 5, (qf (cR k) (fun p q => Zn x ^ 2 / cE k x * mX k x p q) c + cE k x * (8 * kC 3 * T1 w w + ip w w))
    refine sum_le_sum fun A hA => ?_
    --> A : ℕ;  hA : A ∈ range 5
    --> ⊢ 2 * (ZZ A * ip ((ml fun x => vv (x - RR A)) (Z (cS k))) w - ZZ A * ip (Z (cX k A)) w) ≤ qf (cR k) (fun p q => Zn A ^ 2 / cE k A * mX k A p q) c + cE k A * (8 * kC 3 * T1 w w + ip w w)
    have p := eA A (mem_range.1 hA); have z := ZZ_pos A
    --> p : 0 < cE k A;  z : 0 < ZZ A
    have K := kerOK F (by norm_num : 3 < 8); have K1 := K.1
    --> K : KerOK (kC 3) (kM 3) (kW 3) (kS 3) (kZ 3);  K1 : 0 < kC 3
    have h := hardy_fitw (d := fun x : Space => x - RR A) (Function.HasTemperateGrowth.id.sub (.const _)) (tmp_sub (wH_tmp F) (RR A)) K1 (fun x => K.2.2.2 _ (sq_nonneg _)) (Z (cS k)) (Z (cX k A)) ((cE k A / ZZ A) • w)
    have h2 : ip (ml (fun x => vv (x - RR A)) w) (ml (fun x => vv (x - RR A)) w) ≤ _ := hardy1 (by norm_num) _ w
    --> h2 : ip ((ml fun x => vv (x - RR A)) w) ((ml fun x => vv (x - RR A)) w) ≤ 8 * T1 w w
    rw [qf_mul]; unfold mX uX uY; rw [qf_add, qf_mul, qf_mul, qf_add, qf_sub, qf_mul, qX _ _ _ _ (by simp), qX _ _ _ _ (by simp), qX _ _ _ _ (by simp), qX _ _ _ _ (by simp), Zn_eq]
    --> ⊢ … ≤ ZZ A ^ 2 / cE k A * (1.001 * (rk (fun x => x - RR A) 0 ((ml fun x => wH (x - RR A)) (Z (cS k))) (Z (cS k)) - 2 * rk (fun x => x - RR A) 1 ((ml fun x => wH (x - RR A)) (Z (cS k))) (Z (cX k A)) + rk (fun x => x - RR A) 2 ((ml fun x => wH (x - RR A)) (Z (cX k A))) (Z (cX k A))) + 1e-50 * rk (fun x => x - RR A) 0 ((ml fun x => wH (x - RR A)) (Z (cX k A))) (Z (cX k A))) + …
    simp only [map_smul, ip_smul, smul_ip, sub_ip] at h
    grw [h2] at h
    refine le_trans (le_of_eq ?_) ((mul_le_mul_of_nonneg_left h (by positivity : 0 ≤ ZZ A ^ 2 / cE k A)).trans (le_of_eq ?_)) <;> field_simp <;> ring
  rw [qf_sub, qf_sub, qf_add, qf_sub, qf_sub, qf_sub, qf_sub, qf_sub, qf_add, qf_mul, qf_mul, qf_mul, qf_mul, qf_mul, qf_mul, qf_mul, qS, qT, qT1, qL, qD, qD, qH,
    sum_congr (f := fun t => vm (cR k) c (mD k) t * _) rfl fun t ht => by rw [hd t ht, ← sq]] at P
  rw [← ek_eq F k M0, hc' 0, ek_eq F k M0, add_sub_right_comm, ← eS1]
  --> ⊢ (cP k 3 * T1 (Z (cS1 k) + w) (Z (cS1 k) + w) + …) + … ≤ …
  have qQ := mul_le_mul_of_nonneg_left qQ (one_div_pos.2 r0).le
  --> qQ : 1 / cP k 5 * (2 * ip (Y (cQ k)) (-cP k 5 • w)) ≤ 1 / cP k 5 * (… + …)
  have iv : ∀ x, 1 / cP k 5 * (cP k 5 * x) = x := fun x => by field_simp
  have cr := crude F hk w
  --> cr : ip ((ml VN) w) w ≤ (18e-3 + cP k 1) * T1 w w + cP k 0 * ip w w + cP k 2 * (T1 w w + kC k * ip w w + 1000000 * ∑ q ∈ range (cR k), ip (ek' k q) w ^ 2)
  have sy : ip (ml VN w) (Z (cS k)) = ip (ml VN (Z (cS k))) w := by rw [← ip_ml VN_tmp, ip_comm]
  rw [eQ'] at qQ
  --> qQ : 1 / cP k 5 * (2 * ip (Y (cL k) + (cP k 4 • Z (cS k) - ∑ A ∈ range 5, ZZ A • Z (cX k A) - lc (cR k) (ek' k) (vm (cR k) c (cH k)))) (-cP k 5 • w)) ≤ …
  generalize qf aM (hT k) _ = QH at *
  --> QH : ℝ;  qH : qf (cR k) (fun p q => if p < aM ∧ q < aM then hT k p q else 0) c = QH
  --> ⊢ cP k 3 * T1 (Z (cS1 k) + w) (Z (cS1 k) + w) + QH + ip ((ml VN) (Z (cS k) + w)) (Z (cS k) + w) ≤ T1 (Z (cS k) + w) (Z (cS k) + w) + cP k 4 * ip (Z (cS k) + w) (Z (cS k) + w)
  simp only [ip_smul, smul_ip, T1_smul, smul_T1, add_ip, sub_ip, sum_ip, lc.eq_1 _ (ek' k), neg_mul, mul_neg, neg_neg, mul_add (1 / cP k 5), mul_left_comm 2 (cP k 5), mul_left_comm (kC 2) (cP k 5), iv] at qQ
  --> qQ : -(2 * (ip (Y (cL k)) w + (cP k 4 * ip (Z (cS k)) w - ∑ x ∈ range 5, ZZ x * ip (Z (cX k x)) w - ∑ x ∈ range (cR k), vm (cR k) c (cH k) x * ip (ek' k x) w))) ≤ 1 / cP k 5 * … + (cP k 5 * T1 w w + cP k 5 * (kC 2 * ip w w))
  simp only [ip_smul, T1_smul, smul_T1, sub_T1] at fd
  --> fd : 2 * (-1e-3 * (T1 (Z (cS k)) w - cP k 3 * T1 (Z (cS1 k)) w) - -1e-3 * ip (Y (cL k)) w) ≤ 1e-10 * ip (Y (cL k)) (Y (cL k)) + -1e-3 * (-1e-3 * T1 w w)
  simp only [T1_add, add_T1, map_add, ip_add, add_ip, sy, T1_comm w (Z _), ip_comm w (Z _)]
  --> ⊢ cP k 3 * (T1 (Z (cS1 k)) (Z (cS1 k)) + T1 (Z (cS1 k)) w + (T1 (Z (cS1 k)) w + T1 w w)) + QH + (ip ((ml VN) (Z (cS k))) (Z (cS k)) + ip ((ml VN) (Z (cS k))) w + (ip ((ml VN) (Z (cS k))) w + ip ((ml VN) w) w)) ≤ T1 (Z (cS k)) (Z (cS k)) + T1 (Z (cS k)) w + (T1 (Z (cS k)) w + T1 w w) + cP k 4 * (ip (Z (cS k)) (Z (cS k)) + ip (Z (cS k)) w + (ip (Z (cS k)) w + ip w w))
  linarith [mul_le_mul_of_nonneg_right b1 (T1_nonneg w), mul_le_mul_of_nonneg_right b2 (ip_nonneg w)]
end MI
section MI2
open Numerics
variable {n : ℕ}
lemma G2_pj {M e} (u : Wf n) {i j : Fin n} (h : i ≠ j) {a} (hM : a < M) (Z : ℕ → ℕ → ℝ) : G2 M e u i j (fun p q r s => Z p r * pj a q s) = G1 M e (An e j a u) i Z := by
  refine sum_congr rfl fun p _ => sum_comm.trans (sum_congr rfl fun r _ => ?_)
  --> p : ℕ;  x✝¹ : p ∈ range M;  r : ℕ;  x✝ : r ∈ range M
  --> ⊢ ∑ x ∈ range M, ∑ s ∈ range M, (fun p q r s => Z p r * pj a q s) p x r s * ip ((An e i p) ((An e j x) u)) ((An e i r) ((An e j s) u)) = Z p r * ip ((An e i p) ((An e j a) u)) ((An e i r) ((An e j a) u))
  simp only [pj, kd, mul_ite, ite_mul, mul_one, mul_zero, zero_mul, sum_ite_eq, mem_range, hM, if_true]
lemma G1_pj {M e} (H : ON M e) (u : Wf n) (i : Fin n) {a} (hM : a < M) : G1 M e u i (pj a) = ip u (kb i (e a) (e a) u) := by
  simp only [G1, pj, kd, mul_ite, ite_mul, mul_one, mul_zero, zero_mul, sum_ite_eq, mem_range, hM, if_true, one_mul, An_ip H]
lemma ip_ml4 (f g : Wf 4) : ip (ml V4 f) g = ip (ml (fun x => vv (x 0 - x 1)) f) g + ip (ml (fun x => vv (x 0 - x 2)) f) g + ip (ml (fun x => vv (x 0 - x 3)) f) g +
    ip (ml (fun x => vv (x 1 - x 2)) f) g + ip (ml (fun x => vv (x 1 - x 3)) f) g + ip (ml (fun x => vv (x 2 - x 3)) f) g - ∑ i, ip (ml (fun x => VN (x i)) f) g := by
  simp only [← add_ip, ← sum_ip, ← sub_ip]; refine ip_congr fun x => ?_
  --> x : Cf 4
  --> ⊢ ((ml V4) f) x * g x = ((ml fun x => vv (x 0 - x 1)) f + (ml fun x => vv (x 0 - x 2)) f + (ml fun x => vv (x 0 - x 3)) f + (ml fun x => vv (x 1 - x 2)) f + (ml fun x => vv (x 1 - x 3)) f + (ml fun x => vv (x 2 - x 3)) f - ∑ i, (ml fun x => VN (x i)) f) x * g x
  simp only [SchwartzMap.add_apply, SchwartzMap.sub_apply, ml_apply V4_tmp, ml_apply (tmp_ee _ _), ml_apply (tmp_at VN_tmp _), V4, Fin.sum_univ_four]; /-> ⊢ (vv (x 0 - x 1) + vv (x 0 - x 2) + vv (x 0 - x 3) + vv (x 1 - x 2) + vv (x 1 - x 3) + vv (x 2 - x 3) - (VN (x 0) + VN (x 1) + VN (x 2) + VN (x 3))) * f x * g x = (vv (x 0 - x 1) * f x + vv (x 0 - x 2) * f x + vv (x 0 - x 3) * f x + vv (x 1 - x 2) * f x + vv (x 1 - x 3) * f x + vv (x 2 - x 3) * f x - (VN (x 0) * f x + VN (x 1) * f x + VN (x 2) * f x + VN (x 3) * f x)) * g x -/ ring
def Tq (f : Orb) (i : Fin n) (u : Wf n) : ℝ := Ti i (u - kb i f f u) (u - kb i f f u)
variable (F : MF)
include F
lemma one_elN {k} (hk : k < 2) (i : Fin n) (u : Wf n) : cP k 3 * Tq (eo 0) i u + G1 aM eo u i (hT k) + ip (ml (fun x => VN (x i)) u) u ≤ Ti i u u + cP k 4 * ip u u := by
  have n0 := (eo_on F).n0
  --> n0 : ip (eo 0) (eo 0) = 1
  refine ((((Rp.T i (eo 0) _ _).mul _).add (Rp.sum _ fun p => Rp.sum _ fun q => (Rp.ip i _ _ _).mul _)).add (Rp.ip i _ _ _)).le ((Rp.T i _ _ _).add ((Rp.ip i _ _ _).mul _)) (by rw [n0]; simp) fun x => ?_
  --> x : Cf n
  --> ⊢ cP k 3 * T1 ((sl i x) (u - (kb i (eo 0) (eo 0)) u)) ((sl i x) (u - (kb i (eo 0) (eo 0)) u)) + ∑ k_1 ∈ range aM, ∑ k_2 ∈ range aM, hT k k_1 k_2 * ip ((sl i x) ((An eo i k_1) u)) ((sl i x) ((An eo i k_2) u)) + ip ((sl i x) ((ml fun x => VN (x i)) u)) ((sl i x) u) ≤ T1 ((sl i x) u) ((sl i x) u) + cP k 4 * ip ((sl i x) u) ((sl i x) u)
  have : sl i x (ml (fun x => VN (x i)) u) = ml VN (sl i x u) := by ext y; /-> y : Space  ⊢ ((sl i x) ((ml fun x => VN (x i)) u)) y = ((ml VN) ((sl i x) u)) y -/ simp [ml_apply (tmp_at VN_tmp _), ml_apply VN_tmp]
  refine le_trans (le_of_eq ?_) (one_el F hk (sl i x u))
  --> ⊢ … = (cP k 3 * T1 ((sl i x) u - ip (eo 0) ((sl i x) u) • eo 0) ((sl i x) u - ip (eo 0) ((sl i x) u) • eo 0) + qf aM (hT k) fun q => ip (eo q) ((sl i x) u)) + ip ((ml VN) ((sl i x) u)) ((sl i x) u)
  simp only [this, An, map_sub, sl_kb, ip_smul, smul_ip, n0, qf]; congr 2
  --> ⊢ ∑ x_1 ∈ range aM, ∑ x_2 ∈ range aM, hT k x_1 x_2 * (ip (eo x_2) ((sl i x) u) * (ip (eo x_1) ((sl i x) u) * 1)) = ∑ x_1 ∈ range aM, ∑ x_2 ∈ range aM, ip (eo x_1) ((sl i x) u) * hT k x_1 x_2 * ip (eo x_2) ((sl i x) u)
  exact sum_congr rfl fun _ _ => sum_congr rfl fun _ _ => by ring
lemma r4_eq (p q r s : ℕ) : r4 p q r s = rk (fun x : Cf 2 => x 0 - x 1) 1 (ot (eo p) (eo q)) (ot (eo r) (eo s)) + 1e-30 * (dl p r * dl q s) := by
  obtain ⟨R, hR⟩ : ∃ R : Orb → Orb → Orb → Orb → ℝ, ∀ a b c d, R a b c d = rk (fun x : Cf 2 => x 0 - x 1) 1 (ot a c) (ot b d) := ⟨_, fun _ _ _ _ => rfl⟩
  have s1 : ∀ a b c d, R a b c d = R b a c d := fun a b c d => by rw [hR, hR]; /-> a b c d : Orb  ⊢ rk (fun x => x 0 - x 1) 1 (ot a c) (ot b d) = rk (fun x => x 0 - x 1) 1 (ot b c) (ot a d) -/ exact icongr fun x => by simp only [ot_apply]; /-> x : Cf 2  ⊢ ‖x 0 - x 1‖ ^ 1 * (a (x 0) * c (x 1) * (b (x 0) * d (x 1))) = ‖x 0 - x 1‖ ^ 1 * (b (x 0) * c (x 1) * (a (x 0) * d (x 1))) -/ ring
  have s2 : ∀ a b c d, R a b c d = R c d a b := fun a b c d => by
    --> a b c d : Orb  ⊢ R a b c d = R c d a b
    rw [hR, hR, rk, ← perm_int (Equiv.swap 0 1)]; /-> ⊢ ∫ (x : Cf 2), ‖(x ∘ ⇑(Equiv.swap 0 1)) 0 - (x ∘ ⇑(Equiv.swap 0 1)) 1‖ ^ 1 * ((ot a c) (x ∘ ⇑(Equiv.swap 0 1)) * (ot b d) (x ∘ ⇑(Equiv.swap 0 1))) = rk (fun x => x 0 - x 1) 1 (ot c a) (ot d b) -/ exact icongr fun x => by simp [norm_sub_rev (x 1)]; left; /-> x : Cf 2  ⊢ a (x 1) * c (x 0) * (b (x 1) * d (x 0)) = c (x 0) * a (x 1) * (d (x 0) * b (x 1)) -/ ring
  have l : ∀ p b c d, ∑ i ∈ range aN, eQ p i * R (pg i) b c d = R (eo p) b c d := fun p b c d => by
    --> b c d : Orb  ⊢ ∑ i ∈ range aN, eQ p i * R (pg i) b c d = R (eo p) b c d
    have := rk_lin ((tmp_pr (0 : Fin 2)).fun_sub (tmp_pr 1)) 1 (range aN) (range 1) (eQ p) (fun _ => 1) (fun i => ot (pg i) c) (fun _ => ot b d)
    --> this : rk (fun i => i 0 - i 1) 1 (∑ i ∈ range aN, eQ p i • ot (pg i) c) (∑ j ∈ range 1, 1 • ot b d) = ∑ i ∈ range aN, eQ p i * ∑ j ∈ range 1, rk (fun i => i 0 - i 1) 1 (ot (pg i) c) (ot b d) * 1
    simp only [sum_range_one, one_smul, mul_one] at this
    --> this : rk (fun i => i 0 - i 1) 1 … (ot b d) = ∑ x ∈ range aN, eQ p x * rk (fun i => i 0 - i 1) 1 (ot (pg x) c) (ot b d)
    simp only [hR]; rw [← this]; congr 1; ext x; /-> x : Cf 2  ⊢ (∑ i ∈ range aN, eQ p i • ot (pg i) c) x = (ot (eo p) c) x -/ simp [eo, lc, sum_mul, mul_assoc]
  have mm : ∀ (g : ℕ → Orb) i j c d, R (g (min i j)) (g (max i j)) c d = R (g i) (g j) c d := fun g i j c d => by
    --> g : ℕ → Orb;  i j : ℕ;  c d : Orb  ⊢ R (g (min i j)) (g (max i j)) c d = R (g i) (g j) c d
    rcases le_total i j with h | h; rw [min_eq_left h, max_eq_right h]; /-> h : j ≤ i -/ rw [min_eq_right h, max_eq_left h, s1]
  have N := F.f2.2.1
  --> N : aN ≤ pN
  have h0 : ∀ k l i j, k ≤ l → i ≤ j → l < pN → j < pN → r0 k l i j = R (pg i) (pg j) (pg k) (pg l) := fun k l i j a b hl hj => by
    --> k l i j : ℕ;  a : k ≤ l;  b : i ≤ j;  hl : l < pN;  hj : j < pN
    --> ⊢ r0 k l i j = R (pg i) (pg j) (pg k) (pg l)
    have hk := a.trans_lt hl; have hi := b.trans_lt hj
    --> hk : k < pN;  hi : i < pN
    rw [r0, if_pos ⟨a, b⟩, hR, rk, icongr (g := fun x : Cf 2 => exp (-(pA i * pA j / (pA i + pA j)) * pD i j) * exp (-(pA k * pA l / (pA k + pA l)) * pD k l) *
      (‖x 0 - x 1‖ * (exp (-(pA i + pA j) * ‖x 0 - PC i j‖ ^ 2) * exp (-(pA k + pA l) * ‖x 1 - PC k l‖ ^ 2)))) fun x => by
        --> x : Cf 2
        --> ⊢ ‖x 0 - x 1‖ ^ 1 * ((ot (pg i) (pg k)) x * (ot (pg j) (pg l)) x) = rexp (-(pA i * pA j / (pA i + pA j)) * pD i j) * rexp (-(pA k * pA l / (pA k + pA l)) * pD k l) * (‖x 0 - x 1‖ * (rexp (-(pA i + pA j) * ‖x 0 - PC i j‖ ^ 2) * rexp (-(pA k + pA l) * ‖x 1 - PC k l‖ ^ 2)))
        rw [ot_apply, ot_apply, mul_mul_mul_comm, pg_mul F hi hj, pg_mul F hk hl]; ring, integral_const_mul, rk_gg (add_pos (pA_pos F hi) (pA_pos F hj)) (add_pos (pA_pos F hk) (pA_pos F hl)), ← mul_assoc]
    --> ⊢ pS i j * pS k l * Er 1 ((pA i + pA j) * (pA k + pA l) / (pA i + pA j + (pA k + pA l))) ((pC i j 0 - pC k l 0) ^ 2 + (pC i j 1 - pC k l 1) ^ 2 + (pC i j 2 - pC k l 2) ^ 2) = rexp (-(pA i * pA j / (pA i + pA j)) * pD i j) * rexp (-(pA k * pA l / (pA k + pA l)) * pD k l) * (gi (pA i + pA j) * gi (pA k + pA l)) * Er 1 ((pA i + pA j) * (pA k + pA l) / (pA i + pA j + (pA k + pA l))) (‖PC i j - PC k l‖ ^ 2)
    congr 1; simp only [pS, ov, gI_eq]; /-> ⊢ … * gi (pA i + pA j) * (… * gi (pA k + pA l)) = rexp (-(pA i * pA j / (pA i + pA j)) * pD i j) * rexp (-(pA k * pA l / (pA k + pA l)) * pD k l) * … -/ ring
    --> ⊢ Er 1 ((pA i + pA j) * (pA k + pA l) / (pA i + pA j + (pA k + pA l))) ((pC i j 0 - pC k l 0) ^ 2 + (pC i j 1 - pC k l 1) ^ 2 + (pC i j 2 - pC k l 2) ^ 2) = Er 1 ((pA i + pA j) * (pA k + pA l) / (pA i + pA j + (pA k + pA l))) (‖PC i j - PC k l‖ ^ 2)
    congr 1; /-> ⊢ (pC i j 0 - pC k l 0) ^ 2 + (pC i j 1 - pC k l 1) ^ 2 + (pC i j 2 - pC k l 2) ^ 2 = ‖PC i j - PC k l‖ ^ 2 -/ simp [nsq, PC, PP, pC, div_eq_inv_mul, mul_add]
  have h1 : ∀ k l p j, k ≤ l → l < pN → j < pN → r1 k l p j = R (pg j) (eo p) (pg k) (pg l) := fun k l' p j a hl hj => by
    --> k l' j : ℕ;  a : k ≤ l';  hl : l' < pN;  hj : j < pN  ⊢ r1 k l' p j = R (pg j) (eo p) (pg k) (pg l')
    rw [r1, if_pos a, s1, ← l]; /-> ⊢ ∑ i ∈ range aN, eQ p i * r0 k l' (min i j) (max i j) = ∑ i ∈ range aN, eQ p i * R (pg i) (pg j) (pg k) (pg l') -/ exact sum_congr rfl fun i hi => by rw [h0 _ _ _ _ a min_le_max hl (by have := mem_range.1 hi; omega), mm]
  have h2 : ∀ k l p r, k ≤ l → p ≤ r → l < pN → r2 k l p r = R (pg k) (pg l) (eo p) (eo r) := fun k l' p r a b hl => by
    --> k l' : ℕ;  a : k ≤ l';  b : p ≤ r;  hl : l' < pN  ⊢ r2 k l' p r = R (pg k) (pg l') (eo p) (eo r)
    rw [r2, if_pos ⟨a, b⟩, s2, s1, ← l]; /-> ⊢ ∑ j ∈ range aN, eQ r j * r1 k l' p j = ∑ i ∈ range aN, eQ r i * R (pg i) (eo p) (pg k) (pg l') -/ exact sum_congr rfl fun i hi => by rw [h1 _ _ _ _ a hl ((mem_range.1 hi).trans_le N)]
  have h3 : ∀ p r q l, p ≤ r → l < pN → r3 p r q l = R (pg l) (eo q) (eo p) (eo r) := fun p r q l' b hl => by
    --> l' : ℕ;  b : p ≤ r;  hl : l' < pN  ⊢ r3 p r q l' = R (pg l') (eo q) (eo p) (eo r)
    rw [r3, if_pos b, s1, ← l]; /-> ⊢ ∑ k ∈ range aN, eQ q k * r2 (min k l') (max k l') p r = ∑ i ∈ range aN, eQ q i * R (pg i) (pg l') (eo p) (eo r) -/ exact sum_congr rfl fun i hi => by rw [h2 _ _ _ _ min_le_max b (by have := mem_range.1 hi; omega), mm]
  rw [r4, ← hR, ← mm, s2, s1, ← l]; congr 1
  --> ⊢ ∑ l ∈ range aN, eQ s l * r3 (min p r) (max p r) q l = ∑ i ∈ range aN, eQ s i * R (pg i) (eo q) (eo (min p r)) (eo (max p r))
  exact sum_congr rfl fun i hi => by rw [h3 _ _ _ _ min_le_max ((mem_range.1 hi).trans_le N)]
omit F in
lemma pauliY (H : ON aM eo) (t) {v : Wf 4} {i k} (h : i ≠ k) (an : pm (Equiv.swap i k) v = -v) : G1 aM eo v i (oY t) + G1 aM eo v k (oY t) ≤ oT t * ip v v := by
  unfold oT oY; rw [G1_sum, G1_sum, sum_comm, sum_mul, ← sum_add_distrib]; refine sum_le_sum fun l _ => ?_
  --> l : ℕ;  x✝ : l ∈ range aM
  --> ⊢ ((G1 aM eo v i fun p q => oV t l p * oV t l q) + G1 aM eo v k fun p q => oV t l p * oV t l q) ≤ (∑ x ∈ range aM, oV t l x * oV t l x) * ip v v
  generalize oV t l = c
  --> c : ℕ → ℝ
  --> ⊢ ((G1 aM eo v i fun p q => c p * c q) + G1 aM eo v k fun p q => c p * c q) ≤ (∑ x ∈ range aM, c x * c x) * ip v v
  obtain ⟨f, hf⟩ : ∃ f, f = ∑ p ∈ range aM, c p • eo p := ⟨_, rfl⟩
  have a : ∀ i, G1 aM eo v i (fun p q => c p * c q) = ip v (kb i f f v) := fun i => by
    --> h : i✝ ≠ k;  an : (pm (Equiv.swap i✝ k)) v = -v
    --> ⊢ (G1 aM eo v i fun p q => c p * c q) = ip v ((kb i f f) v)
    rw [← one_mul (ip v _), ← H.n0, ← kb_ip, show kb i (eo 0) f v = ∑ p ∈ range aM, c p • An eo i p v by
      ext x; simp only [An, kb_apply, SchwartzMap.sum_apply, SchwartzMap.smul_apply, hf, sum_ip, smul_ip, mul_sum, sum_mul, smul_eq_mul]; exact sum_congr rfl fun _ _ => by ring, sum_ip]
    --> ⊢ (G1 aM eo v i fun p q => c p * c q) = ∑ i_1 ∈ range aM, ip (c i_1 • (An eo i i_1) v) (∑ p ∈ range aM, c p • (An eo i p) v)
    simp only [G1, ip_sum, ip_smul, smul_ip, mul_sum]; /-> ⊢ ∑ x ∈ range aM, ∑ x_1 ∈ range aM, c x * c x_1 * ip ((An eo i x) v) ((An eo i x_1) v) = ∑ x ∈ range aM, ∑ x_1 ∈ range aM, c x_1 * (c x * ip ((An eo i x) v) ((An eo i x_1) v)) -/ exact sum_congr rfl fun _ _ => sum_congr rfl fun _ _ => by ring
  have b : ∑ p ∈ range aM, c p * c p = ip f f := by
    rw [hf, sum_ip]; refine sum_congr rfl fun p hp => ?_; rw [smul_ip]; congr 1; /-> p : ℕ;  hp : p ∈ range aM  ⊢ c p = ip (eo p) (∑ p ∈ range aM, c p • eo p) -/ simp only [ip_sum, ip_smul, mul_comm (c _), H.sum hp]
  rw [a, a, b, ← ip_add]; refine (abs_le.1 (ip_le le_rfl (nr_le (a := ip f f * nr v) (mul_nonneg (ip_nonneg _) (nr_nonneg _)) ?_))).2.trans_eq (by rw [← nr_sq v]; /-> ⊢ nr v * (ip f f * nr v) = ip f f * nr v ^ 2 -/ ring)
  --> ⊢ ip ((kb i f f) v + (kb k f f) v) ((kb i f f) v + (kb k f f) v) ≤ (ip f f * nr v) ^ 2
  have e : ip (kb i f f v + kb k f f v) (kb i f f v + kb k f f v) = ip f f * ip v (kb i f f v + kb k f f v) := by
    simp only [add_ip, ← ip_kb, map_add, kb_kb, kb_comm h.symm, kb_pauli h an, ip_add, ip_smul, ip_zero]; /-> ⊢ ip f f * ip v ((kb i f f) v) + 0 + (0 + ip f f * ip v ((kb k f f) v)) = ip f f * (ip v ((kb i f f) v) + ip v ((kb k f f) v)) -/ ring
  rw [← nr_sq] at e ⊢; refine pow_le_pow_left₀ (nr_nonneg _) (self_bound (mul_nonneg (ip_nonneg _) (nr_nonneg _)) ?_) 2
  --> e : nr ((kb i f f) v + (kb k f f) v) ^ 2 = ip f f * ip v ((kb i f f) v + (kb k f f) v)
  --> ⊢ nr ((kb i f f) v + (kb k f f) v) ^ 2 ≤ nr ((kb i f f) v + (kb k f f) v) * (ip f f * nr v)
  linarith [mul_le_mul_of_nonneg_left (abs_le.1 (ip_cs v (kb i f f v + kb k f f v))).2 (ip_nonneg f)]
lemma master (u : Wf 4) (ha : Anti u) :
    let p := fun i => kb (n := 4) i (eo 0) (eo 0)
    let P := fun i v => p i v + kb i (eo 1) (eo 1) v
    cP 0 3 * (Tq (eo 0) 0 (p 2 u) + Tq (eo 0) 2 (p 0 u) + Tq (eo 0) 1 (p 3 u) + Tq (eo 0) 3 (p 1 u)) +
    cP 1 3 * (Tq (eo 0) 0 (u - p 2 u) + Tq (eo 0) 2 (u - p 0 u) + Tq (eo 0) 1 (u - p 3 u) + Tq (eo 0) 3 (u - p 1 u)) +
    oP 3 * (4 * ip u u - ∑ i, ip u (P i u)) + oP 4 * (6 * ip u u - 3 * ∑ i, ip u (P i u) +
      (ip u (P 0 (P 1 u)) + ip u (P 0 (P 2 u)) + ip u (P 0 (P 3 u)) + ip u (P 1 (P 2 u)) + ip u (P 1 (P 3 u)) + ip u (P 2 (P 3 u)))) +
    oP 5 * (2 * ip u u - ∑ i, ip u (p i u) + ip u (p 0 (p 2 u)) + ip u (p 1 (p 3 u))) + oP 6 * ip u u ≤ HH u u := by
  intro p P
  --> p : Fin 4 → Wf 4 →ₗ[ℝ] Wf 4;  P : Fin 4 → Wf 4 → Wf 4  ⊢ (long)
  have H := eo_on F
  --> H : ON aM eo  ⊢ (long)
  have M0 := H.1; have M1 : 1 < aM := F.f2.1
  --> M0 : 0 < aM  ⊢ (long)
  obtain ⟨a, b, c, d, e, f⟩ := F.f8
  --> a : ∀ i < 3, 0 ≤ oP i;  b : ∀ t < 2, psd aM fun p q => oZ t p q
  --> c : psd MM fun a b => oKs (a / aM) (a % aM) (b / aM) (b % aM)
  --> d : psd MM fun a b => oKo (a / aM) (a % aM) (b / aM) (b % aM)
  --> e : psd aM fun p q => hT 1 p q + (2 * oY 0 p q + oY 1 p q + oY 2 p q + oT 0 * kd p q + oT 1 * pj 0 p q + oT 2 * pj 1 p q) + (cP 1 4 - cP 0 4 + oP 5) * pj 0 p q + (oP 3 + 3 * oP 4) * pO p q - oZ 0 p q - 2 * oZ 1 p q + (oP 0 + 2 * oP 1 + oP 2) * kd p q - ∑ k ∈ range (oN 0), (2 * oC k * oO 0 k p q + ∑ t ∈ range aM, oO 0 k t p * oO 0 k t q) - ∑ k ∈ range (oN 1), ∑ t ∈ range aM, oO 1 k t p * oO 1 k t q
  --> f : oP 6 + 4 * oT 0 + 2 * oT 1 + 2 * oT 2 + 4 * cP 1 4 + 2 * oP 5 + 4 * oP 3 + 6 * oP 4 + 2 * oP 0 + 4 * oP 1 + 4 * oP 2 + ∑ k ∈ range (oN 0), oC k * oC k ≤ 0
  --> ⊢ (long)
  have aa : ∀ {i j : Fin 4}, i ≠ j → ∀ a b, ip (An eo j a u) (kb i (eo b) (eo b) (An eo j a u)) = ip u (kb i (eo b) (eo b) (kb j (eo a) (eo a) u)) := fun h a b => by
    --> i✝ j✝ : Fin 4;  h : i✝ ≠ j✝;  a b : ℕ
    --> ⊢ ip ((An eo j✝ a) u) ((kb i✝ (eo b) (eo b)) ((An eo j✝ a) u)) = ip u ((kb i✝ (eo b) (eo b)) ((kb j✝ (eo a) (eo a)) u))
    rw [An, kb_comm h, kb_ip, H.n0, one_mul, kb_comm h]
  have K : ∀ t < 2, ∀ i j : Fin 4, i ≠ j → G2 aM eo u i j (oK t) ≤ ip (ml (fun x => vv (x i - x j)) u) u + G1 aM eo u i (oZ t) + G1 aM eo u j (oZ t) +
      oP t * (ip u u - G1 aM eo u i dl - G1 aM eo u j dl) - G2 aM eo u i j (fun p q r s => oG 0 p q r s + oG 0 q p s r) - oP 4 * ip u (P i (P j u)) := fun t ht i j h => by
    --> t : ℕ;  ht : t < 2;  i j : Fin 4;  h : i ≠ j
    --> ⊢ G2 aM eo u i j (oK t) ≤ (ip ((ml fun x => vv (x i - x j)) u) u + G1 aM eo u i (oZ t) + G1 aM eo u j (oZ t) + oP t * (ip u u - G1 aM eo u i dl - G1 aM eo u j dl) - G2 aM eo u i j fun p q r s => oG 0 p q r s + oG 0 q p s r) - oP 4 * ip u (P i (P j u))
    have h1 := bazley u H h (zN t) (zL t) (by simp only [← r4_eq F]; /-> ⊢ Psd (zN t) fun k l => dl k l - ∑ x ∈ range (aM * aM), zL t k x * ∑ x_1 ∈ range (aM * aM), r4 (x / aM) (x % aM) (x_1 / aM) (x_1 % aM) * zL t l x_1 -/ exact F.f7 t ht)
    --> h1 : (G2 aM eo u i j fun p q r s => ∑ k ∈ range (zN t), zL t k (p * aM + q) * zL t k (r * aM + s)) ≤ ip ((ml fun x => vv (x i - x j)) u) u
    have h2 := cPQ u H h (b t ht); have h3 := cPQ u H h.symm (b t ht)
    --> h2 : (G2 aM eo u i j fun p q r s => oZ t p r * dl q s) ≤ G1 aM eo u i fun p q => oZ t p q
    --> h3 : (G2 aM eo u j i fun p q r s => oZ t p r * dl q s) ≤ G1 aM eo u j fun p q => oZ t p q
    rw [← G2_swap u h] at h3
    --> h3 : (G2 aM eo u i j fun p q r s => oZ t q s * dl p r) ≤ G1 aM eo u j fun p q => oZ t p q
    have h4 := mul_nonneg (a t (by omega)) (cQQ u H h)
    --> h4 : 0 ≤ oP t * (ip u u - G1 aM eo u i dl - G1 aM eo u j dl + G2 aM eo u i j fun p q r s => dl p r * dl q s)
    unfold oK; rw [G2_sub, G2_sub, G2_sub, G2_add, G2_add, G2_mul, G2_mul, G2_add _ _ _ _ _ (fun p q r s => pO p r * _), G2_pj u h M0, G2_pj u h M1, kd_eq]
    unfold pO; simp only [G1_add, G1_pj H _ _ M0, G1_pj H _ _ M1, aa h, P, p, map_add, ip_add]
    linarith
  have Ko : ∀ i j : Fin 4, i ≠ j → 0 ≤ G2 aM eo u i j (oK 1) + G2 aM eo u i j (fun p q r s => oG 1 p q r s + oG 1 q p s r) - (G2 aM eo u i j oU + G2 aM eo u j i oU) := fun i j h => by
    --> i j : Fin 4;  h : i ≠ j
    --> ⊢ 0 ≤ (G2 aM eo u i j (oK 1) + G2 aM eo u i j fun p q r s => oG 1 p q r s + oG 1 q p s r) - (G2 aM eo u i j oU + G2 aM eo u j i oU)
    rw [← G2_swap u h oU, ← G2_add, ← G2_add, ← G2_sub]; /-> ⊢ 0 ≤ G2 aM eo u i j fun p q r s => oK 1 p q r s + (oG 1 p q r s + oG 1 q p s r) - (oU p q r s + oU q p s r) -/ exact G2_psd _ _ _ _ _ d
  have Y : ∀ i k j l : Fin 4, i ≠ k → j ≠ l → i ≠ j → k ≠ j → i ≠ l → k ≠ l → pm (Equiv.swap i k) u = -u → pm (Equiv.swap j l) u = -u →
      2 * (G1 aM eo u i (oY 0) + G1 aM eo u k (oY 0)) + (G1 aM eo u i (oY 1) + G1 aM eo u k (oY 1)) + (G1 aM eo u i (oY 2) + G1 aM eo u k (oY 2)) ≤ G2 aM eo u i j oU + G2 aM eo u k j oU + G2 aM eo u i l oU + G2 aM eo u k l oU +
      oT 0 * (2 * ip u u - G1 aM eo u j dl - G1 aM eo u l dl) + oT 1 * (ip u u - ip u (p j u) - ip u (p l u)) + oT 2 * (ip u u - ip u (kb j (eo 1) (eo 1) u) - ip u (kb l (eo 1) (eo 1) u)) := fun i k j l ik jl ij kj il kl a1 a2 => by
    --> i k j l : Fin 4;  ik : i ≠ k;  jl : j ≠ l;  ij : i ≠ j;  kj : k ≠ j;  il : i ≠ l;  kl : k ≠ l
    --> a1 : (pm (Equiv.swap i k)) u = -u;  a2 : (pm (Equiv.swap j l)) u = -u
    --> ⊢ 2 * (G1 aM eo u i (oY 0) + G1 aM eo u k (oY 0)) + (G1 aM eo u i (oY 1) + G1 aM eo u k (oY 1)) + (G1 aM eo u i (oY 2) + G1 aM eo u k (oY 2)) ≤ G2 aM eo u i j oU + G2 aM eo u k j oU + G2 aM eo u i l oU + G2 aM eo u k l oU + oT 0 * (2 * ip u u - G1 aM eo u j dl - G1 aM eo u l dl) + oT 1 * (ip u u - ip u ((p j) u) - ip u ((p l) u)) + oT 2 * (ip u u - ip u ((kb j (eo 1) (eo 1)) u) - ip u ((kb l (eo 1) (eo 1)) u))
    have s : ∀ {j}, i ≠ j → k ≠ j → ∀ f, pm (Equiv.swap i k) (kb j f f u) = -kb j f f u := fun a b f => by rw [pm_kb, Equiv.swap_apply_of_ne_of_ne a.symm b.symm, a1, map_neg]
    have q : ∀ {i j : Fin 4}, i ≠ j → ∀ Z, G1 aM eo (QA aM eo j u) i Z = G1 aM eo u i Z - G2 aM eo u i j (fun p q r s => Z p r * dl q s) := fun {i j} h Z => by
      --> ik : i✝ ≠ k;  jl : j✝ ≠ l;  ij : i✝ ≠ j✝;  kj : k ≠ j✝;  il : i✝ ≠ l
      --> a1 : (pm (Equiv.swap i✝ k)) u = -u;  a2 : (pm (Equiv.swap j✝ l)) u = -u
      --> s : ∀ {j : Fin 4}, i✝ ≠ j → k ≠ j → ∀ (f : Orb), (pm (Equiv.swap i✝ k)) ((kb j f f) u) = -(kb j f f) u
      --> h : i ≠ j;  Z : ℕ → ℕ → ℝ
      --> ⊢ G1 aM eo (QA aM eo j u) i Z = G1 aM eo u i Z - G2 aM eo u i j fun p q r s => Z p r * dl q s
      have c : ∀ p, An eo i p (QA aM eo j u) = QA aM eo j (An eo i p u) := fun p => by simp only [QA, An, map_sub, map_sum, kb_comm h]
      simp only [G2_dl u h, G1, c, bessel H, mul_sub, sum_sub_distrib]
    have y := fun j (a : i ≠ j) (b : k ≠ j) => pauliY H 0 (v := QA aM eo j u) ik (by simp only [QA, map_sub, map_sum, s a b, a1, sum_neg_distrib]; /-> jl : j✝ ≠ l;  ij : i ≠ j✝;  kj : k ≠ j✝;  a2 : (pm (Equiv.swap j✝ l)) u = -u;  a : i ≠ j;  b : k ≠ j  ⊢ -u - -∑ x ∈ range aM, (kb j (eo x) (eo x)) u = -(u - ∑ q ∈ range aM, (kb j (eo q) (eo q)) u) -/ abel)
    --> y : ∀ (j : Fin 4), i ≠ j → k ≠ j → G1 aM eo (QA aM eo j u) i (oY 0) + G1 aM eo (QA aM eo j u) k (oY 0) ≤ oT 0 * ip (QA aM eo j u) (QA aM eo j u)
    have y1 := y j ij kj; have y2 := y l il kl
    --> y1 : G1 aM eo (QA aM eo j u) i (oY 0) + G1 aM eo (QA aM eo j u) k (oY 0) ≤ oT 0 * ip (QA aM eo j u) (QA aM eo j u)
    --> y2 : G1 aM eo (QA aM eo l u) i (oY 0) + G1 aM eo (QA aM eo l u) k (oY 0) ≤ oT 0 * ip (QA aM eo l u) (QA aM eo l u)
    rw [q ij, q kj, bessel H, ← G1_dl] at y1; rw [q il, q kl, bessel H, ← G1_dl] at y2
    --> y1 : (G1 aM eo u i (oY 0) - G2 aM eo u i j fun p q r s => oY 0 p r * dl q s) + (G1 aM eo u k (oY 0) - G2 aM eo u k j fun p q r s => oY 0 p r * dl q s) ≤ oT 0 * (ip u u - G1 aM eo u j dl)
    --> y2 : (G1 aM eo u i (oY 0) - G2 aM eo u i l fun p q r s => oY 0 p r * dl q s) + (G1 aM eo u k (oY 0) - G2 aM eo u k l fun p q r s => oY 0 p r * dl q s) ≤ oT 0 * (ip u u - G1 aM eo u l dl)
    have z := fun t f => pauliY H t (v := u - kb j f f u - kb l f f u) ik (by simp only [map_sub, s ij kj, s il kl, a1]; /-> t : ℕ;  f : Orb  ⊢ -u - -(kb j f f) u - -(kb l f f) u = -(u - (kb j f f) u - (kb l f f) u) -/ abel)
    --> z : ∀ (t : ℕ) (f : Orb), G1 aM eo (u - (kb j f f) u - (kb l f f) u) i (oY t) + G1 aM eo (u - (kb j f f) u - (kb l f f) u) k (oY t) ≤ oT t * ip (u - (kb j f f) u - (kb l f f) u) (u - (kb j f f) u - (kb l f f) u)
    have w : ∀ {a}, a < aM → ∀ v w : Wf 4, kb j (eo a) (eo a) (kb l (eo a) (eo a) w) = 0 → ip (v - kb j (eo a) (eo a) v - kb l (eo a) (eo a) v) (w - kb j (eo a) (eo a) w - kb l (eo a) (eo a) w) = ip v w - ip v (kb j (eo a) (eo a) w) - ip v (kb l (eo a) (eo a) w) := fun h v w z => by
      --> a✝ : ℕ;  h : a✝ < aM;  v w : Wf 4;  z : (kb j (eo a✝) (eo a✝)) ((kb l (eo a✝) (eo a✝)) w) = 0
      --> ⊢ ip (v - (kb j (eo a✝) (eo a✝)) v - (kb l (eo a✝) (eo a✝)) v) (w - (kb j (eo a✝) (eo a✝)) w - (kb l (eo a✝) (eo a✝)) w) = ip v w - ip v ((kb j (eo a✝) (eo a✝)) w) - ip v ((kb l (eo a✝) (eo a✝)) w)
      simp only [sub_ip, ← ip_kb, map_sub, kb_kb, H.2 _ h _ h, if_true, one_smul, kb_comm jl.symm, z, ip_sub, ip_zero]; /-> ⊢ … - (ip v ((kb j (eo a✝) (eo a✝)) w) - ip v ((kb j (eo a✝) (eo a✝)) w) - 0) - (ip v ((kb l (eo a✝) (eo a✝)) w) - 0 - ip v ((kb l (eo a✝) (eo a✝)) w)) = ip v w - ip v ((kb j (eo a✝) (eo a✝)) w) - ip v ((kb l (eo a✝) (eo a✝)) w) -/ ring
    have r : ∀ {a} {i : Fin 4}, a < aM → i ≠ j → i ≠ l → ∀ Z, G1 aM eo (u - kb j (eo a) (eo a) u - kb l (eo a) (eo a) u) i Z = G1 aM eo u i Z - G2 aM eo u i j (fun p q r s => Z p r * pj a q s) - G2 aM eo u i l (fun p q r s => Z p r * pj a q s) := fun {a i} h ij il Z => by
      --> ik : i✝ ≠ k;  ij✝ : i✝ ≠ j;  il✝ : i✝ ≠ l;  a1 : (pm (Equiv.swap i✝ k)) u = -u
      --> s : ∀ {j : Fin 4}, i✝ ≠ j → k ≠ j → ∀ (f : Orb), (pm (Equiv.swap i✝ k)) ((kb j f f) u) = -(kb j f f) u
      --> y : ∀ (j : Fin 4), i✝ ≠ j → k ≠ j → G1 aM eo (QA aM eo j u) i✝ (oY 0) + G1 aM eo (QA aM eo j u) k (oY 0) ≤ …
      --> y1 : (G1 aM eo u i✝ (oY 0) - G2 aM eo u i✝ j fun p q r s => oY 0 p r * dl q s) + … ≤ oT 0 * (ip u u - G1 aM eo u j dl)
      --> y2 : (G1 aM eo u i✝ (oY 0) - G2 aM eo u i✝ l fun p q r s => oY 0 p r * dl q s) + … ≤ oT 0 * (ip u u - G1 aM eo u l dl)
      --> z : ∀ (t : ℕ) (f : Orb), G1 aM eo (u - (kb j f f) u - (kb l f f) u) i✝ (oY t) + … ≤ …;  a : ℕ
      --> h : a < aM;  Z : ℕ → ℕ → ℝ
      --> ⊢ G1 aM eo (u - (kb j (eo a) (eo a)) u - (kb l (eo a) (eo a)) u) i Z = (G1 aM eo u i Z - G2 aM eo u i j fun p q r s => Z p r * pj a q s) - G2 aM eo u i l fun p q r s => Z p r * pj a q s
      simp only [G2_pj u ij h, G2_pj u il h, G1, ← sum_sub_distrib, ← mul_sub]; refine sum_congr rfl fun p _ => sum_congr rfl fun q _ => ?_
      --> p : ℕ;  x✝¹ : p ∈ range aM;  q : ℕ;  x✝ : q ∈ range aM
      --> ⊢ Z p q * ip ((An eo i p) …) ((An eo i q) (u - (kb j (eo a) (eo a)) u - (kb l (eo a) (eo a)) u)) = Z p q * (ip ((An eo i p) u) ((An eo i q) u) - ip ((An eo i p) ((An eo j a) u)) ((An eo i q) ((An eo j a) u)) - ip ((An eo i p) ((An eo l a) u)) ((An eo i q) ((An eo l a) u)))
      simp only [An, map_sub, kb_comm ij, kb_comm il, kb_ip, H.n0, one_mul]
      rw [w h _ _ (by rw [← kb_comm il, ← kb_comm ij, kb_pauli jl a2, map_zero]), kb_ip, H.n0, one_mul]
    have z1 := z 1 (eo 0); have z2 := z 2 (eo 1)
    --> z1 : G1 aM eo (u - (kb j (eo 0) (eo 0)) u - (kb l (eo 0) (eo 0)) u) i (oY 1) + G1 aM eo (u - (kb j (eo 0) (eo 0)) u - (kb l (eo 0) (eo 0)) u) k (oY 1) ≤ oT 1 * ip (u - (kb j (eo 0) (eo 0)) u - (kb l (eo 0) (eo 0)) u) (u - (kb j (eo 0) (eo 0)) u - (kb l (eo 0) (eo 0)) u)
    --> z2 : G1 aM eo (u - (kb j (eo 1) (eo 1)) u - (kb l (eo 1) (eo 1)) u) i (oY 2) + G1 aM eo (u - (kb j (eo 1) (eo 1)) u - (kb l (eo 1) (eo 1)) u) k (oY 2) ≤ oT 2 * ip (u - (kb j (eo 1) (eo 1)) u - (kb l (eo 1) (eo 1)) u) (u - (kb j (eo 1) (eo 1)) u - (kb l (eo 1) (eo 1)) u)
    rw [r M0 ij il, r M0 kj kl, w M0 _ _ (kb_pauli jl a2 _)] at z1; rw [r M1 ij il, r M1 kj kl, w M1 _ _ (kb_pauli jl a2 _)] at z2
    --> z1 : ((G1 aM eo u i (oY 1) - G2 aM eo u i j fun p q r s => oY 1 p r * pj 0 q s) - G2 aM eo u i l fun p q r s => oY 1 p r * pj 0 q s) + ((G1 aM eo u k (oY 1) - G2 aM eo u k j fun p q r s => oY 1 p r * pj 0 q s) - G2 aM eo u k l fun p q r s => oY 1 p r * pj 0 q s) ≤ oT 1 * (ip u u - ip u ((kb j (eo 0) (eo 0)) u) - ip u ((kb l (eo 0) (eo 0)) u))
    --> z2 : ((G1 aM eo u i (oY 2) - G2 aM eo u i j fun p q r s => oY 2 p r * pj 1 q s) - G2 aM eo u i l fun p q r s => oY 2 p r * pj 1 q s) + ((G1 aM eo u k (oY 2) - G2 aM eo u k j fun p q r s => oY 2 p r * pj 1 q s) - G2 aM eo u k l fun p q r s => oY 2 p r * pj 1 q s) ≤ oT 2 * (ip u u - ip u ((kb j (eo 1) (eo 1)) u) - ip u ((kb l (eo 1) (eo 1)) u))
    unfold oU; simp only [G2_add, kd_eq, p]; linarith only [y1, y2, z1, z2]
  have Ks : ∀ i j : Fin 4, i ≠ j → pm (Equiv.swap i j) u = -u → 0 ≤ G2 aM eo u i j (oK 0) - G2 aM eo u i j (fun p q r s => oG 1 p q r s + oG 1 q p s r) +
      G1 aM eo (p j u) i hL + G1 aM eo (p i u) j hL - oP 5 * ip u (p i (p j u)) := fun i j h an => by
    --> i j : Fin 4;  h : i ≠ j;  an : (pm (Equiv.swap i j)) u = -u
    --> ⊢ 0 ≤ (G2 aM eo u i j (oK 0) - G2 aM eo u i j fun p q r s => oG 1 p q r s + oG 1 q p s r) + G1 aM eo ((p j) u) i hL + G1 aM eo ((p i) u) j hL - oP 5 * ip u ((p i) ((p j) u))
    have h1 := G2_psd aM eo u i j (K := oKs) c
    --> h1 : 0 ≤ G2 aM eo u i j oKs
    have h2 := G2_pj (e := eo) u h.symm M0 hL
    --> h2 : (G2 aM eo u j i fun p q r s => hL p r * pj 0 q s) = G1 aM eo ((An eo i 0) u) j hL
    rw [← G2_swap u h] at h2
    --> h2 : (G2 aM eo u i j fun p q r s => hL q s * pj 0 p r) = G1 aM eo ((An eo i 0) u) j hL
    unfold oKs at h1
    --> h1 : 0 ≤ G2 aM eo u i j fun p q r s => oK 0 p q r s - (oG 1 p q r s + oG 1 q p s r) + hL p r * pj 0 q s + hL q s * pj 0 p r - oP 5 * (pj 0 p r * pj 0 q s) + 1000 * (kd p r * kd q s + kd p s * kd q r)
    rw [G2_add, G2_sub, G2_add, G2_add, G2_sub, G2_mul, G2_mul, G2_add _ _ _ _ _ (fun p q r s => kd p r * _), cAnti u h an (fun p q r s => kd p r * kd q s), G2_pj u h M0, G2_pj u h M0, h2, G1_pj H _ _ M0, aa h] at h1
    --> h1 : 0 ≤ (G2 aM eo u i j (oK 0) - G2 aM eo u i j fun p q r s => oG 1 p q r s + oG 1 q p s r) + G1 aM eo ((An eo j 0) u) i hL + G1 aM eo ((An eo i 0) u) j hL - oP 5 * ip u ((kb i (eo 0) (eo 0)) ((kb j (eo 0) (eo 0)) u)) + 1000 * ((G2 aM eo u i j fun p q r s => kd p r * kd q s) + -G2 aM eo u i j fun p q r s => kd p r * kd q s)
    simp only [An] at h1; simp only [p]; /-> h1 : 0 ≤ … + G1 aM eo ((kb j (eo 0) (eo 0)) u) i hL + G1 aM eo ((kb i (eo 0) (eo 0)) u) j hL - … + …  ⊢ 0 ≤ … + G1 aM eo ((kb j (eo 0) (eo 0)) u) i hL + G1 aM eo ((kb i (eo 0) (eo 0)) u) j hL - oP 5 * ip u ((kb i (eo 0) (eo 0)) ((kb j (eo 0) (eo 0)) u)) -/ linarith
  have O : ∀ i : Fin 4, G1 aM eo u i (fun p q => ∑ k ∈ range (oN 0), (2 * oC k * oO 0 k p q + ∑ t ∈ range aM, oO 0 k t p * oO 0 k t q)) +
      G1 aM eo u i (fun p q => ∑ k ∈ range (oN 1), ∑ t ∈ range aM, oO 1 k t p * oO 1 k t q) ≤ G1 aM eo u i (hT 1) + (2 * G1 aM eo u i (oY 0) + G1 aM eo u i (oY 1) + G1 aM eo u i (oY 2) + oT 0 * G1 aM eo u i dl + oT 1 * ip u (p i u) + oT 2 * ip u (kb i (eo 1) (eo 1) u)) + (cP 1 4 - cP 0 4 + oP 5) * ip u (p i u) + (oP 3 + 3 * oP 4) * ip u (P i u) -
      G1 aM eo u i (oZ 0) - 2 * G1 aM eo u i (oZ 1) + (oP 0 + 2 * oP 1) * G1 aM eo u i dl + oP 2 * ip u u := fun i => by
    --> i : Fin 4  ⊢ (long)
    have h1 : 0 ≤ G1 aM eo u i _ := psd_ip e fun p => An eo i p u
    --> h1 : 0 ≤ G1 aM eo u i fun p q => hT 1 p q + (2 * oY 0 p q + oY 1 p q + oY 2 p q + oT 0 * kd p q + oT 1 * pj 0 p q + oT 2 * pj 1 p q) + (cP 1 4 - cP 0 4 + oP 5) * pj 0 p q + (oP 3 + 3 * oP 4) * pO p q - oZ 0 p q - 2 * oZ 1 p q + (oP 0 + 2 * oP 1 + oP 2) * kd p q - ∑ k ∈ range (oN 0), (2 * oC k * oO 0 k p q + ∑ t ∈ range aM, oO 0 k t p * oO 0 k t q) - ∑ k ∈ range (oN 1), ∑ t ∈ range aM, oO 1 k t p * oO 1 k t q
    --> ⊢ (long)
    have h2 := mul_nonneg (a 2 (by omega)) (ip_nonneg (QA aM eo i u))
    --> h2 : 0 ≤ oP 2 * ip (QA aM eo i u) (QA aM eo i u)  ⊢ (long)
    rw [bessel H, ← G1_dl] at h2
    --> h2 : 0 ≤ oP 2 * (ip u u - G1 aM eo u i dl)  ⊢ (long)
    unfold pO at h1
    --> h1 : 0 ≤ G1 aM eo u i fun p q => … + (oP 3 + 3 * oP 4) * (pj 0 p q + pj 1 p q) - oZ 0 p q - 2 * oZ 1 p q + (oP 0 + 2 * oP 1 + oP 2) * kd p q - … - …
    --> ⊢ (long)
    simp only [G1_add, G1_sub, G1_mul, G1_pj H _ _ M0, G1_pj H _ _ M1, kd_eq] at h1
    simp only [P, p, ip_add]; linarith
  have T : ∀ i j : Fin 4, i ≠ j → cP 0 3 * Tq (eo 0) i (p j u) + cP 1 3 * Tq (eo 0) i (u - p j u) + G1 aM eo u i (hT 1) + G1 aM eo (p j u) i hL + ip (ml (fun x => VN (x i)) u) u +
      (cP 1 4 - cP 0 4) * ip u (p j u) ≤ Ti i u u + cP 1 4 * ip u u := fun i j h => by
    --> i j : Fin 4;  h : i ≠ j
    --> ⊢ cP 0 3 * Tq (eo 0) i ((p j) u) + cP 1 3 * Tq (eo 0) i (u - (p j) u) + G1 aM eo u i (hT 1) + G1 aM eo ((p j) u) i hL + ip ((ml fun x => VN (x i)) u) u + (cP 1 4 - cP 0 4) * ip u ((p j) u) ≤ Ti i u u + cP 1 4 * ip u u
    have h0 := one_elN F (k := 0) (by simp) i (p j u)
    --> h0 : cP 0 3 * Tq (eo 0) i ((p j) u) + G1 aM eo ((p j) u) i (hT 0) + ip ((ml fun x => VN (x i)) ((p j) u)) ((p j) u) ≤ Ti i ((p j) u) ((p j) u) + cP 0 4 * ip ((p j) u) ((p j) u)
    have h1 := one_elN F (k := 1) (by simp) i (u - p j u)
    --> h1 : cP 1 3 * Tq (eo 0) i (u - (p j) u) + G1 aM eo (u - (p j) u) i (hT 1) + ip ((ml fun x => VN (x i)) (u - (p j) u)) (u - (p j) u) ≤ Ti i (u - (p j) u) (u - (p j) u) + cP 1 4 * ip (u - (p j) u) (u - (p j) u)
    have sp : ∀ v w, ip (v - p j v) (w - p j w) = ip v w - ip (p j v) (p j w) := fun v w => by simp only [p, ip_sub, sub_ip, kb_ip, H.n0]; simp only [← ip_kb]; /-> v w : Wf 4  ⊢ ip v w - ip v ((kb j (eo 0) (eo 0)) w) - (ip v ((kb j (eo 0) (eo 0)) w) - 1 * ip v ((kb j (eo 0) (eo 0)) w)) = ip v w - 1 * ip v ((kb j (eo 0) (eo 0)) w) -/ ring
    have h2 : G1 aM eo (u - p j u) i (hT 1) = G1 aM eo u i (hT 1) - G1 aM eo (p j u) i (hT 1) := by
      have : ∀ q, An eo i q (p j u) = p j (An eo i q u) := fun q => kb_comm h ..
      simp only [G1, map_sub, this, sp, mul_sub, sum_sub_distrib]
    have h3 : ml (fun x => VN (x i)) (p j u) = p j (ml (fun x => VN (x i)) u) := (kb_ml (tmp_at VN_tmp i) (by simp [h]) ..).symm
    have h4 : ip (p j u) (p j u) = ip u (p j u) := by simp only [p, kb_ip, H.n0, one_mul]
    rw [map_sub, h3, sp, sp, h2, h4] at h1; rw [h3, h4] at h0
    --> h0 : … + ip ((p j) ((ml fun x => VN (x i)) u)) ((p j) u) ≤ Ti i ((p j) u) ((p j) u) + cP 0 4 * ip u ((p j) u)
    --> h1 : cP 1 3 * Tq (eo 0) i (u - (p j) u) + (G1 aM eo u i (hT 1) - G1 aM eo ((p j) u) i (hT 1)) + (ip ((ml fun x => VN (x i)) u) u - ip ((p j) ((ml fun x => VN (x i)) u)) ((p j) u)) ≤ Ti i (u - (p j) u) (u - (p j) u) + cP 1 4 * (ip u u - ip u ((p j) u))
    unfold hL; rw [G1_sub, Ti_kb h H.n0 u]; simp only [p] at h0 h1 ⊢; linarith
  have sy : ∀ t i j, G2 aM eo u i j (fun p q r s => oG t p q r s + oG t q p s r) = ∑ k ∈ range (oN t), G2 aM eo u i j (fun p q r s => oO t k r p * oO t k q s + oO t k s q * oO t k p r) := fun t i j => by
    --> t : ℕ;  i j : Fin 4
    --> ⊢ (G2 aM eo u i j fun p q r s => oG t p q r s + oG t q p s r) = ∑ k ∈ range (oN t), G2 aM eo u i j fun p q r s => oO t k r p * oO t k q s + oO t k s q * oO t k p r
    rw [← G2_sum]; /-> ⊢ … = G2 aM eo u i j fun p q r s => ∑ k ∈ range (oN t), (oO t k r p * oO t k q s + oO t k s q * oO t k p r) -/ simp only [oG, sum_add_distrib]
  have g0 := sum_nonneg fun k (_ : k ∈ range (oN 0)) => cG H u (oO 0 k) (oC k) 1 (.inl rfl)
  have g1 := sum_nonneg fun k (_ : k ∈ range (oN 1)) => cG H u (oO 1 k) 0 (-1) (.inr ⟨rfl, rfl⟩)
  simp only [sum_add_distrib, ← mul_sum, ← sum_mul, ← sy, Fin.sum_univ_four, mul_zero, zero_mul, zero_add] at g0 g1
  simp only [G1_sum _ _ _ _ (range (oN _))] at O
  --> O : ∀ (i : Fin 4), ((∑ k ∈ range (oN 0), G1 aM eo u i fun p q => 2 * oC k * oO 0 k p q + …) + ∑ k ∈ range (oN 1), G1 aM eo u i fun p q => …) ≤ …
  --> ⊢ (long)
  simp only [HH, TT, ip_ml4, Fin.sum_univ_four]
  linarith [Y 0 2 1 3 (by simp) (by simp) (by simp) (by simp) (by simp) (by simp) ha.1 ha.2, Y 1 3 0 2 (by simp) (by simp) (by simp) (by simp) (by simp) (by simp) ha.2 ha.1, K 0 (by simp) 0 2 (by simp), K 0 (by simp) 1 3 (by simp), K 1 (by simp) 0 1 (by simp), K 1 (by simp) 0 3 (by simp), K 1 (by simp) 1 2 (by simp), K 1 (by simp) 2 3 (by simp),
    Ks 0 2 (by simp) ha.1, Ks 1 3 (by simp) ha.2, Ko 0 1 (by simp), Ko 0 3 (by simp), Ko 1 2 (by simp), Ko 2 3 (by simp), O 0, O 1, O 2, O 3,
    T 0 2 (by simp), T 2 0 (by simp), T 1 3 (by simp), T 3 1 (by simp), mul_le_mul_of_nonneg_right f (ip_nonneg u)]
end MI2
namespace GX
open Numerics
def sub (A B : GX) := A.add (B.sc (-1))
def sym (A : GX) := A.add A.p01
def p02 (A : GX) := A.p01.p12.p01
def heat2 (s : ℝ) (A : GX) := ((A.heat s).p01.heat s).p01
def rl (n : ℕ) (c a : ℕ → ℝ) (z : ℝ) : GX := ⟨n, fun i k => if k = 0 then c i * exp (-a i * z ^ 2) else if k = 1 then a i else if k = 7 then a i * z else 0, True⟩
def ten (A B : GX) := A.mul B.p01
def conv (A V : GX) := (A.shear.p12.mul V.p02).int
def dens (A : GX) := (A.mul A).p12.int
def ch (A f : GX) := (A.mul f.p01).p12.int
def VG := rl gN gC gA 0
def wl (z : ℝ) := ((gex 0).sc (kZ 5)).add (rl (kM 5) (kW 5) (kS 5) z)
variable {A B : GX} (x y z : Space)
@[simp] lemma sub_f : (A.sub B).f x y z = A.f x y z - B.f x y z := by simp [sub, sub_eq_add_neg]
@[simp] lemma sym_f : A.sym.f x y z = A.f x y z + A.f y x z := by simp [sym]
@[simp] lemma p02_f : A.p02.f x y z = A.f z y x := by simp [p02]
@[simp] lemma ten_f : (A.ten B).f x y z = A.f x y z * B.f y x z := by simp [ten]
lemma rl_f (n c a w) : (rl n c a w).f x y z = ∑ i ∈ range n, c i * exp (-a i * ‖x - w • ek 2‖ ^ 2) := sum_congr rfl fun i _ => by
  --> ⊢ gf ((rl n c a w).t i) x y z = c i * rexp (-a i * ‖x - w • ek 2‖ ^ 2)
  simp only [gf, rl, if_true, mul_assoc, ← exp_add]; congr 2; simp [ge, dt, nsq, ek]; /-> ⊢ -(a i * w ^ 2) + (-(a i * (x.ofLp 0 * x.ofLp 0 + x.ofLp 1 * x.ofLp 1 + x.ofLp 2 * x.ofLp 2)) + 2 * (a i * w * x.ofLp 2)) = -(a i * (x.ofLp 0 ^ 2 + x.ofLp 1 ^ 2 + (x.ofLp 2 - w) ^ 2)) -/ ring
@[simp] lemma VG_f : VG.f x y z = gF (‖x‖ ^ 2) := by simp [VG, rl_f, gF]
def Rad (A : GX) : Prop := ∀ i < A.n, A.t i 2 = 0 ∧ A.t i 3 = 0 ∧ A.t i 4 = 0 ∧ A.t i 5 = 0 ∧ A.t i 6 = 0 ∧ A.t i 7 = 0 ∧ A.t i 8 = 0 ∧ A.t i 9 = 0 ∧ 0 ≤ A.t i 1
def rf (A : GX) (x : Space) : ℝ := ∑ i ∈ range A.n, A.t i 0 * exp (-A.t i 1 * ‖x‖ ^ 2)
lemma Rad.f (h : A.Rad) (x y z) : A.f x y z = A.rf x := sum_congr rfl fun i hi => by have := h i (mem_range.1 hi); /-> this : A.t i 2 = 0 ∧ A.t i 3 = 0 ∧ A.t i 4 = 0 ∧ A.t i 5 = 0 ∧ A.t i 6 = 0 ∧ A.t i 7 = 0 ∧ A.t i 8 = 0 ∧ A.t i 9 = 0 ∧ 0 ≤ A.t i 1  ⊢ gf (A.t i) x y z = A.t i 0 * rexp (-A.t i 1 * ‖x‖ ^ 2) -/ simp [gf, ge, this, dt_self]
lemma Rad.tmp (h : A.Rad) : Tmp A.rf := .sum fun i hi => .mul (.const _) (tmp_gs (h i (mem_range.1 hi)).2.2.2.2.2.2.2.2)
lemma conv_f {V : GX} (h : (A.conv V).ok) {a v : Space → ℝ} (ha : ∀ x y z, A.f x y z = a x) (hv : ∀ x y z, V.f x y z = v x) (x y z) : HasI (fun w => a w * v (w - x)) ((A.conv V).f x y z) := by
  have := int_f h x y z
  --> this : HasI (fun w => (A.shear.p12.mul V.p02).f x y w) ((A.shear.p12.mul V.p02).int.f x y z)
  simp only [mul_f, p12_f, shear_f, p02_f, ha, hv] at this
  --> this : HasI (fun w => a (x + w) * v w) ((A.shear.p12.mul V.p02).int.f x y z)
  exact HasI.congr ⟨this.1.comp_sub_right x, (integral_sub_right_eq_self (fun w => a (x + w) * v w) x).trans this.2⟩ (by simp) rfl
lemma ch_f {g : GX} (h : (A.ch g).ok) (hg : g.V1) (x y z) : (A.ch g).f x y z = ∫ w, g.S1 w * A.f x w y := (int_f h x y z).2.symm.trans (icongr fun w => by simp [hg.f, mul_comm])
def HF (Y X : GX) (z c : ℝ) : Prop := Y.V2 ∧ X.V2 ∧ ((wl z).mul Y).V2 ∧ ((wl z).mul X).V2 ∧
  √(1.001 * (gr 2 k20 ((wl z).mul Y) Y - 2 * gr 2 (k2 1 z) ((wl z).mul Y) X + gr 2 (k2 2 z) ((wl z).mul X) X) + 1e-50 * gr 2 k20 ((wl z).mul X) X) ≤ c
def D2 (A : GX) (c : ℝ) : Prop := A.ok ∧ A.V2 ∧ (∀ j < kM 4, (A.heat2 (kS 4 j / 2)).ok ∧ (A.heat (kS 4 j / 2)).V2 ∧ (A.heat2 (kS 4 j / 2)).V2) ∧
  √(kZ 4 * gs 2 k20 A + ∑ j ∈ range (kM 4), kW 4 j * gs 2 k20 (A.heat2 (kS 4 j / 2))) ≤ c
def hh (j : ℕ) (A : GX) := (A.heat (kS 7 j / 2)).heat (kS 7 j / 2)
def HOK (A : GX) : Prop := A.V2 ∧ ∀ j < kM 7, (A.hh j).ok ∧ (A.heat (kS 7 j / 2)).V2 ∧ (A.hh j).V2
def D1 (A : GX) (c : ℝ) : Prop := A.HOK ∧ √(kZ 7 * gs 2 k20 A + ∑ j ∈ range (kM 7), kW 7 j * gs 2 k20 (A.hh j)) ≤ c
def D3 (A : GX) (c0 c : ℝ) : Prop := A.V3 ∧ (∀ j < kM 6, (A.heat2 (kS 6 j / 2)).ok ∧ (A.heat (kS 6 j / 2)).V3 ∧ (A.heat2 (kS 6 j / 2)).V3) ∧ √(gs 3 k3 A) ≤ c0 ∧
  √(kZ 6 * c0 ^ 2 + ∑ j ∈ range (kM 6), kW 6 j * gs 3 k3 (A.heat2 (kS 6 j / 2))) ≤ c
def N3 (A : GX) (c : ℝ) : Prop := A.V3 ∧ √(gs 3 k3 A) ≤ c
def WN (W A : GX) (c : ℝ) : Prop := A.V2 ∧ (W.mul A).V2 ∧ √(gr 2 k20 (W.mul A) A) ≤ c
def IP (A B : GX) (a b : ℝ) : Prop := A.V2 ∧ B.V2 ∧ |gr 2 k20 A B - a| ≤ b
def ZF (A g : GX) (c : ℝ) : Prop := A.V2 ∧ g.V1 ∧ (A.ch g).N1 c
lemma Hi0 {s} (hs : 0 < s) (h : (A.heat s).ok) (a : A.V2) (b : (A.heat s).V2) : Hi 0 s A.S2 (A.heat s).S2 := fun x => by simp [b.f _ 0, a.f _ 0, heat_f hs h]
lemma Ht' {s} (hs : 0 < s) (a : A.V2) (h : (A.heat2 s).ok ∧ (A.heat s).V2 ∧ (A.heat2 s).V2) : Ht s A.S2 (A.heat2 s).S2 :=
  Ht2 hs (Hi0 hs h.1.1 a h.2.1) fun x => by rw [h.2.2.f _ 0, heat2, p01_f, heat_f (A := (A.heat s).p01) hs h.1]; /-> ⊢ ∫ (w : Space), hk s (x 1 - w) * (heat s A).p01.f w (x 0) 0 = ∫ (y : Space), hk s (x 1 - y) * (heat s A).S2 (update x 1 y) -/ simp [h.2.1.f _ 0]
lemma ZF.le {g c} (h : A.ZF g c) (n : ip g.S1 g.S1 = 1) : nr (kb 1 g.S1 g.S1 A.S2) ≤ c := by
  rw [show kb 1 g.S1 g.S1 A.S2 = ot (A.ch g).S1 g.S1 by ext x; rw [kb_apply', ot_apply, ← h.2.2.2.1.f _ 0 0, ch_f h.2.2.1 h.2.1]; simp [h.1.f _ 0, mul_comm (g.S1 (x 1))], nr, ip_ot, n, mul_one]
  --> ⊢ √(ip (A.ch g).S1 (A.ch g).S1) ≤ c
  exact h.2.2.le fun x => (h.2.2.2.1.f ..).symm
lemma IP.le {a b} (h : A.IP B a b) : |ip A.S2 B.S2 - a| ≤ b := gr20 h.1 h.2.1 ▸ h.2.2
lemma WN.le {W : GX} {c} (h : W.WN A c) (w : W.Rad) : √(ip (ml (fun p => W.rf (p 0)) A.S2) A.S2) ≤ c := by
  rw [← h.2.1.eq (g := ml _ _) fun x y => by simp [ml_apply (tmp_at w.tmp 0), w.f, h.1.g], ← gr20 h.2.1 h.1]; /-> ⊢ √(gr 2 k20 (W.mul A) A) ≤ c -/ exact h.2.2
end GX
section Glue
open Numerics
open GX hiding p01 p02 ten
def Ap (f : Wf 2) (a b : ℝ) : Prop := 0 ≤ a ∧ 0 ≤ b ∧ ∀ t, |ip f t| ≤ a * tn 0 t + b * nr t
lemma Ap.add {f g a b c d} (h : Ap f a b) (k : Ap g c d) : Ap (f + g) (a + c) (b + d) :=
  ⟨add_nonneg h.1 k.1, add_nonneg h.2.1 k.2.1, fun t => by rw [add_ip]; /-> ⊢ |ip f t + ip g t| ≤ (a + c) * tn 0 t + (b + d) * nr t -/ linarith [abs_add_le (ip f t) (ip g t), h.2.2 t, k.2.2 t]⟩
lemma Ap.smul {f a b} (h : Ap f a b) (c : ℝ) : Ap (c • f) (|c| * a) (|c| * b) :=
  ⟨mul_nonneg (abs_nonneg _) h.1, mul_nonneg (abs_nonneg _) h.2.1, fun t => by rw [smul_ip, abs_mul]; /-> ⊢ |c| * |ip f t| ≤ |c| * a * tn 0 t + |c| * b * nr t -/ linarith [mul_le_mul_of_nonneg_left (h.2.2 t) (abs_nonneg c)]⟩
lemma Ap.of {f g a b c d} (h : Ap f a b) (e : ∀ x y, g ![x, y] = f ![x, y]) (p : a ≤ c ∧ b ≤ d) : Ap g c d :=
  ⟨h.1.trans p.1, h.2.1.trans p.2, fun t => ext2 e ▸ (h.2.2 t).trans (add_le_add (mul_le_mul_of_nonneg_right p.1 (tn_nonneg _ _)) (mul_le_mul_of_nonneg_right p.2 (nr_nonneg _)))⟩
lemma GX.N2.nr {A : GX} {c} (h : A.N2 c) : nr A.S2 ≤ c := h.le fun _ _ => (h.2.1.g ..).symm
lemma GX.N2.ap {A : GX} {c} (h : A.N2 c) : Ap A.S2 0 c := ⟨le_rfl, (nr_nonneg _).trans h.nr, fun t => by simpa using ip_le h.nr (le_refl (_root_.nr t))⟩
lemma quad_le {a b c r : ℝ} (h : ∀ t : ℝ, 2 * (t * b) ≤ a + t ^ 2 * c) (hr : √a ≤ r) : |b| ≤ r * √c :=
  (cs_quad fun t => by linarith [h (-t)]).trans (mul_le_mul_of_nonneg_right hr (sqrt_nonneg _))
lemma sqrt_lin {c p q x y : ℝ} (hx : 0 ≤ p * x) (hy : 0 ≤ q * y) (h : c ≤ p ^ 2 * x ^ 2 + q ^ 2 * y ^ 2) : √c ≤ p * x + q * y := sqrt_le_iff.2 ⟨by linarith, by linarith [mul_nonneg hx hy]⟩
structure MG : Prop extends MF where
  k : kC 4 ≤ 0.16 ∧ kC 5 ≤ 0.04 ∧ kC 6 ≤ 9 ∧ kC 7 ≤ 9 ∧ kM 7 = 3
variable (F : MG)
include F
lemma hf_gen {Y X : GX} {z c} (h : Y.HF X z c) (t : Wf 2) : |ip (ml (fun x => vv (x 0 - z • ek 2)) Y.S2 - X.S2) t| ≤ c * (0.2 * nr (ml (fun x => vv (x 0 - z • ek 2)) t) + 1 * nr t) := by
  obtain ⟨a, b, a', b', h⟩ := h
  --> a : Y.V2;  b : X.V2;  a' : ((wl z).mul Y).V2;  b' : ((wl z).mul X).V2
  --> h : √(1.001 * (gr 2 k20 ((wl z).mul Y) Y - 2 * gr 2 (k2 1 z) ((wl z).mul Y) X + gr 2 (k2 2 z) ((wl z).mul X) X) + 1e-50 * gr 2 k20 ((wl z).mul X) X) ≤ c
  have K := kerOK F.toMF (by norm_num : 5 < 8)
  --> K : KerOK (kC 5) (kM 5) (kW 5) (kS 5) (kZ 5)
  have T : Tmp fun x : Cf 2 => kZ 5 + ∑ j ∈ range (kM 5), kW 5 j * exp (-kS 5 j * ‖x 0 - z • ek 2‖ ^ 2) :=
    .add (.const _) (.sum fun j hj => .mul (.const _) ((ctr_c 0 _).tmp (tmp_gs (K.2.2.1 j (mem_range.1 hj)).le)))
  have e : ∀ {Y : GX}, Y.V2 → ((wl z).mul Y).V2 → ((wl z).mul Y).S2 = ml (fun x : Cf 2 => kZ 5 + ∑ j ∈ range (kM 5), kW 5 j * exp (-kS 5 j * ‖x 0 - z • ek 2‖ ^ 2)) Y.S2 := fun a b =>
    b.eq fun x y => by rw [ml_apply T]; /-> a : Y✝.V2;  b : ((wl z).mul Y✝).V2;  x y : Space  ⊢ (kZ 5 + ∑ j ∈ range (kM 5), kW 5 j * rexp (-kS 5 j * ‖![x, y] 0 - z • ek 2‖ ^ 2)) * Y✝.S2 ![x, y] = ((wl z).mul Y✝).f x y 0 -/ simp [wl, rl_f, a.g]
  have r0 : ∀ f g : Wf 2, ip f g = rk (fun x : Cf 2 => x 0 - z • ek 2) 0 f g := fun f g => by simp only [rk, ip, pow_zero, one_mul]
  rw [gr20 a' a, gr20 b' b, gr2 a' b (by simp), gr2 b' b (by simp), e a a', e b b', r0, r0] at h
  refine (quad_le (c := kC 5 * nr (ml (fun x => vv (x 0 - z • ek 2)) t) ^ 2 + nr t ^ 2) (fun s => ?_) h).trans (mul_le_mul_of_nonneg_left
    (sqrt_lin (mul_nonneg (by norm_num) (nr_nonneg _)) (mul_nonneg (by norm_num) (nr_nonneg _)) (by linarith [mul_le_mul_of_nonneg_right F.k.2.1 (sq_nonneg (nr (ml (fun x => vv (x 0 - z • ek 2)) t)))])) ((sqrt_nonneg _).trans h))
  --> s : ℝ  ⊢ (long)
  have := hardy_fitw (d := fun x : Cf 2 => x 0 - z • ek 2) ((tmp_pr 0).sub (.const _)) T K.1 (fun x => K.2.2.2 _ (sq_nonneg _)) Y.S2 X.S2 (s • t)
  simp only [map_smul, ip_smul, smul_ip, nr_sq] at this ⊢; linarith
lemma hf_nuc {Y X : GX} {A c} (h : Y.HF X (Rn A) c) : Ap (ml (fun x => vv (x 0 - RR A)) Y.S2 - X.S2) (0.566 * c) c := by
  have c0 := (sqrt_nonneg _).trans h.2.2.2.2
  --> c0 : 0 ≤ c
  refine ⟨by positivity, c0, fun t => (hf_gen F h t).trans ?_⟩
  --> t : SM (Cf 2)
  --> ⊢ c * (0.2 * nr ((ml fun x => vv (x 0 - Rn A • ek 2)) t) + 1 * nr t) ≤ 0.566 * c * tn 0 t + c * nr t
  nlinarith [nr_hardy (ctr_c 0 (Rn A • ek 2)) t]
lemma hf_ee' {Y X : GX} {c} (h : Y.shear.HF X.shear 0 c) (a : Y.V2) (b : X.V2) (i : Fin 2) (t) : |ip (ml (fun x => vv (x 0 - x 1)) Y.S2 - X.S2) t| ≤ 0.566 * c * tn i t + c * nr t := by
  have c0 := (sqrt_nonneg _).trans h.2.2.2.2
  --> c0 : 0 ≤ c
  obtain ⟨s, hs⟩ := cmp_ex t (fun x : Cf 2 => ![x 0 + x 1, x 1]) (fun x y => by simp; abel) (by simp) fun x y h => by
    --> x y : Cf 2;  h : (fun x => ![x 0 + x 1, x 1]) x = (fun x => ![x 0 + x 1, x 1]) y  ⊢ x = y
    simp at h; funext i; fin_cases i; simpa [h.2] using h.1; /-> h : x 0 + x 1 = y 0 + y 1 ∧ x 1 = y 1  ⊢ x ((fun i => i) ⟨1, ⋯⟩) = y ((fun i => i) ⟨1, ⋯⟩) -/ exact h.2
  --> s : SM (Cf 2);  hs : ∀ (x : Cf 2), s x = t ![x 0 + x 1, x 1]
  have k := hf_gen F h s
  --> k : |ip ((ml fun x => vv (x 0 - 0 • ek 2)) Y.shear.S2 - X.shear.S2) s| ≤ c * (0.2 * nr ((ml fun x => vv (x 0 - 0 • ek 2)) s) + 1 * nr s)
  have T := (ctr_c (0 : Fin 2) ((0 : ℝ) • ek 2)).tmp vv_tmp
  --> T : Tmp fun x => vv (x 0 - 0 • ek 2)
  have e : ∀ {f g f' g' : Wf 2}, (∀ x, f x * g x = f' ![x 0 + x 1, x 1] * g' ![x 0 + x 1, x 1]) → ip f g = ip f' g' := fun {f g f' g'} h => (icongr h).trans (shear_int fun x => f' x * g' x)
  rw [e (f' := ml (fun x => vv (x 0 - x 1)) Y.S2 - X.S2) (g' := t), nr, nr, e (f := s) (f' := t) (g' := t), e (f := ml _ s) (f' := ml (fun x => vv (x 0 - x 1)) t) (g' := ml (fun x => vv (x 0 - x 1)) t), ← nr, ← nr] at k
  --> k : |ip ((ml fun x => vv (x 0 - x 1)) Y.S2 - X.S2) t| ≤ c * (0.2 * nr ((ml fun x => vv (x 0 - x 1)) t) + 1 * nr t)
  · have : nr (ml (fun x => vv (x 0 - x 1)) t) ≤ 2.83 * tn i t := by
      fin_cases i; exact nr_hardy (ctr_e (by decide)) t; simp only [fun x : Cf 2 => vv_sub (x 0)]; /-> ⊢ nr ((ml fun x => vv (x 1 - x 0)) t) ≤ 2.83 * tn ⟨1, ⋯⟩ t -/ exact nr_hardy (ctr_e (by decide)) t
    nlinarith
  --> k : |ip ((ml fun x => vv (x 0 - x 1)) Y.S2 - X.S2) t| ≤ c * (0.2 * √(ip … ((ml fun x => vv (x 0 - 0 • ek 2)) s)) + 1 * √(ip t t))
  --> ⊢ ∀ (x : Cf 2), ((ml fun x => vv (x 0 - 0 • ek 2)) s) x * ((ml fun x => vv (x 0 - 0 • ek 2)) s) x = ((ml fun x => vv (x 0 - x 1)) t) ![x 0 + x 1, x 1] * ((ml fun x => vv (x 0 - x 1)) t) ![x 0 + x 1, x 1]
  all_goals intro x; simp only [SchwartzMap.sub_apply, ml_apply T, ml_apply (tmp_ee _ _), hs, h.1.f _ 0, h.2.1.f _ 0, a.f _ 0, b.f _ 0] <;> simp
lemma hf_ee {Y X : GX} {c} (h : Y.shear.HF X.shear 0 c) (a : Y.V2) (b : X.V2) : Ap (ml (fun x => vv (x 0 - x 1)) Y.S2 - X.S2) (0.566 * c) c :=
  have c0 := (sqrt_nonneg _).trans h.2.2.2.2
  ⟨by positivity, c0, hf_ee' F h a b 0⟩
omit F in
def JD {n : ℕ} (i : Fin n) (w : Wf n) := √(2 * Ti i w w + 9 * ip w w)
lemma d1_le {A : GX} {c} (h : A.D1 c) (t) : |ip A.S2 t| ≤ c * JD 0 t := by
  have K := kerOK F.toMF (by norm_num : 7 < 8)
  --> K : KerOK (kC 7) (kM 7) (kW 7) (kS 7) (kZ 7)
  refine quad_le (fun s => ?_) h.2
  --> s : ℝ
  --> ⊢ 2 * (s * ip A.S2 t) ≤ kZ 7 * gs 2 k20 A + ∑ j ∈ range (kM 7), kW 7 j * gs 2 k20 (hh j A) + s ^ 2 * (2 * Ti 0 t t + 9 * ip t t)
  have := dual2 K 0 0 A.S2 (s • t) (fun j => (A.hh j).S2) (fun j => (A.heat (kS 7 j / 2)).S2) fun j hj =>
    have a := h.1.2 j hj; have p := half_pos (K.2.2.1 j hj); ⟨Hi0 p a.1.1 h.1.1 a.2.1, Hi0 p a.1 a.2.1 a.2.2⟩
  --> this : 2 * ip A.S2 (s • t) ≤ kZ 7 * ip A.S2 A.S2 + ∑ j ∈ range (kM 7), kW 7 j * ip (hh j A).S2 (hh j A).S2 + (Ti 0 (s • t) (s • t) + Ti 0 (s • t) (s • t) + kC 7 * ip (s • t) (s • t))
  rw [gs2 h.1.1, sum_congr rfl fun j hj => by rw [gs2 (h.1.2 j (mem_range.1 hj)).2.2]]
  --> ⊢ 2 * (s * ip A.S2 t) ≤ kZ 7 * ip A.S2 A.S2 + ∑ j ∈ range (kM 7), kW 7 j * ip (hh j A).S2 (hh j A).S2 + s ^ 2 * (2 * Ti 0 t t + 9 * ip t t)
  simp only [ip_smul, smul_ip, Ti_smul, smul_Ti] at this
  --> this : 2 * (s * ip A.S2 t) ≤ … + (s * (s * Ti 0 t t) + s * (s * Ti 0 t t) + kC 7 * (s * (s * ip t t)))
  linarith [mul_le_mul_of_nonneg_right F.k.2.2.2.1 (mul_nonneg (sq_nonneg s) (ip_nonneg t))]
lemma d1_ap {A : GX} {c} (h : A.D1 c) : Ap A.S2 (1.42 * c) (3 * c) := by
  have c0 := (sqrt_nonneg _).trans h.2
  --> c0 : 0 ≤ c
  refine ⟨by positivity, by positivity, fun t => (d1_le F h t).trans ?_⟩
  --> t : SM (Cf 2)  ⊢ c * JD 0 t ≤ 1.42 * c * tn 0 t + 3 * c * nr t
  have : JD 0 t ≤ 1.42 * tn 0 t + 3 * nr t := sqrt_lin (mul_nonneg (by norm_num) (tn_nonneg _ _)) (mul_nonneg (by norm_num) (nr_nonneg _)) (by rw [tn_sq, nr_sq]; /-> ⊢ 2 * Ti 0 t t + 9 * ip t t ≤ 1.42 ^ 2 * Ti 0 t t + 3 ^ 2 * ip t t -/ linarith [Ti_nonneg 0 t, ip_nonneg t])
  nlinarith
omit F in
def GX.tr (A : GX) := (A.heat2 0.0000000001).sym
omit F in
def GX.WE (A Q : GX) (E l r : ℝ) : Prop := A.V2 ∧ ((A.heat2 0.0000000001).ok ∧ (A.heat 0.0000000001).V2 ∧ (A.heat2 0.0000000001).V2) ∧ A.tr.V2 ∧ Q.V2 ∧
  ((A.sub (A.heat2 0.0000000001)).sc 10000000000).N2 l ∧ ((A.sc 10000000000).add (((A.heat2 0.0000000001).sc (-10000000000 - E)).add Q)).sym.D2 r
omit F in
lemma Sw.TT {t} (h : Sw t) : TT t t = 2 * tn 0 t ^ 2 := by
  have := Ti_pm (Equiv.swap 0 1) 1 t t; rw [h.pm] at this; rw [_root_.TT, Fin.sum_univ_two, this, tn_sq, two_mul]; /-> this : Ti 1 t t = Ti ((Equiv.symm (Equiv.swap 0 1)) 1) t t  ⊢ Ti 0 t t + Ti ((Equiv.symm (Equiv.swap 0 1)) 1) t t = Ti 0 t t + Ti 0 t t -/ rfl
omit F in
lemma Sw.ip {t} (h : Sw t) {f g : Wf 2} (e : ∀ a b, f ![a, b] + f ![b, a] = g ![a, b] + g ![b, a]) : ip f t = ip g t := by
  have := congrArg (_root_.ip t) (ext2 (f := f + _root_.pm (Equiv.swap 0 1) f) (g := g + _root_.pm (Equiv.swap 0 1) g) (by simpa using e))
  --> this : _root_.ip t (f + (_root_.pm (Equiv.swap 0 1)) f) = _root_.ip t (g + (_root_.pm (Equiv.swap 0 1)) g)
  simp only [ip_add, ip_sw, h.pm] at this; /-> this : _root_.ip t f + _root_.ip t f = _root_.ip t g + _root_.ip t g -/ linarith [ip_comm f t, ip_comm g t]
omit F in
lemma sw_sym {A : GX} (h : A.sym.V2) : Sw A.sym.S2 := fun a b => by simp [h.f _ 0, add_comm]
lemma weq {A Q : GX} {E l r a b} (h : A.WE Q E l r) {f e : Wf 2} (k : Ap e a b)
    (H : ∀ x y, f ![x, y] + f ![y, x] = e ![x, y] + e ![y, x] + 2 * (Q.f x y 0 + Q.f y x 0) - E * (A.tr.S2 ![x, y] + A.tr.S2 ![y, x])) (t) (st : Sw t) :
    |TT A.tr.S2 t + ip f t| ≤ (a + 1.42 * r + 0.00003 * l) * tn 0 t + (b + 0.4 * r) * nr t := by
  obtain ⟨v, o, vt, vq, hl, -, vr, d, hr⟩ := h
  --> v : A.V2;  o : (heat2 1e-10 A).ok ∧ (heat 1e-10 A).V2 ∧ (heat2 1e-10 A).V2;  vt : A.tr.V2;  vq : Q.V2
  --> hl : (sc 10000000000 (A.sub (heat2 1e-10 A))).N2 l
  --> vr : ((sc 10000000000 A).add ((sc (-10000000000 - E) (heat2 1e-10 A)).add Q)).sym.V2
  --> d : ∀ j < kM 4, (heat2 (kS 4 j / 2) ((sc 10000000000 A).add ((sc (-10000000000 - E) (heat2 1e-10 A)).add Q)).sym).ok ∧ (heat (kS 4 j / 2) ((sc 10000000000 A).add ((sc (-10000000000 - E) (heat2 1e-10 A)).add Q)).sym).V2 ∧ (heat2 (kS 4 j / 2) ((sc 10000000000 A).add ((sc (-10000000000 - E) (heat2 1e-10 A)).add Q)).sym).V2
  --> hr : √(kZ 4 * gs 2 k20 ((sc 10000000000 A).add ((sc (-10000000000 - E) (heat2 1e-10 A)).add Q)).sym + ∑ j ∈ range (kM 4), kW 4 j * gs 2 k20 (heat2 (kS 4 j / 2) ((sc 10000000000 A).add ((sc (-10000000000 - E) (heat2 1e-10 A)).add Q)).sym)) ≤ r
  have K := kerOK F.toMF (by norm_num : 4 < 8)
  --> K : KerOK (kC 4) (kM 4) (kW 4) (kS 4) (kZ 4)
  have t0 := tn_nonneg 0 t; have n0 := nr_nonneg t
  --> t0 : 0 ≤ tn 0 t;  n0 : 0 ≤ nr t
  have l' := hl.le (g := (0.0000000001 : ℝ)⁻¹ • (A.S2 - (A.heat2 0.0000000001).S2)) fun x y => by simp only [SchwartzMap.smul_apply, SchwartzMap.sub_apply, sc_f, sub_f, v.g, o.2.2.g, smul_eq_mul]; congr 1; /-> x y : Space  ⊢ 1e-10⁻¹ = 10000000000 -/ norm_num
  --> l' : nr (1e-10⁻¹ • (A.S2 - (heat2 1e-10 A).S2)) ≤ l
  have l0 := (nr_nonneg _).trans l'
  --> l0 : 0 ≤ l
  have h1 := quad_le (b := TT (A.heat2 0.0000000001).S2 t - ip ((0.0000000001 : ℝ)⁻¹ • (A.S2 - (A.heat2 0.0000000001).S2)) t) (a := (0.00001 * l) ^ 2) (c := (1.5 * tn 0 t) ^ 2) (fun s => by
    --> s : ℝ
    --> ⊢ 2 * (s * (TT (heat2 1e-10 A).S2 t - ip (1e-10⁻¹ • (A.S2 - (heat2 1e-10 A).S2)) t)) ≤ (1e-5 * l) ^ 2 + s ^ 2 * (1.5 * tn 0 t) ^ 2
    have := fdE (LN_mp 2) (by norm_num) _ _ (s • t) (Ht' (by norm_num) v o)
    --> this : 2 * (TE (LN 2) (heat2 1e-10 A).S2 (s • t) - ip (1e-10⁻¹ • (A.S2 - (heat2 1e-10 A).S2)) (s • t)) ≤ 1e-10 * ip (1e-10⁻¹ • (A.S2 - (heat2 1e-10 A).S2)) (1e-10⁻¹ • (A.S2 - (heat2 1e-10 A).S2)) + TE (LN 2) (s • t) (s • t)
    have p := pow_le_pow_left₀ (nr_nonneg _) l' 2; rw [nr_sq] at p
    --> p : ip (1e-10⁻¹ • (A.S2 - (heat2 1e-10 A).S2)) (1e-10⁻¹ • (A.S2 - (heat2 1e-10 A).S2)) ≤ l ^ 2
    have q := st.TT
    --> q : TT t t = 2 * tn 0 t ^ 2
    generalize (0.0000000001 : ℝ)⁻¹ • (A.S2 - (A.heat2 0.0000000001).S2) = L at *
    --> L : Wf 2;  l' : nr L ≤ l
    --> this : 2 * (TE (LN 2) (heat2 1e-10 A).S2 (s • t) - ip L (s • t)) ≤ 1e-10 * ip L L + TE (LN 2) (s • t) (s • t)
    --> p : ip L L ≤ l ^ 2
    --> ⊢ 2 * (s * (TT (heat2 1e-10 A).S2 t - ip L t)) ≤ (1e-5 * l) ^ 2 + s ^ 2 * (1.5 * tn 0 t) ^ 2
    simp only [LN_T, TT, Fin.sum_univ_two, Ti_smul, smul_Ti, ip_smul] at this q ⊢; nlinarith only [this, p, congrArg (s ^ 2 * ·) q, sq_nonneg (s * tn 0 t)]) (sqrt_sq (by positivity)).le
  --> h1 : |TT (heat2 1e-10 A).S2 t - ip (1e-10⁻¹ • (A.S2 - (heat2 1e-10 A).S2)) t| ≤ 1e-5 * l * √((1.5 * tn 0 t) ^ 2)
  rw [sqrt_sq (by positivity), smul_ip, sub_ip] at h1
  --> h1 : |TT (heat2 1e-10 A).S2 t - 1e-10⁻¹ * (ip A.S2 t - ip (heat2 1e-10 A).S2 t)| ≤ 1e-5 * l * (1.5 * tn 0 t)
  generalize hR : ((A.sc 10000000000).add (((A.heat2 0.0000000001).sc (-10000000000 - E)).add Q)).sym = R at *
  --> R : GX;  hR : ((sc 10000000000 A).add ((sc (-10000000000 - E) (heat2 1e-10 A)).add Q)).sym = R
  --> vr : R.V2
  --> d : ∀ j < kM 4, (heat2 (kS 4 j / 2) R).ok ∧ (heat (kS 4 j / 2) R).V2 ∧ (heat2 (kS 4 j / 2) R).V2
  --> hr : √(kZ 4 * gs 2 k20 R + ∑ j ∈ range (kM 4), kW 4 j * gs 2 k20 (heat2 (kS 4 j / 2) R)) ≤ r
  have h2 := quad_le (b := ip R.S2 t) (c := (1.42 * tn 0 t + 0.4 * nr t) ^ 2) (fun s => by
    --> s : ℝ
    --> ⊢ 2 * (s * ip R.S2 t) ≤ kZ 4 * gs 2 k20 R + ∑ j ∈ range (kM 4), kW 4 j * gs 2 k20 (heat2 (kS 4 j / 2) R) + s ^ 2 * (1.42 * tn 0 t + 0.4 * nr t) ^ 2
    have := dualE (LN_mp 2) K R.S2 (s • t) (fun j => (R.heat2 (kS 4 j / 2)).S2) fun j hj => Ht' (half_pos (K.2.2.1 j hj)) vr (d j hj)
    --> this : 2 * ip R.S2 (s • t) ≤ kZ 4 * ip R.S2 R.S2 + ∑ j ∈ range (kM 4), kW 4 j * ip (heat2 (kS 4 j / 2) R).S2 (heat2 (kS 4 j / 2) R).S2 + (TE (LN 2) (s • t) (s • t) + kC 4 * ip (s • t) (s • t))
    rw [gs2 vr, sum_congr rfl fun j hj => by rw [gs2 (d j (mem_range.1 hj)).2.2]]
    --> ⊢ 2 * (s * ip R.S2 t) ≤ kZ 4 * ip R.S2 R.S2 + ∑ j ∈ range (kM 4), kW 4 j * ip (heat2 (kS 4 j / 2) R).S2 (heat2 (kS 4 j / 2) R).S2 + …
    rw [LN_T, (st.smul s).TT, ip_smul, ← nr_sq (s • t), tn_smul, nr_smul, mul_pow, mul_pow, sq_abs] at this
    --> this : 2 * (s * ip R.S2 t) ≤ … + (2 * (s ^ 2 * tn 0 t ^ 2) + kC 4 * (s ^ 2 * nr t ^ 2))
    linarith [mul_le_mul_of_nonneg_right F.k.1 (sq_nonneg (s * nr t)), sq_nonneg (s * tn 0 t), mul_nonneg (sq_nonneg s) (mul_nonneg t0 n0)]) hr
  --> h2 : |ip R.S2 t| ≤ r * √((1.42 * tn 0 t + 0.4 * nr t) ^ 2)
  rw [sqrt_sq (by positivity)] at h2
  --> h2 : |ip R.S2 t| ≤ r * (1.42 * tn 0 t + 0.4 * nr t)
  have e1 : A.tr.S2 = (A.heat2 0.0000000001).S2 + pm (Equiv.swap 0 1) (A.heat2 0.0000000001).S2 := vt.eq fun x y => by simp [tr, o.2.2.g]
  have e2 := TT_pm (Equiv.swap 0 1) (A.heat2 0.0000000001).S2 t
  --> e2 : TT ((pm (Equiv.swap 0 1)) (heat2 1e-10 A).S2) ((pm (Equiv.swap 0 1)) t) = TT (heat2 1e-10 A).S2 t
  have e3 := st.ip (f := f) (g := e + R.S2 - (20000000000 : ℝ) • (A.S2 - (A.heat2 0.0000000001).S2)) fun x y => by
    --> x y : Space
    --> ⊢ f ![x, y] + f ![y, x] = (e + R.S2 - 20000000000 • (A.S2 - (heat2 1e-10 A).S2)) ![x, y] + (e + R.S2 - 20000000000 • (A.S2 - (heat2 1e-10 A).S2)) ![y, x]
    rw [H, e1]; simp only [SchwartzMap.add_apply, SchwartzMap.sub_apply, vr.f _ 0]; simp [← hR, v.g, o.2.2.g]; ring
  --> e3 : ip f t = ip (e + R.S2 - 20000000000 • (A.S2 - (heat2 1e-10 A).S2)) t
  have h3 := k.2.2 t
  --> h3 : |ip e t| ≤ a * tn 0 t + b * nr t
  rw [st.pm] at e2; rw [e1, e3]; simp only [TT, Fin.sum_univ_two, add_Ti, add_ip, sub_ip, smul_ip] at e2 h1 ⊢
  --> e2 : Ti 0 … t + Ti 1 ((pm (Equiv.swap 0 1)) (heat2 1e-10 A).S2) t = Ti 0 (heat2 1e-10 A).S2 t + Ti 1 (heat2 1e-10 A).S2 t
  --> h1 : |Ti 0 (heat2 1e-10 A).S2 t + Ti 1 (heat2 1e-10 A).S2 t - …| ≤ 1e-5 * l * (1.5 * tn 0 t)
  --> ⊢ |Ti 0 (heat2 1e-10 A).S2 t + Ti 0 ((pm (Equiv.swap 0 1)) (heat2 1e-10 A).S2) t + (Ti 1 (heat2 1e-10 A).S2 t + Ti 1 ((pm (Equiv.swap 0 1)) (heat2 1e-10 A).S2) t) + (ip e t + ip R.S2 t - 20000000000 * (ip A.S2 t - ip (heat2 1e-10 A).S2 t))| ≤ …
  rw [abs_le] at h1 h2 h3 ⊢; constructor <;> linarith only [h1.1, h1.2, h2.1, h2.2, h3.1, h3.2, e2]
lemma gF_tmp : Tmp fun x : Space => gF (‖x‖ ^ 2) := .sum fun i hi => .mul (.const _) (tmp_gs (F.f1.1 i (mem_range.1 hi)).2)
lemma mkCx {P N : GX} {d t M T M' T'} (p : P.Rad) (p1 : P.V1) (g1 : ip P.S1 P.S1 = 1) (ht : √(T1 P.S1 P.S1) ≤ t) (ht' : t ≤ 2.62) (n : N.Rad) (np : (∀ i < N.n, 0 ≤ N.t i 0) ∧ ∑ i ∈ range N.n, N.t i 0 ≤ 3.8)
    (a : (((gex 0).sc d).add (((P.mul P).conv VG).sub N)).Pos M T) (b : (((gex 0).sc d).sub (((P.mul P).conv VG).sub N)).Pos M' T') (d1 : d ≤ 0.009) :
    ∃ C : Cx, C.g = P.S1 ∧ C.n = N.rf ∧ C.dJ = d + 0.0001 := by
  refine ⟨⟨P.S1, N.rf, d + 0.0001, g1, ht.trans ht', n.tmp, fun x => (abs_sum_le_sum_abs _ _).trans (le_trans (sum_le_sum fun i hi => ?_) np.2), fun x => ?_, by linarith⟩, rfl, rfl, rfl⟩
  --> x : Space;  i : ℕ;  hi : i ∈ range N.n  ⊢ |N.t i 0 * rexp (-N.t i 1 * ‖x‖ ^ 2)| ≤ N.t i 0
  · have h := np.1 i (mem_range.1 hi)
    --> h : 0 ≤ N.t i 0
    rw [abs_of_nonneg (by positivity)]; /-> ⊢ N.t i 0 * rexp (-N.t i 1 * ‖x‖ ^ 2) ≤ N.t i 0 -/ exact mul_le_of_le_one_right h (exp_le_one_iff.2 (by nlinarith [(n i (mem_range.1 hi)).2.2.2.2.2.2.2.2, sq_nonneg ‖x‖]))
  --> x : Space  ⊢ |ip ((ml fun x_1 => vv (x_1 - x)) P.S1) P.S1 - N.rf x| ≤ d + 1e-4
  have I := conv_f (A := P.mul P) (V := VG) a.1.2.1 (a := fun x => P.S1 x * P.S1 x) (by simp [p1.f]) VG_f x 0 0
  --> I : HasI (fun w => P.S1 w * P.S1 w * gF (‖w - x‖ ^ 2)) (((P.mul P).conv VG).f x 0 0)
  have a := a.le x; have b := b.le x
  --> a : 0 ≤ ((sc d (gex 0)).add (((P.mul P).conv VG).sub N)).f x 0 0
  --> b : 0 ≤ ((sc d (gex 0)).sub (((P.mul P).conv VG).sub N)).f x 0 0
  simp only [add_f, sub_f, sc_f, gex_f, n.f, neg_zero, zero_mul, exp_zero] at a b
  --> a : 0 ≤ d * 1 + (((P.mul P).conv VG).f x 0 0 - N.rf x)
  --> b : 0 ≤ d * 1 - (((P.mul P).conv VG).f x 0 0 - N.rf x)
  have H : ip (ml (fun y => vv (y - x)) P.S1) (ml (fun y => vv (y - x)) P.S1) ≤ _ := hardy1 (by norm_num) x P.S1
  --> H : ip ((ml fun y => vv (y - x)) P.S1) ((ml fun y => vv (y - x)) P.S1) ≤ 8 * T1 P.S1 P.S1
  have T := (sqrt_le_iff.1 (ht.trans ht')).2
  --> a✝ : ((sc d (gex 0)).add (((P.mul P).conv VG).sub N)).Pos M T✝;  T : T1 P.S1 P.S1 ≤ 2.62 ^ 2
  have E := ((hasI_ip (ml (fun y => vv (y - x)) P.S1) (ml (fun y => vv (y - x)) P.S1)).mul 0.0000007).add ((hasI_ip P.S1 P.S1).mul 0.00006)
  --> E : HasI (fun x_1 => 7e-7 * (((ml fun y => vv (y - x)) P.S1) x_1 * ((ml fun y => vv (y - x)) P.S1) x_1) + 6e-5 * (P.S1 x_1 * P.S1 x_1)) (7e-7 * ip ((ml fun y => vv (y - x)) P.S1) ((ml fun y => vv (y - x)) P.S1) + 6e-5 * ip P.S1 P.S1)
  have J := hasI_ip (ml (fun y => vv (y - x)) P.S1) P.S1
  --> J : HasI (fun x_1 => ((ml fun y => vv (y - x)) P.S1) x_1 * P.S1 x_1) (ip ((ml fun y => vv (y - x)) P.S1) P.S1)
  have h1 := I.le (J.add E) fun y => by simp only [ml_apply (tmp_sub vv_tmp _)]; /-> y : Space  ⊢ P.S1 y * P.S1 y * gF (‖y - x‖ ^ 2) ≤ vv (y - x) * P.S1 y * P.S1 y + (7e-7 * (vv (y - x) * P.S1 y * (vv (y - x) * P.S1 y)) + 6e-5 * (P.S1 y * P.S1 y)) -/ linarith [mul_le_mul_of_nonneg_right (abs_le.1 (vG F.toMF (y - x))).1 (sq_nonneg (P.S1 y))]
  --> h1 : ((P.mul P).conv VG).f x 0 0 ≤ ip ((ml fun y => vv (y - x)) P.S1) P.S1 + (7e-7 * ip ((ml fun y => vv (y - x)) P.S1) ((ml fun y => vv (y - x)) P.S1) + 6e-5 * ip P.S1 P.S1)
  have h2 := J.le (I.add E) fun y => by simp only [ml_apply (tmp_sub vv_tmp _)]; /-> y : Space  ⊢ vv (y - x) * P.S1 y * P.S1 y ≤ P.S1 y * P.S1 y * gF (‖y - x‖ ^ 2) + (7e-7 * (vv (y - x) * P.S1 y * (vv (y - x) * P.S1 y)) + 6e-5 * (P.S1 y * P.S1 y)) -/ linarith [mul_le_mul_of_nonneg_right (abs_le.1 (vG F.toMF (y - x))).2 (sq_nonneg (P.S1 y))]
  --> h2 : ip ((ml fun y => vv (y - x)) P.S1) P.S1 ≤ ((P.mul P).conv VG).f x 0 0 + (7e-7 * ip ((ml fun y => vv (y - x)) P.S1) ((ml fun y => vv (y - x)) P.S1) + 6e-5 * ip P.S1 P.S1)
  rw [abs_le]; /-> ⊢ -(d + 1e-4) ≤ … ∧ ip ((ml fun x_1 => vv (x_1 - x)) P.S1) P.S1 - N.rf x ≤ d + 1e-4 -/ constructor <;> linarith
variable (C : Cx)
omit F in
def Cx.FG (j : Fin 4) : Wf 4 →ₗ[ℝ] Wf 4 := ml fun r => gF (‖r 2 - r j‖ ^ 2) - C.n (r j)
lemma FG_apply (j f r) : C.FG j f r = (gF (‖r 2 - r j‖ ^ 2) - C.n (r j)) * f r := ml_apply (((gF_tmp F).comp ((tmp_pr 2).sub (tmp_pr j))).sub (tmp_at C.nt j)) f r
lemma FG_near {i : Fin 4} (hi : i = 2 ∨ i = 0) (f w) : |ip (C.Fm (· 0) f) w - ip (C.FG 0 f) w| ≤ 0.0000057 * (tn 2 f * tn i w) + 0.00006 * (nr f * nr w) := by
  have hw : nr (ml (fun r => vv (r 2 - r 0)) w) ≤ 2.83 * tn i w := by
    rcases hi with rfl | rfl; exact nr_hardy Cx.c0 w; simp only [fun x : Cf 4 => vv_sub (x 2)]; /-> ⊢ nr ((ml fun r => vv (r 0 - r 2)) w) ≤ 2.83 * tn 0 w -/ exact nr_hardy (ctr_e (by decide)) w
  have T := tmp_ee (2 : Fin 4) 0
  --> T : Tmp fun x => vv (x 2 - x 0)
  have cs : ∀ f g : Wf 4, ∫ x, |f x * g x| ≤ nr f * nr g := fun f g => (le_abs_self _).trans (quad_le (fun t => (HasI.mul (HasI.mul ⟨(int_mul f g).abs, rfl⟩ t) 2).le ((hasI_ip f f).add ((hasI_ip g g).mul _)) fun x => by
    --> g : Wf 4;  t : ℝ;  x : Cf 4  ⊢ 2 * (t * |f x * g x|) ≤ f x * f x + t ^ 2 * (g x * g x)
    rw [abs_mul]; nlinarith [sq_nonneg (|f x| - t * |g x|), sq_abs (f x), congrArg (t ^ 2 * ·) (sq_abs (g x))]) le_rfl)
  have := HasI.le ⟨(int_mul (C.Fm (· 0) f - C.FG 0 f) w).abs, rfl⟩ ((HasI.mul ⟨(int_mul (ml (fun r => vv (r 2 - r 0)) f) (ml (fun r => vv (r 2 - r 0)) w)).abs, rfl⟩ 0.0000007).add (HasI.mul ⟨(int_mul f w).abs, rfl⟩ 0.00006)) fun r => by
    --> r : Cf 4
    --> ⊢ |((C.Fm fun x => x 0) f - (C.FG 0) f) r * w r| ≤ 7e-7 * |((ml fun r => vv (r 2 - r 0)) f) r * ((ml fun r => vv (r 2 - r 0)) w) r| + 6e-5 * |f r * w r|
    simp only [SchwartzMap.sub_apply, C.Fm_apply Cx.c0, FG_apply F, ml_apply T, ← sub_mul, sub_sub_sub_cancel_right, abs_mul, abs_of_pos (vv_pos _)]
    --> ⊢ |vv (r 2 - r 0) - gF (‖r 2 - r 0‖ ^ 2)| * |f r| * |w r| ≤ 7e-7 * (vv (r 2 - r 0) * |f r| * (vv (r 2 - r 0) * |w r|)) + 6e-5 * (|f r| * |w r|)
    linarith [mul_le_mul_of_nonneg_right (vG F.toMF (r 2 - r 0)) (mul_nonneg (abs_nonneg (f r)) (abs_nonneg (w r)))]
  --> this : ∫ (x : Cf 4), |((C.Fm fun x => x 0) f - (C.FG 0) f) x * w x| ≤ (7e-7 * ∫ (x : Cf 4), |((ml fun r => vv (r 2 - r 0)) f) x * ((ml fun r => vv (r 2 - r 0)) w) x|) + 6e-5 * ∫ (x : Cf 4), |f x * w x|
  rw [← sub_ip]; refine abs_integral_le_integral_abs.trans (this.trans ?_)
  --> ⊢ (7e-7 * ∫ (x : Cf 4), |((ml fun r => vv (r 2 - r 0)) f) x * ((ml fun r => vv (r 2 - r 0)) w) x|) + 6e-5 * ∫ (x : Cf 4), |f x * w x| ≤ …
  linarith [cs f w, cs (ml (fun r => vv (r 2 - r 0)) f) (ml (fun r => vv (r 2 - r 0)) w), mul_le_mul (nr_hardy Cx.c0 f) hw (nr_nonneg _) ((nr_nonneg _).trans (nr_hardy Cx.c0 f)), mul_nonneg (tn_nonneg 2 f) (tn_nonneg i w)]
omit F in
def OmP (R : Space → ℝ) (W : GX) : Prop := W.Rad ∧ ∀ a r, HasI (fun z => R z * (gF (‖z - a‖ ^ 2) - C.n a) ^ 2) r → r ≤ W.rf a
omit F in
lemma mkOm {N V D R W : GX} {b M1 T1 M2 T2 M3 T3} (n : N.Rad) (cn : C.n = N.rf) (v : V.Rad) (r : R.Rad) (r0 : ∀ i < R.n, 0 ≤ R.t i 0) (w : W.Rad) (h1 : (V.sub (VG.mul VG)).Pos M1 T1) (h2 : (R.sub ((gex (-b)).mul D)).Pos M2 T2)
    (h3 : (W.sub ((((gex b).mul R).conv V).add (N.mul ((N.mul (((gex b).mul R).conv (gex 0))).add ((((gex b).mul R).conv VG).sc (-2)))))).Pos M3 T3) : OmP C (fun z => D.f z 0 0) W ∧ D.ok := by
  refine ⟨⟨w, fun a s I => ?_⟩, h2.1.2.2⟩
  --> a : Space;  s : ℝ;  I : HasI (fun z => (fun z => D.f z 0 0) z * (gF (‖z - a‖ ^ 2) - C.n a) ^ 2) s
  --> ⊢ s ≤ W.rf a
  have e : ∀ x y z, ((gex b).mul R).f x y z = exp (-b * ‖x‖ ^ 2) * R.rf x := by simp [r.f]
  have a3 := h3.le a
  --> a3 : 0 ≤ (W.sub ((((gex b).mul R).conv V).add (N.mul ((N.mul (((gex b).mul R).conv (gex 0))).add (sc (-2) (((gex b).mul R).conv VG)))))).f a 0 0
  have rp : ∀ z, 0 ≤ R.rf z := fun z => sum_nonneg fun i hi => mul_nonneg (r0 i (mem_range.1 hi)) (exp_pos _).le
  simp only [sub_f, add_f, mul_f, sc_f, n.f, w.f] at a3
  --> a3 : 0 ≤ W.rf a - ((((gex b).mul R).conv V).f a 0 0 + N.rf a * (N.rf a * (((gex b).mul R).conv (gex 0)).f a 0 0 + -2 * (((gex b).mul R).conv VG).f a 0 0))
  have := I.le ((conv_f h3.1.2.1 e v.f a 0 0).add ((((conv_f (V := gex 0) h3.1.2.2.2.1.2 e (v := fun _ => 1) (by simp) a 0 0).mul (N.rf a)).add ((conv_f (V := VG) h3.1.2.2.2.2 e VG_f a 0 0).mul (-2))).mul (N.rf a))) fun z => by
    --> z : Space
    --> ⊢ (fun z => D.f z 0 0) z * (gF (‖z - a‖ ^ 2) - C.n a) ^ 2 ≤ rexp (-b * ‖z‖ ^ 2) * R.rf z * V.rf (z - a) + N.rf a * (N.rf a * (rexp (-b * ‖z‖ ^ 2) * R.rf z * 1) + -2 * (rexp (-b * ‖z‖ ^ 2) * R.rf z * gF (‖z - a‖ ^ 2)))
    have a1 := h1.le (z - a); have a2 := mul_nonneg (exp_pos (-b * ‖z‖ ^ 2)).le (h2.le z)
    --> a1 : 0 ≤ (V.sub (VG.mul VG)).f (z - a) 0 0
    --> a2 : 0 ≤ rexp (-b * ‖z‖ ^ 2) * (R.sub ((gex (-b)).mul D)).f z 0 0
    simp only [sub_f, mul_f, VG_f, v.f, r.f, gex_f, mul_sub, ← mul_assoc, ← exp_add, neg_neg, neg_mul, neg_add_cancel, exp_zero, one_mul] at a1 a2
    --> a1 : 0 ≤ V.rf (z - a) - gF (‖z - a‖ ^ 2) * gF (‖z - a‖ ^ 2)
    --> a2 : 0 ≤ rexp (-(b * ‖z‖ ^ 2)) * R.rf z - D.f z 0 0
    rw [cn, neg_mul]; /-> ⊢ (fun z => D.f z 0 0) z * (gF (‖z - a‖ ^ 2) - N.rf a) ^ 2 ≤ rexp (-(b * ‖z‖ ^ 2)) * R.rf z * V.rf (z - a) + N.rf a * (N.rf a * (rexp (-(b * ‖z‖ ^ 2)) * R.rf z * 1) + -2 * (rexp (-(b * ‖z‖ ^ 2)) * R.rf z * gF (‖z - a‖ ^ 2))) -/ linarith [mul_nonneg a2 (sq_nonneg (gF (‖z - a‖ ^ 2) - N.rf a)), mul_nonneg (mul_nonneg (exp_pos (-(b * ‖z‖ ^ 2))).le (rp z)) a1]
  --> this : s ≤ (((gex b).mul R).conv V).f a 0 0 + N.rf a * (N.rf a * (((gex b).mul R).conv (gex 0)).f a 0 0 + -2 * (((gex b).mul R).conv VG).f a 0 0)
  linarith
omit F in
def WB (W : GX) (y : Wf 2) (c : ℝ) : Prop := √(ip (ml (fun p => W.rf (p 0)) y) y) ≤ c
lemma om_int {X : GX} (o : X.dens.ok) (v : X.V2) (y : Wf 2) : ∃ O : Space → ℝ, (∀ a, HasI (fun z => X.dens.f z 0 0 * (gF (‖z - a‖ ^ 2) - C.n a) ^ 2) (O a)) ∧
    HasI (fun p => y p ^ 2 * O (p 0)) (ip (C.FG 0 (pp y X.S2)) (C.FG 0 (pp y X.S2))) := by
  have T : ∀ a, Tmp fun q : Cf 2 => gF (‖q 0 - a‖ ^ 2) - C.n a := fun a => ((ctr_c 0 a).tmp (gF_tmp F)).sub (.const _)
  refine ⟨fun a => ip (ml (fun q : Cf 2 => gF (‖q 0 - a‖ ^ 2) - C.n a) X.S2) (ml (fun q : Cf 2 => gF (‖q 0 - a‖ ^ 2) - C.n a) X.S2), fun a => ?_, (j22_int (int_mul _ _)).congr (fun p => ?_) rfl⟩
  --> a : Space
  --> ⊢ HasI … ((fun a => ip ((ml fun q => gF (‖q 0 - a‖ ^ 2) - C.n a) X.S2) ((ml fun q => gF (‖q 0 - a‖ ^ 2) - C.n a) X.S2)) a)
  · have i := int_mul (ml (fun q : Cf 2 => gF (‖q 0 - a‖ ^ 2) - C.n a) X.S2) (ml (fun q : Cf 2 => gF (‖q 0 - a‖ ^ 2) - C.n a) X.S2)
    --> i : Integrable (fun x => ((ml fun q => gF (‖q 0 - a‖ ^ 2) - C.n a) X.S2) x * ((ml fun q => gF (‖q 0 - a‖ ^ 2) - C.n a) X.S2) x) volume
    refine HasI.congr ⟨(((volume_preserving_finTwoArrow Space).symm.integrable_comp_emb (MeasurableEquiv.measurableEmbedding _)).2 i).integral_prod_left, (int_2 i).symm⟩ (fun z => ?_) rfl
    --> z : Space
    --> ⊢ ∫ (y : Space), ((fun x => … x * … x) ∘ ⇑MeasurableEquiv.finTwoArrow.symm) (z, y) = X.dens.f z 0 0 * (gF (‖z - a‖ ^ 2) - C.n a) ^ 2
    rw [GX.dens, ← (int_f o z 0 0).2, ← integral_mul_const]; /-> ⊢ … = ∫ (a_1 : Space), (X.mul X).p12.f z 0 a_1 * (gF (‖z - a‖ ^ 2) - C.n a) ^ 2 -/ exact icongr fun w => by simp [ml_apply (T a), v.f _ 0]; /-> w : Space  ⊢ (gF (‖z - a‖ ^ 2) - C.n a) * X.f z w 0 * ((gF (‖z - a‖ ^ 2) - C.n a) * X.f z w 0) = X.f z w 0 * X.f z w 0 * (gF (‖z - a‖ ^ 2) - C.n a) ^ 2 -/ ring
  --> p : Cf 2
  --> ⊢ ∫ (q : Cf 2), ((C.FG 0) (pp y X.S2)) (j22 (p, q)) * ((C.FG 0) (pp y X.S2)) (j22 (p, q)) = y p ^ 2 * (fun a => ip ((ml fun q => gF (‖q 0 - a‖ ^ 2) - C.n a) X.S2) ((ml fun q => gF (‖q 0 - a‖ ^ 2) - C.n a) X.S2)) (p 0)
  · beta_reduce; rw [ip, ← integral_const_mul]; /-> ⊢ … = ∫ (a : Cf 2), y p ^ 2 * (((ml fun q => gF (‖q 0 - p 0‖ ^ 2) - C.n (p 0)) X.S2) a * ((ml fun q => gF (‖q 0 - p 0‖ ^ 2) - C.n (p 0)) X.S2) a) -/ exact icongr fun q => by simp [ml_apply (T _), FG_apply F, j22]; /-> q : Cf 2  ⊢ (gF (‖q 0 - p 0‖ ^ 2) - C.n (p 0)) * (y p * X.S2 q) * ((gF (‖q 0 - p 0‖ ^ 2) - C.n (p 0)) * (y p * X.S2 q)) = y p ^ 2 * ((gF (‖q 0 - p 0‖ ^ 2) - C.n (p 0)) * X.S2 q * ((gF (‖q 0 - p 0‖ ^ 2) - C.n (p 0)) * X.S2 q)) -/ ring
lemma om_l2 {X W : GX} (v : X.V2) (h : OmP C (fun z => X.dens.f z 0 0) W ∧ X.dens.ok) {y c} (w : WB W y c) : nr (C.FG 0 (pp y X.S2)) ≤ c := by
  obtain ⟨O, a, b⟩ := om_int F C h.2 v y
  --> O : Space → ℝ
  --> a : ∀ (a : Space), HasI (fun z => X.dens.f z 0 0 * (gF (‖z - a‖ ^ 2) - C.n a) ^ 2) (O a)
  --> b : HasI (fun p => y p ^ 2 * O (p 0)) (ip ((C.FG 0) (pp y X.S2)) ((C.FG 0) (pp y X.S2)))
  refine (sqrt_le_sqrt (b.le (hasI_ip _ _) fun p => ?_)).trans w
  --> p : Cf 2  ⊢ y p ^ 2 * O (p 0) ≤ ((ml fun p => W.rf (p 0)) y) p * y p
  rw [ml_apply (tmp_at h.1.1.tmp 0)]; /-> ⊢ y p ^ 2 * O (p 0) ≤ W.rf (p 0) * y p * y p -/ linarith [mul_le_mul_of_nonneg_left (h.1.2 _ _ (a (p 0))) (sq_nonneg (y p))]
omit F in
def GX.dd (X : GX) : GX := (((X.dens.sc (kZ 7)).add ((X.p01.hh 0).p01.dens.sc (kW 7 0))).add ((X.p01.hh 1).p01.dens.sc (kW 7 1))).add ((X.p01.hh 2).p01.dens.sc (kW 7 2))
lemma om_dual {X W : GX} (v : X.V2) (k : X.p01.HOK) (v0 : (X.p01.hh 0).p01.V2) (v1 : (X.p01.hh 1).p01.V2) (v2 : (X.p01.hh 2).p01.V2) (h : OmP C (fun z => X.dd.f z 0 0) W ∧ X.dd.ok) {y c} (w : WB W y c) (u) :
    |ip (C.FG 0 (pp y X.S2)) u| ≤ c * JD 3 u := by
  have K := kerOK F.toMF (by norm_num : 7 < 8)
  --> K : KerOK (kC 7) (kM 7) (kW 7) (kS 7) (kZ 7)
  obtain ⟨O, a, b⟩ := om_int F C h.2.1.1.1 v y; obtain ⟨O0, a0, b0⟩ := om_int F C h.2.1.1.2 v0 y; obtain ⟨O1, a1, b1⟩ := om_int F C h.2.1.2 v1 y; obtain ⟨O2, a2, b2⟩ := om_int F C h.2.2 v2 y
  --> O : Space → ℝ
  --> a : ∀ (a : Space), HasI (fun z => X.dens.f z 0 0 * (gF (‖z - a‖ ^ 2) - C.n a) ^ 2) (O a)
  --> b : HasI (fun p => y p ^ 2 * O (p 0)) (ip ((C.FG 0) (pp y X.S2)) ((C.FG 0) (pp y X.S2)))
  --> O0 : Space → ℝ
  --> a0 : ∀ (a : Space), HasI (fun z => (hh 0 X.p01).p01.dens.f z 0 0 * (gF (‖z - a‖ ^ 2) - C.n a) ^ 2) (O0 a)
  --> b0 : HasI (fun p => y p ^ 2 * O0 (p 0)) (ip ((C.FG 0) (pp y (hh 0 X.p01).p01.S2)) ((C.FG 0) (pp y (hh 0 X.p01).p01.S2)))
  --> O1 : Space → ℝ
  --> a1 : ∀ (a : Space), HasI (fun z => (hh 1 X.p01).p01.dens.f z 0 0 * (gF (‖z - a‖ ^ 2) - C.n a) ^ 2) (O1 a)
  --> b1 : HasI (fun p => y p ^ 2 * O1 (p 0)) (ip ((C.FG 0) (pp y (hh 1 X.p01).p01.S2)) ((C.FG 0) (pp y (hh 1 X.p01).p01.S2)))
  --> O2 : Space → ℝ
  --> a2 : ∀ (a : Space), HasI (fun z => (hh 2 X.p01).p01.dens.f z 0 0 * (gF (‖z - a‖ ^ 2) - C.n a) ^ 2) (O2 a)
  --> b2 : HasI (fun p => y p ^ 2 * O2 (p 0)) (ip ((C.FG 0) (pp y (hh 2 X.p01).p01.S2)) ((C.FG 0) (pp y (hh 2 X.p01).p01.S2)))
  have h1 := ((((b.mul (kZ 7)).add (b0.mul (kW 7 0))).add (b1.mul (kW 7 1))).add (b2.mul (kW 7 2))).le (hasI_ip (ml (fun p => W.rf (p 0)) y) y) fun p => by
    --> p : Cf 2
    --> ⊢ kZ 7 * (y p ^ 2 * O (p 0)) + kW 7 0 * (y p ^ 2 * O0 (p 0)) + kW 7 1 * (y p ^ 2 * O1 (p 0)) + kW 7 2 * (y p ^ 2 * O2 (p 0)) ≤ ((ml fun p => W.rf (p 0)) y) p * y p
    have := h.1.2 (p 0) _ ((((((a (p 0)).mul (kZ 7)).add ((a0 (p 0)).mul (kW 7 0))).add ((a1 (p 0)).mul (kW 7 1))).add ((a2 (p 0)).mul (kW 7 2))).congr (fun z => by simp only [GX.dd, add_f, sc_f]; ring) rfl)
    --> this : kZ 7 * O (p 0) + kW 7 0 * O0 (p 0) + kW 7 1 * O1 (p 0) + kW 7 2 * O2 (p 0) ≤ W.rf (p 0)
    rw [ml_apply (tmp_at h.1.1.tmp 0)]; /-> ⊢ … ≤ W.rf (p 0) * y p * y p -/ linarith [mul_le_mul_of_nonneg_left this (sq_nonneg (y p))]
  --> h1 : kZ 7 * ip ((C.FG 0) (pp y X.S2)) ((C.FG 0) (pp y X.S2)) + kW 7 0 * ip ((C.FG 0) (pp y (hh 0 X.p01).p01.S2)) ((C.FG 0) (pp y (hh 0 X.p01).p01.S2)) + kW 7 1 * ip ((C.FG 0) (pp y (hh 1 X.p01).p01.S2)) ((C.FG 0) (pp y (hh 1 X.p01).p01.S2)) + kW 7 2 * ip ((C.FG 0) (pp y (hh 2 X.p01).p01.S2)) ((C.FG 0) (pp y (hh 2 X.p01).p01.S2)) ≤ ip ((ml fun p => W.rf (p 0)) y) y
  have L : ∀ {s} {A B : GX} {a b : Wf 2}, 0 < s → (A.heat s).ok → B = A.heat s → (∀ x y, a ![x, y] = A.f y x 0) → (∀ x y, b ![x, y] = B.f y x 0) → Hi 3 s (C.FG 0 (pp y a)) (C.FG 0 (pp y b)) := fun hs o e ha hb r => by
    --> hs : 0 < s✝;  o : (heat s✝ A✝).ok;  e : B✝ = heat s✝ A✝
    --> ha : ∀ (x y : Space), a✝ ![x, y] = A✝.f y x 0;  hb : ∀ (x y : Space), b✝ ![x, y] = B✝.f y x 0
    --> r : Cf 4
    --> ⊢ ((C.FG 0) (pp y b✝)) r = ∫ (y_1 : Space), hk s✝ (r 3 - y_1) * ((C.FG 0) (pp y a✝)) (update r 3 y_1)
    simp (disch := decide) only [FG_apply F, pp_apply, ha, hb, e, heat_f hs o, Function.update_of_ne, Function.update_self, ← integral_const_mul]; /-> ⊢ ∫ (a : Space), (gF (‖r 2 - r 0‖ ^ 2) - C.n (r 0)) * (y ![r 0, r 1] * (hk s✝ (r 3 - a) * A✝.f a (r 2) 0)) = ∫ (y_1 : Space), hk s✝ (r 3 - y_1) * ((gF (‖r 2 - r 0‖ ^ 2) - C.n (r 0)) * (y ![r 0, r 1] * A✝.f y_1 (r 2) 0)) -/ exact icongr fun _ => by ring
  refine quad_le (fun s => ?_) w
  --> s : ℝ
  --> ⊢ 2 * (s * ip ((C.FG 0) (pp y X.S2)) u) ≤ ip ((ml fun p => W.rf (p 0)) y) y + s ^ 2 * (2 * Ti 3 u u + 9 * ip u u)
  have := dual2 K 3 3 (C.FG 0 (pp y X.S2)) (s • u) (fun j => C.FG 0 (pp y (X.p01.hh j).p01.S2)) (fun j => C.FG 0 (pp y (pm (Equiv.swap 0 1) (X.p01.heat (kS 7 j / 2)).S2))) fun j hj => by
    --> j : ℕ;  hj : j < kM 7
    --> ⊢ Hi 3 (kS 7 j / 2) ((C.FG 0) (pp y X.S2)) ((C.FG 0) (pp y ((pm (Equiv.swap 0 1)) (heat (kS 7 j / 2) X.p01).S2))) ∧ Hi 3 (kS 7 j / 2) ((C.FG 0) (pp y ((pm (Equiv.swap 0 1)) (heat (kS 7 j / 2) X.p01).S2))) ((C.FG 0) (pp y (hh j X.p01).p01.S2))
    have a := k.2 j hj; have p := half_pos (K.2.2.1 j hj)
    --> a : (hh j X.p01).ok ∧ (heat (kS 7 j / 2) X.p01).V2 ∧ (hh j X.p01).V2;  p : 0 < kS 7 j / 2
    have vj : (X.p01.hh j).p01.V2 := by rw [F.k.2.2.2.2] at hj; /-> hj : j < 3 -/ interval_cases j <;> assumption
    exact ⟨L (A := X.p01) p a.1.1 rfl (by simp [v.f _ 0]) (by simp [a.2.1.f _ 0]), L (B := X.p01.hh j) p a.1 rfl (by simp [a.2.1.f _ 0]) (by simp [vj.f _ 0])⟩
  --> this : 2 * ip ((C.FG 0) (pp y X.S2)) (s • u) ≤ kZ 7 * ip ((C.FG 0) (pp y X.S2)) ((C.FG 0) (pp y X.S2)) + ∑ j ∈ range (kM 7), kW 7 j * ip ((C.FG 0) (pp y (hh j X.p01).p01.S2)) ((C.FG 0) (pp y (hh j X.p01).p01.S2)) + (Ti 3 (s • u) (s • u) + Ti 3 (s • u) (s • u) + kC 7 * ip (s • u) (s • u))
  simp only [ip_smul, smul_ip, Ti_smul, smul_Ti, F.k.2.2.2.2, sum_range_succ, sum_range_zero] at this
  --> this : 2 * (s * ip ((C.FG 0) (pp y X.S2)) u) ≤ … + (0 + kW 7 0 * ip ((C.FG 0) (pp y (hh 0 X.p01).p01.S2)) ((C.FG 0) (pp y (hh 0 X.p01).p01.S2)) + kW 7 1 * ip ((C.FG 0) (pp y (hh 1 X.p01).p01.S2)) ((C.FG 0) (pp y (hh 1 X.p01).p01.S2)) + kW 7 2 * ip ((C.FG 0) (pp y (hh 2 X.p01).p01.S2)) ((C.FG 0) (pp y (hh 2 X.p01).p01.S2))) + (s * (s * Ti 3 u u) + s * (s * Ti 3 u u) + kC 7 * (s * (s * ip u u)))
  linarith [mul_le_mul_of_nonneg_right F.k.2.2.2.1 (mul_nonneg (sq_nonneg s) (ip_nonneg u))]
end Glue
section Src
open Numerics
open GX hiding p01 p02 ten
variable (C : Cx)
lemma lift_ap {f : Wf 2} {a b} (h : Ap f a b) (x : Wf 2) (s : Equiv.Perm (Fin 4)) {G : Wf 4} (e : ∀ r, G r = f ![r (s 0), r (s 1)] * x ![r (s 2), r (s 3)]) (w) : |ip G w| ≤ nr x * (a * tn (s 0) w + b * nr w) := by
  rw [← ip_pm s.symm, show pm s.symm G = pp f x by ext r; simp [e], ← ip_con]
  --> ⊢ |ip f (con x ((pm (Equiv.symm s)) w))| ≤ nr x * (a * tn (s 0) w + b * nr w)
  have := h.1; have := h.2.1
  --> this✝ : 0 ≤ a;  this : 0 ≤ b
  grw [h.2.2, tn_con, nr_con, tn_pm s.symm (s.symm_apply_apply 0), nr_pm]; /-> ⊢ a * (nr x * tn (s 0) w) + b * (nr x * nr w) ≤ nr x * (a * tn (s 0) w + b * nr w) -/ exact le_of_eq (by ring)
def sg1 : Equiv.Perm (Fin 4) := Equiv.swap 0 2 * Equiv.swap 1 3
def sg2 : Equiv.Perm (Fin 4) := Equiv.swap 0 1 * Equiv.swap 0 2
lemma sg_ev : (sg1 0 = 2 ∧ sg1 1 = 3 ∧ sg1 2 = 0 ∧ sg1 3 = 1) ∧ (sg2 0 = 2 ∧ sg2 1 = 0 ∧ sg2 2 = 1 ∧ sg2 3 = 3) := by decide
lemma lift_e {x X : Wf 2} {a b} (h : Ap (ml (fun q => C.ex (q 0)) x - X) a b) (y w) : |ip (C.Fe (pp y x) - pp y X) w| ≤ nr y * (a * tn 2 w + b * nr w) :=
  lift_ap h y sg1 (fun r => by simp [sg_ev, C.Fe_apply, ml_apply (tmp_at C.ex_tmp 0)]; ring) w
lemma ex_ap {x X1 X2 X3 X4 X : Wf 2} {a1 a2 a3 a4 b1 b2 b3 b4 e d nx} (h1 : Ap (ml (fun x => vv (x 0 - RR 1)) x - X1) a1 b1) (h2 : Ap (ml (fun x => vv (x 0 - RR 2)) x - X2) a2 b2)
    (h3 : Ap (ml (fun x => vv (x 0 - RR 3)) x - X3) a3 b3) (h4 : Ap (ml (fun x => vv (x 0 - RR 4)) x - X4) a4 b4) (he : |C.e0 - e| ≤ d) (hx : nr x ≤ nx)
    (H : ∀ p q, X ![p, q] = -2 * X1 ![p, q] - X2 ![p, q] - X3 ![p, q] - X4 ![p, q] - e * x ![p, q]) : Ap (ml (fun q => C.ex (q 0)) x - X) (2 * a1 + a2 + a3 + a4) (2 * b1 + b2 + b3 + b4 + d * nx) := by
  have h0 : Ap x 0 nx := ⟨le_rfl, (nr_nonneg _).trans hx, fun t => by simpa using ip_le hx (le_refl (nr t))⟩
  refine ((((((h1.smul 2).add h2).add h3).add h4).add (h0.smul (C.e0 - e))).smul (-1)).of (fun p q => ?_) ⟨by simp, by simpa using mul_le_mul_of_nonneg_right he h0.2.1⟩
  --> p q : Space
  --> ⊢ ((ml fun q => C.ex (q 0)) x - X) ![p, q] = (-1 • (2 • ((ml fun x => vv (x 0 - RR 1)) x - X1) + ((ml fun x => vv (x 0 - RR 2)) x - X2) + ((ml fun x => vv (x 0 - RR 3)) x - X3) + ((ml fun x => vv (x 0 - RR 4)) x - X4) + (C.e0 - e) • x)) ![p, q]
  simp only [SchwartzMap.add_apply, SchwartzMap.sub_apply, SchwartzMap.smul_apply, ml_apply (tmp_at C.ex_tmp 0), ml_apply ((ctr_c 0 _).tmp vv_tmp), H]; norm_num [Cx.ex, Cx.e0, sum_range_succ, ZZ]; ring
def T3 (f : Wf 3) : Wf 4 := mkS fun r => f ![r 2, r 0, r 1] * C.g (r 3)
lemma T3_apply (f r) : T3 C f r = f ![r 2, r 0, r 1] * C.g (r 3) := mkS_apply (by
  --> ⊢ ∃ G, ∀ (x : Cf 4), G x = f ![x 2, x 0, x 1] * C.g (x 3)
  simpa only [ten_apply] using cmp_ex (ten f C.g) (fun r : Cf 4 => (![r 2, r 0, r 1], r 3)) (by simp) (by simp) fun a b h => by simp at h; funext i; fin_cases i <;> simp [h]) r
lemma ip_T3 (f g) : ip (T3 C f) (T3 C g) = ip f g := by
  rw [ip, int_cons (int_mul _ _), ip, ← perm_int (Equiv.swap 0 1 * Equiv.swap 0 2) fun x => f x * g x]
  --> ⊢ ∫ (x : Cf 3) (y : Space), (T3 C f) (Fin.snoc x y) * (T3 C g) (Fin.snoc x y) = ∫ (x : Cf 3), f (x ∘ ⇑(Equiv.swap 0 1 * Equiv.swap 0 2)) * g (x ∘ ⇑(Equiv.swap 0 1 * Equiv.swap 0 2))
  refine icongr fun r => Eq.trans ?_ (mul_one _)
  --> r : Cf 3
  --> ⊢ ∫ (y : Space), (T3 C f) (Fin.snoc r y) * (T3 C g) (Fin.snoc r y) = f (r ∘ ⇑(Equiv.swap 0 1 * Equiv.swap 0 2)) * g (r ∘ ⇑(Equiv.swap 0 1 * Equiv.swap 0 2)) * 1
  rw [← C.g1, ip, ← integral_const_mul, show r ∘ ⇑(Equiv.swap 0 1 * Equiv.swap 0 2 : Equiv.Perm (Fin 3)) = ![r 2, r 0, r 1] by funext i; /-> i : Fin 3  ⊢ (r ∘ ⇑(Equiv.swap 0 1 * Equiv.swap 0 2)) i = ![r 2, r 0, r 1] i -/ fin_cases i <;> rfl]
  --> ⊢ … = ∫ (a : Space), f ![r 2, r 0, r 1] * g ![r 2, r 0, r 1] * (C.g a * C.g a)
  refine icongr fun a => ?_
  --> a : Space
  --> ⊢ (T3 C f) (Fin.snoc r a) * (T3 C g) (Fin.snoc r a) = f ![r 2, r 0, r 1] * g ![r 2, r 0, r 1] * (C.g a * C.g a)
  rw [show (Fin.snoc r a : Cf 4) = ![r 0, r 1, r 2, a] by funext i; fin_cases i <;> rfl]; /-> ⊢ (T3 C f) ![r 0, r 1, r 2, a] * (T3 C g) ![r 0, r 1, r 2, a] = … -/ exact (congrArg₂ (· * ·) (T3_apply C f _) (T3_apply C g _)).trans (mul_mul_mul_comm ..)
lemma T3_f {A : GX} (h : A.V3) (r) : T3 C A.S3 r = A.f (r 2) (r 0) (r 1) * C.g (r 3) := by rw [T3_apply, h.f]; /-> ⊢ A.f (![r 2, r 0, r 1] 0) (![r 2, r 0, r 1] 1) (![r 2, r 0, r 1] 2) * C.g (r 3) = A.f (r 2) (r 0) (r 1) * C.g (r 3) -/ rfl
lemma gg_apply (x) : C.gg x = C.g (x 0) * C.g (x 1) := ot_apply ..
def SrcP (y : Wf 2) (G : Wf 4) (K : Wf 2) (a b k : ℝ) : Prop := (∀ w, kb 2 C.g C.g w = 0 → |ip (C.Fm (· 0) (pp y C.gg) + (0.5 : ℝ) • C.Fe (pp y C.gg) - G) w| ≤ a * tn 2 w + b * nr w) ∧
  ∀ t, kb 0 C.g C.g t = 0 → |C.Kf y t - ip K t| ≤ k * nr t
lemma SrcP.add {C y G K a b k y' G' K' a' b' k'} (h : SrcP C y G K a b k) (h' : SrcP C y' G' K' a' b' k') : SrcP C (y + y') (G + G') (K + K') (a + a') (b + b') (k + k') := by
  constructor <;> intro w hw
  --> w : Wf 4;  hw : (kb 2 C.g C.g) w = 0
  --> ⊢ |ip ((C.Fm fun x => x 0) (pp (y + y') C.gg) + 0.5 • C.Fe (pp (y + y') C.gg) - (G + G')) w| ≤ (a + a') * tn 2 w + (b + b') * nr w
  · have p := abs_le.1 (h.1 w hw); have q := abs_le.1 (h'.1 w hw)
    --> p : -(a * tn 2 w + b * nr w) ≤ ip ((C.Fm fun x => x 0) (pp y C.gg) + 0.5 • C.Fe (pp y C.gg) - G) w ∧ ip ((C.Fm fun x => x 0) (pp y C.gg) + 0.5 • C.Fe (pp y C.gg) - G) w ≤ a * tn 2 w + b * nr w
    --> q : -(a' * tn 2 w + b' * nr w) ≤ ip ((C.Fm fun x => x 0) (pp y' C.gg) + 0.5 • C.Fe (pp y' C.gg) - G') w ∧ ip ((C.Fm fun x => x 0) (pp y' C.gg) + 0.5 • C.Fe (pp y' C.gg) - G') w ≤ a' * tn 2 w + b' * nr w
    simp only [add_pp, map_add, add_ip, sub_ip, smul_ip] at p q ⊢; rw [abs_le]; constructor <;> linarith
  --> w : Wf 2;  hw : (kb 0 C.g C.g) w = 0  ⊢ |C.Kf (y + y') w - ip (K + K') w| ≤ (k + k') * nr w
  · have p := abs_le.1 (h.2 w hw); have q := abs_le.1 (h'.2 w hw)
    --> p : -(k * nr w) ≤ C.Kf y w - ip K w ∧ C.Kf y w - ip K w ≤ k * nr w
    --> q : -(k' * nr w) ≤ C.Kf y' w - ip K' w ∧ C.Kf y' w - ip K' w ≤ k' * nr w
    simp only [Cx.Kf, add_pp, map_add, add_ip] at p q ⊢; rw [abs_le]; constructor <;> linarith
lemma K_of {G : Wf 4} {K : Wf 2} (h : ∀ r, ∫ c, C.g c * G (update r 0 c) = K ![r 2, r 1] * C.g (r 3)) (t) : ip G (p02 (pp t C.gg)) = ip K t := by
  have a : p02 (pp t C.gg) = kb 0 C.g C.g (p02 (pp t C.gg)) := by simpa only [kb_pp, C.kb_gg, sw_ev] using pm_kb (Equiv.swap 0 2) 2 C.g C.g (pp t C.gg)
  rw [a, ip_kb, show kb 0 C.g C.g G = p02 (pp K C.gg) by ext r; simp [kb_apply', h, sw_ev, gg_apply]; ring]; /-> ⊢ ip (p02 (pp K C.gg)) (p02 (pp t C.gg)) = ip K t -/ simp
lemma tn_gg : tn 0 C.gg ≤ 2.62 := by have := tn_pi C.g1 0 C.gg; simp only [C.kb_gg, C.nr_gg, mul_one] at this; /-> this : tn 0 C.gg = √(T1 C.g C.g) -/ exact this ▸ C.gT
lemma nr_ot (f g : Orb) : nr (ot f g) = nr f * nr g := by simp only [nr, ip_ot, sqrt_mul (ip_nonneg f)]
lemma GX.N1.nr {A : GX} {c} (h : A.N1 c) : nr A.S1 ≤ c := h.le fun _ => (h.2.1.f ..).symm
variable (F : MG) {P Ee : GX} (p1 : P.V1) (cg : C.g = P.S1) {ea eb : ℝ} (e1 : Ee.V1) (he : Ap (ml (fun q => C.ex (q 0)) C.gg - ot Ee.S1 C.g) ea eb)
include F p1 cg e1 he
lemma src_rank {B H Z X M K : GX} {nb nh c d k} (hb : B.N1 nb) (hh : H.N1 nh) (v : (P.ten B).V2) (vz : Z.V2) (vx : X.V2) (vm : M.V1) (vk : K.V1) (hf : (P.ten B).shear.HF Z.shear 0 c)
    (hd : (((Z.add ((Ee.ten B).sc 0.5)).sub (P.ten M)).sub X).D1 d) (hk : ((Z.ch P).sub K).N1 k) :
    SrcP C (ot B.S1 H.S1) (pm sg2 (pp X.S2 (ot H.S1 C.g))) (ot K.S1 H.S1) (nh * (0.566 * c + 1.42 * d + 0.5 * nb * ea)) (nh * (c + 3 * d + 0.5 * nb * eb)) (nh * (2.49 * c + k)) := by
  have g1 : nr C.g = 1 := by simp [nr, C.g1]
  have nx : nr (ot H.S1 C.g) ≤ nh := by rw [nr_ot, g1, mul_one]; /-> ⊢ nr H.S1 ≤ nh -/ exact hh.nr
  have A := (hf_ee F hf v vz).add (d1_ap F hd)
  --> A : Ap ((ml fun x => vv (x 0 - x 1)) (P.ten B).S2 - Z.S2 + (((Z.add (sc 0.5 (Ee.ten B))).sub (P.ten M)).sub X).S2) (0.566 * c + 1.42 * d) (c + 3 * d)
  have c0 := (hf_ee F hf v vz).2.1
  --> c0 : 0 ≤ c
  constructor
  --> ⊢ ∀ (w : Wf 4), (kb 2 C.g C.g) w = 0 → |ip ((C.Fm fun x => x 0) (pp (ot B.S1 H.S1) C.gg) + 0.5 • C.Fe (pp (ot B.S1 H.S1) C.gg) - (pm sg2) (pp X.S2 (ot H.S1 C.g))) w| ≤ nh * … * tn 2 w + nh * (c + 3 * d + 0.5 * nb * eb) * nr w
  · intro w hw
    --> w : Wf 4;  hw : (kb 2 C.g C.g) w = 0
    have t0 := tn_nonneg 2 w; have n0 := nr_nonneg w
    --> t0 : 0 ≤ tn 2 w;  n0 : 0 ≤ nr w
    have a := (lift_ap A (ot H.S1 C.g) sg2 (G := C.Fm (· 0) (pp (ot B.S1 H.S1) C.gg) + (0.5 : ℝ) • pp (ot B.S1 H.S1) (ot Ee.S1 C.g) + pp (ot (ml C.n B.S1 - M.S1) H.S1) C.gg - pm sg2 (pp X.S2 (ot H.S1 C.g))) (fun r => by
      --> r : Cf 4
      --> ⊢ (… + 0.5 • pp (ot B.S1 H.S1) (ot Ee.S1 C.g) + pp (ot ((ml C.n) B.S1 - M.S1) H.S1) C.gg - (pm sg2) (pp X.S2 (ot H.S1 C.g))) r = ((ml fun x => vv (x 0 - x 1)) (P.ten B).S2 - Z.S2 + (((Z.add (sc 0.5 (Ee.ten B))).sub (P.ten M)).sub X).S2) ![r (sg2 0), r (sg2 1)] * (ot H.S1 C.g) ![r (sg2 2), r (sg2 3)]
      simp only [SchwartzMap.add_apply, SchwartzMap.sub_apply, SchwartzMap.smul_apply, C.Fm_apply Cx.c0, ml_apply (tmp_ee _ _), v.f _ 0, hd.1.1.f _ 0]
      simp [sg_ev, ml_apply C.nt, gg_apply, cg, p1.f, e1.f, hb.2.1.f, vm.f, vz.g, vx.g]; ring) w).trans
      (mul_le_mul_of_nonneg_right nx (add_nonneg (mul_nonneg A.1 t0) (mul_nonneg A.2.1 n0)))
    --> a : |ip ((C.Fm fun x => x 0) (pp (ot B.S1 H.S1) C.gg) + 0.5 • pp (ot B.S1 H.S1) (ot Ee.S1 C.g) + pp (ot ((ml C.n) B.S1 - M.S1) H.S1) C.gg - (pm sg2) (pp X.S2 (ot H.S1 C.g))) w| ≤ nh * ((0.566 * c + 1.42 * d) * tn (sg2 0) w + (c + 3 * d) * nr w)
    have b := (lift_e C he (ot B.S1 H.S1) w).trans (mul_le_mul_of_nonneg_right ((nr_ot _ _).le.trans (mul_le_mul hb.nr hh.nr (nr_nonneg _) ((nr_nonneg _).trans hb.nr))) (add_nonneg (mul_nonneg he.1 t0) (mul_nonneg he.2.1 n0)))
    --> b : |ip (C.Fe (pp (ot B.S1 H.S1) C.gg) - pp (ot B.S1 H.S1) (ot Ee.S1 C.g)) w| ≤ nb * nh * (ea * tn 2 w + eb * nr w)
    have z := congrArg (ip (pp (ot (ml C.n B.S1 - M.S1) H.S1) C.gg)) hw
    --> z : ip (pp (ot ((ml C.n) B.S1 - M.S1) H.S1) C.gg) ((kb 2 C.g C.g) w) = ip (pp (ot ((ml C.n) B.S1 - M.S1) H.S1) C.gg) 0
    simp only [ip_kb, kb_pp, C.kb_gg, ip_zero] at z
    --> z : ip (pp (ot ((ml C.n) B.S1 - M.S1) H.S1) C.gg) w = 0
    simp only [add_ip, sub_ip, smul_ip, z, sg_ev] at a b ⊢; rw [abs_le] at a b ⊢; constructor <;> linarith only [a.1, a.2, b.1, b.2]
  --> ⊢ ∀ (t : Wf 2), (kb 0 C.g C.g) t = 0 → |C.Kf (ot B.S1 H.S1) t - ip (ot K.S1 H.S1) t| ≤ nh * (2.49 * c + k) * nr t
  intro t ht
  --> t : Wf 2;  ht : (kb 0 C.g C.g) t = 0
  have A1 : Ap (pm (Equiv.swap 0 1) (ml (fun x => vv (x 0 - x 1)) (P.ten B).S2 - Z.S2)) (0.566 * c) c := ⟨by positivity, c0, fun t => by
    --> ht : (kb 0 C.g C.g) t✝ = 0;  t : SM (Cf 2)
    --> ⊢ |ip ((pm (Equiv.swap 0 1)) ((ml fun x => vv (x 0 - x 1)) (P.ten B).S2 - Z.S2)) t| ≤ 0.566 * c * tn 0 t + c * nr t
    rw [← ip_sw, ← nr_pm (Equiv.swap 0 1) t, ← tn_pm (Equiv.swap 0 1) (i := 1) (j := 0) rfl t]; /-> ⊢ |ip … ((pm (Equiv.swap 0 1)) t)| ≤ 0.566 * c * tn 1 ((pm (Equiv.swap 0 1)) t) + c * nr ((pm (Equiv.swap 0 1)) t) -/ exact hf_ee' F hf v vz 1 _⟩
  have n0 := nr_nonneg t
  --> n0 : 0 ≤ nr t
  have a := lift_ap A1 (ot H.S1 C.g) (Equiv.swap 1 2) (G := C.Fm (· 0) (pp (ot B.S1 H.S1) C.gg) + pp (ot (ml C.n B.S1) H.S1) C.gg - pm sg2 (pp Z.S2 (ot H.S1 C.g))) (fun r => by
    --> r : Cf 4
    --> ⊢ ((C.Fm fun x => x 0) (pp (ot B.S1 H.S1) C.gg) + pp (ot ((ml C.n) B.S1) H.S1) C.gg - (pm sg2) (pp Z.S2 (ot H.S1 C.g))) r = ((pm (Equiv.swap 0 1)) ((ml fun x => vv (x 0 - x 1)) (P.ten B).S2 - Z.S2)) ![r ((Equiv.swap 1 2) 0), r ((Equiv.swap 1 2) 1)] * (ot H.S1 C.g) ![r ((Equiv.swap 1 2) 2), r ((Equiv.swap 1 2) 3)]
    simp only [SchwartzMap.add_apply, SchwartzMap.sub_apply, pm_apply, swp2, C.Fm_apply Cx.c0, ml_apply (tmp_ee _ _), v.f _ 0]
    simp [sg_ev, ml_apply C.nt, gg_apply, cg, p1.f, hb.2.1.f, Equiv.swap_apply_def]; ring) (p02 (pp t C.gg))
  --> a : |ip ((C.Fm fun x => x 0) (pp (ot B.S1 H.S1) C.gg) + pp (ot ((ml C.n) B.S1) H.S1) C.gg - (pm sg2) (pp Z.S2 (ot H.S1 C.g))) (p02 (pp t C.gg))| ≤ nr (ot H.S1 C.g) * (0.566 * c * tn ((Equiv.swap 1 2) 0) (p02 (pp t C.gg)) + c * nr (p02 (pp t C.gg)))
  rw [tn_pm (Equiv.swap 0 2) (i := Equiv.swap 1 2 0) (j := 2) rfl, (tn_pp _ _).2, nr_pm, nr_pp, C.nr_gg] at a
  --> a : … ≤ nr (ot H.S1 C.g) * (0.566 * c * (nr t * tn 0 C.gg) + c * (nr t * 1))
  have a := a.trans (mul_le_mul nx (show _ ≤ 2.49 * c * nr t by nlinarith only [tn_gg C, mul_nonneg c0 n0]) (by have := tn_nonneg 0 C.gg; positivity) ((nr_nonneg _).trans nx))
  --> a : … ≤ nh * (2.49 * c * nr t)
  have z : ip (pp (ot (ml C.n B.S1) H.S1) C.gg) (p02 (kb 0 C.g C.g (pp t C.gg))) = 0 := by simp [kb_pp, ht]
  rw [p02, pm_kb, Equiv.swap_apply_left, ip_kb] at z; simp only [kb_pp, C.kb_gg] at z
  --> z : ip (pp (ot ((ml C.n) B.S1) H.S1) C.gg) ((pm (Equiv.swap 0 2)) (pp t C.gg)) = 0
  have e := K_of C (G := pm sg2 (pp Z.S2 (ot H.S1 C.g))) (K := ot K.S1 H.S1 + ot ((Z.ch P).sub K).S1 H.S1) (fun r => by
    --> r : Fin 4 → Space
    --> ⊢ ∫ (c : Space), C.g c * ((pm sg2) (pp Z.S2 (ot H.S1 C.g))) (update r 0 c) = (ot K.S1 H.S1 + ot ((Z.ch P).sub K).S1 H.S1) ![r 2, r 1] * C.g (r 3)
    simp only [SchwartzMap.add_apply, ot_apply, ← hk.2.1.f _ 0 0, sub_f, vk.f, ← add_mul, add_sub_cancel, ch_f hk.1.1 p1, ← integral_mul_const]
    --> ⊢ … = ∫ (a : Space), P.S1 a * Z.f (![r 2, r 1] 0) a 0 * H.S1 (![r 2, r 1] 1) * C.g (r 3)
    exact icongr fun a => by simp [sg_ev, vz.g, cg]; ring) t
  --> e : ip ((pm sg2) (pp Z.S2 (ot H.S1 C.g))) (p02 (pp t C.gg)) = ip (ot K.S1 H.S1 + ot ((Z.ch P).sub K).S1 H.S1) t
  have b := ip_le ((nr_ot _ _).le.trans (mul_le_mul hk.nr hh.nr (nr_nonneg _) ((nr_nonneg _).trans hk.nr))) (le_refl (nr t))
  --> b : |ip (ot ((Z.ch P).sub K).S1 H.S1) t| ≤ k * nh * nr t
  simp only [add_ip, sub_ip, z, e] at a; rw [Cx.Kf]; rw [abs_le] at a b ⊢; constructor <;> linarith only [a.1, a.2, b.1, b.2]
omit F p1 cg e1 he in
def GX.VX : GX := ⟨gN, fun i k => if k = 0 then gC i else if k = 1 ∨ k = 2 then gA i else if k = 4 then -gA i else 0, True⟩
def GX.fg (N P T : GX) : GX := ((GX.VX.sub N.p01).mul P).mul T.p12.p01
omit F p1 cg e1 he in
def GX.TF (G A : GX) (o c : ℝ) : Prop := G.V3 ∧ A.V3 ∧ √(o ^ 2 - 2 * gr 3 k3 G A + gs 3 k3 A) ≤ c
lemma src_rest {N T A A' K : GX} {t : Wf 2} {nt ne d o1 o2 c1 c2 k} (n : N.Rad) (cn : C.n = N.rf) (vt : T.V2) (va : A'.V3) (vk : K.V2) (ht : nr t ≤ nt) (hd : nr (t - T.S2) ≤ d) (hne : nr Ee.S1 ≤ ne)
    (h1 : nr (C.FG 0 (pp (t - T.S2) C.gg)) ≤ o1) (h2 : nr (C.FG 0 (pp T.S2 C.gg)) ≤ o2) (h3 : (N.fg P T).TF A o2 c1) (h4 : ((A.add ((Ee.mul T.p12.p01).sc 0.5)).sub A').N3 c2) (hk : ((A.ch P).sub K).N2 k) :
    SrcP C t (T3 C A'.S3) K.S2 (nt * (0.000015 + 0.5 * ea)) (nt * (0.00006 + 0.5 * eb) + o1 + c1 + c2 + 0.5 * d * ne) (nt * 0.0002 + o1 + c1 + k) := by
  have g1 : nr C.g = 1 := by simp [nr, C.g1]
  have eG : T3 C (N.fg P T).S3 = C.FG 0 (pp T.S2 C.gg) := by
    ext r; rw [T3_f C h3.1, FG_apply F]; simp only [fg, mul_f, sub_f, p01_f, p12_f, n.f, p1.f, vt.g, pp_apply, gg_apply, cg, cn, Matrix.cons_val]
    --> r : Cf 4
    --> ⊢ (VX.f (r 2) (r 0) (r 1) - N.rf (r 0)) * P.S1 (r 2) * T.S2 ![r 0, r 1] * P.S1 (r 3) = (gF (‖r 2 - r 0‖ ^ 2) - N.rf (r 0)) * (T.S2 ![r 0, r 1] * (P.S1 (r 2) * P.S1 (r 3)))
    rw [show GX.VX.f (r 2) (r 0) (r 1) = gF (‖r 2 - r 0‖ ^ 2) from sum_congr rfl fun i _ => congrArg (gC i * exp ·) (by simp [GX.VX, ge, dt, nsq]; ring)]; /-> ⊢ (gF (‖r 2 - r 0‖ ^ 2) - N.rf (r 0)) * P.S1 (r 2) * T.S2 ![r 0, r 1] * P.S1 (r 3) = … -/ ring
  have f1 : nr (C.FG 0 (pp T.S2 C.gg) - T3 C A.S3) ≤ c1 := le_trans (sqrt_le_sqrt (by
    --> ⊢ ip ((C.FG 0) (pp T.S2 C.gg) - T3 C A.S3) ((C.FG 0) (pp T.S2 C.gg) - T3 C A.S3) ≤ o2 ^ 2 - 2 * gr 3 k3 (N.fg P T) A + gs 3 k3 A
    rw [gr3 h3.1 h3.2.1, gs3 h3.2.1, ← ip_T3 C, ← ip_T3 C, eG]; simp only [ip_sub, sub_ip, ip_comm (T3 C _) (C.FG _ _)]; linarith only [(sqrt_le_iff.1 h2).2])) h3.2.2
  have f2 : nr (T3 C A.S3 + (0.5 : ℝ) • pp T.S2 (ot Ee.S1 C.g) - T3 C A'.S3) ≤ c2 := le_trans (le_of_eq (by
    --> ⊢ nr (T3 C A.S3 + 0.5 • pp T.S2 (ot Ee.S1 C.g) - T3 C A'.S3) = √(gs 3 k3 ((A.add (sc 0.5 (Ee.mul T.p12.p01))).sub A'))
    rw [gs3 h4.1, ← ip_T3 C, ← nr]; congr 1; ext r; rw [T3_f C h4.1]; simp [T3_f C va, T3_f C h3.2.1, e1.f, vt.g]; ring)) h4.2
  have f3 : nr (pp (t - T.S2) (ot Ee.S1 C.g)) ≤ d * ne := by rw [nr_pp, nr_ot, g1, mul_one]; /-> ⊢ nr (t - T.S2) * nr Ee.S1 ≤ d * ne -/ exact mul_le_mul hd hne (nr_nonneg _) ((nr_nonneg _).trans hd)
  have t0 := nr_nonneg t
  --> t0 : 0 ≤ nr t
  have core : ∀ w, |ip (C.FG 0 (pp t C.gg)) w - ip (T3 C A.S3) w| ≤ (o1 + c1) * nr w := fun w => by
    --> w : SM (Cf 4)  ⊢ |ip ((C.FG 0) (pp t C.gg)) w - ip (T3 C A.S3) w| ≤ (o1 + c1) * nr w
    have a := ip_le h1 (le_refl (nr w)); have b := ip_le f1 (le_refl (nr w))
    --> a : |ip ((C.FG 0) (pp (t - T.S2) C.gg)) w| ≤ o1 * nr w
    --> b : |ip ((C.FG 0) (pp T.S2 C.gg) - T3 C A.S3) w| ≤ c1 * nr w
    simp only [sub_pp, map_sub, sub_ip] at a b; rw [abs_le] at a b ⊢; /-> a : -(o1 * nr w) ≤ ip ((C.FG 0) (pp t C.gg)) w - ip ((C.FG 0) (pp T.S2 C.gg)) w ∧ ip ((C.FG 0) (pp t C.gg)) w - ip ((C.FG 0) (pp T.S2 C.gg)) w ≤ o1 * nr w;  b : -(c1 * nr w) ≤ ip ((C.FG 0) (pp T.S2 C.gg)) w - ip (T3 C A.S3) w ∧ ip ((C.FG 0) (pp T.S2 C.gg)) w - ip (T3 C A.S3) w ≤ c1 * nr w  ⊢ -((o1 + c1) * nr w) ≤ … ∧ ip ((C.FG 0) (pp t C.gg)) w - ip (T3 C A.S3) w ≤ (o1 + c1) * nr w -/ constructor <;> linarith only [a.1, a.2, b.1, b.2]
  have near : ∀ i, i = 2 ∨ i = 0 → ∀ w, |ip (C.Fm (· 0) (pp t C.gg)) w - ip (C.FG 0 (pp t C.gg)) w| ≤ nt * (0.000015 * tn i w + 0.00006 * nr w) := fun i hi w => by
    --> i : Fin 4;  hi : i = 2 ∨ i = 0;  w : SM (Cf 4)
    --> ⊢ |ip ((C.Fm fun x => x 0) (pp t C.gg)) w - ip ((C.FG 0) (pp t C.gg)) w| ≤ nt * (15e-6 * tn i w + 6e-5 * nr w)
    have := tn_nonneg i w; have := nr_nonneg w
    --> this✝ : 0 ≤ tn i w;  this : 0 ≤ nr w
    grw [FG_near F C hi, (tn_pp _ _).2, nr_pp, C.nr_gg, tn_gg C, ← ht]; /-> ⊢ 57e-7 * (nr t * 2.62 * tn i w) + 6e-5 * (nr t * 1 * nr w) ≤ nr t * (15e-6 * tn i w + 6e-5 * nr w) -/ nlinarith only [mul_nonneg t0 (tn_nonneg i w)]
  constructor
  --> ⊢ ∀ (w : Wf 4), (kb 2 C.g C.g) w = 0 → |ip ((C.Fm fun x => x 0) (pp t C.gg) + 0.5 • C.Fe (pp t C.gg) - T3 C A'.S3) w| ≤ nt * (15e-6 + 0.5 * ea) * tn 2 w + … * nr w
  · intro w _
    --> w : Wf 4;  a✝ : (kb 2 C.g C.g) w = 0
    have a := core w; have b := near 2 (.inl rfl) w; have c := ip_le f2 (le_refl (nr w)); have d := ip_le f3 (le_refl (nr w))
    --> hd : nr (t - T.S2) ≤ d✝;  f3 : nr (pp (t - T.S2) (ot Ee.S1 C.g)) ≤ d✝ * ne
    --> a : |ip ((C.FG 0) (pp t C.gg)) w - ip (T3 C A.S3) w| ≤ (o1 + c1) * nr w
    --> b : |ip ((C.Fm fun x => x 0) (pp t C.gg)) w - ip ((C.FG 0) (pp t C.gg)) w| ≤ nt * (15e-6 * tn 2 w + 6e-5 * nr w)
    --> c : |ip (T3 C A.S3 + 0.5 • pp T.S2 (ot Ee.S1 C.g) - T3 C A'.S3) w| ≤ c2 * nr w
    --> d : |ip (pp (t - T.S2) (ot Ee.S1 C.g)) w| ≤ d✝ * ne * nr w
    --> ⊢ … ≤ nt * (15e-6 + 0.5 * ea) * tn 2 w + (… + 0.5 * d✝ * ne) * nr w
    have e := (lift_e C he t w).trans (mul_le_mul_of_nonneg_right ht (add_nonneg (mul_nonneg he.1 (tn_nonneg _ _)) (mul_nonneg he.2.1 (nr_nonneg _))))
    --> e : |ip (C.Fe (pp t C.gg) - pp t (ot Ee.S1 C.g)) w| ≤ nt * (ea * tn 2 w + eb * nr w)
    simp only [sub_pp, sub_ip, add_ip, smul_ip] at c d e ⊢; rw [abs_le] at a b c d e ⊢; constructor <;> linarith only [a.1, a.2, b.1, b.2, c.1, c.2, d.1, d.2, e.1, e.2]
  --> ⊢ ∀ (t_1 : Wf 2), (kb 0 C.g C.g) t_1 = 0 → |C.Kf t t_1 - ip K.S2 t_1| ≤ (nt * 2e-4 + o1 + c1 + k) * nr t_1
  intro s _
  --> s : Wf 2;  a✝ : (kb 0 C.g C.g) s = 0  ⊢ |C.Kf t s - ip K.S2 s| ≤ (nt * 2e-4 + o1 + c1 + k) * nr s
  have a := core (p02 (pp s C.gg)); have b := near 0 (.inr rfl) (p02 (pp s C.gg)); have c := ip_le hk.nr (le_refl (nr s))
  --> a : |ip ((C.FG 0) (pp t C.gg)) (p02 (pp s C.gg)) - ip (T3 C A.S3) (p02 (pp s C.gg))| ≤ (o1 + c1) * nr (p02 (pp s C.gg))
  --> b : |ip ((C.Fm fun x => x 0) (pp t C.gg)) (p02 (pp s C.gg)) - ip ((C.FG 0) (pp t C.gg)) (p02 (pp s C.gg))| ≤ nt * (15e-6 * tn 0 (p02 (pp s C.gg)) + 6e-5 * nr (p02 (pp s C.gg)))
  --> c : |ip ((A.ch P).sub K).S2 s| ≤ k * nr s
  have e := K_of C (G := T3 C A.S3) (K := K.S2 + ((A.ch P).sub K).S2) (fun r => by
    --> r : Fin 4 → Space
    --> ⊢ ∫ (c : Space), C.g c * (T3 C A.S3) (update r 0 c) = (K.S2 + ((A.ch P).sub K).S2) ![r 2, r 1] * C.g (r 3)
    simp only [SchwartzMap.add_apply, ← hk.2.1.g _ _ 0, sub_f, vk.g, add_sub_cancel, ch_f hk.1.1 p1, ← integral_mul_const]
    --> ⊢ ∫ (c : Space), C.g c * (T3 C A.S3) (update r 0 c) = ∫ (a : Space), P.S1 a * A.f (r 2) a (r 1) * C.g (r 3)
    exact icongr fun a => by simp [T3_f C h3.2.1, cg]; ring) s
  --> e : ip (T3 C A.S3) (p02 (pp s C.gg)) = ip (K.S2 + ((A.ch P).sub K).S2) s
  rw [tn_pm (Equiv.swap 0 2) (i := 0) (j := 2) rfl] at b
  --> b : … ≤ nt * (15e-6 * tn 2 (pp s C.gg) + 6e-5 * nr (p02 (pp s C.gg)))
  simp only [e, add_ip, tn_pp, nr_pm, nr_pp, C.nr_gg] at a b
  --> a : |… - (ip K.S2 s + ip ((A.ch P).sub K).S2 s)| ≤ (o1 + c1) * (nr s * 1)
  --> b : … ≤ nt * (15e-6 * (nr s * tn 0 C.gg) + 6e-5 * (nr s * 1))
  have p := mul_nonneg (t0.trans ht) (nr_nonneg s)
  --> p : 0 ≤ nt * nr s
  rw [Cx.Kf]; rw [abs_le] at a b c ⊢; constructor <;> linarith only [a.1, a.2, b.1, b.2, c.1, c.2, p, mul_le_mul_of_nonneg_left (tn_gg C) p]
omit e1 he in
lemma src_fin {y G K a b k} (h : SrcP C y G K a b k) (sy : Sw y) {L : GX} {m0 m} (d : (L.sub L.p01).D3 m0 m) (z : Wf 2)
    (e : ∀ r, L.f (r 2) (r 0) (r 1) * C.g (r 3) = G r + p01 G r + pp z C.gg r) (w) (an : p02 w = -w) (hw : kb 2 C.g C.g w = 0) :
    |ip (C.F2 (pp y C.gg)) w| ≤ 2 * a * tn 2 w + 2 * b * nr w + min (m0 * nr w) (m * JD 2 w) / 2 := by
  have a1 := h.1 w hw
  --> a1 : |ip ((C.Fm fun x => x 0) (pp y C.gg) + 0.5 • C.Fe (pp y C.gg) - G) w| ≤ a * tn 2 w + b * nr w
  have a2 := h.1 (p01 w) (by simpa only [hw, map_zero, sw_ev] using (pm_kb (Equiv.swap 0 1) 2 C.g C.g w).symm)
  --> a2 : |ip ((C.Fm fun x => x 0) (pp y C.gg) + 0.5 • C.Fe (pp y C.gg) - G) (p01 w)| ≤ a * tn 2 (p01 w) + b * nr (p01 w)
  rw [tn_pm (Equiv.swap 0 1) (i := 2) (j := 2) rfl, nr_pm, ip_sw] at a2
  --> a2 : |ip ((pm (Equiv.swap 0 1)) …) w| ≤ a * tn 2 w + b * nr w
  have e1 : C.F2 (pp y C.gg) = (C.Fm (· 0) (pp y C.gg) + (0.5 : ℝ) • C.Fe (pp y C.gg) - G) + p01 (C.Fm (· 0) (pp y C.gg) + (0.5 : ℝ) • C.Fe (pp y C.gg) - G) + (G + p01 G) := by
    ext r; simp [Cx.F2, C.Fm_apply Cx.c0, C.Fm_apply Cx.c1, C.Fe_apply, sw_ev, sy (r 1)]; /-> r : Cf 4  ⊢ (long) -/ ring
  have z0 := congrArg (ip (pp z C.gg)) hw
  --> z0 : ip (pp z C.gg) ((kb 2 C.g C.g) w) = ip (pp z C.gg) 0
  simp only [ip_kb, kb_pp, C.kb_gg, ip_zero] at z0
  --> z0 : ip (pp z C.gg) w = 0
  have e2 : ip (T3 C (L.sub L.p01).S3) w = 2 * ip (G + p01 G) w := by
    rw [show T3 C (L.sub L.p01).S3 = (G + p01 G + pp z C.gg) - p02 (G + p01 G + pp z C.gg) by
      ext r; rw [T3_f C d.1, SchwartzMap.sub_apply, pm_apply]; simp only [SchwartzMap.add_apply, ← e]; simp [sw_ev, sub_mul], sub_ip, ← ip_sw, an, ip_neg, add_ip, z0]; /-> ⊢ ip (G + p01 G) w + 0 - -(ip (G + p01 G) w + 0) = 2 * ip (G + p01 G) w -/ ring
  have b0 := ip_le (f := T3 C (L.sub L.p01).S3) (a := m0) (by rw [nr, ip_T3, ← gs3 d.1]; exact d.2.2.1) (le_refl (nr w))
  --> b0 : |ip (T3 C (L.sub L.p01).S3) w| ≤ m0 * nr w
  have b1 : |ip (T3 C (L.sub L.p01).S3) w| ≤ m * JD 2 w := by
    generalize L.sub L.p01 = R at d
    --> R : GX;  d : R.D3 m0 m  ⊢ |ip (T3 C R.S3) w| ≤ m * JD 2 w
    have K := kerOK F.toMF (by norm_num : 6 < 8)
    --> h : SrcP C y G K✝ a b k;  K : KerOK (kC 6) (kM 6) (kW 6) (kS 6) (kZ 6)
    refine quad_le (fun s => ?_) d.2.2.2
    --> s : ℝ
    --> ⊢ 2 * (s * ip (T3 C R.S3) w) ≤ kZ 6 * m0 ^ 2 + ∑ j ∈ range (kM 6), kW 6 j * gs 3 k3 (heat2 (kS 6 j / 2) R) + s ^ 2 * (2 * Ti 2 w w + 9 * ip w w)
    have := dual2 K 2 0 (T3 C R.S3) (s • w) (fun j => T3 C (R.heat2 (kS 6 j / 2)).S3) (fun j => T3 C (R.heat (kS 6 j / 2)).S3) fun j hj => by
      --> j : ℕ;  hj : j < kM 6
      --> ⊢ Hi 2 (kS 6 j / 2) (T3 C R.S3) (T3 C (heat (kS 6 j / 2) R).S3) ∧ Hi 0 (kS 6 j / 2) (T3 C (heat (kS 6 j / 2) R).S3) (T3 C (heat2 (kS 6 j / 2) R).S3)
      have a := d.2.1 j hj; have p := half_pos (K.2.2.1 j hj)
      --> h : SrcP C y G K✝ a✝ b k
      --> a1 : |ip ((C.Fm fun x => x 0) (pp y C.gg) + 0.5 • C.Fe (pp y C.gg) - G) w| ≤ a✝ * tn 2 w + b * nr w
      --> a2 : … ≤ a✝ * tn 2 w + b * nr w
      --> a : (heat2 (kS 6 j / 2) R).ok ∧ (heat (kS 6 j / 2) R).V3 ∧ (heat2 (kS 6 j / 2) R).V3
      --> p : 0 < kS 6 j / 2
      constructor <;> intro r
      --> r : Cf 4
      --> ⊢ (T3 C (heat (kS 6 j / 2) R).S3) r = ∫ (y : Space), hk (kS 6 j / 2) (r 2 - y) * (T3 C R.S3) (update r 2 y)
      · rw [T3_f C a.2.1, heat_f p a.1.1, ← integral_mul_const]; /-> ⊢ ∫ (a : Space), hk (kS 6 j / 2) (r 2 - a) * R.f a (r 0) (r 1) * C.g (r 3) = … -/ exact icongr fun _ => by simp [T3_f C d.1, mul_assoc]
      --> r : Cf 4
      --> ⊢ (T3 C (heat2 (kS 6 j / 2) R).S3) r = ∫ (y : Space), hk (kS 6 j / 2) (r 0 - y) * (T3 C (heat (kS 6 j / 2) R).S3) (update r 0 y)
      · rw [T3_f C a.2.2, heat2, p01_f, heat_f (A := (R.heat _).p01) p a.1, ← integral_mul_const]; /-> ⊢ ∫ (a : Space), hk (kS 6 j / 2) (r 0 - a) * (heat (kS 6 j / 2) R).p01.f a (r 2) (r 1) * C.g (r 3) = … -/ exact icongr fun _ => by simp [T3_f C a.2.1, mul_assoc]
    --> this : 2 * ip (T3 C R.S3) (s • w) ≤ kZ 6 * ip (T3 C R.S3) (T3 C R.S3) + ∑ j ∈ range (kM 6), kW 6 j * ip (T3 C (heat2 (kS 6 j / 2) R).S3) (T3 C (heat2 (kS 6 j / 2) R).S3) + (Ti 2 (s • w) (s • w) + Ti 0 (s • w) (s • w) + kC 6 * ip (s • w) (s • w))
    have t := Ti_pm (Equiv.swap 0 2) 0 w w
    --> t : Ti 0 ((pm (Equiv.swap 0 2)) w) ((pm (Equiv.swap 0 2)) w) = Ti ((Equiv.symm (Equiv.swap 0 2)) 0) w w
    rw [sum_congr rfl fun j hj => by rw [gs3 (d.2.1 j (mem_range.1 hj)).2.2]]
    --> ⊢ 2 * (s * ip (T3 C R.S3) w) ≤ kZ 6 * m0 ^ 2 + ∑ j ∈ range (kM 6), kW 6 j * ip (heat2 (kS 6 j / 2) R).S3 (heat2 (kS 6 j / 2) R).S3 + s ^ 2 * (2 * Ti 2 w w + 9 * ip w w)
    simp only [an, Ti_neg, neg_Ti, neg_neg, Equiv.symm_swap, sw_ev] at t
    --> t : Ti 0 w w = Ti 2 w w
    simp only [ip_smul, smul_ip, Ti_smul, smul_Ti, ip_T3, t, ← gs3 d.1] at this
    --> this : 2 * (s * ip (T3 C R.S3) w) ≤ kZ 6 * gs 3 k3 R + ∑ x ∈ range (kM 6), kW 6 x * ip (heat2 (kS 6 x / 2) R).S3 (heat2 (kS 6 x / 2) R).S3 + (s * (s * Ti 2 w w) + s * (s * Ti 2 w w) + kC 6 * (s * (s * ip w w)))
    linarith [mul_le_mul_of_nonneg_right F.k.2.2.1 (mul_nonneg (sq_nonneg s) (ip_nonneg w)), mul_le_mul_of_nonneg_left (sqrt_le_iff.1 d.2.2.1).2 K.2.1]
  have b := le_min b0 b1
  --> h : SrcP C y G K a b✝ k
  --> a1 : |ip ((C.Fm fun x => x 0) (pp y C.gg) + 0.5 • C.Fe (pp y C.gg) - G) w| ≤ a * tn 2 w + b✝ * nr w
  --> a2 : … ≤ a * tn 2 w + b✝ * nr w;  b : |ip (T3 C (L.sub L.p01).S3) w| ≤ min (m0 * nr w) (m * JD 2 w)
  --> ⊢ |ip (C.F2 (pp y C.gg)) w| ≤ 2 * a * tn 2 w + 2 * b✝ * nr w + min (m0 * nr w) (m * JD 2 w) / 2
  rw [e2] at b; rw [e1, add_ip, add_ip]; rw [abs_le] at a1 a2 b ⊢; constructor <;> linarith only [a1.1, a1.2, a2.1, a2.2, b.1, b.2]
end Src
section Fin1
def Ao (f : Wf 4) : Wf 4 := (0.5 : ℝ) • (f - p02 f - p13 (f - p02 f))
def Ay (y x : Wf 2) := Ao (pp y x)
lemma p_sq (i j : Fin 4) (f : Wf 4) : pm (Equiv.swap i j) (pm (Equiv.swap i j) f) = f := by ext x; /-> x : Cf 4  ⊢ ((pm (Equiv.swap i j)) ((pm (Equiv.swap i j)) f)) x = f x -/ simp [Function.comp_def]
lemma p_comm (f : Wf 4) : p02 (p13 f) = p13 (p02 f) := by ext x; simp only [pm_apply]; congr 1; funext i; /-> x : Cf 4;  i : Fin 4  ⊢ ((x ∘ ⇑(Equiv.swap 0 2)) ∘ ⇑(Equiv.swap 1 3)) i = ((x ∘ ⇑(Equiv.swap 1 3)) ∘ ⇑(Equiv.swap 0 2)) i -/ fin_cases i <;> rfl
lemma Ay_anti (y x) : Anti (Ay y x) := by
  simp only [Anti, Ay, Ao, map_smul, map_sub, p_comm, p_sq, ← smul_neg]; /-> ⊢ 0.5 • ((pm (Equiv.swap 0 2)) (pp y x) - pp y x - (p13 (p02 (pp y x)) - p13 (pp y x))) = 0.5 • -(pp y x - p02 (pp y x) - (p13 (pp y x) - p13 (p02 (pp y x)))) ∧ 0.5 • ((pm (Equiv.swap 1 3)) (pp y x) - (pm (Equiv.swap 1 3)) (p02 (pp y x)) - (pp y x - p02 (pp y x))) = 0.5 • -(pp y x - p02 (pp y x) - (p13 (pp y x) - p13 (p02 (pp y x)))) -/ constructor <;> congr 1 <;> abel
lemma Ay_sy {y x} (a : Sw y) (b : Sw x) : Sy (Ay y x) := ⟨Ay_anti y x, by
  --> ⊢ (pm fl) (Ay y x) = Ay y x
  ext r; simp [Ay, Ao, sw_ev, a (r 1), a (r 3), b (r 1), b (r 3)]; left; /-> r : Cf 4  ⊢ y ![r 0, r 1] * x ![r 2, r 3] - y ![r 0, r 3] * x ![r 2, r 1] - (y ![r 2, r 1] * x ![r 0, r 3] - y ![r 2, r 3] * x ![r 0, r 1]) = y ![r 0, r 1] * x ![r 2, r 3] - y ![r 2, r 1] * x ![r 0, r 3] - (y ![r 0, r 3] * x ![r 2, r 1] - y ![r 2, r 3] * x ![r 0, r 1]) -/ ring⟩
lemma Sy.add {f g} (a : Sy f) (b : Sy g) : Sy (f + g) := ⟨a.1.add b.1, by rw [map_add, a.2, b.2]⟩
lemma Sy.smul {f} (a : Sy f) (c : ℝ) : Sy (c • f) := ⟨a.1.smul c, by rw [map_smul, a.2]⟩
lemma Sy.sub {f g} (a : Sy f) (b : Sy g) : Sy (f - g) := ⟨a.1.sub b.1, by rw [map_sub, a.2, b.2]⟩
lemma HH_pm {s : Equiv.Perm (Fin 4)} (h : s = Equiv.swap 0 2 ∨ s = Equiv.swap 1 3 ∨ s = fl) (f g) : HH (pm s f) (pm s g) = HH f g := by
  rw [HH, HH, TT_pm, ← ip_pm s (ml V4 f)]; congr 2; ext r; simp only [pm_apply, ml_apply V4_tmp]; congr 1
  --> r : Cf 4  ⊢ V4 r = V4 (r ∘ ⇑s)
  rcases h with rfl | rfl | rfl <;> simp only [V4, Fin.sum_univ_four, Function.comp_apply, sw_ev, vv_sub (r 3) (r _), vv_sub (r _) (r 0), vv_sub (r 2) (r 1)] <;> ring
lemma Anti.Ay {u} (h : Anti u) (y x) : ip (Ay y x) u = 2 * ip (pp y x) u ∧ HH (Ay y x) u = 2 * HH (pp y x) u ∧ TT (Ay y x) u = 2 * TT (pp y x) u := by
  have k : ∀ B : Wf 4 → Wf 4 → ℝ, (∀ f g, B (f - g) u = B f u - B g u) → (∀ (c : ℝ) f, B (c • f) u = c * B f u) → (∀ f, B f (-u) = -B f u) → (∀ f, B (p02 f) (p02 u) = B f u ∧ B (p13 f) (p13 u) = B f u) → ∀ f, B (Ao f) u = 2 * B f u := fun B a b c d f => by
    --> B : Wf 4 → Wf 4 → ℝ;  a : ∀ (f g : Wf 4), B (f - g) u = B f u - B g u
    --> b : ∀ (c : ℝ) (f : Wf 4), B (c • f) u = c * B f u;  c : ∀ (f : Wf 4), B f (-u) = -B f u
    --> d : ∀ (f : Wf 4), B (p02 f) (p02 u) = B f u ∧ B (p13 f) (p13 u) = B f u;  f : Wf 4
    --> ⊢ B (Ao f) u = 2 * B f u
    simp only [h.1, h.2, c, neg_eq_iff_eq_neg] at d; simp only [Ao, a, b, d]; /-> d : ∀ (f : Wf 4), B (p02 f) u = -B f u ∧ B (p13 f) u = -B f u  ⊢ 0.5 * (B f u - -B f u - -(B f u - -B f u)) = 2 * B f u -/ ring
  exact ⟨k ip (by simp) (by simp) (by simp) (by simp) _, k HH (by simp) (by simp) (by simp) (fun f => ⟨HH_pm (.inl rfl) _ _, HH_pm (.inr (.inl rfl)) _ _⟩) _,
    k TT (by simp [TT]) (by simp [TT, mul_sum]) (by simp [TT]) (fun f => ⟨TT_pm .., TT_pm ..⟩) _⟩
lemma Ay_lin (y y' x : Wf 2) (c : ℝ) : Ay (y - y') x = Ay y x - Ay y' x ∧ Ay x (y - y') = Ay x y - Ay x y' ∧ Ay (c • y) x = c • Ay y x ∧ Ay y (c • x) = c • Ay y x := by
  simp only [Ay, Ao, sub_pp, pp_sub, smul_pp, pp_smul, map_sub, map_smul]; and_intros <;> module
lemma chn_ex (y x : Wf 2) : ∃ K : Wf 2, (∀ p, K p = ip (sl 1 ![p 0, 0] y) (sl 1 ![p 1, 0] x)) ∧ nr K ≤ nr y * nr x := by
  haveI : (volume : Measure (Space × Space)).IsAddHaarMeasure := Measure.prod.instIsAddHaarMeasure _ _
  have cv : ∀ f : Wf 2, ∃ G : SM (Space × Space), (∀ p, G p = f ![p.1, p.2]) ∧ nr G = nr f := fun f => by
    --> f : Wf 2  ⊢ ∃ G, (∀ (p : Space × Space), G p = f ![p.1, p.2]) ∧ nr G = nr f
    obtain ⟨G, hG⟩ := cmp_ex f (fun p : Space × Space => ![p.1, p.2]) (by simp) (by simp) (finTwoArrowEquiv Space).symm.injective
    --> G : SM (Space × Space);  hG : ∀ (x : Space × Space), G x = f ![x.1, x.2]
    exact ⟨G, hG, by simp only [nr, ip, hG, ← int_two fun a b => f ![a, b] * f ![a, b], v2_eta]⟩
  obtain ⟨X, hX, nX⟩ := cv y; obtain ⟨U, hU, nU⟩ := cv x
  --> X : SM (Space × Space);  hX : ∀ (p : Space × Space), X p = y ![p.1, p.2];  nX : nr X = nr y
  --> U : SM (Space × Space);  hU : ∀ (p : Space × Space), U p = x ![p.1, p.2];  nU : nr U = nr x
  exact ⟨kk X U, fun p => by simp [kk_apply, ip, hX, hU], nX ▸ nU ▸ kk_nr _ _⟩
def chn (y x : Wf 2) := (chn_ex y x).choose
lemma chn_apply (y x p) : chn y x p = ip (sl 1 ![p 0, 0] y) (sl 1 ![p 1, 0] x) := (chn_ex y x).choose_spec.1 p
lemma chn_le {y x a b} (h : nr y ≤ a) (k : nr x ≤ b) : nr (chn y x) ≤ a * b := (chn_ex y x).choose_spec.2.trans (mul_le_mul h k (nr_nonneg _) ((nr_nonneg _).trans h))
lemma chn_split (y x : Wf 2) {f g : Orb} (f1 : ip f f = 1) (g1 : ip g g = 1) {a b c d} (h1 : nr (kb 1 g g y) ≤ a) (h2 : nr (kb 1 f f (x - ot g g)) ≤ b) (h3 : nr (y - ot f f) ≤ c) (h4 : nr (x - ot g g) ≤ d) : nr (chn y x) ≤ a + b + c * d := by
  rw [show chn y x = chn (kb 1 g g y) (ot g g) + chn (ot f f) (kb 1 f f (x - ot g g)) + chn (y - ot f f) (x - ot g g) by
    ext p; simp [chn_apply, sl_ot, f1, g1, ip_comm (sl _ _ y) g]; /-> p : Cf 2  ⊢ ip ((sl 1 ![p 0, 0]) y) ((sl 1 ![p 1, 0]) x) = g (p 1) * ip g ((sl 1 ![p 0, 0]) y) + (ip f ((sl 1 ![p 1, 0]) x) * f (p 0) - g (p 1) * ip f g * f (p 0)) + (ip ((sl 1 ![p 0, 0]) y) ((sl 1 ![p 1, 0]) x) - f (p 0) * ip f ((sl 1 ![p 1, 0]) x) - g (p 1) * (ip g ((sl 1 ![p 0, 0]) y) - f (p 0) * ip f g)) -/ ring]
  --> ⊢ nr (chn ((kb 1 g g) y) (ot g g) + chn (ot f f) ((kb 1 f f) (x - ot g g)) + chn (y - ot f f) (x - ot g g)) ≤ a + b + c * d
  grw [nr_add, nr_add, chn_le h3 h4, chn_le h1 le_rfl, chn_le le_rfl h2]; /-> ⊢ a * nr (ot g g) + nr (ot f f) * b + c * d ≤ a + b + c * d -/ simp [nr, f1, g1]
lemma ip_Ay {y x y' x'} (a : Sw y) (b : Sw x) (c : Sw y') (d : Sw x') : ip (Ay y x) (Ay y' x') = ip y y' * ip x x' + ip y x' * ip x y' - 2 * ip (chn y x') (chn y' x) := by
  have r1 : ip (pp y x) (p13 (pp y' x')) = ip (chn y x') (chn y' x) := by
    rw [← ip_pm (Equiv.swap 1 2), ip, ← (j22_int (int_mul _ _)).2]
    --> ⊢ ∫ (x_1 : Cf 2), (fun p => ∫ (q : Cf 2), ((pm (Equiv.swap 1 2)) (pp y x)) (j22 (p, q)) * ((pm (Equiv.swap 1 2)) (p13 (pp y' x'))) (j22 (p, q))) x_1 = ip (chn y x') (chn y' x)
    refine icongr fun p => ?_
    --> p : Cf 2  ⊢ … = (chn y x') p * (chn y' x) p
    rw [chn_apply, chn_apply, ← ip_ot]; refine icongr fun q => ?_
    --> q : Cf 2
    --> ⊢ … = (ot ((sl 1 ![p 0, 0]) y) ((sl 1 ![p 0, 0]) y')) q * (ot ((sl 1 ![p 1, 0]) x') ((sl 1 ![p 1, 0]) x)) q
    simp [j22, Equiv.swap_apply_def, a (q _), b (q _), c (q _), d (q _)]; /-> ⊢ y ![p 0, q 0] * x ![p 1, q 1] * (y' ![p 0, q 1] * x' ![p 1, q 0]) = y ![p 0, q 0] * y' ![p 0, q 1] * (x' ![p 1, q 0] * x ![p 1, q 1]) -/ ring
  have r2 : ip (pp y x) (p02 (pp y' x')) = ip (pp y x) (p13 (pp y' x')) := by
    rw [← ip_pm fl]; /-> ⊢ ip ((pm fl) (pp y x)) ((pm fl) (p02 (pp y' x'))) = ip (pp y x) (p13 (pp y' x')) -/ exact ip_congr fun r => by simp [sw_ev, a (r 1), b (r 3), c (r 3), d (r 1)]
  have r3 : p13 (p02 (pp y' x')) = pp x' y' := by ext; /-> x✝ : Cf 4  ⊢ (p13 (p02 (pp y' x'))) x✝ = (pp x' y') x✝ -/ simp [sw_ev, mul_comm]
  rw [((Ay_anti _ _).Ay _ _).1, Ay, Ao]; simp only [map_sub, ip_smul, ip_sub, r1, r2, r3, ip_pp]; /-> ⊢ 2 * (0.5 * (ip y y' * ip x x' - ip (chn y x') (chn y' x) - (ip (chn y x') (chn y' x) - ip y x' * ip x y'))) = … -/ ring
lemma abs_mul_le {a b c d : ℝ} (h : |a| ≤ c) (k : |b| ≤ d) : |a * b| ≤ c * d := by rw [abs_mul]; exact mul_le_mul h k (abs_nonneg _) ((abs_nonneg _).trans h)
lemma near_mul {a b p q c d : ℝ} (h : |a - p| ≤ c) (k : |b - q| ≤ d) : |a * b - p * q| ≤ c * d + c * |q| + |p| * d := by
  rw [show a * b - p * q = (a - p) * (b - q) + (a - p) * q + p * (b - q) by ring]; /-> ⊢ |(a - p) * (b - q) + (a - p) * q + p * (b - q)| ≤ c * d + c * |q| + |p| * d -/ grw [abs_add_le, abs_add_le, abs_mul_le h k, abs_mul_le h le_rfl, abs_mul_le le_rfl k]
lemma ov_Ay {y x y' x'} (a : Sw y) (b : Sw x) (c : Sw y') (d : Sw x') {p1 p2 p3 p4 d1 d2 d3 d4 m r} (h1 : |ip y y' - p1| ≤ d1) (h2 : |ip x x' - p2| ≤ d2) (h3 : |ip y x' - p3| ≤ d3) (h4 : |ip x y' - p4| ≤ d4)
    (k : d1 * d2 + d1 * |p2| + |p1| * d2 + (d3 * d4 + d3 * |p4| + |p3| * d4) + |p1 * p2 + p3 * p4 - m| ≤ r) : |ip (Ay y x) (Ay y' x') + 2 * ip (chn y x') (chn y' x) - m| ≤ r := by
  grw [← k, ← near_mul h1 h2, ← near_mul h3 h4, ← abs_add_le, ← abs_add_le, ip_Ay a b c d]; /-> ⊢ |ip y y' * ip x x' + ip y x' * ip x y' - 2 * ip (chn y x') (chn y' x) + 2 * ip (chn y x') (chn y' x) - m| ≤ |ip y y' * ip x x' - p1 * p2 + (ip y x' * ip x y' - p3 * p4) + (p1 * p2 + p3 * p4 - m)| -/ exact le_of_eq (by congr 1; /-> ⊢ ip y y' * ip x x' + ip y x' * ip x y' - 2 * ip (chn y x') (chn y' x) + 2 * ip (chn y x') (chn y' x) - m = ip y y' * ip x x' - p1 * p2 + (ip y x' * ip x y' - p3 * p4) + (p1 * p2 + p3 * p4 - m) -/ ring)
lemma nr_Ay {y x p q r d m} (a : Sw y) (b : Sw x) (h1 : nr y ≤ p) (h2 : nr x ≤ q) (h3 : |ip y x - r| ≤ d) (k : 0 ≤ m ∧ (p * q) ^ 2 + (|r| + d) ^ 2 ≤ m ^ 2) : nr (Ay y x) ≤ m := by
  refine nr_le k.1 ?_; rw [ip_Ay a b a b, ← nr_sq, ← nr_sq, ip_comm x]
  --> ⊢ nr y ^ 2 * nr x ^ 2 + ip y x * ip y x - 2 * ip (chn y x) (chn y x) ≤ m ^ 2
  have := abs_sub_abs_le_abs_sub (ip y x) r
  --> this : |ip y x| - |r| ≤ |ip y x - r|
  linarith [k.2, ip_nonneg (chn y x), pow_le_pow_left₀ (mul_nonneg (nr_nonneg _) (nr_nonneg _)) (mul_le_mul h1 h2 (nr_nonneg _) ((nr_nonneg _).trans h1)) 2, pow_le_pow_left₀ (abs_nonneg (ip y x)) (by linarith : _ ≤ |r| + d) 2, sq_abs (ip y x)]
lemma tn_Ay {y x p q s t} (a : Sw y) (b : Sw x) (h1 : nr y ≤ p) (h2 : nr x ≤ q) (h3 : tn 0 y ≤ s) (h4 : tn 0 x ≤ t) : tn 0 (Ay y x) ≤ s * q + p * t := by
  refine le_trans ?_ (add_le_add (mul_le_mul h3 h2 (nr_nonneg _) ((tn_nonneg _ _).trans h3)) (mul_le_mul h1 h4 (tn_nonneg _ _) ((nr_nonneg _).trans h1)))
  --> ⊢ tn 0 (Ay y x) ≤ tn 0 y * nr x + nr y * tn 0 x
  rw [← (tn_pp y x).1, ← (tn_pp y x).2]; refine self_bound (add_nonneg (tn_nonneg _ _) (tn_nonneg _ _)) ?_
  --> ⊢ tn 0 (Ay y x) ^ 2 ≤ tn 0 (Ay y x) * (tn 0 (pp y x) + tn 2 (pp y x))
  have e := ((Ay_anti y x).Ay y x).2.2; have c := fun i => (abs_le.1 (Ti_cs i (pp y x) (Ay y x))).2
  --> e : TT (Ay y x) (Ay y x) = 2 * TT (pp y x) (Ay y x)
  --> c : ∀ (i : Fin 4), Ti i (pp y x) (Ay y x) ≤ tn i (pp y x) * tn i (Ay y x)
  have f : pm fl (pp y x) = pp y x := by ext r; /-> r : Cf 4  ⊢ ((pm fl) (pp y x)) r = (pp y x) r -/ simp [sw_ev, a (r 1), b (r 3)]
  have f1 := tn_pm fl (i := 1) (j := 0) rfl (pp y x); have f3 := tn_pm fl (i := 3) (j := 2) rfl (pp y x); rw [f] at f1 f3
  --> f1 : tn 1 (pp y x) = tn 0 (pp y x);  f3 : tn 3 (pp y x) = tn 2 (pp y x)
  have c := sum_le_sum fun i (_ : i ∈ univ) => c i
  --> c : ∑ i, Ti i (pp y x) (Ay y x) ≤ ∑ i, tn i (pp y x) * tn i (Ay y x)
  simp only [TT, Fin.sum_univ_four, ← tn_sq, (Ay_sy a b).tn, f1, f3] at e c; /-> e : tn 0 (Ay y x) ^ 2 + tn 0 (Ay y x) ^ 2 + tn 0 (Ay y x) ^ 2 + tn 0 (Ay y x) ^ 2 = 2 * (Ti 0 (pp y x) (Ay y x) + Ti 1 (pp y x) (Ay y x) + Ti 2 (pp y x) (Ay y x) + Ti 3 (pp y x) (Ay y x));  c : Ti 0 (pp y x) (Ay y x) + Ti 1 (pp y x) (Ay y x) + Ti 2 (pp y x) (Ay y x) + Ti 3 (pp y x) (Ay y x) ≤ tn 0 (pp y x) * tn 0 (Ay y x) + tn 0 (pp y x) * tn 0 (Ay y x) + tn 2 (pp y x) * tn 0 (Ay y x) + tn 2 (pp y x) * tn 0 (Ay y x) -/ linarith
variable (C : Cx)
lemma Cx.Hu_le {u} (h : Sy u) : nr (C.Hu u) ≤ nr u ∧ tn 2 (kb 3 C.g C.g (C.Hu u)) ≤ tn 0 u + 2.62 * nr u ∧ nr (kb 3 C.g C.g (C.Hu u)) ≤ nr (kb 3 C.g C.g u) ∧ tn 3 (C.Hu u) ≤ tn 0 u ∧ tn 0 (con C.gg u) ≤ tn 0 u := by
  rw [C.Hu_eq h.1]
  --> ⊢ nr (u - (kb 0 C.g C.g) u - (kb 2 C.g C.g) (u - (kb 0 C.g C.g) u)) ≤ nr u ∧ tn 2 ((kb 3 C.g C.g) (u - (kb 0 C.g C.g) u - (kb 2 C.g C.g) (u - (kb 0 C.g C.g) u))) ≤ tn 0 u + 2.62 * nr u ∧ nr ((kb 3 C.g C.g) (u - (kb 0 C.g C.g) u - (kb 2 C.g C.g) (u - (kb 0 C.g C.g) u))) ≤ nr ((kb 3 C.g C.g) u) ∧ tn 3 (u - (kb 0 C.g C.g) u - (kb 2 C.g C.g) (u - (kb 0 C.g C.g) u)) ≤ tn 0 u ∧ tn 0 (con C.gg u) ≤ tn 0 u
  refine ⟨(nr_qj C.g1 _ _).trans (nr_qj C.g1 _ _), ?_, ?_, ((tn_qj C.g1 (by decide) _).trans (tn_qj C.g1 (by decide) _)).trans h.tn.2.2.le, by simpa using tn_con C.gg u⟩
  --> ⊢ tn 2 ((kb 3 C.g C.g) (u - (kb 0 C.g C.g) u - (kb 2 C.g C.g) (u - (kb 0 C.g C.g) u))) ≤ tn 0 u + 2.62 * nr u
  · have := nr_nonneg u
    --> this : 0 ≤ nr u
    grw [tn_pj C.g1 (by decide), tn_sub, tn_pi C.g1, tn_qj C.g1 (by decide), nr_pj C.g1, nr_qj C.g1, C.gT, h.tn.2.1]
  --> ⊢ nr ((kb 3 C.g C.g) (u - (kb 0 C.g C.g) u - (kb 2 C.g C.g) (u - (kb 0 C.g C.g) u))) ≤ nr ((kb 3 C.g C.g) u)
  · refine le_trans (le_of_eq ?_) ((nr_qj C.g1 2 _).trans (nr_qj C.g1 0 _)); /-> ⊢ … = nr ((kb 3 C.g C.g) u - (kb 0 C.g C.g) ((kb 3 C.g C.g) u) - (kb 2 C.g C.g) ((kb 3 C.g C.g) u - (kb 0 C.g C.g) ((kb 3 C.g C.g) u))) -/ simp (disch := decide) only [map_sub, kb_comm (i := (3 : Fin 4))]
lemma Cx.kb_Ay {y x p q z s} (h1 : nr y ≤ p) (h2 : nr x ≤ q) (h3 : nr (kb 1 C.g C.g y) ≤ z) (h4 : nr (kb 1 C.g C.g x) ≤ s) : nr (kb 3 C.g C.g (Ay y x)) ≤ p * s + z * q := by
  have : kb 3 C.g C.g (Ay y x) = (0.5 : ℝ) • (kb 3 C.g C.g (pp y x) - p02 (kb 3 C.g C.g (pp y x)) - p13 (kb 1 C.g C.g (pp y x) - p02 (kb 1 C.g C.g (pp y x)))) := by simp only [Ay, Ao, map_smul, map_sub, pm_kb, sw_ev]
  grw [this, nr_smul, nr_sub, nr_pm, nr_sub, nr_sub]; simp only [nr_pm, kb_pp, nr_pp]; norm_num
  --> ⊢ 1 / 2 * (nr y * nr ((kb 1 C.g C.g) x) + nr y * nr ((kb 1 C.g C.g) x) + (nr ((kb 1 C.g C.g) y) * nr x + nr ((kb 1 C.g C.g) y) * nr x)) ≤ p * s + z * q
  linarith [mul_le_mul h3 h2 (nr_nonneg _) ((nr_nonneg _).trans h3), mul_le_mul h1 h4 (nr_nonneg _) ((nr_nonneg _).trans h1)]
lemma Cx.val_Ay {y z t} (a : Sw y) (h3 : nr (kb 1 C.g C.g y) ≤ z) (ht : tn 0 y ≤ t) : nr (Ay y C.gg) ≤ nr y ∧ C.Hu (Ay y C.gg) = 0 ∧ tn 0 (con C.gg (Ay y C.gg)) ≤ (t + 2.62 * z) / 2 := by
  have s0 : ∀ y, p02 (pp (kb 0 C.g C.g y) C.gg) = pp (kb 0 C.g C.g y) C.gg := fun y => by ext; simp [kb_apply', sw_ev, Cx.gg]; /-> a : Sw y✝;  h3 : nr ((kb 1 C.g C.g) y✝) ≤ z;  ht : tn 0 y✝ ≤ t;  x✝ : Cf 4  ⊢ (C.g (x✝ 2) * ∫ (y_1 : Space), C.g y_1 * y ![y_1, x✝ 1]) * (C.g (x✝ 0) * C.g (x✝ 3)) = (C.g (x✝ 0) * ∫ (y_1 : Space), C.g y_1 * y ![y_1, x✝ 1]) * (C.g (x✝ 2) * C.g (x✝ 3)) -/ ring
  have s1 : ∀ y, p13 (pp (kb 1 C.g C.g y) C.gg) = pp (kb 1 C.g C.g y) C.gg := fun y => by ext; simp [kb_apply', sw_ev, Cx.gg]; /-> a : Sw y✝;  h3 : nr ((kb 1 C.g C.g) y✝) ≤ z;  ht : tn 0 y✝ ≤ t;  x✝ : Cf 4  ⊢ (C.g (x✝ 3) * ∫ (y_1 : Space), C.g y_1 * y ![x✝ 0, y_1]) * (C.g (x✝ 2) * C.g (x✝ 1)) = (C.g (x✝ 1) * ∫ (y_1 : Space), C.g y_1 * y ![x✝ 0, y_1]) * (C.g (x✝ 2) * C.g (x✝ 3)) -/ ring
  have k : ∀ i j l (f : Wf 4), kb l C.g C.g (pm (Equiv.swap i j) f) = pm (Equiv.swap i j) (kb (Equiv.swap i j l) C.g C.g f) := fun i j l f => by rw [pm_kb, Equiv.swap_apply_self]
  refine ⟨self_bound (nr_nonneg _) ?_, ?_, ?_⟩
  --> ⊢ nr (Ay y C.gg) ^ 2 ≤ nr (Ay y C.gg) * nr y
  · rw [nr_sq, ((Ay_anti _ _).Ay _ _).1, ← ip_con]; /-> ⊢ 2 * ip y (con C.gg (Ay y C.gg)) ≤ nr (Ay y C.gg) * nr y -/ linarith [(abs_le.1 (ip_le (le_refl (nr y)) (C.u0_nr (Ay_anti y C.gg)))).2]
  --> ⊢ C.Hu (Ay y C.gg) = 0
  · simp only [Cx.Hu, Ay, Ao, map_smul, map_sub, k, sw_ev, kb_pp, C.kb_gg, s0]; /-> ⊢ 0.5 • (pp y C.gg - p02 (pp y C.gg) - (p13 (pp y C.gg) - p13 (p02 (pp y C.gg)))) - 0.5 • (pp y C.gg - pp ((kb 0 C.g C.g) y) C.gg - ((pm (Equiv.swap 1 3)) (pp y C.gg) - (pm (Equiv.swap 1 3)) (pp ((kb 0 C.g C.g) y) C.gg))) - 0.5 • (pp ((kb 0 C.g C.g) y) C.gg - (pm (Equiv.swap 0 2)) (pp y C.gg) - ((pm (Equiv.swap 1 3)) (pp ((kb 0 C.g C.g) y) C.gg) - (pm (Equiv.swap 1 3)) ((pm (Equiv.swap 0 2)) (pp y C.gg)))) = 0 -/ module
  --> ⊢ tn 0 (con C.gg (Ay y C.gg)) ≤ (t + 2.62 * z) / 2
  have e := C.val_eq (Ay y C.gg)
  --> e : (kb 2 C.g C.g) ((kb 3 C.g C.g) (Ay y C.gg)) = pp (con C.gg (Ay y C.gg)) C.gg
  rw [show kb 2 C.g C.g (kb 3 C.g C.g (Ay y C.gg)) = pp ((0.5 : ℝ) • (y - kb 0 C.g C.g y - kb 1 C.g C.g (y - kb 0 C.g C.g y))) C.gg by
    simp only [Ay, Ao, map_smul, map_sub, k, sw_ev, kb_pp, C.kb_gg, s0, smul_pp, sub_pp]; simp only [kb_comm (by decide : (0 : Fin 2) ≠ 1), s1]] at e
  --> e : pp (0.5 • (y - (kb 0 C.g C.g) y - (kb 1 C.g C.g) (y - (kb 0 C.g C.g) y))) C.gg = pp (con C.gg (Ay y C.gg)) C.gg
  have e := congrArg (tn 0) e; simp only [tn_pp, C.nr_gg, mul_one] at e
  --> e : tn 0 (0.5 • (y - (kb 0 C.g C.g) y - (kb 1 C.g C.g) (y - (kb 0 C.g C.g) y))) = tn 0 (con C.gg (Ay y C.gg))
  have := (nr_nonneg _).trans h3
  --> this : 0 ≤ z
  grw [← e, tn_smul, tn_qj C.g1 (by decide), tn_sub, tn_pi C.g1, a.kb, h3, C.gT, ht]; norm_num; /-> ⊢ 1 / 2 * (t + 131 / 50 * z) ≤ (t + 131 / 50 * z) / 2 -/ linarith
variable {e : ℕ → Orb} (H : ON 2 e)
def Wn (e : ℕ → Orb) (w : List ℕ) (f : Wf 4) : ℝ := √(∑ k ∈ range 10, (w.getD k 0 : ℝ) * aa e f k ^ 2)
lemma Wn_sq (w f) : Wn e w f ^ 2 = ∑ k ∈ range 10, (w.getD k 0 : ℝ) * aa e f k ^ 2 := sq_sqrt (by positivity)
lemma aa0 (f k) : 0 ≤ aa e f k := nr_nonneg _
lemma Wn_cs (w : List ℕ) (f g) : ∑ k ∈ range 10, (w.getD k 0 : ℝ) * (aa e f k * aa e g k) ≤ Wn e w f * Wn e w g := (le_abs_self _).trans (cs_quad fun t => by
  --> ⊢ 0 ≤ ∑ k ∈ range 10, ↑(w.getD k 0) * aa e f k ^ 2 + 2 * t * ∑ k ∈ range 10, ↑(w.getD k 0) * (aa e f k * aa e g k) + t ^ 2 * ∑ k ∈ range 10, ↑(w.getD k 0) * aa e g k ^ 2
  simp only [mul_sum, ← sum_add_distrib]; /-> ⊢ 0 ≤ ∑ x ∈ range 10, (↑(w.getD x 0) * aa e f x ^ 2 + 2 * t * (↑(w.getD x 0) * (aa e f x * aa e g x)) + t ^ 2 * (↑(w.getD x 0) * aa e g x ^ 2)) -/ exact sum_nonneg fun k _ => by linarith [mul_nonneg (Nat.cast_nonneg (α := ℝ) (w.getD k 0)) (sq_nonneg (aa e f k + t * aa e g k))])
lemma Wn_add (w f g) : Wn e w (f + g) ≤ Wn e w f + Wn e w g := sqrt_le_iff.2 ⟨add_nonneg (sqrt_nonneg _) (sqrt_nonneg _), by
  --> ⊢ ∑ k ∈ range 10, ↑(w.getD k 0) * aa e (f + g) k ^ 2 ≤ (Wn e w f + Wn e w g) ^ 2
  grw [add_sq, mul_assoc, ← Wn_cs, Wn_sq, Wn_sq]; simp only [mul_sum, ← sum_add_distrib]; refine sum_le_sum fun k _ => ?_
  --> k : ℕ;  x✝ : k ∈ range 10
  --> ⊢ ↑(w.getD k 0) * aa e (f + g) k ^ 2 ≤ ↑(w.getD k 0) * aa e f k ^ 2 + 2 * (↑(w.getD k 0) * (aa e f k * aa e g k)) + ↑(w.getD k 0) * aa e g k ^ 2
  have : aa e (f + g) k ≤ aa e f k + aa e g k := by simp only [aa, am, P4, P3, map_add]; exact nr_add _ _
  linarith [mul_le_mul_of_nonneg_left (pow_le_pow_left₀ (aa0 _ _) this 2) (Nat.cast_nonneg (α := ℝ) (w.getD k 0))]⟩
lemma Wn_smul (w) (c : ℝ) (f) : Wn e w (c • f) = |c| * Wn e w f := by
  rw [Wn, Wn, ← sqrt_sq_eq_abs, ← sqrt_mul (sq_nonneg _), mul_sum]; /-> ⊢ √(∑ k ∈ range 10, ↑(w.getD k 0) * aa e (c • f) k ^ 2) = √(∑ i ∈ range 10, c ^ 2 * (↑(w.getD i 0) * aa e f i ^ 2)) -/ simp only [aa, am, P4, P3, map_smul, nr_smul, mul_pow, sq_abs, mul_left_comm]
abbrev wS : List ℕ := [0, 8, 0, 8]
abbrev wT : List ℕ := [0, 0, 0, 0, 0, 0, 4, 0, 4]
abbrev wE : List ℕ := [0, 0, 4, 0, 4, 8, 0, 4, 0, 1]
abbrev wN : List ℕ := [0, 0, 0, 0, 4, 8]
lemma Wn_ev (f) : Wn e wS f ^ 2 = 8 * aa e f 1 ^ 2 + 8 * aa e f 3 ^ 2 ∧ Wn e wT f ^ 2 = 4 * aa e f 6 ^ 2 + 4 * aa e f 8 ^ 2 ∧
    Wn e wE f ^ 2 = 4 * aa e f 2 ^ 2 + 4 * aa e f 4 ^ 2 + 8 * aa e f 5 ^ 2 + 4 * aa e f 7 ^ 2 + aa e f 9 ^ 2 ∧ Wn e wN f ^ 2 = 4 * aa e f 4 ^ 2 + 8 * aa e f 5 ^ 2 := by simp [Wn_sq, sum_range_succ]
lemma Sy.N {u} (h : Sy u) : Sy (Nop e u) := by
  simp only [Sy, Anti, Nop, Fin.sum_univ_four, map_add, pm_pr, sw_ev, h.1.1, h.1.2, h.2, map_neg]; /-> ⊢ (-(pr e 2 2) u + -(pr e 1 2) u + -(pr e 0 2) u + -(pr e 3 2) u = -((pr e 0 2) u + (pr e 1 2) u + (pr e 2 2) u + (pr e 3 2) u) ∧ -(pr e 0 2) u + -(pr e 3 2) u + -(pr e 2 2) u + -(pr e 1 2) u = -((pr e 0 2) u + (pr e 1 2) u + (pr e 2 2) u + (pr e 3 2) u)) ∧ (pr e 1 2) u + (pr e 0 2) u + (pr e 3 2) u + (pr e 2 2) u = (pr e 0 2) u + (pr e 1 2) u + (pr e 2 2) u + (pr e 3 2) u -/ and_intros <;> abel
lemma ip_N {n} (f g : Wf n) : ip f (Nop e g) = ip (Nop e f) g := by simp only [Nop, ip_sum, sum_ip, ip_pr]
lemma N_lin {n} (f g : Wf n) (c : ℝ) : Nop e (f + g) = Nop e f + Nop e g ∧ Nop e (c • f) = c • Nop e f := by simp only [Nop, map_add, map_smul, sum_add_distrib, smul_sum, and_self]
include H
lemma Dg.le {u v w g} (h : Dg e u v w) (s : Sy u) (s' : Sy g) : |_root_.ip v g| ≤ ∑ d, ∑ c, ∑ b, ∑ a, |w ![a, b, c, d]| * (aa e u (cls a b c d) * aa e g (cls a b c d)) := by
  rw [ip_P4 H]; iterate 4 refine (abs_sum_le_sum_abs _ _).trans (sum_le_sum fun _ _ => ?_)
  --> x✝⁷ : Fin 3;  x✝⁶ : x✝⁷ ∈ univ;  x✝⁵ : Fin 3;  x✝⁴ : x✝⁵ ∈ univ;  x✝³ : Fin 3;  x✝² : x✝³ ∈ univ
  --> x✝¹ : Fin 3;  x✝ : x✝¹ ∈ univ
  --> ⊢ |_root_.ip (P4 e x✝¹ x✝³ x✝⁵ x✝⁷ v) (P4 e x✝¹ x✝³ x✝⁵ x✝⁷ g)| ≤ |w ![x✝¹, x✝³, x✝⁵, x✝⁷]| * (aa e u (cls x✝¹ x✝³ x✝⁵ x✝⁷) * aa e g (cls x✝¹ x✝³ x✝⁵ x✝⁷))
  rw [h, smul_ip, ← (am_cls s _ _ _ _).1, ← (am_cls s' _ _ _ _).1]; /-> ⊢ |w ![x✝¹, x✝³, x✝⁵, x✝⁷] * _root_.ip (P4 e x✝¹ x✝³ x✝⁵ x✝⁷ u) (P4 e x✝¹ x✝³ x✝⁵ x✝⁷ g)| ≤ |w ![x✝¹, x✝³, x✝⁵, x✝⁷]| * (am e u x✝¹ x✝³ x✝⁵ x✝⁷ * am e g x✝¹ x✝³ x✝⁵ x✝⁷) -/ exact abs_mul_le le_rfl (ip_cs _ _)
lemma ip_sect {f g} (a : Sy f) (b : Sy g) (z : aa e g 0 = 0) : |ip f g| ≤ Wn e wS f * Wn e wS g + Wn e wT f * Wn e wT g + Wn e wE f * Wn e wE g := by
  grw [(Dg.one f).le H a b, ← Wn_cs, ← Wn_cs, ← Wn_cs]; evsum a; simp [sum_range_succ, z]; linarith
lemma aa_zero {u} (h : Anti u) (z : ip (Ay (ot (e 1) (e 1)) (ot (e 0) (e 0))) u = 0) : aa e u 0 = 0 := by
  rw [(h.Ay _ _).1, h.ip_xy] at z
  --> z : 2 * ip (pp (ot (e 0) (e 0)) (ot (e 1) (e 1))) u = 0
  obtain ⟨f, hf⟩ := P3_prod H (b := 0) (c := 1) (d := 1) (by decide) (by decide) (by decide) u
  --> f : Orb;  hf : ∀ (x : Cf 4), (P3 e 0 1 1 u) x = ∏ i, (![f, e ↑0, e ↑1, e ↑1] i) (x i)
  have a : P4 e 0 0 1 1 u = ip (e 0) f • pp (ot (e 0) (e 0)) (ot (e 1) (e 1)) := by
    ext r; rw [P4, pr0, kb_apply, show sl 0 r (P3 e 0 1 1 u) = (e 0 (r 1) * e 1 (r 2) * e 1 (r 3)) • f by ext; simp [hf, Fin.prod_univ_four]; ring]; simp; /-> r : Cf 4  ⊢ (e 0) (r 0) * ((e 0) (r 1) * (e 1) (r 2) * (e 1) (r 3) * ip (e 0) f) = ip (e 0) f * ((e 0) (r 0) * (e 0) (r 1) * ((e 1) (r 2) * (e 1) (r 3))) -/ ring
  have b := congrArg (ip (pp (ot (e 0) (e 0)) (ot (e 1) (e 1)))) a
  --> b : ip (pp (ot (e 0) (e 0)) (ot (e 1) (e 1))) (P4 e 0 0 1 1 u) = ip (pp (ot (e 0) (e 0)) (ot (e 1) (e 1))) (ip (e 0) f • pp (ot (e 0) (e 0)) (ot (e 1) (e 1)))
  simp only [P4, P3, pr0, pr1, ip_kb, kb_pp, kb_ot, H.all, one_smul, ip_smul, ip_pp, ip_ot] at b
  --> b : ip (pp (ot (e 0) (e 0)) (ot (e 1) (e 1))) u = ip (e 0) f * (1 * 1 * (1 * 1))
  show nr (P4 e 0 0 1 1 u) = 0; rw [a, show ip (e 0) f = 0 by linarith]; /-> ⊢ nr (0 • pp (ot (e 0) (e 0)) (ot (e 1) (e 1))) = 0 -/ simp
lemma N_ref {u} (h : Sy u) : ip (Ay (ot (e 1) (e 1)) (ot (e 0) (e 0))) (Nop e u) = 0 := by
  rw [(h.N.1.Ay _ _).1, ip_N]; simp [Nop, Fin.sum_univ_four, pr2, kb_pp, kb_ot, H.all, ← Nat.cast_smul_eq_nsmul ℝ]; /-> ⊢ 4 * ip (pp (ot (e 1) (e 1)) (ot (e 0) (e 0))) u - (ip (pp (ot (e 1) (e 1)) (ot (e 0) (e 0))) u + ip (pp (ot (e 1) (e 1)) (ot (e 0) (e 0))) u) - (ip (pp (ot (e 1) (e 1)) (ot (e 0) (e 0))) u + ip (pp (ot (e 1) (e 1)) (ot (e 0) (e 0))) u) = 0 -/ ring
lemma N_dbl (cg : C.g = e 0) {y x p s u} (a : Sw y) (b : Sw x) (h1 : nr (kb 1 (e 1) (e 1) y) ≤ p) (h2 : nr (kb 1 (e 0) (e 0) x) ≤ s) (h : Sy u) :
    |ip (Ay y (ot (e 0) (e 0)) + Ay (ot (e 1) (e 1)) x) (Nop e u) - 2 * ip (Ay y (ot (e 0) (e 0)) + Ay (ot (e 1) (e 1)) x) u| ≤ (2 * p + 4 * s) * nr u := by
  have z : ∀ (g : Orb) y, ip (pp (kb 0 g g y) (kb 0 g g (ot g g))) u = 0 ∧ ip (pp (kb 1 g g y) (kb 1 g g (ot g g))) u = 0 := fun g y => by
    --> a : Sw y✝;  h1 : nr ((kb 1 (e 1) (e 1)) y✝) ≤ p;  g : Orb
    --> ⊢ ip (pp ((kb 0 g g) y) ((kb 0 g g) (ot g g))) u = 0 ∧ ip (pp ((kb 1 g g) y) ((kb 1 g g) (ot g g))) u = 0
    have a := congrArg (ip (pp y (ot g g))) (kb_pauli (by decide) h.1.1 g); have b := congrArg (ip (pp y (ot g g))) (kb_pauli (by decide) h.1.2 g)
    --> a : ip (pp y (ot g g)) ((kb 0 g g) ((kb 2 g g) u)) = ip (pp y (ot g g)) 0
    --> b : ip (pp y (ot g g)) ((kb 1 g g) ((kb 3 g g) u)) = ip (pp y (ot g g)) 0
    simp only [ip_kb, kb_pp, ip_zero] at a b; /-> a : ip (pp ((kb 0 g g) y) ((kb 0 g g) (ot g g))) u = 0;  b : ip (pp ((kb 1 g g) y) ((kb 1 g g) (ot g g))) u = 0 -/ exact ⟨a, b⟩
  have z0 := z (e 0) y; have z1 := z (e 1) x
  --> z0 : ip (pp ((kb 0 (e 0) (e 0)) y) ((kb 0 (e 0) (e 0)) (ot (e 0) (e 0)))) u = 0 ∧ ip (pp ((kb 1 (e 0) (e 0)) y) ((kb 1 (e 0) (e 0)) (ot (e 0) (e 0)))) u = 0
  --> z1 : ip (pp ((kb 0 (e 1) (e 1)) x) ((kb 0 (e 1) (e 1)) (ot (e 1) (e 1)))) u = 0 ∧ ip (pp ((kb 1 (e 1) (e 1)) x) ((kb 1 (e 1) (e 1)) (ot (e 1) (e 1)))) u = 0
  have n0 := C.u0_nr h.1; rw [Cx.gg, cg] at n0
  --> n0 : nr (con (ot (e 0) (e 0)) u) ≤ nr u / 2
  have n1 : nr (con (ot (e 1) (e 1)) u) ≤ nr u := by simpa [nr, H.all] using nr_con (ot (e 1) (e 1)) u
  have b1 := ip_le h1 n0; have b2 := ip_le ((a.kb _).trans_le h1) n0; have b3 := ip_le h2 n1; have b4 := ip_le ((b.kb _).trans_le h2) n1
  --> b1 : |ip ((kb 1 (e 1) (e 1)) y) (con (ot (e 0) (e 0)) u)| ≤ p * (nr u / 2)
  --> b2 : |ip ((kb 0 (e 1) (e 1)) y) (con (ot (e 0) (e 0)) u)| ≤ p * (nr u / 2)
  --> b3 : |ip ((kb 1 (e 0) (e 0)) x) (con (ot (e 1) (e 1)) u)| ≤ s * nr u
  --> b4 : |ip ((kb 0 (e 0) (e 0)) x) (con (ot (e 1) (e 1)) u)| ≤ s * nr u
  simp only [add_ip, (h.N.1.Ay _ _).1, (h.1.Ay _ _).1, h.N.1.ip_xy _ x, h.1.ip_xy _ x, ip_N]
  --> ⊢ |2 * ip (Nop e (pp y (ot (e 0) (e 0)))) u + 2 * ip (Nop e (pp x (ot (e 1) (e 1)))) u - 2 * (2 * ip (pp y (ot (e 0) (e 0))) u + 2 * ip (pp x (ot (e 1) (e 1))) u)| ≤ (2 * p + 4 * s) * nr u
  simp only [ip_con, Nop, Fin.sum_univ_four, pr2, kb_pp, kb_ot, H.all, one_smul, zero_smul, pp_zero, add_ip, sub_ip, zero_ip] at z0 z1 b1 b2 b3 b4 ⊢
  --> z0 : ip (pp ((kb 0 (e 0) (e 0)) y) (ot (e 0) (e 0))) u = 0 ∧ ip (pp ((kb 1 (e 0) (e 0)) y) (ot (e 0) (e 0))) u = 0
  --> z1 : ip (pp ((kb 0 (e 1) (e 1)) x) (ot (e 1) (e 1))) u = 0 ∧ ip (pp ((kb 1 (e 1) (e 1)) x) (ot (e 1) (e 1))) u = 0
  --> b1 : |ip (pp ((kb 1 (e 1) (e 1)) y) (ot (e 0) (e 0))) u| ≤ p * (nr u / 2)
  --> b2 : |ip (pp ((kb 0 (e 1) (e 1)) y) (ot (e 0) (e 0))) u| ≤ p * (nr u / 2)
  --> b3 : |ip (pp ((kb 1 (e 0) (e 0)) x) (ot (e 1) (e 1))) u| ≤ s * nr u
  --> b4 : |ip (pp ((kb 0 (e 0) (e 0)) x) (ot (e 1) (e 1))) u| ≤ s * nr u  ⊢ (long)
  rw [abs_le] at b1 b2 b3 b4 ⊢; /-> b1 : -(p * (nr u / 2)) ≤ … ∧ ip (pp ((kb 1 (e 1) (e 1)) y) (ot (e 0) (e 0))) u ≤ p * (nr u / 2);  b2 : -(p * (nr u / 2)) ≤ … ∧ ip (pp ((kb 0 (e 1) (e 1)) y) (ot (e 0) (e 0))) u ≤ p * (nr u / 2);  b3 : -(s * nr u) ≤ … ∧ ip (pp ((kb 1 (e 0) (e 0)) x) (ot (e 1) (e 1))) u ≤ s * nr u;  b4 : -(s * nr u) ≤ … ∧ ip (pp ((kb 0 (e 0) (e 0)) x) (ot (e 1) (e 1))) u ≤ s * nr u  ⊢ (long) -/ constructor <;> linarith only [z0.1, z0.2, z1.1, z1.2, b1.1, b1.2, b2.1, b2.2, b3.1, b3.2, b4.1, b4.2]
lemma N_odd {f z} (z0 : 0 ≤ z) (c : ℝ) (s : Sy f) (h : ∀ u, Sy u → |ip f (Nop e u) - c * ip f u| ≤ z * nr u) : (1 - c) ^ 2 * Wn e wS f ^ 2 + (3 - c) ^ 2 * Wn e wT f ^ 2 + (2 - c) ^ 2 * (Wn e wE f ^ 2 - aa e f 9 ^ 2) + (4 - c) ^ 2 * aa e f 9 ^ 2 ≤ z ^ 2 := by
  have D : Dg e f (Nop e f - c • f) _ := (Dg.N H f).sub (show Dg e f (c • f) fun _ => c from fun _ _ _ _ => by simp only [P4, P3, map_smul])
  --> D : Dg e f (Nop e f - c • f) fun s => ((((if s 0 = 2 then 1 else 0) + if s 1 = 2 then 1 else 0) + if s 2 = 2 then 1 else 0) + if s 3 = 2 then 1 else 0) - c
  have b : nr (Nop e f - c • f) ≤ z := self_bound z0 (by have := (abs_le.1 (h (Nop e f - c • f) (s.N.sub (s.smul c)))).2; rw [ip_N] at this; rw [nr_sq, sub_ip, smul_ip]; /-> this : ip (Nop e f) (Nop e f - c • f) - c * ip f (Nop e f - c • f) ≤ z * nr (Nop e f - c • f)  ⊢ ip (Nop e f) (Nop e f - c • f) - c * ip f (Nop e f - c • f) ≤ nr (Nop e f - c • f) * z -/ linarith)
  refine le_trans ?_ (sqrt_le_iff.1 b).2; rw [D.ip H D s]; evsum s; simp only [Wn_ev]; linarith [sq_nonneg (c * aa e f 0)]
lemma hole2 {f z m u} (s : Sy f) (h : nr (kb 3 (e 0) (e 0) f) ≤ z) (k : nr f ≤ m) (su : Sy u) (cg : C.g = e 0) :
    Wn e wS f ≤ 2 * z ∧ Wn e wN f ≤ 2 * z ∧ Wn e wT f ≤ m ∧ |ip f (Nop e u) - 4 * ip f u| ≤ 2.02 * m * nr (C.Hu u) + 7 * z * nr u := by
  have a := (sqrt_le_iff.1 h); have b := (sqrt_le_iff.1 k)
  --> a : 0 ≤ z ∧ ip ((kb 3 (e 0) (e 0)) f) ((kb 3 (e 0) (e 0)) f) ≤ z ^ 2;  b : 0 ≤ m ∧ ip f f ≤ m ^ 2
  rw [← pr0, ((Dg.one f).pr H 3 0).ip H ((Dg.one f).pr H 3 0) s] at a; rw [ip_aa H s] at b
  --> a : 0 ≤ z ∧ ∑ d, ∑ c, ∑ b, ∑ a, ((if ![a, b, c, d] 3 = 0 then 1 else 0) * if ![a, b, c, d] 3 = 0 then 1 else 0) * aa e f (cls a b c d) ^ 2 ≤ z ^ 2
  --> b : 0 ≤ m ∧ 4 * aa e f 0 ^ 2 + 8 * aa e f 1 ^ 2 + 4 * aa e f 2 ^ 2 + 8 * aa e f 3 ^ 2 + 4 * aa e f 4 ^ 2 + 8 * aa e f 5 ^ 2 + 4 * aa e f 6 ^ 2 + 4 * aa e f 7 ^ 2 + 4 * aa e f 8 ^ 2 + aa e f 9 ^ 2 ≤ m ^ 2
  revert a; evsum s; intro a
  have q := fun k => sq_nonneg (aa e f k); have r := fun k => sq_nonneg (aa e u k)
  --> q : ∀ (k : ℕ), 0 ≤ aa e f k ^ 2;  r : ∀ (k : ℕ), 0 ≤ aa e u k ^ 2
  have D := ((Dg.one u).sub ((Dg.one u).pr H 2 0)).sub ((Dg.one u).pr H 0 0)
  --> D : Dg e u (u - (pr e 2 0) u - (pr e 0 0) u) fun s => (1 - if s 2 = 0 then 1 else 0) - if s 0 = 0 then 1 else 0
  have w1 : Wn e [16, 24, 8, 24, 8, 16, 4] f ≤ 3.5 * z := sqrt_le_iff.2 ⟨by linarith, by simp [sum_range_succ]; /-> ⊢ 16 * aa e f 0 ^ 2 + 24 * aa e f 1 ^ 2 + 8 * aa e f 2 ^ 2 + 24 * aa e f 3 ^ 2 + 8 * aa e f 4 ^ 2 + 16 * aa e f 5 ^ 2 + 4 * aa e f 6 ^ 2 ≤ (3.5 * z) ^ 2 -/ linarith [q 0, q 1, q 2, q 3, q 4, q 5, q 6]⟩
  have w2 : Wn e [16, 24, 8, 24, 8, 16, 4] u ≤ 2 * nr u := sqrt_le_iff.2 ⟨by linarith [nr_nonneg u], by rw [mul_pow, nr_sq, ip_aa H su]; simp [sum_range_succ]; /-> ⊢ 16 * aa e u 0 ^ 2 + 24 * aa e u 1 ^ 2 + 8 * aa e u 2 ^ 2 + 24 * aa e u 3 ^ 2 + 8 * aa e u 4 ^ 2 + 16 * aa e u 5 ^ 2 + 4 * aa e u 6 ^ 2 ≤ 2 ^ 2 * (4 * aa e u 0 ^ 2 + 8 * aa e u 1 ^ 2 + 4 * aa e u 2 ^ 2 + 8 * aa e u 3 ^ 2 + 4 * aa e u 4 ^ 2 + 8 * aa e u 5 ^ 2 + 4 * aa e u 6 ^ 2 + 4 * aa e u 7 ^ 2 + 4 * aa e u 8 ^ 2 + aa e u 9 ^ 2) -/ linarith [r 1, r 2, r 3, r 4, r 5, r 6, r 7, r 8, r 9]⟩
  have w3 : Wn e [0, 0, 0, 0, 0, 0, 0, 8, 4] f ≤ 1.42 * m := sqrt_le_iff.2 ⟨by linarith, by simp [sum_range_succ]; /-> ⊢ 8 * aa e f 7 ^ 2 + 4 * aa e f 8 ^ 2 ≤ (1.42 * m) ^ 2 -/ linarith [q 0, q 1, q 2, q 3, q 4, q 5, q 6, q 7, q 8, q 9]⟩
  have w4 : Wn e [0, 0, 0, 0, 0, 0, 0, 8, 4] u ≤ 1.42 * nr (C.Hu u) := sqrt_le_iff.2 ⟨by linarith [nr_nonneg (C.Hu u)], by
    --> ⊢ ∑ k ∈ range 10, ↑([0, 0, 0, 0, 0, 0, 0, 8, 4].getD k 0) * aa e u k ^ 2 ≤ (1.42 * nr (C.Hu u)) ^ 2
    rw [mul_pow, nr_sq, Cx.Hu, cg, ← pr0, ← pr0, D.ip H D su]; evsum su; simp [sum_range_succ]; /-> ⊢ 8 * aa e u 7 ^ 2 + 4 * aa e u 8 ^ 2 ≤ 1.42 ^ 2 * (aa e u 3 ^ 2 + aa e u 5 ^ 2 + (aa e u 3 ^ 2 + aa e u 4 ^ 2 + (aa e u 5 ^ 2 + aa e u 6 ^ 2)) + (aa e u 3 ^ 2 + aa e u 7 ^ 2 + (aa e u 3 ^ 2 + aa e u 4 ^ 2 + (aa e u 7 ^ 2 + aa e u 8 ^ 2))) + (aa e u 5 ^ 2 + aa e u 7 ^ 2 + aa e u 8 ^ 2 + (aa e u 5 ^ 2 + aa e u 6 ^ 2 + (aa e u 7 ^ 2 + aa e u 8 ^ 2) + (aa e u 8 ^ 2 + aa e u 9 ^ 2)))) -/ linarith [r 3, r 4, r 5, r 6, r 7, r 8, r 9]⟩
  refine ⟨sqrt_le_iff.2 ⟨by linarith, ?_⟩, sqrt_le_iff.2 ⟨by linarith, ?_⟩, sqrt_le_iff.2 ⟨b.1, ?_⟩, ?_⟩
  --> ⊢ ∑ k ∈ range 10, ↑(wS.getD k 0) * aa e f k ^ 2 ≤ (2 * z) ^ 2
  iterate 3 simp [sum_range_succ]; linarith [q 0, q 1, q 2, q 3, q 4, q 5, q 6, q 7, q 8, q 9]
  --> ⊢ |ip f (Nop e u) - 4 * ip f u| ≤ 2.02 * m * nr (C.Hu u) + 7 * z * nr u
  rw [ip_N, ← smul_ip, ← sub_ip]
  --> ⊢ |ip (Nop e f - 4 • f) u| ≤ 2.02 * m * nr (C.Hu u) + 7 * z * nr u
  have c1 := (Wn_cs _ _ _).trans (mul_le_mul w1 w2 (sqrt_nonneg _) (by linarith)); have c2 := (Wn_cs _ _ _).trans (mul_le_mul w3 w4 (sqrt_nonneg _) (by linarith))
  --> c1 : ∑ k ∈ range 10, ↑([16, 24, 8, 24, 8, 16, 4].getD k 0) * (aa e f k * aa e u k) ≤ 3.5 * z * (2 * nr u)
  --> c2 : ∑ k ∈ range 10, ↑([0, 0, 0, 0, 0, 0, 0, 8, 4].getD k 0) * (aa e f k * aa e u k) ≤ 1.42 * m * (1.42 * nr (C.Hu u))
  grw [((Dg.N H f).sub (show Dg e f ((4 : ℝ) • f) fun _ => 4 from fun _ _ _ _ => by simp only [P4, P3, map_smul])).le H s su]; evsum s
  norm_num [sum_range_succ] at c1 c2 ⊢; /-> c1 : 16 * (aa e f 0 * aa e u 0) + 24 * (aa e f 1 * aa e u 1) + 8 * (aa e f 2 * aa e u 2) + 24 * (aa e f 3 * aa e u 3) + 8 * (aa e f 4 * aa e u 4) + 16 * (aa e f 5 * aa e u 5) + 4 * (aa e f 6 * aa e u 6) ≤ 7 / 2 * z * (2 * nr u);  c2 : 8 * (aa e f 7 * aa e u 7) + 4 * (aa e f 8 * aa e u 8) ≤ 71 / 50 * m * (71 / 50 * nr (C.Hu u))  ⊢ (long) -/ linarith only [c1, c2, mul_nonneg b.1 (nr_nonneg (C.Hu u))]
end Fin1
lemma unp_nonneg {e} (H : ON 2 e) {u} (h : Sy u) (n1 : ip u u = 1) : 0 ≤ unpaired u := by
  haveI : (volume : Measure (Space × Space)).IsAddHaarMeasure := Measure.prod.instIsAddHaarMeasure _ _
  haveI : (volume : Measure (Space × Cf 4)).IsAddHaarMeasure := Measure.prod.instIsAddHaarMeasure _ _
  have r1 : rho e 1 u u = rho e 0 u u := by simpa only [h.2, sw_ev] using rho_pm (e := e) fl 0 u u
  have r2 : rho e 2 u u = rho e 0 u u := by simpa only [h.1.1, sw_ev, rho_neg] using rho_pm (e := e) (Equiv.swap 0 2) 0 u u
  have r3 : rho e 3 u u = rho e 1 u u := by simpa only [h.1.2, sw_ev, rho_neg] using rho_pm (e := e) (Equiv.swap 1 3) 1 u u
  have P : ∀ f : Orb, 2 * ip u (kb 0 f f u) ≤ ip f f := fun f => by
    --> f : Orb  ⊢ 2 * ip u ((kb 0 f f) u) ≤ ip f f
    have s := ip_pm (Equiv.swap 0 2) u (kb 0 f f u); simp only [pm_kb, sw_ev, h.1.1, map_neg, ip_neg, neg_ip, neg_neg] at s
    --> s : ip u ((kb 2 f f) u) = ip u ((kb 0 f f) u)
    have q := ip_nonneg (kb 0 f f u + kb 2 f f u - (2 * ip u (kb 0 f f u)) • u)
    --> q : 0 ≤ ip ((kb 0 f f) u + (kb 2 f f) u - (2 * ip u ((kb 0 f f) u)) • u) ((kb 0 f f) u + (kb 2 f f) u - (2 * ip u ((kb 0 f f) u)) • u)
    simp only [sub_ip, add_ip, smul_ip, ← ip_kb, map_add, map_sub, map_smul, kb_kb, kb_comm (by decide : (2 : Fin 4) ≠ 0), kb_pauli (by decide) h.1.1, ip_add, ip_sub, ip_smul, ip_zero, s, n1] at q
    --> q : 0 ≤ ip f f * ip u ((kb 0 f f) u) + 0 - 2 * ip u ((kb 0 f f) u) * ip u ((kb 0 f f) u) + (0 + ip f f * ip u ((kb 0 f f) u) - 2 * ip u ((kb 0 f f) u) * ip u ((kb 0 f f) u)) - 2 * ip u ((kb 0 f f) u) * (ip u ((kb 0 f f) u) + ip u ((kb 0 f f) u) - 2 * ip u ((kb 0 f f) u) * 1)
    exact self_bound (ip_nonneg _) (by linarith only [q])
  obtain ⟨G, hG⟩ := cmp_ex (rho e 0 u u) (fun p : Space × Space => ![p.1, p.2]) (by simp) (by simp) (finTwoArrowEquiv Space).symm.injective
  --> G : SM (Space × Space);  hG : ∀ (x : Space × Space), G x = (rho e 0 u u) ![x.1, x.2]
  have I : HasI (fun a => ip (cs e 0 a u) (cs e 0 a u)) (ip (lft 0 (e 0) u) (lft 0 (e 0) u)) := ⟨(int_mul (lft 0 (e 0) u) (lft 0 (e 0) u)).integral_prod_left, (integral_prod _ (int_mul (lft 0 (e 0) u) (lft 0 (e 0) u))).symm⟩
  have a : ip (rho e 0 u u) (rho e 0 u u) = ip G G := by simp only [ip, hG, ← int_two fun a b => rho e 0 u u ![a, b] * rho e 0 u u ![a, b], v2_eta]
  have b : ip G G ≤ ∫ a, ip (cs e 0 a u) (cs e 0 a u) / 2 := (integral_prod _ (int_mul G G)).trans_le (integral_mono (int_mul G G).integral_prod_left (I.1.div_const _) fun a => by
    --> a : Space  ⊢ ∫ (y : Space), G (a, y) * G (a, y) ≤ ip ((cs e 0 a) u) ((cs e 0 a) u) / 2
    have c : ip (sk G a) (sk G a) = ip (kb 0 (e 0) (sk G a) u) (cs e 0 a u) := by
      rw [← cs_int]; /-> ⊢ ip (sk G a) (sk G a) = ∫ (a_1 : Space), (sk G a) a_1 * ip ((cs e 0 a_1) u) ((cs e 0 a) u) -/ exact icongr fun b => congrArg (_ * ·) ((hG (a, b)).trans (by rw [rho_apply, ip_comm]; /-> b : Space  ⊢ ip ((cs e 0 (![(a, b).1, (a, b).2] 1)) u) ((cs e 0 (![(a, b).1, (a, b).2] 0)) u) = ip ((cs e 0 b) u) ((cs e 0 a) u) -/ rfl))
    have q := ip_nonneg ((2 : ℝ) • kb 0 (e 0) (sk G a) u - cs e 0 a u)
    --> q : 0 ≤ ip (2 • (kb 0 (e 0) (sk G a)) u - (cs e 0 a) u) (2 • (kb 0 (e 0) (sk G a)) u - (cs e 0 a) u)
    simp only [sub_ip, ip_sub, ip_smul, smul_ip, kb_ip, H.n0, ip_comm (cs e 0 a u) (kb _ _ _ _)] at q
    --> q : 0 ≤ 2 * (2 * (1 * ip u ((kb 0 (sk G a) (sk G a)) u)) - ip ((kb 0 (e 0) (sk G a)) u) ((cs e 0 a) u)) - (2 * ip ((kb 0 (e 0) (sk G a)) u) ((cs e 0 a) u) - ip ((cs e 0 a) u) ((cs e 0 a) u))
    show ip (sk G a) (sk G a) ≤ _; /-> ⊢ ip (sk G a) (sk G a) ≤ ip ((cs e 0 a) u) ((cs e 0 a) u) / 2 -/ linarith only [q, c, P (sk G a)])
  rw [integral_div, I.2, lft_ip, H.n0, n1] at b
  --> b : ip G G ≤ 1 * 1 / 2
  rw [unp_rho H, Fin.sum_univ_four, r3, r2, r1, nr_sq]; simp only [ip_add, add_ip]; linarith only [a, b]
section Fin2
open Numerics
open GX hiding p01 p02 ten
def GX.eL (q n : ℕ) : GX := ⟨n, fun i k => if k = 0 then eQ q i * exp (-pA i * pP i 2 ^ 2) else if k = 1 then pA i else if k = 7 then pA i * pP i 2 else 0, True⟩
def GX.TB (A B : GX) (l c : ℝ) : Prop := A.V2 ∧ ((A.heat2 0.0000000001).ok ∧ (A.heat 0.0000000001).V2 ∧ (A.heat2 0.0000000001).V2) ∧ A.tr.V2 ∧ B.V2 ∧
  ((A.sub (A.heat2 0.0000000001)).sc 10000000000).N2 l ∧ gr 2 k20 ((A.sub (A.heat2 0.0000000001)).sc 10000000000) B + 0.0000001 * l ^ 2 ≤ c
lemma GX.TB.le {A B : GX} {l c} (h : A.TB B l c) (st : Sw B.S2) : Ti 0 A.tr.S2 B.S2 ≤ c + 0.001 * Ti 0 B.S2 B.S2 := by
  obtain ⟨v, o, vt, vb, hl, h⟩ := h
  --> v : A.V2;  o : (heat2 1e-10 A).ok ∧ (heat 1e-10 A).V2 ∧ (heat2 1e-10 A).V2;  vt : A.tr.V2;  vb : B.V2
  --> hl : (sc 10000000000 (A.sub (heat2 1e-10 A))).N2 l
  --> h : gr 2 k20 (sc 10000000000 (A.sub (heat2 1e-10 A))) B + 1e-7 * l ^ 2 ≤ c
  have e := hl.2.1.eq (g := (0.0000000001 : ℝ)⁻¹ • (A.S2 - (A.heat2 0.0000000001).S2)) fun x y => by simp only [SchwartzMap.smul_apply, SchwartzMap.sub_apply, sc_f, sub_f, v.g, o.2.2.g, smul_eq_mul]; congr 1; norm_num
  --> e : (sc 10000000000 (A.sub (heat2 1e-10 A))).S2 = 1e-10⁻¹ • (A.S2 - (heat2 1e-10 A).S2)
  have f := fdE (LN_mp 2) (by norm_num) _ _ ((0.001 : ℝ) • B.S2) (Ht' (by norm_num) v o)
  --> f : 2 * (TE (LN 2) (heat2 1e-10 A).S2 (1e-3 • B.S2) - ip (1e-10⁻¹ • (A.S2 - (heat2 1e-10 A).S2)) (1e-3 • B.S2)) ≤ 1e-10 * ip (1e-10⁻¹ • (A.S2 - (heat2 1e-10 A).S2)) (1e-10⁻¹ • (A.S2 - (heat2 1e-10 A).S2)) + TE (LN 2) (1e-3 • B.S2) (1e-3 • B.S2)
  have e1 : A.tr.S2 = (A.heat2 0.0000000001).S2 + pm (Equiv.swap 0 1) (A.heat2 0.0000000001).S2 := vt.eq fun x y => by simp [tr, o.2.2.g]
  have e2 : Ti 0 (pm (Equiv.swap 0 1) (A.heat2 0.0000000001).S2) _ = Ti 1 _ _ := Ti_pm (Equiv.swap 0 1) 0 (A.heat2 0.0000000001).S2 B.S2
  --> e2 : Ti 0 ((pm (Equiv.swap 0 1)) (heat2 1e-10 A).S2) ((pm (Equiv.swap 0 1)) B.S2) = Ti 1 (heat2 1e-10 A).S2 B.S2
  have q := st.TT
  --> q : TT B.S2 B.S2 = 2 * tn 0 B.S2 ^ 2
  rw [gr20 hl.2.1 vb] at h; rw [← e] at f; rw [st.pm] at e2; rw [e1, add_Ti, e2]
  --> h : ip (sc 10000000000 (A.sub (heat2 1e-10 A))).S2 B.S2 + 1e-7 * l ^ 2 ≤ c
  --> f : 2 * (… - ip (sc 10000000000 (A.sub (heat2 1e-10 A))).S2 (1e-3 • B.S2)) ≤ 1e-10 * ip (sc 10000000000 (A.sub (heat2 1e-10 A))).S2 (sc 10000000000 (A.sub (heat2 1e-10 A))).S2 + …
  --> e2 : Ti 0 ((pm (Equiv.swap 0 1)) (heat2 1e-10 A).S2) B.S2 = Ti 1 (heat2 1e-10 A).S2 B.S2
  --> ⊢ Ti 0 (heat2 1e-10 A).S2 B.S2 + Ti 1 (heat2 1e-10 A).S2 B.S2 ≤ c + 1e-3 * Ti 0 B.S2 B.S2
  simp only [LN_T, TT, Fin.sum_univ_two, Ti_smul, smul_Ti, ip_smul, tn_sq] at f q; /-> f : 2 * (1e-3 * Ti 0 (heat2 1e-10 A).S2 B.S2 + 1e-3 * Ti 1 (heat2 1e-10 A).S2 B.S2 - 1e-3 * ip … B.S2) ≤ … + (1e-3 * (1e-3 * Ti 0 B.S2 B.S2) + 1e-3 * (1e-3 * Ti 1 B.S2 B.S2));  q : Ti 0 B.S2 B.S2 + Ti 1 B.S2 B.S2 = 2 * Ti 0 B.S2 B.S2 -/ linarith [(sqrt_le_iff.1 hl.nr).2, sq_nonneg l]
lemma GX.TB.tn {A : GX} {l c t} (h : A.TB A.tr l c) (k : 0 ≤ t ∧ c ≤ 0.999 * t ^ 2) : tn 0 A.tr.S2 ≤ t := sqrt_le_iff.2 ⟨k.1, by linarith [h.le (sw_sym h.2.2.1), k.2]⟩
variable (C : Cx)
lemma GX.TB.tx {A B : GX} {l c t} (h : A.TB B l c) (e : B.S2 = A.tr.S2 - (2 : ℝ) • C.gg) (k : 0 ≤ t ∧ c + 1.002 * 2.62 ^ 2 ≤ 0.998 * t ^ 2) : _root_.tn 0 (A.tr.S2 - (1 : ℝ) • C.gg) ≤ t := by
  have a := h.le (e ▸ Sw.sub (sw_sym h.2.2.1) ((sw_ot _).smul 2))
  --> a : Ti 0 A.tr.S2 B.S2 ≤ c + 1e-3 * Ti 0 B.S2 B.S2
  refine sqrt_le_iff.2 ⟨k.1, ?_⟩; simp only [e, Ti_sub, sub_Ti, Ti_smul, smul_Ti, Ti_comm 0 C.gg A.tr.S2] at a ⊢
  --> a : Ti 0 A.tr.S2 A.tr.S2 - 2 * Ti 0 A.tr.S2 C.gg ≤ c + 1e-3 * (Ti 0 A.tr.S2 A.tr.S2 - 2 * Ti 0 A.tr.S2 C.gg - 2 * (Ti 0 A.tr.S2 C.gg - 2 * Ti 0 C.gg C.gg))
  --> ⊢ Ti 0 A.tr.S2 A.tr.S2 - 1 * Ti 0 A.tr.S2 C.gg - 1 * (Ti 0 A.tr.S2 C.gg - 1 * Ti 0 C.gg C.gg) ≤ t ^ 2
  linarith [(sqrt_le_iff.1 (tn_gg C)).2, Ti_nonneg 0 A.tr.S2, k.2]
lemma JD_pm {n} (s : Equiv.Perm (Fin n)) {i j} (h : s j = i) (f : Wf n) : JD i (pm s f) = JD j f := by simp only [JD, ← tn_sq, tn_pm s h, ip_pm]
lemma JD_lift {X : Wf 2} {c} (c0 : 0 ≤ c) (h : ∀ t, |ip (pm (Equiv.swap 0 1) X) t| ≤ c * JD 0 t) (y w) : |ip (pp y X) w| ≤ nr y * (c * JD 3 w) := by
  rw [← ip_pm (Equiv.swap 0 3 * Equiv.swap 1 2), show pm _ (pp y X) = pp (pm (Equiv.swap 0 1) X) (pm (Equiv.swap 0 1) y) by ext r; simp [Equiv.swap_apply_def, mul_comm], ← ip_con, mul_left_comm,
    ← JD_pm (Equiv.swap 0 3 * Equiv.swap 1 2) (i := 0) rfl w, ← nr_pm (Equiv.swap 0 1) y]
  --> ⊢ |ip ((pm (Equiv.swap 0 1)) X) (con ((pm (Equiv.swap 0 1)) y) ((pm (Equiv.swap 0 3 * Equiv.swap 1 2)) w))| ≤ c * (nr ((pm (Equiv.swap 0 1)) y) * JD 0 ((pm (Equiv.swap 0 3 * Equiv.swap 1 2)) w))
  refine (h _).trans (mul_le_mul_of_nonneg_left ?_ c0)
  --> ⊢ JD 0 … ≤ nr ((pm (Equiv.swap 0 1)) y) * …
  rw [JD, JD, nr, ← sqrt_mul (ip_nonneg _)]; refine sqrt_le_sqrt ?_; simp only [← tn_sq, ← nr_sq]
  --> ⊢ 2 * tn 0 … ^ 2 + 9 * nr (con ((pm (Equiv.swap 0 1)) y) …) ^ 2 ≤ nr ((pm (Equiv.swap 0 1)) y) ^ 2 * (2 * tn 0 ((pm (Equiv.swap 0 3 * Equiv.swap 1 2)) w) ^ 2 + 9 * nr ((pm (Equiv.swap 0 3 * Equiv.swap 1 2)) w) ^ 2)
  generalize pm (Equiv.swap 0 1) y = a; generalize pm _ w = b
  --> a : Wf 2;  b : Wf 4
  --> ⊢ 2 * tn 0 (con a b) ^ 2 + 9 * nr (con a b) ^ 2 ≤ nr a ^ 2 * (2 * tn 0 b ^ 2 + 9 * nr b ^ 2)
  linarith [pow_le_pow_left₀ (tn_nonneg _ _) (tn_con a b) 2, pow_le_pow_left₀ (nr_nonneg _) (nr_con a b) 2]
def Cx.B8 (u : Wf 4) (a b c d e f g h : ℝ) : ℝ := a * nr u + b * tn 0 u + c * tn 0 (con C.gg u) + d * nr (C.Hu u) + e * nr (kb 3 C.g C.g (C.Hu u)) + f * tn 2 (kb 3 C.g C.g (C.Hu u)) + g * JD 2 (kb 3 C.g C.g (C.Hu u)) + h * JD 2 (C.Hu u)
lemma Cx.B8_pos (u : Wf 4) : 0 ≤ nr u ∧ 0 ≤ tn 0 u ∧ 0 ≤ tn 0 (con C.gg u) ∧ 0 ≤ nr (C.Hu u) ∧ 0 ≤ nr (kb 3 C.g C.g (C.Hu u)) ∧ 0 ≤ tn 2 (kb 3 C.g C.g (C.Hu u)) ∧ 0 ≤ JD 2 (kb 3 C.g C.g (C.Hu u)) ∧ 0 ≤ JD 2 (C.Hu u) := by and_intros <;> exact sqrt_nonneg _
def Cx.RB (y sy k : Wf 2) (EB : ℝ) (t : Wf 2) := TT y t + ip (ml (C.VB EB) y) t - ip sy t - 2 * ip k t
attribute [local irreducible] ip Ti kb pm pp ml in
lemma prodB {x sx y sy k xt Xe : Wf 2} {Ee : Orb} {EA al aA bA nx tx s EB aB bB ny ty z nk zk k1 kq ea eb ne ma mb m0 m dx txt o0 o fa fb nxe dxe : ℝ}
    (X : C.XF x sx EA al aA bA nx tx s) (Y : C.YF y sy k EB aB bB ny ty z nk zk k1 kq) (he : Ap (ml (fun q => C.ex (q 0)) C.gg - ot Ee C.g) ea eb) (hne : nr Ee ≤ ne) (c1 : ne + eb ≤ 0.2 ∧ ea ≤ 0.1 ∧ 0 ≤ dxe)
    (hm : ∀ w, p02 w = -w → kb 2 C.g C.g w = 0 → |ip (C.F2 (pp y C.gg)) w| ≤ 2 * ma * tn 2 w + 2 * mb * nr w + min (m0 * nr w) (m * JD 2 w) / 2)
    (hd : nr (x - al • C.gg - xt) ≤ dx) (ht : tn 0 xt ≤ txt) (h0 : nr (C.FG 0 (pp y xt)) ≤ o0) (h1 : ∀ w, |ip (C.FG 0 (pp y xt)) w| ≤ o * JD 3 w)
    (hf : Ap (ml (fun q => C.ex (q 0)) (x - al • C.gg) - Xe) fa fb) (h2 : nr Xe ≤ nxe) (h3 : ∀ t, |ip (pm (Equiv.swap 0 1) Xe) t| ≤ dxe * JD 0 t) (F : MG) (u) (h : Sy u) :
    |HH (pp y x) u - (EA + EB + 2 * C.e0) * ip (pp y x) u - ip (pp sy x + pp y sx) u - al * C.RB y sy k EB (con C.gg u)| ≤
    C.B8 u (ny * bA + nx * bB + 2 * al * (C.dJ * ny + k1 / 2 + 11.42 * z) + 53.3 * (ny * s + z * nx) + 2 * nk * s + 2 * zk * nx + (kq + k1 + C.dJ * ny) * nx + 38.1 * ny * s)
      (ny * aA + nx * aB + 0.2 * al * z + 39.62 * (ny * s + z * nx) + 2 * ny * (0.0000114 * txt + fa + 14.15 * s)) 0
      (2 * nk * nx + 2 * ny * fb + 4 * (0.00006 * ny * (nx + dx) + (2.83 * ty + 3.8 * ny) * (dx + s))) (4 * al * mb + 2 * (o0 + 0.00006 * ny * (nx + dx) + (2.83 * ty + 3.8 * ny) * (dx + s))) (4 * al * ma + 0.0000114 * ny * txt) 0 0 +
    al * min (m0 * nr (kb 3 C.g C.g (C.Hu u))) (m * JD 2 (kb 3 C.g C.g (C.Hu u))) + 2 * min ((2 * o0 + ny * nxe) * nr (C.Hu u)) ((2 * o + ny * dxe) * JD 2 (C.Hu u)) := by
  have R := C.resid X Y (fun t w => by
    --> t : Wf 2;  w : SM (Cf 4)  ⊢ |ip (C.Fe (pp t C.gg)) w| ≤ nr t * (0.2 * nr w + 0.1 * tn 2 w)
    have a := lift_e C he t w; have b := ip_cs (pp t (ot Ee C.g)) w
    --> a : |ip (C.Fe (pp t C.gg) - pp t (ot Ee C.g)) w| ≤ nr t * (ea * tn 2 w + eb * nr w)
    --> b : |ip (pp t (ot Ee C.g)) w| ≤ nr (pp t (ot Ee C.g)) * nr w
    rw [nr_pp, nr_ot, show nr C.g = 1 by simp [nr, C.g1]] at b; rw [sub_ip] at a
    --> a : |ip (C.Fe (pp t C.gg)) w - ip (pp t (ot Ee C.g)) w| ≤ nr t * (ea * tn 2 w + eb * nr w)
    --> b : |ip (pp t (ot Ee C.g)) w| ≤ nr t * (nr Ee * 1) * nr w
    linarith [abs_sub_abs_le_abs_sub (ip (C.Fe (pp t C.gg)) w) (ip (pp t (ot Ee C.g)) w), mul_le_mul_of_nonneg_left (by linarith : nr Ee + eb ≤ 0.2) (mul_nonneg (nr_nonneg t) (nr_nonneg w)),
      mul_le_mul_of_nonneg_left c1.2.1 (mul_nonneg (nr_nonneg t) (tn_nonneg 2 w))]) h
  have ny0 := (nr_nonneg _).trans Y.ny; have ty0 := (tn_nonneg _ _).trans Y.ty; have txt0 := (tn_nonneg _ _).trans ht
  --> ny0 : 0 ≤ ny;  ty0 : 0 ≤ ty;  txt0 : 0 ≤ txt
  have n1 : nr (C.x2 x al - xt) ≤ dx + s := by rw [Cx.x2, sub_right_comm]; /-> ⊢ nr (x - al • C.gg - xt - (kb 1 C.g C.g) (x - al • C.gg)) ≤ dx + s -/ exact (nr_sub _ _).trans (add_le_add hd X.s)
  have n2 : nr xt ≤ nx + dx := by simpa only [sub_sub_cancel] using (nr_sub _ _).trans (add_le_add X.nx hd)
  have N0 : ∀ w, |ip (C.Fm (· 0) (pp y (C.x2 x al))) w| ≤ |ip (C.FG 0 (pp y xt)) w| + 0.0000057 * (ny * txt * tn 2 w) + (0.00006 * ny * (nx + dx) + (2.83 * ty + 3.8 * ny) * (dx + s)) * nr w := fun w => by
    --> w : SM (Cf 4)
    --> ⊢ |ip ((C.Fm fun x => x 0) (pp y (C.x2 x al))) w| ≤ |ip ((C.FG 0) (pp y xt)) w| + 57e-7 * (ny * txt * tn 2 w) + … * nr w
    have := nr_nonneg w; have := tn_nonneg 2 w; have := tn_nonneg 0 xt; have := nr_nonneg xt; have := nr_nonneg (C.x2 x al - xt)
    --> this✝³ : 0 ≤ nr w;  this✝² : 0 ≤ tn 2 w;  this✝¹ : 0 ≤ tn 0 xt;  this✝ : 0 ≤ nr xt
    --> this : 0 ≤ nr (C.x2 x al - xt)
    have a := FG_near F C (.inl rfl) (pp y xt) w
    --> a : |ip ((C.Fm fun x => x 0) (pp y xt)) w - ip ((C.FG 0) (pp y xt)) w| ≤ 57e-7 * (tn 2 (pp y xt) * tn 2 w) + 6e-5 * (nr (pp y xt) * nr w)
    grw [(tn_pp _ _).2, nr_pp, Y.ny, ht, n2] at a
    --> a : … ≤ 57e-7 * (ny * txt * tn 2 w) + 6e-5 * (ny * (nx + dx) * nr w)
    have b := C.Fm_split Cx.c0 (pp y (C.x2 x al - xt))
    --> b : nr ((C.Fm fun x => x 0) (pp y (C.x2 x al - xt))) ≤ nr ((ml fun r => vv (r 2 - r 0)) (pp y (C.x2 x al - xt))) + 3.8 * nr (pp y (C.x2 x al - xt))
    simp only [fun r : Cf 4 => vv_sub (r 2)] at b
    --> b : … ≤ nr ((ml fun r => vv (r 0 - r 2)) (pp y (C.x2 x al - xt))) + 3.8 * nr (pp y (C.x2 x al - xt))
    grw [nr_hardy (i := 0) (ctr_e (j := 2) (by decide)), (tn_pp _ _).1, nr_pp, Y.ny, Y.ty, n1] at b
    --> b : nr ((C.Fm fun x => x 0) (pp y (C.x2 x al - xt))) ≤ 2.83 * (ty * (dx + s)) + 3.8 * (ny * (dx + s))
    have b := abs_le.1 (ip_le b (le_refl (nr w))); have c := abs_le.1 (le_refl |ip (C.FG 0 (pp y xt)) w|)
    --> b : -((2.83 * (ty * (dx + s)) + 3.8 * (ny * (dx + s))) * nr w) ≤ ip … w ∧ ip ((C.Fm fun x => x 0) (pp y (C.x2 x al - xt))) w ≤ (2.83 * (ty * (dx + s)) + 3.8 * (ny * (dx + s))) * nr w
    --> c : -|ip ((C.FG 0) (pp y xt)) w| ≤ ip ((C.FG 0) (pp y xt)) w ∧ ip ((C.FG 0) (pp y xt)) w ≤ |ip ((C.FG 0) (pp y xt)) w|
    rw [pp_sub, map_sub, sub_ip] at b; rw [abs_le] at a ⊢; constructor <;> linarith only [a.1, a.2, b.1, b.2, c.1, c.2]
  have sw : ∀ w, ip (C.Fm (· 1) (pp y (C.x2 x al))) w = ip (C.Fm (· 0) (pp y (C.x2 x al))) (p01 w) := fun w => by
    --> w : SM (Cf 4)
    --> ⊢ ip ((C.Fm fun x => x 1) (pp y (C.x2 x al))) w = ip ((C.Fm fun x => x 0) (pp y (C.x2 x al))) (p01 w)
    rw [ip_sw]; congr 1; ext r; /-> r : Cf 4  ⊢ … r = ((pm (Equiv.swap 0 1)) …) r -/ simp [C.Fm_apply Cx.c0, C.Fm_apply Cx.c1, sw_ev, Y.sw (r 1)]
  have HS := C.Hu_sy h.1
  --> HS : Anti (C.Hu u) ∧ (kb 2 C.g C.g) (C.Hu u) = 0
  have t1 : tn 2 (pm fl (C.Hu u)) ≤ tn 0 u := (tn_pm fl (j := 3) rfl _).trans_le (C.Hu_le h).2.2.2.1
  have e1 : kb 1 C.g C.g (C.Hu u) = -p13 (kb 3 C.g C.g (C.Hu u)) := by simp only [pm_kb, sw_ev, HS.1.2, map_neg, neg_neg]
  have e2 : tn 2 (kb 1 C.g C.g (C.Hu u)) = tn 2 (kb 3 C.g C.g (C.Hu u)) := by rw [e1, tn_neg]; /-> ⊢ tn 2 (p13 ((kb 3 C.g C.g) (C.Hu u))) = tn 2 ((kb 3 C.g C.g) (C.Hu u)) -/ exact tn_pm (Equiv.swap 1 3) (i := 2) (j := 2) rfl _
  have e3 : nr (kb 1 C.g C.g (C.Hu u)) = nr (kb 3 C.g C.g (C.Hu u)) := by rw [e1, nr_neg, nr_pm]
  have a1 := N0 (p01 (kb 1 C.g C.g (C.Hu u))); have a2 := ip_le h0 (le_refl (nr (p01 (kb 1 C.g C.g (C.Hu u)))))
  --> a1 : |ip ((C.Fm fun x => x 0) (pp y (C.x2 x al))) (p01 ((kb 1 C.g C.g) (C.Hu u)))| ≤ |ip ((C.FG 0) (pp y xt)) (p01 ((kb 1 C.g C.g) (C.Hu u)))| + 57e-7 * (ny * txt * tn 2 (p01 ((kb 1 C.g C.g) (C.Hu u)))) + (6e-5 * ny * (nx + dx) + (2.83 * ty + 3.8 * ny) * (dx + s)) * nr (p01 ((kb 1 C.g C.g) (C.Hu u)))
  --> a2 : |ip ((C.FG 0) (pp y xt)) (p01 ((kb 1 C.g C.g) (C.Hu u)))| ≤ o0 * nr (p01 ((kb 1 C.g C.g) (C.Hu u)))
  rw [← sw, tn_pm (Equiv.swap 0 1) (i := 2) (j := 2) rfl, e2] at a1; rw [nr_pm, e3] at a1 a2
  --> a1 : |ip ((C.Fm fun x => x 1) (pp y (C.x2 x al))) ((kb 1 C.g C.g) (C.Hu u))| ≤ … + 57e-7 * (ny * txt * tn 2 ((kb 3 C.g C.g) (C.Hu u))) + … * nr ((kb 3 C.g C.g) (C.Hu u))
  --> a2 : |ip ((C.FG 0) (pp y xt)) (p01 ((kb 1 C.g C.g) (C.Hu u)))| ≤ o0 * nr ((kb 3 C.g C.g) (C.Hu u))
  have a3 := mul_le_mul_of_nonneg_left (hm (kb 3 C.g C.g (C.Hu u)) (by simp only [pm_kb, sw_ev, HS.1.1, map_neg]) (by rw [kb_comm (by decide), HS.2, map_zero])) X.al0.1
  --> a3 : al * |ip (C.F2 (pp y C.gg)) ((kb 3 C.g C.g) (C.Hu u))| ≤ al * (2 * ma * tn 2 ((kb 3 C.g C.g) (C.Hu u)) + 2 * mb * nr ((kb 3 C.g C.g) (C.Hu u)) + min (m0 * nr ((kb 3 C.g C.g) (C.Hu u))) (m * JD 2 ((kb 3 C.g C.g) (C.Hu u))) / 2)
  have e4 := nr_pm fl (C.Hu u); have e5 := JD_pm fl (i := 3) (j := 2) rfl (C.Hu u)
  --> e4 : nr ((pm fl) (C.Hu u)) = nr (C.Hu u);  e5 : JD 3 ((pm fl) (C.Hu u)) = JD 2 (C.Hu u)
  generalize pm fl (C.Hu u) = w at R t1 e4 e5
  --> w : Wf 4;  t1 : tn 2 w ≤ tn 0 u;  e4 : nr w = nr (C.Hu u);  e5 : JD 3 w = JD 2 (C.Hu u)
  have w0 := nr_nonneg w; have j0 : 0 ≤ JD 3 w := sqrt_nonneg _
  --> w0 : 0 ≤ nr w
  have b1 := N0 w; have b2 := N0 (p01 w); rw [← sw, tn_pm (Equiv.swap 0 1) (i := 2) (j := 2) rfl, nr_pm] at b2
  --> b1 : |ip ((C.Fm fun x => x 0) (pp y (C.x2 x al))) w| ≤ |ip ((C.FG 0) (pp y xt)) w| + 57e-7 * (ny * txt * tn 2 w) + (6e-5 * ny * (nx + dx) + (2.83 * ty + 3.8 * ny) * (dx + s)) * nr w
  --> b2 : |ip ((C.Fm fun x => x 1) (pp y (C.x2 x al))) w| ≤ |ip ((C.FG 0) (pp y xt)) (p01 w)| + 57e-7 * (ny * txt * tn 2 w) + (6e-5 * ny * (nx + dx) + (2.83 * ty + 3.8 * ny) * (dx + s)) * nr w
  have b3 := (lift_e C hf y w).trans (mul_le_mul_of_nonneg_right Y.ny (add_nonneg (mul_nonneg hf.1 (tn_nonneg _ _)) (mul_nonneg hf.2.1 w0)))
  --> b3 : |ip (C.Fe (pp y (x - al • C.gg)) - pp y Xe) w| ≤ ny * (fa * tn 2 w + fb * nr w)
  have pl : ∀ {g b}, nr g ≤ b → nr (pp y g) ≤ ny * b := fun b => by rw [nr_pp]; /-> g✝ : SM (Cf 2);  b : nr g✝ ≤ b✝  ⊢ nr y * nr g✝ ≤ ny * b✝ -/ exact mul_le_mul Y.ny b (nr_nonneg _) ny0
  have b4 := C.Fe_cr (pl X.s) t1 (e4.trans_le (C.Hu_le h).1)
  --> b4 : |ip (C.Fe (pp y ((kb 1 C.g C.g) (x - al • C.gg)))) w| ≤ ny * s * (14.15 * tn 0 u + 19.05 * nr u)
  have b5 : |ip (C.F2 (pp y (C.x2 x al))) w| ≤ |ip (C.Fm (· 0) (pp y (C.x2 x al))) w| + |ip (C.Fm (· 1) (pp y (C.x2 x al))) w| + (|ip (C.Fe (pp y (x - al • C.gg)) - pp y Xe) w| + |ip (pp y Xe) w| + |ip (C.Fe (pp y (kb 1 C.g C.g (x - al • C.gg)))) w|) := by
    refine le_trans (le_of_eq ?_) ((abs_add_le _ _).trans (add_le_add (abs_add_le _ _) ((abs_sub _ _).trans (add_le_add (abs_add_le _ _) le_rfl))))
    --> ⊢ |ip (C.F2 (pp y (C.x2 x al))) w| = |… + … + (… + ip (pp y Xe) w - …)|
    simp only [Cx.F2, add_ip, sub_ip, sub_add_cancel]; rw [← sub_ip, ← map_sub, ← pp_sub]; /-> ⊢ |… + ip (C.Fe (pp y (C.x2 x al))) w| = |ip ((C.Fm fun x => x 0) (pp y (C.x2 x al))) w + ip ((C.Fm fun x => x 1) (pp y (C.x2 x al))) w + ip (C.Fe (pp y (x - al • C.gg - (kb 1 C.g C.g) (x - al • C.gg)))) w| -/ rfl
  have b6 : |ip (C.FG 0 (pp y xt)) w| + |ip (C.FG 0 (pp y xt)) (p01 w)| + |ip (pp y Xe) w| ≤ min ((2 * o0 + ny * nxe) * nr w) ((2 * o + ny * dxe) * JD 3 w) := le_min
    (by linarith only [ip_le h0 (le_refl (nr w)), ip_le h0 (nr_pm (Equiv.swap 0 1) w).le, ip_le (pl h2) (le_refl (nr w))])
    (by have := h1 (p01 w); rw [JD_pm (Equiv.swap 0 1) (i := 3) (j := 3) rfl] at this; /-> this : |ip ((C.FG 0) (pp y xt)) (p01 w)| ≤ o * JD 3 w  ⊢ |ip ((C.FG 0) (pp y xt)) w| + |ip ((C.FG 0) (pp y xt)) (p01 w)| + |ip (pp y Xe) w| ≤ (2 * o + ny * dxe) * JD 3 w -/ linarith only [h1 w, this, JD_lift c1.2.2 h3 y w, mul_le_mul_of_nonneg_right Y.ny (mul_nonneg c1.2.2 j0)])
  rw [Cx.B8, Cx.RB, ← e5, ← e4]; rw [← e4] at R
  --> ⊢ |… - al * (TT y (con C.gg u) + ip ((ml (C.VB EB)) y) (con C.gg u) - ip sy (con C.gg u) - 2 * ip k (con C.gg u))| ≤ … * nr u + … * tn 0 u + 0 * tn 0 (con C.gg u) + … * nr w + … * nr ((kb 3 C.g C.g) (C.Hu u)) + (4 * al * ma + 114e-7 * ny * txt) * tn 2 ((kb 3 C.g C.g) (C.Hu u)) + 0 * JD 2 ((kb 3 C.g C.g) (C.Hu u)) + 0 * JD 3 w + … + 2 * min ((2 * o0 + ny * nxe) * nr w) ((2 * o + ny * dxe) * JD 3 w)
  linarith only [R, a1, a2, a3, b1, b2, b3, b4, b5, b6, mul_le_mul_of_nonneg_left t1 (mul_nonneg ny0 txt0), mul_le_mul_of_nonneg_left t1 (mul_nonneg ny0 hf.1)]
lemma K_fin {y G K a b k} (h : SrcP C y G K a b k) (κ : Wf 2) (z z' : Orb) {d q} (h1 : nr (κ - K - ot C.g z) ≤ d) (h2 : nr (κ - ot C.g z') ≤ q) (t) (ht : kb 0 C.g C.g t = 0) :
    |C.Kf y t - ip κ t| ≤ (k + d) * nr t ∧ |ip κ t| ≤ q * nr t := by
  have e : ∀ z, ip (ot C.g z) t = 0 := fun z => by simpa [ip_kb, kb_ot, C.g1] using congrArg (ip (ot C.g z)) ht
  have a := ip_le h1 (le_refl (nr t)); have b := ip_le h2 (le_refl (nr t)); have c := h.2 t ht
  --> h : SrcP C y G K a✝ b✝ k;  a : |ip (κ - K - ot C.g z) t| ≤ d * nr t
  --> b : |ip (κ - ot C.g z') t| ≤ q * nr t;  c : |C.Kf y t - ip K t| ≤ k * nr t
  simp only [sub_ip, e, sub_zero] at a b; refine ⟨?_, b⟩; rw [abs_le] at a c ⊢; /-> c : -(k * nr t) ≤ C.Kf y t - ip K t ∧ C.Kf y t - ip K t ≤ k * nr t;  a : -(d * nr t) ≤ ip κ t - ip K t ∧ ip κ t - ip K t ≤ d * nr t;  b : |ip κ t| ≤ q * nr t  ⊢ -((k + d) * nr t) ≤ C.Kf y t - ip κ t ∧ C.Kf y t - ip κ t ≤ (k + d) * nr t -/ constructor <;> linarith
lemma weqA (F : MG) {A Q : GX} {E l r a0 b0 a5 b5 a b} (h : A.WE Q E l r) {X0 X5 s : Wf 2} (h0 : Ap (ml (fun x => vv (x 0 - RR 0)) A.tr.S2 - X0) a0 b0) (h5 : Ap (ml (fun x => vv (x 0 - x 1)) A.tr.S2 - X5) a5 b5)
    (H : ∀ x y, 2 * (Q.f x y 0 + Q.f y x 0) = (X5 - (8 : ℝ) • X0 - s) ![x, y] + (X5 - (8 : ℝ) • X0 - s) ![y, x]) (k : a5 + 8 * a0 + 1.42 * r + 0.00003 * l ≤ a ∧ b5 + 8 * b0 + 0.4 * r ≤ b) (t) (st : Sw t) :
    |TT A.tr.S2 t + ip (ml (Cx.VA E) A.tr.S2) t - ip s t| ≤ a * tn 0 t + b * nr t := by
  have := tn_nonneg 0 t; have := nr_nonneg t
  --> this✝ : 0 ≤ tn 0 t;  this : 0 ≤ nr t
  rw [add_sub_assoc, ← sub_ip]; refine (weq F h (h5.add (h0.smul (-8))) (fun x y => ?_) t st).trans (by grw [← k.1, ← k.2]; /-> ⊢ (a5 + |(-8)| * a0 + 1.42 * r + 3e-5 * l) * tn 0 t + (b5 + |(-8)| * b0 + 0.4 * r) * nr t ≤ (a5 + 8 * a0 + 1.42 * r + 3e-5 * l) * tn 0 t + (b5 + 8 * b0 + 0.4 * r) * nr t -/ norm_num)
  --> x y : Space
  --> ⊢ ((ml (Cx.VA E)) A.tr.S2 - s) ![x, y] + ((ml (Cx.VA E)) A.tr.S2 - s) ![y, x] = ((ml fun x => vv (x 0 - x 1)) A.tr.S2 - X5 + -8 • ((ml fun x => vv (x 0 - RR 0)) A.tr.S2 - X0)) ![x, y] + ((ml fun x => vv (x 0 - x 1)) A.tr.S2 - X5 + -8 • ((ml fun x => vv (x 0 - RR 0)) A.tr.S2 - X0)) ![y, x] + 2 * (Q.f x y 0 + Q.f y x 0) - E * (A.tr.S2 ![x, y] + A.tr.S2 ![y, x])
  simp only [H, SchwartzMap.add_apply, SchwartzMap.sub_apply, SchwartzMap.smul_apply, ml_apply (Cx.VA_tmp _), ml_apply (tmp_ee _ _), ml_apply ((ctr_c 0 _).tmp vv_tmp), Cx.VA, Matrix.cons_val, vv_sub y x, smul_eq_mul, show A.tr.S2 ![y, x] = A.tr.S2 ![x, y] from sw_sym h.2.2.1 y x]; ring
lemma weqB (F : MG) {A Q : GX} {E l r a0 b0 a1 b1 a2 b2 a3 b3 a4 b4 a5 b5 c a b} (h : A.WE Q E l r) {X0 X1 X2 X3 X4 X5 Xn s κ : Wf 2} (h0 : Ap (ml (fun x => vv (x 0 - RR 0)) A.tr.S2 - X0) a0 b0)
    (h1 : Ap (ml (fun x => vv (x 0 - RR 1)) A.tr.S2 - X1) a1 b1) (h2 : Ap (ml (fun x => vv (x 0 - RR 2)) A.tr.S2 - X2) a2 b2) (h3 : Ap (ml (fun x => vv (x 0 - RR 3)) A.tr.S2 - X3) a3 b3) (h4 : Ap (ml (fun x => vv (x 0 - RR 4)) A.tr.S2 - X4) a4 b4)
    (h5 : Ap (ml (fun x => vv (x 0 - x 1)) A.tr.S2 - X5) a5 b5) (hn : nr (ml (fun x => C.n (x 0)) A.tr.S2 - Xn) ≤ c)
    (H : ∀ x y, 2 * (Q.f x y 0 + Q.f y x 0) = (X5 - (8 : ℝ) • X0 - (4 : ℝ) • (X1 - Xn) - (2 : ℝ) • (X2 + X3 + X4 + κ) - s) ![x, y] + (X5 - (8 : ℝ) • X0 - (4 : ℝ) • (X1 - Xn) - (2 : ℝ) • (X2 + X3 + X4 + κ) - s) ![y, x])
    (k : a5 + 8 * a0 + 4 * a1 + 2 * (a2 + a3 + a4) + 1.42 * r + 0.00003 * l ≤ a ∧ b5 + 8 * b0 + 4 * b1 + 2 * (b2 + b3 + b4) + 4 * c + 0.4 * r ≤ b) (t) (st : Sw t) :
    |C.RB A.tr.S2 s κ E t| ≤ a * tn 0 t + b * nr t := by
  have := tn_nonneg 0 t; have := nr_nonneg t
  --> this✝ : 0 ≤ tn 0 t;  this : 0 ≤ nr t
  have h6 : Ap _ 0 c := ⟨le_rfl, (nr_nonneg _).trans hn, fun t => by simpa only [zero_mul, zero_add] using ip_le hn (le_refl (nr t))⟩
  --> h6 : Ap ((ml fun x => C.n (x 0)) A.tr.S2 - Xn) 0 c
  rw [Cx.RB, add_sub_assoc, add_sub_assoc, ← smul_ip, ← sub_ip, ← sub_ip]
  --> ⊢ |TT A.tr.S2 t + ip ((ml (C.VB E)) A.tr.S2 - s - 2 • κ) t| ≤ a * tn 0 t + b * nr t
  refine (weq F h ((((h5.add (h0.smul (-8))).add (h1.smul (-4))).add (((h2.add h3).add h4).smul (-2))).add (h6.smul 4)) (fun x y => ?_) t st).trans (by grw [← k.1, ← k.2]; /-> ⊢ (a5 + |(-8)| * a0 + |(-4)| * a1 + |(-2)| * (a2 + a3 + a4) + |4| * 0 + 1.42 * r + 3e-5 * l) * tn 0 t + (b5 + |(-8)| * b0 + |(-4)| * b1 + |(-2)| * (b2 + b3 + b4) + |4| * c + 0.4 * r) * nr t ≤ (a5 + 8 * a0 + 4 * a1 + 2 * (a2 + a3 + a4) + 1.42 * r + 3e-5 * l) * tn 0 t + (b5 + 8 * b0 + 4 * b1 + 2 * (b2 + b3 + b4) + 4 * c + 0.4 * r) * nr t -/ norm_num)
  --> x y : Space  ⊢ (long)
  simp only [H, SchwartzMap.add_apply, SchwartzMap.sub_apply, SchwartzMap.smul_apply, ml_apply (C.VB_tmp _), ml_apply (tmp_ee _ _), ml_apply (tmp_at C.nt _), ml_apply ((ctr_c 0 _).tmp vv_tmp), Cx.VB, Matrix.cons_val, vv_sub y x, smul_eq_mul, show A.tr.S2 ![y, x] = A.tr.S2 ![x, y] from sw_sym h.2.2.1 y x]
  norm_num [VN, sum_range_succ, ZZ]; ring
lemma e0_near {N : GX} (cn : C.n = N.rf) {e} (h : |∑ A ∈ range 4, -Zn (A + 1) * ∑ i ∈ range N.n, N.t i 0 * exp (-N.t i 1 * Rn (A + 1) ^ 2) - e| ≤ 0.000001) : |C.e0 - e| ≤ 5 * C.dJ + 0.000001 := by
  have a : ∀ A, ∑ i ∈ range N.n, N.t i 0 * exp (-N.t i 1 * Rn A ^ 2) = C.n (RR A) := fun A => by rw [cn, rf, show ‖RR A‖ ^ 2 = Rn A ^ 2 by simp [nsq, RR, ek, Rn_eq]]
  have b := fun A => abs_le.1 (show |C.J (RR A) - _| ≤ _ from C.hJ (RR A))
  --> b : ∀ (A : ℕ), -C.dJ ≤ C.J (RR A) - C.n (RR A) ∧ C.J (RR A) - C.n (RR A) ≤ C.dJ
  simp only [a, Zn_eq] at h; rw [abs_le] at h ⊢; norm_num [Cx.e0, sum_range_succ, ZZ] at h ⊢; /-> h : e ≤ -C.n (RR 4) + (-C.n (RR 3) + (-C.n (RR 2) + -(2 * C.n (RR 1)))) + 1 / 1000000 ∧ -C.n (RR 2) ≤ C.n (RR 3) + (C.n (RR 4) + (1 / 1000000 + e)) + 2 * C.n (RR 1)  ⊢ -(1 / 1000000) ≤ -C.J (RR 4) + (-C.J (RR 3) + (-C.J (RR 2) + -(2 * C.J (RR 1)))) - e + 5 * C.dJ ∧ -C.J (RR 2) ≤ C.J (RR 3) + (C.J (RR 4) + (5 * C.dJ + 1 / 1000000 + e)) + 2 * C.J (RR 1) -/ constructor <;> linarith [b 1, b 2, b 3, b 4]
lemma dev_le {Y B B' : GX} {c d β} (v : Y.V2) (b : B.V1) (b' : B'.V1) (n : ip B.S1 B.S1 = 1) (h1 : ((Y.ch B').sub (B.sc β)).N1 c) (h2 : (B.sub B').N1 d) (h3 : |gr 1 k1 B' B - β| ≤ 0.000001) {m} (h4 : nr (Y.S2 - ot B.S1 B.S1) ≤ m) :
    nr (kb 1 B.S1 B.S1 (Y.S2 - ot B.S1 B.S1)) ≤ c + 0.000001 + d * m := by
  have n1 : nr B.S1 = 1 := by simp [nr, n]
  have k : ∀ (g : Orb) (f : Wf 2), nr (kb 1 B.S1 g f) ≤ nr f * nr g := fun g f => by
    --> g : Orb;  f : Wf 2  ⊢ nr ((kb 1 B.S1 g) f) ≤ nr f * nr g
    rw [show kb 1 B.S1 g f = chn f (ot B.S1 g) from ext2 fun p q => by simp only [kb_apply, chn_apply, sl_ot, ip_smul, ip_comm g]; congr 2; ext; simp]; /-> ⊢ nr (chn f (ot B.S1 g)) ≤ nr f * nr g -/ simpa [nr_ot, n1] using chn_le (le_refl (nr f)) (le_refl (nr (ot B.S1 g)))
  rw [gr1 b' b] at h3; have := nr_nonneg (B.S1 - B'.S1); have := (nr_nonneg _).trans h4
  --> h3 : |ip B'.S1 B.S1 - β| ≤ 1e-6;  this✝ : 0 ≤ nr (B.S1 - B'.S1);  this : 0 ≤ m
  rw [show kb 1 B.S1 B.S1 (Y.S2 - ot B.S1 B.S1) = ot ((Y.ch B').sub (B.sc β)).S1 B.S1 - (ip B'.S1 B.S1 - β) • ot B.S1 B.S1 + kb 1 B.S1 (B.S1 - B'.S1) (Y.S2 - ot B.S1 B.S1) from ext2 fun p q => by
    --> p q : Space
    --> ⊢ … ![p, q] = (ot ((Y.ch B').sub (sc β B)).S1 B.S1 - (ip B'.S1 B.S1 - β) • ot B.S1 B.S1 + (kb 1 B.S1 (B.S1 - B'.S1)) (Y.S2 - ot B.S1 B.S1)) ![p, q]
    have : (Y.ch B').f p 0 0 = ip B'.S1 (sl 1 ![p, q] Y.S2) := (ch_f h1.1.1 b' ..).trans (icongr fun _ => by simp [v.g])
    simp [kb_apply, sl_ot, ← h1.2.1.f _ 0 0, this, b.f]; /-> ⊢ B.S1 q * ip B.S1 ((sl 1 ![p, q]) Y.S2) - B.S1 q * (B.S1 p * ip B.S1 B.S1) = (ip B'.S1 ((sl 1 ![p, q]) Y.S2) - β * B.S1 p) * B.S1 q - (ip B'.S1 B.S1 - β) * (B.S1 p * B.S1 q) + (B.S1 q * (ip B.S1 ((sl 1 ![p, q]) Y.S2) - ip B'.S1 ((sl 1 ![p, q]) Y.S2)) - B.S1 q * (B.S1 p * (ip B.S1 B.S1 - ip B'.S1 B.S1))) -/ ring]
  --> ⊢ nr (ot ((Y.ch B').sub (sc β B)).S1 B.S1 - (ip B'.S1 B.S1 - β) • ot B.S1 B.S1 + (kb 1 B.S1 (B.S1 - B'.S1)) (Y.S2 - ot B.S1 B.S1)) ≤ c + 1e-6 + d * m
  grw [nr_add, nr_sub, k, h4, h2.le (g := B.S1 - B'.S1) (by simp [b.f, b'.f]), nr_smul, nr_ot, nr_ot, n1, h3, h1.nr]; /-> ⊢ c * 1 + 1e-6 * (1 * 1) + m * d ≤ c + 1e-6 + d * m -/ linarith
lemma fo_val {R : Wf 4 → ℝ} {a b c d e f} (h : ∀ u, Sy u → |R u| ≤ C.B8 u a b c d e f 0 0) {y p t z m} (sy : Sw y) (h1 : nr y ≤ p) (h2 : tn 0 y ≤ t) (h3 : nr (kb 1 C.g C.g y) ≤ z)
    (k : 0 ≤ a ∧ 0 ≤ b ∧ 0 ≤ c ∧ a * p + b * (t * 1 + p * 2.62) + c * ((t + 2.62 * z) / 2) ≤ m) : |R (Ay y C.gg)| ≤ m := by
  obtain ⟨v1, v2, v3⟩ := C.val_Ay sy h3 h2; obtain ⟨_, _, _, k⟩ := k
  --> v1 : nr (Ay y C.gg) ≤ nr y;  v2 : C.Hu (Ay y C.gg) = 0
  --> v3 : tn 0 (con C.gg (Ay y C.gg)) ≤ (t + 2.62 * z) / 2;  left✝² : 0 ≤ a;  left✝¹ : 0 ≤ b
  --> left✝ : 0 ≤ c;  k : a * p + b * (t * 1 + p * 2.62) + c * ((t + 2.62 * z) / 2) ≤ m
  refine (h _ (Ay_sy sy (sw_ot _))).trans ?_; change C.B8 (Ay y C.gg) .. ≤ _
  --> ⊢ C.B8 (Ay y C.gg) a b c d e f 0 0 ≤ m
  grw [Cx.B8, v3, v1, h1, tn_Ay (x := C.gg) sy (sw_ot _) h1 C.nr_gg.le h2 (tn_gg C), v2, ← k]; /-> ⊢ a * p + b * (t * 1 + p * 2.62) + c * ((t + 2.62 * z) / 2) + d * nr 0 + e * nr ((kb 3 C.g C.g) 0) + f * tn 2 ((kb 3 C.g C.g) 0) + 0 * JD 2 ((kb 3 C.g C.g) 0) + 0 * JD 2 0 ≤ a * p + b * (t * 1 + p * 2.62) + c * ((t + 2.62 * z) / 2) -/ simp [tn, Ti]
lemma fo_hole {R : Wf 4 → ℝ} {a b c d e f} (h : ∀ u, Sy u → |R u| ≤ C.B8 u a b c d e f 0 0) {y x p t z q t' s n m} (sy : Sw y) (sx : Sw x) (h1 : nr y ≤ p) (h2 : tn 0 y ≤ t) (h3 : nr (kb 1 C.g C.g y) ≤ z)
    (h4 : nr x ≤ q) (h5 : tn 0 x ≤ t') (h6 : nr (kb 1 C.g C.g x) ≤ s) (h7 : nr (Ay y x) ≤ n)
    (k : 0 ≤ a ∧ 0 ≤ b ∧ 0 ≤ c ∧ 0 ≤ d ∧ 0 ≤ e ∧ 0 ≤ f ∧ (a + d + 2.62 * f) * n + (b + c + f) * (t * q + p * t') + e * (p * s + z * q) ≤ m) : |R (Ay y x)| ≤ m := by
  obtain ⟨v1, v2, v3, -, v4⟩ := C.Hu_le (Ay_sy sy sx); obtain ⟨_, _, _, _, _, _, k⟩ := k
  --> v1 : nr (C.Hu (Ay y x)) ≤ nr (Ay y x)
  --> v2 : tn 2 ((kb 3 C.g C.g) (C.Hu (Ay y x))) ≤ tn 0 (Ay y x) + 2.62 * nr (Ay y x)
  --> v3 : nr ((kb 3 C.g C.g) (C.Hu (Ay y x))) ≤ nr ((kb 3 C.g C.g) (Ay y x))
  --> v4 : tn 0 (con C.gg (Ay y x)) ≤ tn 0 (Ay y x);  left✝⁵ : 0 ≤ a;  left✝⁴ : 0 ≤ b;  left✝³ : 0 ≤ c
  --> left✝² : 0 ≤ d;  left✝¹ : 0 ≤ e;  left✝ : 0 ≤ f
  --> k : (a + d + 2.62 * f) * n + (b + c + f) * (t * q + p * t') + e * (p * s + z * q) ≤ m
  grw [h _ (Ay_sy sy sx), Cx.B8, v4, v3, v2, v1, C.kb_Ay h1 h4 h3 h6, tn_Ay sy sx h1 h4 h2 h5, h7]; /-> ⊢ a * n + b * (t * q + p * t') + c * (t * q + p * t') + d * n + e * (p * s + z * q) + f * (t * q + p * t' + 2.62 * n) + 0 * JD 2 ((kb 3 C.g C.g) (C.Hu (Ay y x))) + 0 * JD 2 (C.Hu (Ay y x)) ≤ m -/ linarith
lemma eL_eq (F : MG) {q n} (v : (eL q n).V1) (h : n ≤ aN ∧ ∀ i < aN, if i < n then pP i 0 = 0 ∧ pP i 1 = 0 else eQ q i = 0) : (eL q n).S1 = eo q := by
  ext x; rw [← v.f x 0 0, eo, lc, SchwartzMap.sum_apply]
  --> x : Space  ⊢ (eL q n).f x 0 0 = ∑ i ∈ range aN, (eQ q i • pg i) x
  refine sum_subset_zero_on_sdiff (range_mono h.1) (fun i hi => ?_) fun i hi => ?_
  --> i : ℕ;  hi : i ∈ range aN \ range (eL q n).n  ⊢ (eQ q i • pg i) x = 0
  · simp only [mem_sdiff, mem_range, eL] at hi; have := h.2 i hi.1; rw [if_neg hi.2] at this; /-> hi : i < aN ∧ ¬i < n;  this : eQ q i = 0 -/ simp [this]
  --> i : ℕ;  hi : i ∈ range (eL q n).n  ⊢ gf ((eL q n).t i) x 0 0 = (eQ q i • pg i) x
  have hi : i < n := mem_range.1 hi
  have := h.2 i (hi.trans_le h.1); rw [if_pos hi] at this
  --> this : pP i 0 = 0 ∧ pP i 1 = 0
  rw [SchwartzMap.smul_apply, pg, ga_apply (pA_pos F.toMF (hi.trans_le (h.1.trans F.f2.2.1)))]; simp only [gf, eL, if_true, mul_assoc, ← exp_add, smul_eq_mul]; congr 2; simp [ge, dt, nsq, PP, this]; /-> ⊢ -(pA i * pP i 2 ^ 2) + (-(pA i * (x.ofLp 0 * x.ofLp 0 + x.ofLp 1 * x.ofLp 1 + x.ofLp 2 * x.ofLp 2)) + 2 * (pA i * pP i 2 * x.ofLp 2)) = -(pA i * (x.ofLp 0 ^ 2 + x.ofLp 1 ^ 2 + (x.ofLp 2 - pP i 2) ^ 2)) -/ ring
lemma eo_T (F : MG) : T1 (eo 0) (eo 0) = ∑ i ∈ range aN, eQ 0 i * ∑ j ∈ range aN, pT i j * eQ 0 j := bil_T.ev (fun i hi j hj => by
  --> ⊢ T1 (pg i) (pg j) = pT i j
  rw [pg, pg, ga_T (pA_pos F.toMF (hi.trans_le F.f2.2.1)) (pA_pos F.toMF (hj.trans_le F.f2.2.1)), pD_eq]; rfl) _ _
lemma on2 (F : MG) : ON 2 eo := ⟨by simp, fun p hp q hq => (eo_on F.toMF).2 p (hp.trans_le F.f2.1) q (hq.trans_le F.f2.1)⟩
lemma hole_aa (F : MG) (cg : C.g = eo 0) {u} (h : Sy u) : nr (C.Hu u) ^ 2 = 4 * aa eo u 3 ^ 2 + 2 * aa eo u 4 ^ 2 + 4 * aa eo u 5 ^ 2 + 2 * aa eo u 6 ^ 2 + 4 * aa eo u 7 ^ 2 + 4 * aa eo u 8 ^ 2 + aa eo u 9 ^ 2 ∧
    nr (kb 3 C.g C.g (C.Hu u)) ^ 2 = 2 * aa eo u 3 ^ 2 + aa eo u 4 ^ 2 + 2 * aa eo u 5 ^ 2 + aa eo u 6 ^ 2 := by
  have H := on2 F
  --> H : ON 2 eo
  have D := ((Dg.one u).sub ((Dg.one u).pr H 2 0)).sub ((Dg.one u).pr H 0 0)
  --> D : Dg eo u (u - (pr eo 2 0) u - (pr eo 0 0) u) fun s => (1 - if s 2 = 0 then 1 else 0) - if s 0 = 0 then 1 else 0
  simp only [nr_sq, Cx.Hu, cg, ← pr0]; rw [D.ip H D h, (D.pr H 3 0).ip H (D.pr H 3 0) h]; evsum h; constructor <;> ring
attribute [local irreducible] ip Ti kb pm pp ml in
lemma mi_sy (F : MG) (cg : C.g = eo 0) {t0 t1 f1 f2 c E : ℝ} (p : t0 ≤ cP 0 3 ∧ t1 ≤ cP 1 3 ∧ f1 ≤ oP 3 ∧ f2 ≤ oP 4 ∧ c ≤ oP 5 ∧ E ≤ oP 6) {u} (h : Sy u) : ∃ VT HT : ℝ, 2 * tn 0 (con C.gg u) ^ 2 ≤ VT ∧ 2 * tn 2 (kb 3 C.g C.g (C.Hu u)) ^ 2 ≤ HT ∧
    tn 0 u ^ 2 ≤ VT + 11 * HT + 3.78 * nr u ^ 2 ∧ JD 2 (C.Hu u) ^ 2 = 2 * HT + 9 * nr (C.Hu u) ^ 2 ∧ JD 2 (kb 3 C.g C.g (C.Hu u)) ^ 2 = 2 * tn 2 (kb 3 C.g C.g (C.Hu u)) ^ 2 + 9 * nr (kb 3 C.g C.g (C.Hu u)) ^ 2 ∧
    4 * t0 * VT + 4 * t1 * HT + f1 * NN eo u + f2 * (4 * aa eo u 2 ^ 2 + 4 * aa eo u 4 ^ 2 + 8 * aa eo u 5 ^ 2 + 12 * aa eo u 6 ^ 2 + 4 * aa eo u 7 ^ 2 + 12 * aa eo u 8 ^ 2 + 6 * aa eo u 9 ^ 2) + 2 * c * nr (C.Hu u) ^ 2 + E * nr u ^ 2 ≤ HH u u := by
  have H := on2 F
  --> H : ON 2 eo
  have j : ∀ w : Wf 4, JD 2 w ^ 2 = 2 * tn 2 w ^ 2 + 9 * nr w ^ 2 := fun w => by rw [JD, ← tn_sq, ← nr_sq, sq_sqrt (by positivity)]
  have HS := C.Hu_sy h.1
  --> HS : Anti (C.Hu u) ∧ (kb 2 C.g C.g) (C.Hu u) = 0
  have e0 : tn 0 (C.Hu u) = tn 2 (C.Hu u) := by simpa only [HS.1.1, tn_neg] using tn_pm (Equiv.swap 0 2) (i := 0) (j := 2) rfl (C.Hu u)
  refine ⟨tn 0 (kb 2 C.g C.g u) ^ 2, tn 2 (C.Hu u) ^ 2, ?_, ?_, ?_, j _, j _, ?_⟩
  --> ⊢ 2 * tn 0 (con C.gg u) ^ 2 ≤ tn 0 ((kb 2 C.g C.g) u) ^ 2
  · have := C.halfT (u := kb 2 C.g C.g u) (i := 1) (j := 3) (k := 0) (by decide) (by decide) (by decide) (by simp only [pm_kb, sw_ev, h.1.2, map_neg])
    --> this : 2 * Ti 0 ((kb 3 C.g C.g) ((kb 2 C.g C.g) u)) ((kb 3 C.g C.g) ((kb 2 C.g C.g) u)) ≤ Ti 0 ((kb 2 C.g C.g) u) ((kb 2 C.g C.g) u)
    rwa [kb_comm (by decide), C.val_eq, ← tn_sq, ← tn_sq, (tn_pp _ _).1, C.nr_gg, mul_one] at this
  --> ⊢ 2 * tn 2 ((kb 3 C.g C.g) (C.Hu u)) ^ 2 ≤ tn 2 (C.Hu u) ^ 2
  · rw [tn_sq, tn_sq]; /-> ⊢ 2 * Ti 2 ((kb 3 C.g C.g) (C.Hu u)) ((kb 3 C.g C.g) (C.Hu u)) ≤ Ti 2 (C.Hu u) (C.Hu u) -/ exact C.halfT (by decide) (by decide) (by decide) HS.1.2
  --> ⊢ tn 0 u ^ 2 ≤ tn 0 ((kb 2 C.g C.g) u) ^ 2 + 11 * tn 2 (C.Hu u) ^ 2 + 3.78 * nr u ^ 2
  · have a := Ti_kb (by decide : (0 : Fin 4) ≠ 2) C.g1 u
    --> a : Ti 0 u u = Ti 0 ((kb 2 C.g C.g) u) ((kb 2 C.g C.g) u) + Ti 0 (u - (kb 2 C.g C.g) u) (u - (kb 2 C.g C.g) u)
    have b : tn 0 (u - kb 2 C.g C.g u) ≤ tn 2 (C.Hu u) + 2.62 * nr (kb 0 C.g C.g u) := by
      have := nr_nonneg (kb 0 C.g C.g u); /-> this : 0 ≤ nr ((kb 0 C.g C.g) u) -/ grw [← C.gT, ← tn_pi C.g1, ← e0, ← tn_add, Cx.Hu, sub_add_cancel]
    have c := C.half (u := u) (i := 2) (j := 0) (by decide) (by rw [Equiv.swap_comm, h.1.1])
    --> p : t0 ≤ cP 0 3 ∧ t1 ≤ cP 1 3 ∧ f1 ≤ oP 3 ∧ f2 ≤ oP 4 ∧ c✝ ≤ oP 5 ∧ E ≤ oP 6
    --> c : 2 * ip ((kb 0 C.g C.g) u) ((kb 0 C.g C.g) u) ≤ ip u u
    simp only [← tn_sq, ← nr_sq] at a c
    --> a : tn 0 u ^ 2 = tn 0 ((kb 2 C.g C.g) u) ^ 2 + tn 0 (u - (kb 2 C.g C.g) u) ^ 2
    --> c : 2 * nr ((kb 0 C.g C.g) u) ^ 2 ≤ nr u ^ 2
    linarith only [a, c, pow_le_pow_left₀ (tn_nonneg _ _) b 2, sq_nonneg (tn 2 (C.Hu u) - 0.262 * nr (kb 0 C.g C.g u)), sq_nonneg (nr u)]
  --> ⊢ 4 * t0 * tn 0 ((kb 2 C.g C.g) u) ^ 2 + 4 * t1 * tn 2 (C.Hu u) ^ 2 + f1 * NN eo u + … + 2 * c * nr (C.Hu u) ^ 2 + E * nr u ^ 2 ≤ HH u u
  have M := master F.toMF u h.1
  have s : ∀ (s : Equiv.Perm (Fin 4)) i (f : Wf 4), Tq (eo 0) (s i) (pm s f) = Tq (eo 0) i f := fun s i f => by simp only [Tq, ← pm_kb, ← map_sub, Ti_pm, Equiv.symm_apply_apply]
  have n : ∀ i (f : Wf 4), Tq (eo 0) i (-f) = Tq (eo 0) i f := fun i f => by simp only [Tq, map_neg, ← neg_sub', Ti_neg, neg_Ti, neg_neg]
  have a1 := s (Equiv.swap 0 2) 0 (kb 2 (eo 0) (eo 0) u); have a2 := s fl 0 (kb 2 (eo 0) (eo 0) u); have a3 := s fl 2 (kb 0 (eo 0) (eo 0) u)
  --> a1 : Tq (eo 0) ((Equiv.swap 0 2) 0) ((pm (Equiv.swap 0 2)) ((kb 2 (eo 0) (eo 0)) u)) = Tq (eo 0) 0 ((kb 2 (eo 0) (eo 0)) u)
  --> a2 : Tq (eo 0) (fl 0) ((pm fl) ((kb 2 (eo 0) (eo 0)) u)) = Tq (eo 0) 0 ((kb 2 (eo 0) (eo 0)) u)
  --> a3 : Tq (eo 0) (fl 2) ((pm fl) ((kb 0 (eo 0) (eo 0)) u)) = Tq (eo 0) 2 ((kb 0 (eo 0) (eo 0)) u)
  have b1 := s (Equiv.swap 0 2) 0 (u - kb 2 (eo 0) (eo 0) u); have b2 := s fl 0 (u - kb 2 (eo 0) (eo 0) u); have b3 := s fl 2 (u - kb 0 (eo 0) (eo 0) u)
  --> b1 : Tq (eo 0) ((Equiv.swap 0 2) 0) ((pm (Equiv.swap 0 2)) (u - (kb 2 (eo 0) (eo 0)) u)) = Tq (eo 0) 0 (u - (kb 2 (eo 0) (eo 0)) u)
  --> b2 : Tq (eo 0) (fl 0) ((pm fl) (u - (kb 2 (eo 0) (eo 0)) u)) = Tq (eo 0) 0 (u - (kb 2 (eo 0) (eo 0)) u)
  --> b3 : Tq (eo 0) (fl 2) ((pm fl) (u - (kb 0 (eo 0) (eo 0)) u)) = Tq (eo 0) 2 (u - (kb 0 (eo 0) (eo 0)) u)
  simp only [map_sub, pm_kb, sw_ev, h.1.1, h.2, map_neg, ← neg_sub', n] at a1 a2 a3 b1 b2 b3
  --> a1 : Tq (eo 0) 2 ((kb 0 (eo 0) (eo 0)) u) = Tq (eo 0) 0 ((kb 2 (eo 0) (eo 0)) u)
  --> a2 : Tq (eo 0) 1 ((kb 3 (eo 0) (eo 0)) u) = Tq (eo 0) 0 ((kb 2 (eo 0) (eo 0)) u)
  --> a3 : Tq (eo 0) 3 ((kb 1 (eo 0) (eo 0)) u) = Tq (eo 0) 2 ((kb 0 (eo 0) (eo 0)) u)
  --> b1 : Tq (eo 0) 2 (u - (kb 0 (eo 0) (eo 0)) u) = Tq (eo 0) 0 (u - (kb 2 (eo 0) (eo 0)) u)
  --> b2 : Tq (eo 0) 1 (u - (kb 3 (eo 0) (eo 0)) u) = Tq (eo 0) 0 (u - (kb 2 (eo 0) (eo 0)) u)
  --> b3 : Tq (eo 0) 3 (u - (kb 1 (eo 0) (eo 0)) u) = Tq (eo 0) 2 (u - (kb 0 (eo 0) (eo 0)) u)
  have a0 : Tq (eo 0) 0 (kb 2 (eo 0) (eo 0) u) = tn 0 (kb 2 C.g C.g u) ^ 2 := by simp only [← cg, Tq, C.pauli h.1, sub_zero, tn_sq]
  have b0 : Tq (eo 0) 0 (u - kb 2 (eo 0) (eo 0) u) = tn 2 (C.Hu u) ^ 2 := by rw [← e0]; /-> ⊢ Tq (eo 0) 0 (u - (kb 2 (eo 0) (eo 0)) u) = tn 0 (C.Hu u) ^ 2 -/ simp only [← cg, Tq, map_sub, C.pauli h.1, sub_zero, tn_sq, Cx.Hu]
  have o := Dg.one (e := eo) u
  --> o : Dg eo u u fun x => 1
  simp only [a3, a2, a1, a0, b3, b2, b1, b0] at M
  simp only [← pr0, ← pr1, map_add, ip_add, Fin.sum_univ_four, o.ip H (o.pr H _ _) h, o.ip H ((o.pr H _ _).pr H _ _) h] at M
  revert M; evsum h; intro M
  have N0 : 0 ≤ NN eo u := by rw [NN_aa H h]; /-> ⊢ 0 ≤ 8 * aa eo u 1 ^ 2 + 8 * aa eo u 2 ^ 2 + 8 * aa eo u 3 ^ 2 + 8 * aa eo u 4 ^ 2 + 16 * aa eo u 5 ^ 2 + 12 * aa eo u 6 ^ 2 + 8 * aa eo u 7 ^ 2 + 12 * aa eo u 8 ^ 2 + 4 * aa eo u 9 ^ 2 -/ positivity
  have G : ∀ {a b N Q h n : ℝ}, 0 ≤ N → 0 ≤ Q → 4 * t0 * a ^ 2 + 4 * t1 * b ^ 2 + f1 * N + f2 * Q + 2 * c * h ^ 2 + E * n ^ 2 ≤ 4 * cP 0 3 * a ^ 2 + 4 * cP 1 3 * b ^ 2 + oP 3 * N + oP 4 * Q + 2 * oP 5 * h ^ 2 + oP 6 * n ^ 2 := fun {a b N Q h n} x y => by
    --> a b N Q h n : ℝ;  x : 0 ≤ N;  y : 0 ≤ Q
    --> ⊢ 4 * t0 * a ^ 2 + 4 * t1 * b ^ 2 + f1 * N + f2 * Q + 2 * c * h ^ 2 + E * n ^ 2 ≤ 4 * cP 0 3 * a ^ 2 + 4 * cP 1 3 * b ^ 2 + oP 3 * N + oP 4 * Q + 2 * oP 5 * h ^ 2 + oP 6 * n ^ 2
    linarith only [mul_le_mul_of_nonneg_right p.1 (sq_nonneg a), mul_le_mul_of_nonneg_right p.2.1 (sq_nonneg b), mul_le_mul_of_nonneg_right p.2.2.1 x, mul_le_mul_of_nonneg_right p.2.2.2.1 y, mul_le_mul_of_nonneg_right p.2.2.2.2.1 (sq_nonneg h), mul_le_mul_of_nonneg_right p.2.2.2.2.2 (sq_nonneg n)]
  refine (G N0 (by positivity)).trans (le_trans (le_of_eq ?_) M)
  simp only [(hole_aa C F cg h).1, NN_aa H h, nr_sq u, ip_aa H h]
  generalize aa eo u = A
  --> A : ℕ → ℝ  ⊢ (long)
  ring1
lemma near_cs {e : ℝ} (low : ∀ f, Anti f → e * ip f f ≤ HH f f) {u f} (a : Anti u) (b : Anti f) (h : HH u u - e * ip u u ≤ 1e-17) : |HH f u - e * ip f u| ≤ 1e-8 + 1e-8 * (HH f f - e * ip f f) := by
  have p := low _ (a.add (b.smul 1e-8)); have q := low _ (a.sub (b.smul 1e-8)); have r := low f b
  --> p : e * ip (u + 1e-8 • f) (u + 1e-8 • f) ≤ HH (u + 1e-8 • f) (u + 1e-8 • f)
  --> q : e * ip (u - 1e-8 • f) (u - 1e-8 • f) ≤ HH (u - 1e-8 • f) (u - 1e-8 • f);  r : e * ip f f ≤ HH f f
  simp only [ip_add, add_ip, ip_sub, sub_ip, ip_smul, smul_ip, HH_add, add_HH, HH_sub, sub_HH, HH_smul, smul_HH, ip_comm u f, HH_comm u f] at p q; rw [abs_le]; /-> p : e * (ip u u + 1e-8 * ip f u + 1e-8 * (ip f u + 1e-8 * ip f f)) ≤ HH u u + 1e-8 * HH f u + 1e-8 * (HH f u + 1e-8 * HH f f);  q : e * (ip u u - 1e-8 * ip f u - 1e-8 * (ip f u - 1e-8 * ip f f)) ≤ HH u u - 1e-8 * HH f u - 1e-8 * (HH f u - 1e-8 * HH f f)  ⊢ -(1e-8 + 1e-8 * (HH f f - e * ip f f)) ≤ HH f u - e * ip f u ∧ HH f u - e * ip f u ≤ 1e-8 + 1e-8 * (HH f f - e * ip f f) -/ constructor <;> linarith
attribute [local irreducible] ip Ti kb pm pp ml in
lemma odd_gap (F : MG) {f1 E : ℝ} (p : 0 ≤ cP 0 3 ∧ 0 ≤ cP 1 3 ∧ f1 ≤ oP 3 ∧ 0 ≤ oP 4 ∧ 0 ≤ oP 5 ∧ E ≤ oP 6) (f0 : 0 ≤ f1) {u} (h : Anti u) (o : pm fl u = -u) : (E + f1) * ip u u ≤ HH u u := by
  have H := on2 F
  --> H : ON 2 eo
  have M := master F.toMF u h
  have q : ∀ i (f : Wf 4), 0 ≤ Tq (eo 0) i f := fun i f => Ti_nonneg _ _
  have d := Dg.one (e := eo) u
  --> d : Dg eo u u fun x => 1
  have k : ∀ {v w}, Dg eo u v w → ip u v = ∑ d, ∑ c, ∑ b, ∑ a, w ![a, b, c, d] * am eo u a b c d ^ 2 := fun h => by rw [ip_P4 H]; /-> w✝ : (Fin 4 → Fin 3) → ℝ;  h : Dg eo u v✝ w✝  ⊢ ∑ d, ∑ c, ∑ b, ∑ a, ip (P4 eo a b c d u) (P4 eo a b c d v✝) = ∑ d, ∑ c, ∑ b, ∑ a, w✝ ![a, b, c, d] * am eo u a b c d ^ 2 -/ simp only [h _ _ _ _, ip_smul, am, nr_sq]
  have s : ∀ a b c d, am eo u a b c d = am eo u c b a d ∧ am eo u a b c d = am eo u a d c b ∧ am eo u a b c d = am eo u b a d c := fun a b c d => by
    --> a b c d : Fin 3
    --> ⊢ am eo u a b c d = am eo u c b a d ∧ am eo u a b c d = am eo u a d c b ∧ am eo u a b c d = am eo u b a d c
    refine ⟨(nr_pm (Equiv.swap 0 2) _).symm.trans ?_, (nr_pm (Equiv.swap 1 3) _).symm.trans ?_, (nr_pm fl _).symm.trans ?_⟩ <;> simp only [am, P4, P3, pm_pr, sw_ev, h.1, h.2, o, map_neg, pr_sort, nr_neg]
  have z : ∀ a b d, a ≠ 2 → am eo u a b a d = 0 := fun a b d ha => by
    --> a b d : Fin 3;  ha : a ≠ 2  ⊢ am eo u a b a d = 0
    rw [am, P4, P3, ← pr_sort.2.2.2.2.2, ← pr_sort.1, ← pr_sort.2.2.1, show pr eo 0 a (pr eo 2 a u) = 0 by simp only [pr, ha, if_false]; exact kb_pauli (by decide) h.1 _]; /-> ⊢ nr ((pr eo 1 b) ((pr eo 3 d) 0)) = 0 -/ simp
  have z' : ∀ a b d, a ≠ 2 → am eo u b a d a = 0 := fun a b d ha => by rw [(s ..).2.2, z _ _ _ ha]
  have z0 : am eo u 0 0 1 1 = 0 := aa_zero H h (by
    --> ⊢ ip (Ay (ot (eo 1) (eo 1)) (ot (eo 0) (eo 0))) u = 0
    have := ip_pm fl (Ay (ot (eo 1) (eo 1)) (ot (eo 0) (eo 0))) u; rw [(Ay_sy (sw_ot _) (sw_ot _)).2, o, ip_neg] at this; /-> this : -ip (Ay (ot (eo 1) (eo 1)) (ot (eo 0) (eo 0))) u = ip (Ay (ot (eo 1) (eo 1)) (ot (eo 0) (eo 0))) u -/ linarith)
  have z1 := (s ..).1.symm.trans z0; have z2 := (s ..).2.1.symm.trans z0; have z3 := (s ..).1.symm.trans z2
  --> z1 : am eo u 1 0 0 1 = 0;  z2 : am eo u 0 1 1 0 = 0;  z3 : am eo u 1 1 0 0 = 0
  refine le_trans ?_ M
  have G : ∀ {a b N Q h : ℝ}, 0 ≤ a → 0 ≤ b → ip u u ≤ N → 0 ≤ Q → 0 ≤ h → (E + f1) * ip u u ≤ cP 0 3 * a + cP 1 3 * b + oP 3 * N + oP 4 * Q + oP 5 * h + oP 6 * ip u u := fun a b c d e => by
    --> a : 0 ≤ a✝;  b : 0 ≤ b✝;  c : ip u u ≤ N✝;  d : 0 ≤ Q✝;  e : 0 ≤ h✝
    --> ⊢ (E + f1) * ip u u ≤ cP 0 3 * a✝ + cP 1 3 * b✝ + oP 3 * N✝ + oP 4 * Q✝ + oP 5 * h✝ + oP 6 * ip u u
    linarith only [mul_nonneg p.1 a, mul_nonneg p.2.1 b, mul_le_mul p.2.2.1 c (ip_nonneg _) (f0.trans p.2.2.1), mul_nonneg p.2.2.2.1 d, mul_nonneg p.2.2.2.2.1 e, mul_le_mul_of_nonneg_right p.2.2.2.2.2 (ip_nonneg u)]
  refine G (add_nonneg (add_nonneg (add_nonneg (q _ _) (q _ _)) (q _ _)) (q _ _)) (add_nonneg (add_nonneg (add_nonneg (q _ _) (q _ _)) (q _ _)) (q _ _)) (sub_nonneg.1 ?_) ?_ ?_
  --> ⊢ 0 ≤ 4 * ip u u - ∑ i, ip u ((fun i v => ((fun i => kb i (eo 0) (eo 0)) i) v + (kb i (eo 1) (eo 1)) v) i u) - ip u u
  all_goals
    simp only [← pr0, ← pr1, map_add, ip_add, Fin.sum_univ_four, k d, k (d.pr H _ _), k ((d.pr H _ _).pr H _ _), Matrix.cons_val]
    have y0 := fun b d => z 0 b d (by decide); have y1 := fun b d => z 1 b d (by decide); have y2 := fun b d => z' 0 b d (by decide); have y3 := fun b d => z' 1 b d (by decide)
    clear * - y0 y1 y2 y3 z0 z1 z2 z3; generalize am eo u = A at *
    simp only [mul_sum, ← sum_add_distrib, ← sum_sub_distrib, ← mul_assoc, ← add_mul, ← sub_mul]
    iterate 4 all_goals (refine sum_nonneg fun a q => ?_; clear q; induction a using f3)
    all_goals simp only [Fin.reduceEq, if_true, if_false, y0, y1, y2, y3, z0, z1, z2, z3]; first | (refine mul_nonneg ?_ (sq_nonneg _); norm_num1; done) | norm_num1
lemma reduce2 (F : MG) {lo hi E : ℝ} (gap : ∀ u, Anti u → pm fl u = -u → (E + 0.01) * ip u u ≤ HH u u) (E0 : E ≤ 0) (f0 : Wf 4) (a0 : Anti f0) (n0 : 0 < ip f0 f0) (h0 : HH f0 f0 ≤ E * ip f0 f0) (P : Wf 4)
    (H : ∀ (e : ℝ) (u : Wf 4), (∀ f, Anti f → e * ip f f ≤ HH f f) → Sy u → ip u u = 1 → HH u u - e * ip u u ≤ 1e-17 → 0 ≤ ip P u → lo + 0.00001 ≤ unpaired u ∧ unpaired u ≤ hi - 0.00001) : Claim lo ∧ ¬Claim hi := by
  refine reduce (hi := hi - 0.000001) (by linarith) f0 a0 n0 (by nlinarith) fun e u low au n1 hu => ?_
  --> e : ℝ;  u : Wf 4;  low : ∀ (f : Wf 4), Anti f → e * ip f f ≤ HH f f;  au : Anti u;  n1 : ip u u = 1
  --> hu : HH u u ≤ e + 1e-18  ⊢ lo ≤ unpaired ⇑u ∧ unpaired ⇑u ≤ hi - 1e-6
  have eE : e ≤ E := le_of_mul_le_mul_right ((low f0 a0).trans h0) n0
  have ff : pm fl (pm fl u) = u := by ext x; simp only [pm_apply]; congr 1; funext i; /-> x : Cf 4;  i : Fin 4  ⊢ ((x ∘ ⇑fl) ∘ ⇑fl) i = x i -/ fin_cases i <;> rfl
  have af : Anti (pm fl u) := by
    constructor; rw [← map_neg, ← au.2]; swap; rw [← map_neg, ← au.1]
    --> ⊢ (pm (Equiv.swap 1 3)) ((pm fl) u) = (pm fl) ((pm (Equiv.swap 0 2)) u)
    all_goals ext x; simp only [pm_apply]; congr 1; funext i; fin_cases i <;> rfl
  obtain ⟨p, m, sp, am, om, rfl⟩ : ∃ p m, Sy p ∧ Anti m ∧ pm fl m = -m ∧ u = p + m := ⟨(0.5 : ℝ) • (u + pm fl u), (0.5 : ℝ) • (u - pm fl u), ⟨(au.add af).smul _, by rw [map_smul, map_add, ff, add_comm]⟩, (au.sub af).smul _, by rw [map_smul, map_sub, ff]; module, by module⟩
  --> ⊢ lo ≤ unpaired ⇑(p + m) ∧ unpaired ⇑(p + m) ≤ hi - 1e-6
  have i1 := ip_pm fl p m; have i2 := HH_pm (.inr (.inr rfl)) p m
  --> i1 : ip ((pm fl) p) ((pm fl) m) = ip p m;  i2 : HH ((pm fl) p) ((pm fl) m) = HH p m
  rw [sp.2, om] at i1 i2; rw [ip_neg] at i1; rw [HH_neg] at i2
  --> i1 : -ip p m = ip p m;  i2 : -HH p m = HH p m
  simp only [ip_add, add_ip, HH_add, add_HH, ip_comm m p, HH_comm m p, show ip p m = 0 by linarith] at n1 hu
  --> n1 : ip p p + 0 + (0 + ip m m) = 1;  hu : HH p p + HH p m + (HH p m + HH m m) ≤ e + 1e-18
  have g := gap m am om; have l := low p sp.1; have m0 := ip_nonneg m; have k := mul_le_mul_of_nonneg_right eE m0; have n2 := congrArg (e * ·) n1; beta_reduce at n2
  --> g : (E + 1e-2) * ip m m ≤ HH m m;  l : e * ip p p ≤ HH p p;  m0 : 0 ≤ ip m m
  --> k : e * ip m m ≤ E * ip m m;  n2 : e * (ip p p + 0 + (0 + ip m m)) = e * 1
  have ms : ip m m ≤ 1e-16 := by linarith
  have p0 : 0 < nr p := sqrt_pos.2 (by linarith); have p1 : nr p ≤ 1 := nr_le zero_le_one (by linarith); have p2 := nr_sq p
  --> p2 : nr p ^ 2 = ip p p
  obtain ⟨v, sv, hv⟩ : ∃ v, Sy v ∧ p = nr p • v := ⟨(nr p)⁻¹ • p, sp.smul _, by rw [smul_inv_smul₀ p0.ne']⟩
  have v1 : nr v = 1 := by have := congrArg nr hv; rw [nr_smul, abs_of_pos p0] at this; /-> this : nr p = nr p * nr v -/ exact mul_left_cancel₀ p0.ne' (by linarith)
  have v2 : ip v v = 1 := by rw [← nr_sq, v1, one_pow]
  have v3 : HH v v - e * ip v v ≤ 1e-17 := by
    have := congrArg (fun f => HH f f) hv; simp only [HH_smul, smul_HH, ← mul_assoc, ← sq, p2] at this
    --> this : HH p p = ip p p * HH v v
    rw [v2]; by_contra! c; /-> c : 1e-17 < HH v v - e * 1  ⊢ False -/ nlinarith
  have r : lo + 0.00001 ≤ unpaired v ∧ unpaired v ≤ hi - 0.00001 := by
    rcases le_total 0 (ip P v) with c | c; /-> c : 0 ≤ ip P v -/ exact H e v low sv v2 v3 c
    --> c : ip P v ≤ 0
    simpa [unpaired] using H e ((-1 : ℝ) • v) low (sv.smul _) (by simpa using v2) (by simpa only [HH_smul, smul_HH, ip_smul, smul_ip, neg_mul, one_mul, neg_neg] using v3) (by simpa using c)
  have u1 : nr (p + m) ≤ 1 := nr_le zero_le_one (by simp only [ip_add, add_ip, ip_comm m p]; /-> ⊢ ip p p + ip p m + (ip p m + ip m m) ≤ 1 ^ 2 -/ linarith)
  have d : nr (p + m - v) ≤ 1e-7 := by
    grw [show p + m - v = m - (1 - nr p) • v by rw [sub_smul, ← hv]; module, nr_sub, nr_smul, v1, abs_of_nonneg (by linarith), nr_le (f := m) (a := 1e-8) (by norm_num) (by linarith)]; /-> ⊢ 1e-8 + (1 - nr p) * 1 ≤ 1e-7 -/ nlinarith
  have c1 := unp_cont (on2 F) u1 v1.le; have c2 := unp_cont (on2 F) v1.le u1
  --> c1 : unpaired ⇑(p + m) ≤ unpaired ⇑v + 64 * nr (v - (p + m))
  --> c2 : unpaired ⇑v ≤ unpaired ⇑(p + m) + 64 * nr (p + m - v)
  rw [← neg_sub, nr_neg] at c1; /-> c1 : unpaired ⇑(p + m) ≤ unpaired ⇑v + 64 * nr (p + m - v) -/ constructor <;> linarith
end Fin2
section Fin3
open Numerics
variable (C : Cx)
lemma SrcP.of {C y G K a b k y' a' b'} (h : SrcP C y G K a b k) (e : ∀ p q, (y' : Wf 2) ![p, q] = y ![p, q]) (l : a ≤ a' ∧ b ≤ b') : SrcP C y' G K a' b' k :=
  ext2 e ▸ ⟨fun w hw => (h.1 w hw).trans (add_le_add (mul_le_mul_of_nonneg_right l.1 (tn_nonneg _ _)) (mul_le_mul_of_nonneg_right l.2 (nr_nonneg _))), h.2⟩
lemma kb_near {φ : Orb} (g1 : ip φ φ = 1) {f g : Wf 2} {d z} (h : nr (f - g) ≤ d) (k : nr (kb 1 φ φ g) ≤ z) : nr (kb 1 φ φ f) ≤ z + d := by
  grw [← k, ← h, ← nr_pj g1 1 (f - g), ← nr_add, map_sub, add_sub_cancel]
lemma B8_two {u R} {a b d e f al m0 m o0 o a0 b0 c0 d0 e0 f0 g0 h0 a1 b1 c1 d1 e1 f1 g1 h1 : ℝ}
    (h : R ≤ C.B8 u a b 0 d e f 0 0 + al * min (m0 * nr (kb 3 C.g C.g (C.Hu u))) (m * JD 2 (kb 3 C.g C.g (C.Hu u))) + 2 * min (o0 * nr (C.Hu u)) (o * JD 2 (C.Hu u)))
    (k : 0 ≤ al ∧ (a ≤ a0 ∧ b ≤ b0 ∧ 0 ≤ c0 ∧ d + 2 * o0 ≤ d0 ∧ e + al * m0 ≤ e0 ∧ f ≤ f0 ∧ 0 ≤ g0 ∧ 0 ≤ h0) ∧ a ≤ a1 ∧ b ≤ b1 ∧ 0 ≤ c1 ∧ d ≤ d1 ∧ e ≤ e1 ∧ f ≤ f1 ∧ al * m ≤ g1 ∧ 2 * o ≤ h1) :
    R ≤ C.B8 u a0 b0 c0 d0 e0 f0 g0 h0 ∧ R ≤ C.B8 u a1 b1 c1 d1 e1 f1 g1 h1 := by
  have M : ∀ {a b c d e f g h a1 b1 c1 d1 e1 f1 g1 h1}, a ≤ a1 ∧ b ≤ b1 ∧ c ≤ c1 ∧ d ≤ d1 ∧ e ≤ e1 ∧ f ≤ f1 ∧ g ≤ g1 ∧ h ≤ h1 → C.B8 u a b c d e f g h ≤ C.B8 u a1 b1 c1 d1 e1 f1 g1 h1 := fun ⟨_, _, _, _, _, _, _, _⟩ => by
    --> x✝ : a✝ ≤ a1✝ ∧ b✝ ≤ b1✝ ∧ c✝ ≤ c1✝ ∧ d✝ ≤ d1✝ ∧ e✝ ≤ e1✝ ∧ f✝ ≤ f1✝ ∧ g✝ ≤ g1✝ ∧ h✝ ≤ h1✝
    --> left✝⁶ : a✝ ≤ a1✝;  left✝⁵ : b✝ ≤ b1✝;  left✝⁴ : c✝ ≤ c1✝;  left✝³ : d✝ ≤ d1✝;  left✝² : e✝ ≤ e1✝
    --> left✝¹ : f✝ ≤ f1✝;  left✝ : g✝ ≤ g1✝;  right✝ : h✝ ≤ h1✝
    --> ⊢ C.B8 u a✝ b✝ c✝ d✝ e✝ f✝ g✝ h✝ ≤ C.B8 u a1✝ b1✝ c1✝ d1✝ e1✝ f1✝ g1✝ h1✝
    unfold Cx.B8; iterate 7 refine add_le_add ?_ (mul_le_mul_of_nonneg_right ‹_› (sqrt_nonneg _))
    --> ⊢ a✝ * nr u ≤ a1✝ * nr u
    exact mul_le_mul_of_nonneg_right ‹_› (sqrt_nonneg _)
  refine ⟨le_trans ((h.trans (add_le_add_three le_rfl (mul_le_mul_of_nonneg_left (min_le_left _ _) k.1) (mul_le_mul_of_nonneg_left (min_le_left _ _) zero_le_two))).trans_eq ?_) (M k.2.1),
    le_trans ((h.trans (add_le_add_three le_rfl (mul_le_mul_of_nonneg_left (min_le_right _ _) k.1) (mul_le_mul_of_nonneg_left (min_le_right _ _) zero_le_two))).trans_eq ?_) (M k.2.2)⟩ <;> unfold Cx.B8 <;> ring
def RS (E : ℝ) (ψ g u : Wf 4) := HH ψ u - E * ip ψ u - ip g u
lemma Ay_zero (x) : Ay 0 x = 0 ∧ Ay x 0 = 0 := by simpa using (Ay_lin x x x 0).2.2
lemma res_Ay {y x sy sx k u} {EB aB bB ny ty z nk zk k1 kq E al a b c d e f g h : ℝ} (Y : C.YF y sy k EB aB bB ny ty z nk zk k1 kq) (s : Sy u)
    (p : |HH (pp y x) u - E * ip (pp y x) u - ip (pp sy x + pp y sx) u - al * C.RB y sy k EB (con C.gg u)| ≤ C.B8 u a b c d e f g h) (a0 : 0 ≤ al) :
    |RS E (Ay y x) (Ay sy x + Ay y sx) u| ≤ 2 * C.B8 u a b c d e f g h + al * (bB * nr u + 2 * aB * tn 0 (con C.gg u)) := by
  have q := abs_le.1 (abs_mul_le (abs_of_nonneg a0).le ((Y.eq (con C.gg u) (s.con (sw_ot _))).trans (add_le_add le_rfl (mul_le_mul_of_nonneg_left (C.u0_nr s.1) Y.p.2.1))))
  --> q : -(al * (aB * tn 0 (con C.gg u) + bB * (nr u / 2))) ≤ al * (TT y (con C.gg u) + ip ((ml (C.VB EB)) y) (con C.gg u) - ip sy (con C.gg u) - 2 * ip k (con C.gg u)) ∧ al * (TT y (con C.gg u) + ip ((ml (C.VB EB)) y) (con C.gg u) - ip sy (con C.gg u) - 2 * ip k (con C.gg u)) ≤ al * (aB * tn 0 (con C.gg u) + bB * (nr u / 2))
  simp only [RS, add_ip, (s.1.Ay _ _).1, (s.1.Ay _ _).2.1, abs_le, Cx.RB] at p ⊢; constructor <;> linarith only [p.1, p.2, q.1, q.2]
def Ph := Ay (ot (eo 1) (eo 1)) (ot (eo 0) (eo 0))
lemma Ph_sy : Sy Ph := Ay_sy (sw_ot _) (sw_ot _)
lemma Ph_one (F : MG) : ip Ph Ph = 1 := by
  have H := on2 F
  --> H : ON 2 eo
  have : chn (ot (eo 1) (eo 1)) (ot (eo 0) (eo 0)) = 0 := by ext p; /-> p : Cf 2  ⊢ (chn (ot (eo 1) (eo 1)) (ot (eo 0) (eo 0))) p = 0 p -/ simp [chn_apply, sl_ot, H.all]
  simp [Ph, ip_Ay (sw_ot _) (sw_ot _) (sw_ot _) (sw_ot _), this, H.all]
lemma ov_ref (F : MG) {b a z na} (sb : Sw b) (sa : Sw a) (hz : nr (kb 1 (eo 0) (eo 0) b) ≤ z) (ha : nr (a - ot (eo 0) (eo 0)) ≤ na) (h1 : |ip (ot (eo 1) (eo 1)) b - 1| ≤ 2e-7) (h2 : |ip (ot (eo 0) (eo 0)) a - 1| ≤ 2e-7) :
    |ip Ph (Ay b a) - 1| ≤ 5e-7 + 3 * (na * z) := by
  have H := on2 F
  --> H : ON 2 eo
  have c1 := chn_split b (ot (eo 0) (eo 0)) H.n0 H.n0 hz le_rfl le_rfl le_rfl
  --> c1 : nr (chn b (ot (eo 0) (eo 0))) ≤ z + nr ((kb 1 (eo 0) (eo 0)) (ot (eo 0) (eo 0) - ot (eo 0) (eo 0))) + nr (b - ot (eo 0) (eo 0)) * nr (ot (eo 0) (eo 0) - ot (eo 0) (eo 0))
  have c2 := chn_split (ot (eo 1) (eo 1)) a H.all.2.1 H.n0 le_rfl ((nr_pj H.all.2.1 _ _).trans ha) le_rfl ha
  --> c2 : nr (chn (ot (eo 1) (eo 1)) a) ≤ nr ((kb 1 (eo 0) (eo 0)) (ot (eo 1) (eo 1))) + na + nr (ot (eo 1) (eo 1) - ot (eo 1) (eo 1)) * na
  have c3 := ip_le (le_refl (nr (ot (eo 1) (eo 1)))) ha; have c4 := ip_le (le_refl (nr (ot (eo 0) (eo 0)))) hz
  --> c3 : |ip (ot (eo 1) (eo 1)) (a - ot (eo 0) (eo 0))| ≤ nr (ot (eo 1) (eo 1)) * na
  --> c4 : |ip (ot (eo 0) (eo 0)) ((kb 1 (eo 0) (eo 0)) b)| ≤ nr (ot (eo 0) (eo 0)) * z
  have n : nr (0 : Wf 2) = 0 ∧ nr (ot (eo 0) (eo 0)) = 1 ∧ nr (ot (eo 1) (eo 1)) = 1 := by simp [nr, H.all]
  simp only [sub_self, map_zero, n, mul_zero, zero_mul, add_zero, zero_add, kb_ot, H.all, zero_smul, one_smul, ip_kb, ip_sub, ip_ot, sub_zero, one_mul] at c1 c2 c3 c4
  --> c1 : nr (chn b (ot (eo 0) (eo 0))) ≤ z;  c2 : nr (chn (ot (eo 1) (eo 1)) a) ≤ na
  --> c3 : |ip (ot (eo 1) (eo 1)) a| ≤ na;  c4 : |ip (ot (eo 0) (eo 0)) b| ≤ z
  have p := abs_le.1 (ip_le c2 c1); have q := abs_le.1 (abs_mul_le c3 c4); have r := abs_le.1 (near_mul h1 h2)
  --> p : -(na * z) ≤ ip (chn (ot (eo 1) (eo 1)) a) (chn b (ot (eo 0) (eo 0))) ∧ ip (chn (ot (eo 1) (eo 1)) a) (chn b (ot (eo 0) (eo 0))) ≤ na * z
  --> q : -(na * z) ≤ ip (ot (eo 1) (eo 1)) a * ip (ot (eo 0) (eo 0)) b ∧ ip (ot (eo 1) (eo 1)) a * ip (ot (eo 0) (eo 0)) b ≤ na * z
  --> r : -(2e-7 * 2e-7 + 2e-7 * |1| + |1| * 2e-7) ≤ ip (ot (eo 1) (eo 1)) b * ip (ot (eo 0) (eo 0)) a - 1 * 1 ∧ ip (ot (eo 1) (eo 1)) b * ip (ot (eo 0) (eo 0)) a - 1 * 1 ≤ 2e-7 * 2e-7 + 2e-7 * |1| + |1| * 2e-7
  rw [abs_one] at r; rw [Ph, ip_Ay (sw_ot _) (sw_ot _) sb sa, abs_le]; constructor <;> linarith only [p.1, p.2, q.1, q.2, r.1, r.2]
lemma le_sq2 {a b : ℝ} (h : a ^ 2 ≤ b ^ 2) (k : 0 ≤ b) : a ≤ b := (abs_le_of_sq_le_sq' h k).2
abbrev w9 : List ℕ := [0, 0, 0, 0, 0, 0, 0, 0, 0, 1]
lemma W9 (f) : Wn eo w9 f ^ 2 = aa eo f 9 ^ 2 := by simp [Wn_sq, sum_range_succ]
lemma Wn0 (w f) : 0 ≤ Wn eo w f := sqrt_nonneg _
lemma psi_N (F : MG) (cg : C.g = eo 0) {b a p s mw zw zn m} (sb : Sw b) (sa : Sw a) (hp : nr (kb 1 (eo 1) (eo 1) (b - ot (eo 1) (eo 1))) ≤ p) (hs : nr (kb 1 (eo 0) (eo 0) (a - ot (eo 0) (eo 0))) ≤ s)
    (hw : nr (Ay (b - ot (eo 1) (eo 1)) (a - ot (eo 0) (eo 0))) ≤ mw) (hz : nr (kb 3 (eo 0) (eo 0) (Ay (b - ot (eo 1) (eo 1)) (a - ot (eo 0) (eo 0)))) ≤ zw) (hn : nr (kb 3 (eo 0) (eo 0) (Ay b (a - ot (eo 0) (eo 0)))) ≤ zn) (hm : nr (Ay b a - Ph) ≤ m) (cA cB : ℝ) :
    |NN eo (Ay b a) - 2 * ip (Ay b a - Ph) (Ay b a - Ph)| ≤ (2 * p + 4 * s) * (m + mw) + 2 * mw ^ 2 ∧ (Wn eo wS (Ay b a) ≤ 2 * p + 4 * s + 2 * zw ∧ Wn eo wT (Ay b a) ≤ 2 * p + 4 * s + mw ∧ Wn eo wE (Ay b a) ≤ m ∧ Wn eo wN (Ay b a) ≤ 2 * zn ∧ Wn eo w9 (Ay b a) ≤ 2 * p + 4 * s + mw) ∧
    ∀ g, g = Ay (cB • b - (2 : ℝ) • ot (eo 1) (eo 1)) a + Ay b (cA • a - (2 : ℝ) • ot (eo 0) (eo 0)) → nr g ≤ 2 * m + 2 * mw + |4 - cA - cB| * nr (Ay b a) ∧
    ∀ u, Sy u → |ip (Ay b a) (Nop eo u) - (4 - cA - cB) * ip (Ay b a) u - ip g u| ≤ (2 * p + 4 * s + 7 * zw) * nr u + 2.02 * mw * nr (C.Hu u) := by
  have H := on2 F
  --> H : ON 2 eo
  have sb' := sb.sub (sw_ot (eo 1)); have sa' := sa.sub (sw_ot (eo 0))
  --> sb' : Sw (b - ot (eo 1) (eo 1));  sa' : Sw (a - ot (eo 0) (eo 0))
  have d := fun u => N_dbl C H cg (u := u) sb' sa' hp hs
  --> d : ∀ (u : Wf 4), Sy u → |ip (Ay (b - ot (eo 1) (eo 1)) (ot (eo 0) (eo 0)) + Ay (ot (eo 1) (eo 1)) (a - ot (eo 0) (eo 0))) (Nop eo u) - 2 * ip (Ay (b - ot (eo 1) (eo 1)) (ot (eo 0) (eo 0)) + Ay (ot (eo 1) (eo 1)) (a - ot (eo 0) (eo 0))) u| ≤ (2 * p + 4 * s) * nr u
  have sD := (Ay_sy sb' (sw_ot (eo 0))).add (Ay_sy (sw_ot (eo 1)) sa'); have sw := Ay_sy sb' sa'
  --> sD : Sy (Ay (b - ot (eo 1) (eo 1)) (ot (eo 0) (eo 0)) + Ay (ot (eo 1) (eo 1)) (a - ot (eo 0) (eo 0)))
  --> sw : Sy (Ay (b - ot (eo 1) (eo 1)) (a - ot (eo 0) (eo 0)))
  have wn : Wn eo wN (Ay b a) ≤ 2 * zn := by
    have a1 := (hole2 C H (Ay_sy sb sa') hn le_rfl sw cg).2.1; have a2 := (hole_aa C F cg (Ay_sy sb (sw_ot C.g))).1
    --> a1 : Wn eo wN (Ay b (a - ot (eo 0) (eo 0))) ≤ 2 * zn
    --> a2 : nr (C.Hu (Ay b (ot C.g C.g))) ^ 2 = 4 * aa eo (Ay b (ot C.g C.g)) 3 ^ 2 + 2 * aa eo (Ay b (ot C.g C.g)) 4 ^ 2 + 4 * aa eo (Ay b (ot C.g C.g)) 5 ^ 2 + 2 * aa eo (Ay b (ot C.g C.g)) 6 ^ 2 + 4 * aa eo (Ay b (ot C.g C.g)) 7 ^ 2 + 4 * aa eo (Ay b (ot C.g C.g)) 8 ^ 2 + aa eo (Ay b (ot C.g C.g)) 9 ^ 2
    rw [show C.Hu (Ay b (ot C.g C.g)) = 0 from (C.val_Ay sb le_rfl le_rfl).2.1, cg, nr_sq, ip_zero] at a2
    --> a2 : 0 = 4 * aa eo (Ay b (ot (eo 0) (eo 0))) 3 ^ 2 + 2 * aa eo (Ay b (ot (eo 0) (eo 0))) 4 ^ 2 + 4 * aa eo (Ay b (ot (eo 0) (eo 0))) 5 ^ 2 + 2 * aa eo (Ay b (ot (eo 0) (eo 0))) 6 ^ 2 + 4 * aa eo (Ay b (ot (eo 0) (eo 0))) 7 ^ 2 + 4 * aa eo (Ay b (ot (eo 0) (eo 0))) 8 ^ 2 + aa eo (Ay b (ot (eo 0) (eo 0))) 9 ^ 2
    rw [show Ay b a = Ay b (a - ot (eo 0) (eo 0)) + Ay b (ot (eo 0) (eo 0)) by rw [(Ay_lin _ _ _ 0).2.1, sub_add_cancel]]; grw [Wn_add, a1]
    --> ⊢ 2 * zn + Wn eo wN (Ay b (ot (eo 0) (eo 0))) ≤ 2 * zn
    generalize Ay b (ot _ _) = f at a2; have q := fun k => sq_nonneg (aa eo f k)
    --> f : Wf 4
    --> a2 : 0 = 4 * aa eo f 3 ^ 2 + 2 * aa eo f 4 ^ 2 + 4 * aa eo f 5 ^ 2 + 2 * aa eo f 6 ^ 2 + 4 * aa eo f 7 ^ 2 + 4 * aa eo f 8 ^ 2 + aa eo f 9 ^ 2
    --> q : ∀ (k : ℕ), 0 ≤ aa eo f k ^ 2  ⊢ 2 * zn + Wn eo wN f ≤ 2 * zn
    exact add_le_of_nonpos_right (le_sq2 (by simp only [Wn_ev]; linarith only [a2, q 3, q 6, q 7, q 8, q 9]) le_rfl)
  have e1 : Ay b a = Ph + ((Ay (b - ot (eo 1) (eo 1)) (ot (eo 0) (eo 0)) + Ay (ot (eo 1) (eo 1)) (a - ot (eo 0) (eo 0))) + Ay (b - ot (eo 1) (eo 1)) (a - ot (eo 0) (eo 0))) := by simp only [Ph, (Ay_lin _ _ _ 0).1, (Ay_lin _ _ _ 0).2.1]; /-> ⊢ Ay b a = Ay (ot (eo 1) (eo 1)) (ot (eo 0) (eo 0)) + (Ay b (ot (eo 0) (eo 0)) - Ay (ot (eo 1) (eo 1)) (ot (eo 0) (eo 0)) + (Ay (ot (eo 1) (eo 1)) a - Ay (ot (eo 1) (eo 1)) (ot (eo 0) (eo 0))) + (Ay b a - Ay b (ot (eo 0) (eo 0)) - (Ay (ot (eo 1) (eo 1)) a - Ay (ot (eo 1) (eo 1)) (ot (eo 0) (eo 0))))) -/ abel
  have e2 : Ay (cB • b - (2 : ℝ) • ot (eo 1) (eo 1)) a + Ay b (cA • a - (2 : ℝ) • ot (eo 0) (eo 0)) = (2 : ℝ) • (Ay b a - Ph) + (2 : ℝ) • Ay (b - ot (eo 1) (eo 1)) (a - ot (eo 0) (eo 0)) - (4 - cA - cB) • Ay b a := by
    simp only [Ph, (Ay_lin _ _ _ 0).1, (Ay_lin _ _ _ 0).2.1, (Ay_lin _ 0 _ _).2.2]; /-> ⊢ cB • Ay b a - 2 • Ay (ot (eo 1) (eo 1)) a + (cA • Ay b a - 2 • Ay b (ot (eo 0) (eo 0))) = 2 • (Ay b a - Ay (ot (eo 1) (eo 1)) (ot (eo 0) (eo 0))) + 2 • (Ay b a - Ay b (ot (eo 0) (eo 0)) - (Ay (ot (eo 1) (eo 1)) a - Ay (ot (eo 1) (eo 1)) (ot (eo 0) (eo 0)))) - (4 - cA - cB) • Ay b a -/ module
  rw [e2]; clear e2 hn; generalize Ay (b - _) (a - _) = w at *; generalize Ay (b - _) _ + _ = D at *
  --> w : Wf 4;  hw : nr w ≤ mw;  hz : nr ((kb 3 (eo 0) (eo 0)) w) ≤ zw;  sw : Sy w;  D : Wf 4
  --> d : ∀ (u : Wf 4), Sy u → |ip D (Nop eo u) - 2 * ip D u| ≤ (2 * p + 4 * s) * nr u;  sD : Sy D
  --> e1 : Ay b a = Ph + (D + w)
  --> ⊢ … ∧ … ∧ ∀ (g : Wf 4), g = 2 • (Ay b a - Ph) + 2 • w - (4 - cA - cB) • Ay b a → …
  have sp := Ay_sy sb sa; generalize Ay b a = ψ at *
  --> ψ : Wf 4;  hm : nr (ψ - Ph) ≤ m;  wn : Wn eo wN ψ ≤ 2 * zn;  e1 : ψ = Ph + (D + w);  sp : Sy ψ
  --> ⊢ |NN eo ψ - 2 * ip (ψ - Ph) (ψ - Ph)| ≤ … ∧ (Wn eo wS ψ ≤ 2 * p + 4 * s + 2 * zw ∧ Wn eo wT ψ ≤ 2 * p + 4 * s + mw ∧ Wn eo wE ψ ≤ m ∧ Wn eo wN ψ ≤ 2 * zn ∧ Wn eo w9 ψ ≤ 2 * p + 4 * s + mw) ∧ ∀ (g : Wf 4), g = 2 • (ψ - Ph) + 2 • w - (4 - cA - cB) • ψ → nr g ≤ 2 * m + 2 * mw + |4 - cA - cB| * nr ψ ∧ ∀ (u : Wf 4), Sy u → |ip ψ (Nop eo u) - (4 - cA - cB) * ip ψ u - ip g u| ≤ …
  have z0 : 0 ≤ 2 * p + 4 * s := by linarith only [(nr_nonneg _).trans hp, (nr_nonneg _).trans hs]
  generalize 2 * p + 4 * s = z at *
  --> z : ℝ;  d : ∀ (u : Wf 4), Sy u → |ip D (Nop eo u) - 2 * ip D u| ≤ z * nr u;  z0 : 0 ≤ z
  --> ⊢ … ≤ z * (m + mw) + 2 * mw ^ 2 ∧ (Wn eo wS ψ ≤ z + 2 * zw ∧ Wn eo wT ψ ≤ z + mw ∧ Wn eo wE ψ ≤ m ∧ Wn eo wN ψ ≤ 2 * zn ∧ Wn eo w9 ψ ≤ z + mw) ∧ ∀ (g : Wf 4), … → … ∧ ∀ (u : Wf 4), Sy u → … ≤ (z + 7 * zw) * nr u + 2.02 * mw * nr (C.Hu u)
  have h2 := fun u (h : Sy u) => hole2 C H sw hz hw h cg
  --> h2 : ∀ (u : Wf 4), Sy u → Wn eo wS w ≤ 2 * zw ∧ Wn eo wN w ≤ 2 * zw ∧ Wn eo wT w ≤ mw ∧ |ip w (Nop eo u) - 4 * ip w u| ≤ 2.02 * mw * nr (C.Hu u) + 7 * zw * nr u
  have r : ∀ {u}, Sy u → ip Ph (Nop eo u) = 0 := N_ref H
  have e3 : ψ - Ph = D + w := by rw [e1]; /-> ⊢ Ph + (D + w) - Ph = D + w -/ abel
  have cm : ∀ f g : Wf 4, ip f (Nop eo g) = ip g (Nop eo f) := fun f g => by rw [ip_N, ip_comm]
  refine ⟨?_, ?_, ?_⟩
  --> ⊢ |NN eo ψ - 2 * ip (ψ - Ph) (ψ - Ph)| ≤ z * (m + mw) + 2 * mw ^ 2
  · have a1 := abs_le.1 ((d _ (sD.add sw)).trans (mul_le_mul_of_nonneg_left (e3 ▸ hm) z0)); have a2 := abs_le.1 ((d _ sw).trans (mul_le_mul_of_nonneg_left hw z0))
    --> a1 : -(z * m) ≤ ip D (Nop eo (D + w)) - 2 * ip D (D + w) ∧ ip D (Nop eo (D + w)) - 2 * ip D (D + w) ≤ z * m
    --> a2 : -(z * mw) ≤ ip D (Nop eo w) - 2 * ip D w ∧ ip D (Nop eo w) - 2 * ip D w ≤ z * mw
    have n := NN_aa H sw; have i := ip_aa H sw; have q := fun k => sq_nonneg (aa eo w k)
    --> n : NN eo w = 8 * aa eo w 1 ^ 2 + 8 * aa eo w 2 ^ 2 + 8 * aa eo w 3 ^ 2 + 8 * aa eo w 4 ^ 2 + 16 * aa eo w 5 ^ 2 + 12 * aa eo w 6 ^ 2 + 8 * aa eo w 7 ^ 2 + 12 * aa eo w 8 ^ 2 + 4 * aa eo w 9 ^ 2
    --> i : ip w w = 4 * aa eo w 0 ^ 2 + 8 * aa eo w 1 ^ 2 + 4 * aa eo w 2 ^ 2 + 8 * aa eo w 3 ^ 2 + 4 * aa eo w 4 ^ 2 + 8 * aa eo w 5 ^ 2 + 4 * aa eo w 6 ^ 2 + 4 * aa eo w 7 ^ 2 + 4 * aa eo w 8 ^ 2 + aa eo w 9 ^ 2
    --> q : ∀ (k : ℕ), 0 ≤ aa eo w k ^ 2
    have : 0 ≤ NN eo w ∧ NN eo w ≤ 4 * ip w w := by constructor <;> linarith only [n, i, q 0, q 1, q 2, q 3, q 4, q 5, q 6, q 7, q 8, q 9]
    rw [e3, e1]; simp only [NN, (N_lin _ _ 0).1, ip_add, add_ip, cm D Ph, cm w Ph, cm w D, r Ph_sy, r sD, r sw, ip_comm w D] at a1 this ⊢
    --> this : 0 ≤ ip w (Nop eo w) ∧ ip w (Nop eo w) ≤ 4 * ip w w
    --> a1 : -(z * m) ≤ ip D (Nop eo D) + ip D (Nop eo w) - 2 * (ip D D + ip D w) ∧ ip D (Nop eo D) + ip D (Nop eo w) - 2 * (ip D D + ip D w) ≤ z * m
    --> ⊢ |0 + (0 + 0) + (0 + (ip D (Nop eo D) + ip D (Nop eo w)) + (0 + (ip D (Nop eo w) + ip w (Nop eo w)))) - 2 * (ip D D + ip D w + (ip D w + ip w w))| ≤ z * (m + mw) + 2 * mw ^ 2
    rw [abs_le]; /-> ⊢ -(z * (m + mw) + 2 * mw ^ 2) ≤ … ∧ 0 + (0 + 0) + (0 + (ip D (Nop eo D) + ip D (Nop eo w)) + (0 + (ip D (Nop eo w) + ip w (Nop eo w)))) - 2 * (ip D D + ip D w + (ip D w + ip w w)) ≤ z * (m + mw) + 2 * mw ^ 2 -/ constructor <;> linarith only [a1.1, a1.2, a2.1, a2.2, this.1, this.2, (sqrt_le_iff.1 hw).2]
  --> ⊢ Wn eo wS ψ ≤ z + 2 * zw ∧ Wn eo wT ψ ≤ z + mw ∧ Wn eo wE ψ ≤ m ∧ Wn eo wN ψ ≤ 2 * zn ∧ Wn eo w9 ψ ≤ z + mw
  · have a1 := N_odd H le_rfl 0 Ph_sy fun u h => by simp [r h]
    --> a1 : (1 - 0) ^ 2 * Wn eo wS Ph ^ 2 + (3 - 0) ^ 2 * Wn eo wT Ph ^ 2 + (2 - 0) ^ 2 * (Wn eo wE Ph ^ 2 - aa eo Ph 9 ^ 2) + (4 - 0) ^ 2 * aa eo Ph 9 ^ 2 ≤ 0 ^ 2
    have a2 := N_odd H z0 2 sD d
    --> a2 : (1 - 2) ^ 2 * Wn eo wS D ^ 2 + (3 - 2) ^ 2 * Wn eo wT D ^ 2 + (2 - 2) ^ 2 * (Wn eo wE D ^ 2 - aa eo D 9 ^ 2) + (4 - 2) ^ 2 * aa eo D 9 ^ 2 ≤ z ^ 2
    have q := fun f k => sq_nonneg (aa eo f k); have v := fun w f => sq_nonneg (Wn eo w f)
    --> q : ∀ (f : Wf 4) (k : ℕ), 0 ≤ aa eo f k ^ 2;  v : ∀ (w : List ℕ) (f : Wf 4), 0 ≤ Wn eo w f ^ 2
    have a3 : ∀ f, aa eo f 9 ^ 2 ≤ Wn eo wE f ^ 2 := fun f => by simp only [Wn_ev]; /-> f : Wf 4  ⊢ aa eo f 9 ^ 2 ≤ 4 * aa eo f 2 ^ 2 + 4 * aa eo f 4 ^ 2 + 8 * aa eo f 5 ^ 2 + 4 * aa eo f 7 ^ 2 + aa eo f 9 ^ 2 -/ linarith only [q f 2, q f 4, q f 5, q f 7]
    have a5 : Wn eo w9 w ≤ mw := le_sq2 (by have q := q w; linarith only [(sqrt_le_iff.1 hw).2, ip_aa H sw, W9 w, q 0, q 1, q 2, q 3, q 4, q 5, q 6, q 7, q 8]) ((nr_nonneg _).trans hw)
    have : Wn eo wS Ph ≤ 0 ∧ Wn eo wT Ph ≤ 0 ∧ Wn eo wE Ph ≤ 0 ∧ Wn eo wS D ≤ z ∧ Wn eo wT D ≤ z ∧ Wn eo w9 Ph ≤ 0 ∧ Wn eo w9 D ≤ z := by
      and_intros <;> refine le_sq2 ?_ (by linarith only [z0]) <;> linarith only [a1, a2, a3 Ph, a3 D, W9 Ph, W9 D, q Ph 9, q D 9, v wS Ph, v wT Ph, v wS D, v wT D]
    have a4 : Wn eo wE (D + w) ≤ m := le_sq2 (by
      --> ⊢ Wn eo wE (D + w) ^ 2 ≤ m ^ 2
      have := (sqrt_le_iff.1 hm).2; rw [e3, ip_aa H (sD.add sw)] at this; have q := q (D + w); simp only [Wn_ev]; linarith only [this, q 0, q 1, q 3, q 6, q 8]) ((nr_nonneg _).trans hm)
    refine ⟨?_, ?_, ?_, wn, ?_⟩ <;> grw [e1, Wn_add]
    --> ⊢ Wn eo wS Ph + Wn eo wS (D + w) ≤ z + 2 * zw
    · grw [Wn_add, (h2 _ sw).1]; /-> ⊢ Wn eo wS Ph + (Wn eo wS D + 2 * zw) ≤ z + 2 * zw -/ linarith only [this]
    --> ⊢ Wn eo wT Ph + Wn eo wT (D + w) ≤ z + mw
    · grw [Wn_add, (h2 _ sw).2.2.1]; /-> ⊢ Wn eo wT Ph + (Wn eo wT D + mw) ≤ z + mw -/ linarith only [this]
    --> ⊢ Wn eo wE Ph + Wn eo wE (D + w) ≤ m
    · linarith only [this, a4]
    --> ⊢ Wn eo w9 Ph + Wn eo w9 (D + w) ≤ z + mw
    grw [Wn_add]; /-> ⊢ Wn eo w9 Ph + (Wn eo w9 D + Wn eo w9 w) ≤ z + mw -/ linarith only [this, a5]
  --> ⊢ ∀ (g : Wf 4), g = 2 • (ψ - Ph) + 2 • w - (4 - cA - cB) • ψ → nr g ≤ 2 * m + 2 * mw + |4 - cA - cB| * nr ψ ∧ ∀ (u : Wf 4), Sy u → |ip ψ (Nop eo u) - (4 - cA - cB) * ip ψ u - ip g u| ≤ (z + 7 * zw) * nr u + 2.02 * mw * nr (C.Hu u)
  rintro g rfl; refine ⟨by grw [nr_sub, nr_add, nr_smul, nr_smul, nr_smul, hm, hw, abs_two], fun u h => ?_⟩
  --> u : Wf 4;  h : Sy u  ⊢ |… - ip (2 • (ψ - Ph) + 2 • w - (4 - cA - cB) • ψ) u| ≤ …
  have a1 := abs_le.1 (d u h); have a2 := abs_le.1 (h2 u h).2.2.2
  --> a1 : -(z * nr u) ≤ ip D (Nop eo u) - 2 * ip D u ∧ ip D (Nop eo u) - 2 * ip D u ≤ z * nr u
  --> a2 : -(2.02 * mw * nr (C.Hu u) + 7 * zw * nr u) ≤ ip w (Nop eo u) - 4 * ip w u ∧ ip w (Nop eo u) - 4 * ip w u ≤ 2.02 * mw * nr (C.Hu u) + 7 * zw * nr u
  rw [e3, e1]; simp only [sub_ip, add_ip, smul_ip, r h]; rw [abs_le]; /-> ⊢ -((z + 7 * zw) * nr u + 2.02 * mw * nr (C.Hu u)) ≤ 0 + (ip D (Nop eo u) + ip w (Nop eo u)) - (4 - cA - cB) * (ip Ph u + (ip D u + ip w u)) - (2 * (ip D u + ip w u) + 2 * ip w u - (4 - cA - cB) * (ip Ph u + (ip D u + ip w u))) ∧ 0 + (ip D (Nop eo u) + ip w (Nop eo u)) - (4 - cA - cB) * (ip Ph u + (ip D u + ip w u)) - (2 * (ip D u + ip w u) + 2 * ip w u - (4 - cA - cB) * (ip Ph u + (ip D u + ip w u))) ≤ … -/ constructor <;> linarith only [a1, a2]
abbrev w2 : List ℕ := [0, 0, 4]
abbrev w7 : List ℕ := [0, 0, 0, 0, 0, 0, 0, 4, 0, 1]
lemma W27 (f) : Wn eo w2 f ^ 2 = 4 * aa eo f 2 ^ 2 ∧ Wn eo w7 f ^ 2 = 4 * aa eo f 7 ^ 2 + aa eo f 9 ^ 2 := by simp [Wn_sq, sum_range_succ]
def PD (s t m n k : ℝ) (δ : Wf 4) := s * Wn eo wS δ + t * Wn eo wT δ + m * Wn eo w2 δ + n * Wn eo wN δ + k * Wn eo w7 δ
lemma ip_cl (F : MG) {f g s t m n k} (a : Sy f) (b : Sy g) (z : aa eo g 0 = 0) (w : Wn eo wS f ≤ s ∧ Wn eo wT f ≤ t ∧ Wn eo w2 f ≤ m ∧ Wn eo wN f ≤ n ∧ Wn eo w7 f ≤ k) : |ip f g| ≤ PD s t m n k g := by
  have c := fun {w s} (h : Wn eo w f ≤ s) => (Wn_cs (e := eo) w f g).trans (mul_le_mul_of_nonneg_right h (Wn0 _ _))
  --> c : ∀ {w : List ℕ} {s : ℝ}, Wn eo w f ≤ s → ∑ k ∈ range 10, ↑(w.getD k 0) * (aa eo f k * aa eo g k) ≤ s * Wn eo w g
  refine ((Dg.one f).le (on2 F) a b).trans (le_trans (le_of_eq ?_) (add_le_add (add_le_add (add_le_add (add_le_add (c w.1) (c w.2.1)) (c w.2.2.1)) (c w.2.2.2.1)) (c w.2.2.2.2)))
  --> ⊢ ∑ d, ∑ c, ∑ b, ∑ a, |1| * (aa eo f (cls a b c d) * aa eo g (cls a b c d)) = ∑ k ∈ range 10, ↑(wS.getD k 0) * (aa eo f k * aa eo g k) + ∑ k ∈ range 10, ↑(wT.getD k 0) * (aa eo f k * aa eo g k) + ∑ k ∈ range 10, ↑(w2.getD k 0) * (aa eo f k * aa eo g k) + ∑ k ∈ range 10, ↑(wN.getD k 0) * (aa eo f k * aa eo g k) + ∑ k ∈ range 10, ↑(w7.getD k 0) * (aa eo f k * aa eo g k)
  evsum a; generalize aa eo f = A; generalize aa eo g = B at z; simp [sum_range_succ, z]; /-> A B : ℕ → ℝ;  z : B 0 = 0  ⊢ (long) -/ ring1
lemma W_nr (F : MG) {f m} (s : Sy f) (h : nr f ≤ m) : Wn eo w2 f ≤ m ∧ Wn eo w7 f ≤ m := by
  have q := fun k => sq_nonneg (aa eo f k)
  --> q : ∀ (k : ℕ), 0 ≤ aa eo f k ^ 2
  constructor <;> exact le_sq2 (by linarith only [(sqrt_le_iff.1 h).2, ip_aa (on2 F) s, W27 f, q 0, q 1, q 2, q 3, q 4, q 5, q 6, q 7, q 8, q 9]) ((nr_nonneg _).trans h)
lemma W_kb (F : MG) {f z} (s : Sy f) (h : nr (kb 3 (eo 0) (eo 0) f) ≤ z) : Wn eo w2 f ≤ 2 * z := by
  have H := on2 F
  --> H : ON 2 eo
  have a := (sqrt_le_iff.1 h); have q := fun k => sq_nonneg (aa eo f k)
  --> a : 0 ≤ z ∧ ip ((kb 3 (eo 0) (eo 0)) f) ((kb 3 (eo 0) (eo 0)) f) ≤ z ^ 2
  --> q : ∀ (k : ℕ), 0 ≤ aa eo f k ^ 2
  rw [← pr0, ((Dg.one f).pr H 3 0).ip H ((Dg.one f).pr H 3 0) s] at a
  --> a : 0 ≤ z ∧ ∑ d, ∑ c, ∑ b, ∑ a, ((if ![a, b, c, d] 3 = 0 then 1 else 0) * if ![a, b, c, d] 3 = 0 then 1 else 0) * aa eo f (cls a b c d) ^ 2 ≤ z ^ 2
  revert a; evsum s; intro a
  exact le_sq2 (by linarith only [a.2, (W27 f).1, q 0, q 1, q 2, q 3, q 4, q 5, q 6]) (by linarith only [a.1])
lemma psi_W (F : MG) (cg : C.g = eo 0) {b a nb n z} (sb : Sw b) (sa : Sw a) (hb : nr (b - ot (eo 1) (eo 1)) ≤ nb) (hn : nr (Ay b (a - ot (eo 0) (eo 0))) ≤ n) (hz : nr (kb 3 (eo 0) (eo 0) (Ay b (a - ot (eo 0) (eo 0)))) ≤ z) :
    Wn eo w2 (Ay b a) ≤ 2 * z + nb ∧ Wn eo w7 (Ay b a) ≤ n := by
  have H := on2 F
  --> H : ON 2 eo
  have s := Ay_sy sb (sa.sub (sw_ot (eo 0))); have sb' := sb.sub (sw_ot (eo 1))
  --> s : Sy (Ay b (a - ot (eo 0) (eo 0)));  sb' : Sw (b - ot (eo 1) (eo 1))
  have e1 := fun w => Wn_add (e := eo) w (Ay b (a - ot (eo 0) (eo 0))) (Ay b (ot (eo 0) (eo 0)))
  --> e1 : ∀ (w : List ℕ), Wn eo w (Ay b (a - ot (eo 0) (eo 0)) + Ay b (ot (eo 0) (eo 0))) ≤ Wn eo w (Ay b (a - ot (eo 0) (eo 0))) + Wn eo w (Ay b (ot (eo 0) (eo 0)))
  rw [show Ay b (a - ot (eo 0) (eo 0)) + Ay b (ot (eo 0) (eo 0)) = Ay b a by rw [(Ay_lin _ _ _ 0).2.1, sub_add_cancel]] at e1
  --> e1 : ∀ (w : List ℕ), Wn eo w (Ay b a) ≤ Wn eo w (Ay b (a - ot (eo 0) (eo 0))) + Wn eo w (Ay b (ot (eo 0) (eo 0)))
  have e2 := Wn_add (e := eo) w2 (Ay (b - ot (eo 1) (eo 1)) (ot (eo 0) (eo 0))) Ph
  --> e2 : Wn eo w2 (Ay (b - ot (eo 1) (eo 1)) (ot (eo 0) (eo 0)) + Ph) ≤ Wn eo w2 (Ay (b - ot (eo 1) (eo 1)) (ot (eo 0) (eo 0))) + Wn eo w2 Ph
  rw [show Ay (b - ot (eo 1) (eo 1)) (ot (eo 0) (eo 0)) + Ph = Ay b (ot (eo 0) (eo 0)) by rw [(Ay_lin _ _ _ 0).1, Ph, sub_add_cancel]] at e2
  --> e2 : Wn eo w2 (Ay b (ot (eo 0) (eo 0))) ≤ Wn eo w2 (Ay (b - ot (eo 1) (eo 1)) (ot (eo 0) (eo 0))) + Wn eo w2 Ph
  have a1 := (C.val_Ay sb' le_rfl le_rfl).1.trans hb; rw [Cx.gg, cg] at a1
  --> a1 : nr (Ay (b - ot (eo 1) (eo 1)) (ot (eo 0) (eo 0))) ≤ nb
  have a2 := (hole_aa C F cg (Ay_sy sb (sw_ot C.g))).1
  --> a2 : nr (C.Hu (Ay b (ot C.g C.g))) ^ 2 = 4 * aa eo (Ay b (ot C.g C.g)) 3 ^ 2 + 2 * aa eo (Ay b (ot C.g C.g)) 4 ^ 2 + 4 * aa eo (Ay b (ot C.g C.g)) 5 ^ 2 + 2 * aa eo (Ay b (ot C.g C.g)) 6 ^ 2 + 4 * aa eo (Ay b (ot C.g C.g)) 7 ^ 2 + 4 * aa eo (Ay b (ot C.g C.g)) 8 ^ 2 + aa eo (Ay b (ot C.g C.g)) 9 ^ 2
  rw [show C.Hu (Ay b (ot C.g C.g)) = 0 from (C.val_Ay sb le_rfl le_rfl).2.1, cg, nr_sq, ip_zero] at a2
  --> a2 : 0 = 4 * aa eo (Ay b (ot (eo 0) (eo 0))) 3 ^ 2 + 2 * aa eo (Ay b (ot (eo 0) (eo 0))) 4 ^ 2 + 4 * aa eo (Ay b (ot (eo 0) (eo 0))) 5 ^ 2 + 2 * aa eo (Ay b (ot (eo 0) (eo 0))) 6 ^ 2 + 4 * aa eo (Ay b (ot (eo 0) (eo 0))) 7 ^ 2 + 4 * aa eo (Ay b (ot (eo 0) (eo 0))) 8 ^ 2 + aa eo (Ay b (ot (eo 0) (eo 0))) 9 ^ 2
  have a3 : Wn eo w7 (Ay b (ot (eo 0) (eo 0))) ≤ 0 := by
    generalize Ay b (ot (eo 0) (eo 0)) = f at a2; have q := fun k => sq_nonneg (aa eo f k)
    --> f : Wf 4
    --> a2 : 0 = 4 * aa eo f 3 ^ 2 + 2 * aa eo f 4 ^ 2 + 4 * aa eo f 5 ^ 2 + 2 * aa eo f 6 ^ 2 + 4 * aa eo f 7 ^ 2 + 4 * aa eo f 8 ^ 2 + aa eo f 9 ^ 2
    --> q : ∀ (k : ℕ), 0 ≤ aa eo f k ^ 2  ⊢ Wn eo w7 f ≤ 0
    exact le_sq2 (by linarith only [(W27 f).2, a2, q 3, q 4, q 5, q 6, q 8]) le_rfl
  have a4 : Wn eo w2 Ph ≤ 0 := le_sq2 (by have q := fun k => sq_nonneg (aa eo Ph k); linarith only [(W27 Ph).1, NN_aa H Ph_sy, show NN eo Ph = 0 from N_ref H Ph_sy, q 1, q 3, q 4, q 5, q 6, q 7, q 8, q 9]) le_rfl
  exact ⟨by linarith only [e1 w2, e2, a4, (W_nr F (Ay_sy sb' (sw_ot _)) a1).1, W_kb F s hz], by linarith only [e1 w7, a3, (W_nr F s hn).2]⟩
lemma psi_G (F : MG) (cg : C.g = eo 0) {b a mw zw X δ} (sb : Sw b) (sa : Sw a) (hw : nr (Ay (b - ot (eo 1) (eo 1)) (a - ot (eo 0) (eo 0))) ≤ mw) (hz : nr (kb 3 (eo 0) (eo 0) (Ay (b - ot (eo 1) (eo 1)) (a - ot (eo 0) (eo 0)))) ≤ zw) (s : Sy δ) (z : ip Ph δ = 0)
    (h : |ip (Ay b a) (Nop eo δ) - (4 - 1 - 1) * ip (Ay b a) δ - ip (Ay ((1 : ℝ) • b - (2 : ℝ) • ot (eo 1) (eo 1)) a + Ay b ((1 : ℝ) • a - (2 : ℝ) • ot (eo 0) (eo 0))) δ| ≤ X) :
    |ip (Ay b a) (Nop eo δ) - 2 * ip (Ay b a) δ| ≤ X + 2 * PD (2 * zw) mw (2 * zw) (2 * zw) mw δ := by
  have sw := Ay_sy (sb.sub (sw_ot (eo 1))) (sa.sub (sw_ot (eo 0))); have k := hole2 C (on2 F) sw hz hw s cg
  --> sw : Sy (Ay (b - ot (eo 1) (eo 1)) (a - ot (eo 0) (eo 0)))
  --> k : Wn eo wS (Ay (b - ot (eo 1) (eo 1)) (a - ot (eo 0) (eo 0))) ≤ 2 * zw ∧ Wn eo wN (Ay (b - ot (eo 1) (eo 1)) (a - ot (eo 0) (eo 0))) ≤ 2 * zw ∧ Wn eo wT (Ay (b - ot (eo 1) (eo 1)) (a - ot (eo 0) (eo 0))) ≤ mw ∧ |ip (Ay (b - ot (eo 1) (eo 1)) (a - ot (eo 0) (eo 0))) (Nop eo δ) - 4 * ip (Ay (b - ot (eo 1) (eo 1)) (a - ot (eo 0) (eo 0))) δ| ≤ 2.02 * mw * nr (C.Hu δ) + 7 * zw * nr δ
  have c := abs_le.1 (ip_cl F sw s (aa_zero (on2 F) s.1 z) ⟨k.1, k.2.2.1, W_kb F sw hz, k.2.1, (W_nr F sw hw).2⟩)
  --> c : -PD (2 * zw) mw (2 * zw) (2 * zw) mw δ ≤ ip (Ay (b - ot (eo 1) (eo 1)) (a - ot (eo 0) (eo 0))) δ ∧ ip (Ay (b - ot (eo 1) (eo 1)) (a - ot (eo 0) (eo 0))) δ ≤ PD (2 * zw) mw (2 * zw) (2 * zw) mw δ
  rw [show Ay ((1 : ℝ) • b - (2 : ℝ) • ot (eo 1) (eo 1)) a + Ay b ((1 : ℝ) • a - (2 : ℝ) • ot (eo 0) (eo 0)) = (2 : ℝ) • (Ay (b - ot (eo 1) (eo 1)) (a - ot (eo 0) (eo 0)) - Ph) by
    simp only [Ph, (Ay_lin _ _ _ 0).1, (Ay_lin _ _ _ 0).2.1, (Ay_lin _ 0 _ _).2.2]; module, smul_ip, sub_ip, z, abs_le] at h
  --> h : -X ≤ … - 2 * (ip (Ay (b - ot (eo 1) (eo 1)) (a - ot (eo 0) (eo 0))) δ - 0) ∧ ip (Ay b a) (Nop eo δ) - (4 - 1 - 1) * ip (Ay b a) δ - 2 * (ip (Ay (b - ot (eo 1) (eo 1)) (a - ot (eo 0) (eo 0))) δ - 0) ≤ X
  rw [abs_le]; /-> ⊢ -(X + …) ≤ ip (Ay b a) (Nop eo δ) - 2 * ip (Ay b a) δ ∧ ip (Ay b a) (Nop eo δ) - 2 * ip (Ay b a) δ ≤ X + 2 * PD (2 * zw) mw (2 * zw) (2 * zw) mw δ -/ constructor <;> linarith only [h, c]
structure TD (ψ : Wf 4) (E ν s t m n k z zh y w r1 : ℝ) : Prop where
  sp : Sy ψ
  K : 0.99995 ≤ ip Ph ψ ∧ 1 ≤ ip ψ ψ ∧ ip ψ ψ ≤ 1.01 ∧ r1 ≤ 1 ∧ NN eo ψ ≤ ν
  N : ∀ δ, Sy δ → ip Ph δ = 0 → |ip ψ (Nop eo δ) - 2 * ip ψ δ| ≤ z * nr δ + zh * nr (C.Hu δ) + 2 * PD y w y y w δ
  W : Wn eo wS ψ ≤ s ∧ Wn eo wT ψ ≤ t ∧ Wn eo w2 ψ ≤ m ∧ Wn eo wN ψ ≤ n ∧ Wn eo w7 ψ ≤ k
  r : |RS E ψ 0 ψ| ≤ r1
lemma fin_core (F : MG) {ψ E ν s t m n k z zh y w r1} (D : TD C ψ E ν s t m n k z zh y w r1) {e u} (low : ∀ f, Anti f → e * ip f f ≤ HH f f) (su : Sy u) (n1 : ip u u = 1) (hu : HH u u - e * ip u u ≤ 1e-17) (e2 : E - e ≤ 2) :
    ∃ δ a P, Sy δ ∧ aa eo δ 0 = 0 ∧ (Wn eo wS δ ≤ 1.0001 * s + Wn eo wS u ∧ Wn eo wS u ≤ 1.0001 * s + Wn eo wS δ ∧ Wn eo wT u ≤ 1.0001 * t + Wn eo wT δ ∧ Wn eo wN u ≤ 1.0001 * n + Wn eo wN δ) ∧ e - E ≤ r1 ∧ a ≤ 1.0001 ∧ |P| ≤ a * PD s t m n k δ ∧
    a ^ 2 + 2 * P + nr δ ^ 2 ≤ 1 ∧ HH δ δ - e * nr δ ^ 2 ≤ a * |RS E ψ 0 δ| + (e - E) * P + 1e-6 ∧ (0 ≤ e - E → HH δ δ - e * nr δ ^ 2 ≤ 1.001 * (r1 - (e - E)) + 1e-6) ∧
    NN eo u ≤ ν * a ^ 2 + 4 * P + NN eo δ + 2.0002 * (z * nr δ + zh * nr (C.Hu δ) + 2 * PD y w y y w δ) := by
  have H := on2 F
  --> H : ON 2 eo
  obtain ⟨k1, k2, k3, k4, k5⟩ := D.K
  --> k1 : 0.99995 ≤ ip Ph ψ;  k2 : 1 ≤ ip ψ ψ;  k3 : ip ψ ψ ≤ 1.01;  k4 : r1 ≤ 1;  k5 : NN eo ψ ≤ ν
  have u1 : nr u ≤ 1 := by simp [nr, n1]
  obtain ⟨a, ha, a0⟩ : ∃ a, |a| ≤ 1.0001 ∧ ip Ph u = a * ip Ph ψ := ⟨ip Ph u / ip Ph ψ, by
    --> ⊢ |ip Ph u / ip Ph ψ| ≤ 1.0001
    rw [abs_div, abs_of_pos (a := ip Ph ψ) (by linarith), div_le_iff₀ (by linarith)]; linarith [ip_le (by simp [nr, Ph_one F] : nr Ph ≤ 1) u1], (div_mul_cancel₀ _ (by linarith)).symm⟩
  obtain ⟨δ, sd, ed⟩ : ∃ δ, Sy δ ∧ u = a • ψ + δ := ⟨_, su.sub (D.sp.smul a), by abel⟩
  have z1 : ip Ph δ = 0 := by rw [ed, ip_add, ip_smul] at a0; /-> a0 : a * ip Ph ψ + ip Ph δ = a * ip Ph ψ -/ linarith only [a0]
  have z0 : aa eo δ 0 = 0 := aa_zero H sd.1 z1
  have w : ∀ {w s a} f, |a| ≤ 1.0001 → Wn eo w ψ ≤ s → Wn eo w ((a : ℝ) • ψ + f) ≤ 1.0001 * s + Wn eo w f := fun f a h => (Wn_add ..).trans (add_le_add ((Wn_smul ..).trans_le (mul_le_mul a h (Wn0 _ _) (by norm_num))) le_rfl)
  --> ⊢ ∃ δ a P, Sy δ ∧ aa eo δ 0 = 0 ∧ … ∧ e - E ≤ r1 ∧ a ≤ 1.0001 ∧ |P| ≤ a * PD s t m n k δ ∧ a ^ 2 + 2 * P + nr δ ^ 2 ≤ 1 ∧ … ∧ … ∧ NN eo u ≤ ν * a ^ 2 + 4 * P + NN eo δ + 2.0002 * (z * nr δ + zh * nr (C.Hu δ) + 2 * PD y w✝ y y w✝ δ)
  have r0 := (abs_nonneg _).trans D.r
  --> r0 : 0 ≤ r1
  have R1 := (abs_le.1 D.r).2; simp only [RS, zero_ip] at R1
  --> R1 : HH ψ ψ - E * ip ψ ψ - 0 ≤ r1
  have eu : e - E ≤ r1 := by nlinarith only [R1, low ψ D.sp.1, k2, r0]
  have c1 : |HH ψ u - e * ip ψ u| ≤ 8e-8 := (near_cs low su.1 D.sp.1 hu).trans (by nlinarith only [R1, k4, e2, k2, k3])
  refine ⟨δ, |a|, a * ip ψ δ, sd, z0, ⟨by simpa only [ed, neg_smul, neg_add_cancel_left] using w u ((abs_neg a).trans_le ha) D.W.1, ed ▸ w δ ha D.W.1, ed ▸ w δ ha D.W.2.1, ed ▸ w δ ha D.W.2.2.2.1⟩, eu, ha, abs_mul_le le_rfl (ip_cl F D.sp sd z0 D.W), ?_⟩
  --> ⊢ |a| ^ 2 + 2 * (a * ip ψ δ) + nr δ ^ 2 ≤ 1 ∧ HH δ δ - e * nr δ ^ 2 ≤ |a| * |RS E ψ 0 δ| + (e - E) * (a * ip ψ δ) + 1e-6 ∧ … ∧ NN eo u ≤ ν * |a| ^ 2 + 4 * (a * ip ψ δ) + NN eo δ + …
  have b1 := abs_le.1 (abs_mul_le ha c1); have b2 := abs_le.1 (abs_mul_le (le_refl |a|) (le_refl |RS E ψ 0 δ|)); have b3 := (abs_le.1 (abs_mul_le ha (D.N δ sd z1))).2
  --> b1 : -(1.0001 * 8e-8) ≤ a * (HH ψ u - e * ip ψ u) ∧ a * (HH ψ u - e * ip ψ u) ≤ 1.0001 * 8e-8
  --> b2 : -(|a| * |RS E ψ 0 δ|) ≤ a * RS E ψ 0 δ ∧ a * RS E ψ 0 δ ≤ |a| * |RS E ψ 0 δ|
  --> b3 : a * (ip ψ (Nop eo δ) - 2 * ip ψ δ) ≤ 1.0001 * (z * nr δ + zh * nr (C.Hu δ) + 2 * PD y w✝ y y w✝ δ)
  generalize |RS E ψ 0 δ| = R at *
  --> R : ℝ;  b2 : -(|a| * R) ≤ a * RS E ψ 0 δ ∧ a * RS E ψ 0 δ ≤ |a| * R
  --> ⊢ … ∧ HH δ δ - e * nr δ ^ 2 ≤ |a| * R + (e - E) * (a * ip ψ δ) + 1e-6 ∧ …
  simp only [RS, NN, ed, (N_lin _ _ 0).1, (N_lin _ 0 _).2, zero_ip, ip_add, add_ip, ip_smul, smul_ip, HH_add, add_HH, HH_smul, smul_HH, ip_comm δ ψ, HH_comm δ ψ, nr_sq, sq_abs, (ip_N δ ψ).trans (ip_comm _ _)] at b1 b2 hu n1 k5 ⊢
  --> k5 : ip ψ (Nop eo ψ) ≤ ν
  --> b1 : -(1.0001 * 8e-8) ≤ a * (a * HH ψ ψ + HH ψ δ - e * (a * ip ψ ψ + ip ψ δ)) ∧ a * (a * HH ψ ψ + HH ψ δ - e * (a * ip ψ ψ + ip ψ δ)) ≤ 1.0001 * 8e-8
  --> b2 : -(|a| * R) ≤ a * (HH ψ δ - E * ip ψ δ - 0) ∧ a * (HH ψ δ - E * ip ψ δ - 0) ≤ |a| * R
  --> hu : a * (a * HH ψ ψ + HH ψ δ) + (a * HH ψ δ + HH δ δ) - e * (a * (a * ip ψ ψ + ip ψ δ) + (a * ip ψ δ + ip δ δ)) ≤ 1e-17
  --> n1 : a * (a * ip ψ ψ + ip ψ δ) + (a * ip ψ δ + ip δ δ) = 1
  --> ⊢ a ^ 2 + 2 * (a * ip ψ δ) + ip δ δ ≤ 1 ∧ HH δ δ - e * ip δ δ ≤ … ∧ (0 ≤ e - E → HH δ δ - e * ip δ δ ≤ 1.001 * (r1 - (e - E)) + 1e-6) ∧ a * (a * ip ψ (Nop eo ψ) + ip ψ (Nop eo δ)) + (a * ip ψ (Nop eo δ) + ip δ (Nop eo δ)) ≤ ν * a ^ 2 + 4 * (a * ip ψ δ) + ip δ (Nop eo δ) + …
  refine ⟨by linarith only [n1, mul_le_mul_of_nonneg_left k2 (sq_nonneg a)], by linarith only [b1, b2, hu], ?_, by linarith only [b3, mul_le_mul_of_nonneg_left k5 (sq_nonneg a)]⟩
  --> ⊢ 0 ≤ e - E → HH δ δ - e * ip δ δ ≤ 1.001 * (r1 - (e - E)) + 1e-6
  have b4 : HH ψ ψ - e * ip ψ ψ ≤ r1 - (e - E) + 0.01 * max 0 (E - e) := by rcases le_total e E with h | h <;> nlinarith only [R1, k2, k3, h, le_max_left 0 (E - e), le_max_right 0 (E - e)]
  have b5 := pow_le_pow_left₀ (abs_nonneg _) ha 2; rw [sq_abs] at b5
  --> b5 : a ^ 2 ≤ 1.0001 ^ 2
  intro l; rw [max_eq_left (by linarith only [l])] at b4
  --> b4 : HH ψ ψ - e * ip ψ ψ ≤ r1 - (e - E) + 1e-2 * 0;  l : 0 ≤ e - E
  linarith only [b1, hu, eu, mul_le_mul b5 b4 (sub_nonneg.2 (low ψ D.sp.1)) (sq_nonneg _)]
def DQ (t0 t1 f1 f2 c n tt v hn w wt WD HD S T E M A B N P : ℝ) : Prop := ∃ a1 a2 a3 a4 a6 a7 a8 a9 VT HT : ℝ, (0 ≤ a1 ∧ 0 ≤ a2 ∧ 0 ≤ a3 ∧ 0 ≤ a4 ∧ 0 ≤ a6 ∧ 0 ≤ a7 ∧ 0 ≤ a8 ∧ 0 ≤ a9) ∧
  n ^ 2 = a1 + a2 + a3 + a4 + a6 + a7 + a8 + a9 ∧ tt ^ 2 ≤ VT + 11 * HT + 3.78 * n ^ 2 ∧ 2 * v ^ 2 ≤ VT ∧ hn ^ 2 = (a3 + a4 + a6) / 2 + a7 + a8 + a9 ∧ 4 * w ^ 2 = a3 + a4 + a6 ∧ 2 * wt ^ 2 ≤ HT ∧ WD ^ 2 = 2 * wt ^ 2 + 9 * w ^ 2 ∧ HD ^ 2 = 2 * HT + 9 * hn ^ 2 ∧
  S ^ 2 = a1 + a3 ∧ T ^ 2 = a6 + a8 ∧ E ^ 2 = a2 + a4 + a7 + a9 ∧ M ^ 2 = a4 ∧ A ^ 2 = a7 + a9 ∧ B ^ 2 = a2 ∧ N = S ^ 2 + 3 * T ^ 2 + 2 * E ^ 2 + 2 * a9 ∧ 4 * t0 * VT + 4 * t1 * HT + f1 * N + f2 * (E ^ 2 + 3 * T ^ 2 + 5 * a9) + 2 * c * hn ^ 2 ≤ P
lemma del_abs (F : MG) (cg : C.g = eo 0) {t0 t1 f1 f2 c E : ℝ} (p : t0 ≤ cP 0 3 ∧ t1 ≤ cP 1 3 ∧ f1 ≤ oP 3 ∧ f2 ≤ oP 4 ∧ c ≤ oP 5 ∧ E ≤ oP 6) {u} (h : Sy u) (z : aa eo u 0 = 0) :
    DQ t0 t1 f1 f2 c (nr u) (tn 0 u) (tn 0 (con C.gg u)) (nr (C.Hu u)) (nr (kb 3 C.g C.g (C.Hu u))) (tn 2 (kb 3 C.g C.g (C.Hu u))) (JD 2 (kb 3 C.g C.g (C.Hu u))) (JD 2 (C.Hu u)) (Wn eo wS u) (Wn eo wT u) (Wn eo wE u) (Wn eo wN u) (Wn eo w7 u) (Wn eo w2 u) (NN eo u) (HH u u - E * nr u ^ 2) := by
  obtain ⟨VT, HT, m⟩ := mi_sy C F cg p h
  --> VT HT : ℝ
  have a := hole_aa C F cg h; have b := ip_aa (on2 F) h; have d := NN_aa (on2 F) h; rw [← nr_sq, z] at b
  --> a : nr (C.Hu u) ^ 2 = 4 * aa eo u 3 ^ 2 + 2 * aa eo u 4 ^ 2 + 4 * aa eo u 5 ^ 2 + 2 * aa eo u 6 ^ 2 + 4 * aa eo u 7 ^ 2 + 4 * aa eo u 8 ^ 2 + aa eo u 9 ^ 2 ∧ nr ((kb 3 C.g C.g) (C.Hu u)) ^ 2 = 2 * aa eo u 3 ^ 2 + aa eo u 4 ^ 2 + 2 * aa eo u 5 ^ 2 + aa eo u 6 ^ 2
  --> b : nr u ^ 2 = 4 * 0 ^ 2 + 8 * aa eo u 1 ^ 2 + 4 * aa eo u 2 ^ 2 + 8 * aa eo u 3 ^ 2 + 4 * aa eo u 4 ^ 2 + 8 * aa eo u 5 ^ 2 + 4 * aa eo u 6 ^ 2 + 4 * aa eo u 7 ^ 2 + 4 * aa eo u 8 ^ 2 + aa eo u 9 ^ 2
  --> d : NN eo u = 8 * aa eo u 1 ^ 2 + 8 * aa eo u 2 ^ 2 + 8 * aa eo u 3 ^ 2 + 8 * aa eo u 4 ^ 2 + 16 * aa eo u 5 ^ 2 + 12 * aa eo u 6 ^ 2 + 8 * aa eo u 7 ^ 2 + 12 * aa eo u 8 ^ 2 + 4 * aa eo u 9 ^ 2
  refine ⟨8 * aa eo u 1 ^ 2, 4 * aa eo u 2 ^ 2, 8 * aa eo u 3 ^ 2, 4 * aa eo u 4 ^ 2 + 8 * aa eo u 5 ^ 2, 4 * aa eo u 6 ^ 2, 4 * aa eo u 7 ^ 2, 4 * aa eo u 8 ^ 2, aa eo u 9 ^ 2, VT, HT, by and_intros <;> positivity, ?_⟩
  simp only [Wn_ev, W27, true_and]; and_intros <;> linarith only [m, a, b, d]
lemma mi_low (F : MG) (p : 0 ≤ cP 0 3 ∧ 0 ≤ cP 1 3 ∧ 0 ≤ oP 3 ∧ 0 ≤ oP 4 ∧ 0 ≤ oP 5 ∧ oP 6 ≤ oP 6) (cg : C.g = eo 0) {u} (h : Sy u) (n : ip u u = 1) : oP 6 ≤ HH u u := by
  obtain ⟨VT, HT, m⟩ := mi_sy C F cg p h; rw [nr_sq u, n] at m; /-> VT HT : ℝ -/ linarith only [m.2.2.2.2.2]
def UF (S T E M A N U : ℝ) : Prop := ∃ x r k : ℝ, (0 ≤ S ∧ 0 ≤ T ∧ 0 ≤ E ∧ 0 ≤ M ∧ 0 ≤ A ∧ 0 ≤ x ∧ 0 ≤ r ∧ 0 ≤ k) ∧ N = S ^ 2 + 3 * T ^ 2 + 2 * E ^ 2 + 2 * A ^ 2 ∧ r ^ 2 = 1 - S ^ 2 - T ^ 2 - E ^ 2 ∧ k ^ 2 = E ^ 2 + 2 * M ^ 2 ∧ M ^ 2 + A ^ 2 ≤ E ^ 2 ∧
  4 * N - 2.5 * N ^ 2 - 4 * x ^ 2 ≤ U ∧ U ≤ 4 * N - N ^ 2 / 2 - 4 * x ^ 2 ∧ x ≤ r * S + (k * S + 2.45 * (E * T)) ∧ r * S ≤ x + (k * S + 2.45 * (E * T))
lemma ub_fin (F : MG) {u} (h : Sy u) (n : ip u u = 1) : UF (Wn eo wS u) (Wn eo wT u) (Wn eo wE u) (Wn eo wN u) (Wn eo w9 u) (NN eo u) (unpaired u) := by
  obtain ⟨X, S, T, E, X0, S0, T0, E0, eS, u1, u2, hX, hE, hT⟩ := unp_bounds (on2 F) h n
  --> X S T E : ℝ;  X0 : 0 ≤ X;  S0 : 0 ≤ S;  T0 : 0 ≤ T;  E0 : 0 ≤ E
  --> eS : S ^ 2 = aa eo u 1 ^ 2 + aa eo u 3 ^ 2
  --> u1 : 4 * NN eo u - 2.5 * NN eo u ^ 2 - 32 * X ^ 2 ≤ unpaired ⇑u
  --> u2 : unpaired ⇑u ≤ 4 * NN eo u - NN eo u ^ 2 / 2 - 32 * X ^ 2;  hX : |X - 2 * aa eo u 0 * S| ≤ E + T
  --> hE : E ^ 2 ≤ (4 * aa eo u 2 ^ 2 + 4 * aa eo u 7 ^ 2 + 3 * (4 * aa eo u 4 ^ 2 + 8 * aa eo u 5 ^ 2)) * S ^ 2
  --> hT : T ^ 2 ≤ 3 * (4 * aa eo u 2 ^ 2 + 4 * aa eo u 4 ^ 2 + 8 * aa eo u 5 ^ 2 + 4 * aa eo u 7 ^ 2 + aa eo u 9 ^ 2) * (aa eo u 6 ^ 2 + aa eo u 8 ^ 2)
  obtain ⟨r, r0, r2⟩ : ∃ r : ℝ, 0 ≤ r ∧ r ^ 2 = 8 := ⟨√8, sqrt_nonneg _, by simp⟩
  obtain ⟨k, k0, k2⟩ : ∃ k : ℝ, 0 ≤ k ∧ k ^ 2 = Wn eo wE u ^ 2 + 2 * Wn eo wN u ^ 2 := ⟨_, sqrt_nonneg _, sq_sqrt (by positivity)⟩
  obtain ⟨e1, e2, e3, e4⟩ := Wn_ev (e := eo) u; rw [ip_aa (on2 F) h] at n; have q := fun k => sq_nonneg (aa eo u k)
  --> n : 4 * aa eo u 0 ^ 2 + 8 * aa eo u 1 ^ 2 + 4 * aa eo u 2 ^ 2 + 8 * aa eo u 3 ^ 2 + 4 * aa eo u 4 ^ 2 + 8 * aa eo u 5 ^ 2 + 4 * aa eo u 6 ^ 2 + 4 * aa eo u 7 ^ 2 + 4 * aa eo u 8 ^ 2 + aa eo u 9 ^ 2 = 1
  --> e1 : Wn eo wS u ^ 2 = 8 * aa eo u 1 ^ 2 + 8 * aa eo u 3 ^ 2
  --> e2 : Wn eo wT u ^ 2 = 4 * aa eo u 6 ^ 2 + 4 * aa eo u 8 ^ 2
  --> e3 : Wn eo wE u ^ 2 = 4 * aa eo u 2 ^ 2 + 4 * aa eo u 4 ^ 2 + 8 * aa eo u 5 ^ 2 + 4 * aa eo u 7 ^ 2 + aa eo u 9 ^ 2
  --> e4 : Wn eo wN u ^ 2 = 4 * aa eo u 4 ^ 2 + 8 * aa eo u 5 ^ 2;  q : ∀ (k : ℕ), 0 ≤ aa eo u k ^ 2
  have a1 : Wn eo wS u = r * S := (sq_eq_sq₀ (Wn0 _ _) (mul_nonneg r0 S0)).1 (by rw [mul_pow, r2]; /-> ⊢ Wn eo wS u ^ 2 = 8 * S ^ 2 -/ linarith only [e1, eS])
  have a2 : E ≤ k * S := le_sq2 (by rw [mul_pow]; exact hE.trans (mul_le_mul_of_nonneg_right (by linarith only [k2, e3, e4, q 9]) (sq_nonneg _))) (mul_nonneg k0 S0)
  have a3 : r * T ≤ 2.45 * (Wn eo wE u * Wn eo wT u) := le_sq2 (by
    --> ⊢ (r * T) ^ 2 ≤ (2.45 * (Wn eo wE u * Wn eo wT u)) ^ 2
    have := sq_nonneg (Wn eo wE u * Wn eo wT u); rw [← e3] at hT; simp only [mul_pow, r2, e2] at this ⊢; linarith only [this, hT]) (mul_nonneg (by norm_num) (mul_nonneg (Wn0 _ _) (Wn0 _ _)))
  have a6 := abs_le.1 (abs_mul_le (abs_of_nonneg r0).le hX)
  --> a6 : -(r * (E + T)) ≤ r * (X - 2 * aa eo u 0 * S) ∧ r * (X - 2 * aa eo u 0 * S) ≤ r * (E + T)
  refine ⟨r * X, 2 * aa eo u 0, k, ⟨Wn0 _ _, Wn0 _ _, Wn0 _ _, Wn0 _ _, Wn0 _ _, mul_nonneg r0 X0, mul_nonneg zero_le_two (aa0 _ _), k0⟩, by linarith only [NN_aa (on2 F) h, e1, e2, e3, W9 u], by linarith only [n, e1, e2, e3], k2, by linarith only [e3, e4, W9 u, q 2, q 7], ?_⟩
  --> ⊢ 4 * NN eo u - 2.5 * NN eo u ^ 2 - 4 * (r * X) ^ 2 ≤ unpaired ⇑u ∧ unpaired ⇑u ≤ 4 * NN eo u - NN eo u ^ 2 / 2 - 4 * (r * X) ^ 2 ∧ r * X ≤ 2 * aa eo u 0 * Wn eo wS u + (k * Wn eo wS u + 2.45 * (Wn eo wE u * Wn eo wT u)) ∧ 2 * aa eo u 0 * Wn eo wS u ≤ r * X + (k * Wn eo wS u + 2.45 * (Wn eo wE u * Wn eo wT u))
  rw [mul_pow, r2, a1]; /-> ⊢ 4 * NN eo u - 2.5 * NN eo u ^ 2 - 4 * (8 * X ^ 2) ≤ unpaired ⇑u ∧ unpaired ⇑u ≤ 4 * NN eo u - NN eo u ^ 2 / 2 - 4 * (8 * X ^ 2) ∧ r * X ≤ 2 * aa eo u 0 * (r * S) + (k * (r * S) + 2.45 * (Wn eo wE u * Wn eo wT u)) ∧ 2 * aa eo u 0 * (r * S) ≤ r * X + (k * (r * S) + 2.45 * (Wn eo wE u * Wn eo wT u)) -/ and_intros <;> linarith only [u1, u2, a6, a3, mul_le_mul_of_nonneg_left a2 r0]
lemma sec {a x b : ℝ} (h : a ≤ x) (k : x ≤ b) : 0 ≤ (x - a) * (b - x) := mul_nonneg (sub_nonneg.2 h) (sub_nonneg.2 k)
lemma mc {a x b y : ℝ} (h : a ≤ x) (k : b ≤ y) : 0 ≤ (x - a) * (y - b) := mul_nonneg (sub_nonneg.2 h) (sub_nonneg.2 k)
lemma xsq {x r S D s0 s1 d : ℝ} (x0 : 0 ≤ x) (r0 : 0 ≤ r) (D0 : 0 ≤ D) (h : x ≤ r * S + D) (hr : r ^ 2 ≤ 1 - S ^ 2) (S0 : 0 ≤ S) (h1 : S ≤ s1) (hd : D ≤ d) : x ^ 2 ≤ S ^ 2 - 2 * s0 * S ^ 2 + s0 ^ 2 + (2 * s1 + d) * D := by
  have r1 : r ≤ 1 := le_sq2 (by linarith [sq_nonneg S]) zero_le_one
  linarith [pow_le_pow_left₀ x0 h 2, mul_le_mul_of_nonneg_right hr (sq_nonneg S), sq_nonneg (S ^ 2 - s0), mul_le_mul_of_nonneg_right hd D0, mul_le_mul_of_nonneg_right (mul_le_mul r1 h1 S0 zero_le_one) D0]
end Fin3
set_option maxRecDepth 100000
set_option maxHeartbeats 8000000 in
lemma num {n tt v hn w wt WD HD S T E M A B N H R EE e a P Su Tu Eu Mu Au Nu U : ℝ} (dq : DQ 0.009999 0.1399 0.9499 0.1199 1.899 n tt v hn w wt WD HD S T E M A B N (H - (-24.1524) * n ^ 2)) (uf : UF Su Tu Eu Mu Au Nu U)
    (he : e - EE ≤ 0.08303 ∧ a ≤ 1.0001 ∧ |P| ≤ a * (0.003323 * S + 0.007019 * T + 0.08744 * B + 0.00002103 * M + 0.0425 * A) ∧ a ^ 2 + 2 * P + n ^ 2 ≤ 1 ∧ H - e * n ^ 2 ≤ a * R + (e - EE) * P + 1e-6 ∧ (0 ≤ e - EE → H - e * n ^ 2 ≤ 1.001 * … (the rest is mostly numbers)
lemma ip_as {f g f' g' : Wf 2} {a d} (h : |ip f g - a| ≤ d) (p : f = f') (q : g = g') : |ip f' g' - a| ≤ d := p ▸ q ▸ h
lemma RS_add {E f g u v a b} (h : |RS E f g u| ≤ a) (k : |RS E f g v| ≤ b) : |RS E f g (u + v)| ≤ a + b := by simp only [RS, ip_add, HH_add, abs_le] at *; /-> h : -a ≤ HH f u - E * ip f u - ip g u ∧ HH f u - E * ip f u - ip g u ≤ a;  k : -b ≤ HH f v - E * ip f v - ip g v ∧ HH f v - E * ip f v - ip g v ≤ b  ⊢ -(a + b) ≤ HH f u + HH f v - E * (ip f u + ip f v) - (ip g u + ip g v) ∧ HH f u + HH f v - E * (ip f u + ip f v) - (ip g u + ip g v) ≤ a + b -/ constructor <;> linarith only [h, k]
lemma RS_of {E f g u v a b} (h : |RS E f g u| ≤ a) (e : u = v) (k : a ≤ b) : |RS E f g v| ≤ b := e ▸ h.trans k
lemma ip_dev (F : MG) (f) : ip (f - Ph) (f - Ph) = ip f f - 2 * ip Ph f + 1 := by simp only [ip_sub, sub_ip, Ph_one F, ip_comm f Ph]; /-> ⊢ ip f f - ip Ph f - (ip Ph f - 1) = ip f f - 2 * ip Ph f + 1 -/ ring
lemma Cx.kb_Ay' (C : Cx) {y x p q z s m g} (e : C.g = g) (h1 : nr y ≤ p) (h2 : nr x ≤ q) (h3 : nr (kb 1 g g y) ≤ z) (h4 : nr (kb 1 g g x) ≤ s) (k : p * s + z * q ≤ m) : nr (kb 3 g g (Ay y x)) ≤ m := by subst e; /-> h3 : nr ((kb 1 C.g C.g) y) ≤ z;  h4 : nr ((kb 1 C.g C.g) x) ≤ s  ⊢ nr ((kb 3 C.g C.g) (Ay y x)) ≤ m -/ exact (C.kb_Ay h1 h2 h3 h4).trans k

-- Left out here: 43 repetitive declarations (fm0, fm1, fm2, …, fg33).
open Numerics (dat0 grid1 grid2 dat3 dat4 dat5 grid6 grid7 grid8 dat9 dat10 dat11 dat12 dat13 dat14 dat15 dat16 dat17 dat18 dat19 grid20 grid21 dat22 dat23 grid24 grid25 dat26 dat27 dat28 dat29 dat30 dat31 dat32 dat33 dat34 dat35 dat36 dat37 dat38 dat39 dat40 dat41 dat42 dat43 dat44 dat45 dat46 dat47 dat48 dat49 dat50 dat51 dat52 dat53 dat54 dat55 dat56 dat57 dat58 dat59 dat60 dat61 dat62 dat63 dat64 dat65 dat66 dat67 dat68 dat69 dat70 dat71 dat72 dat73 dat74 dat75 dat76 dat77 kM kW kS kZ gN gC gA Rn)
namespace Gen
lemma mg (F : Facts) : MG := ⟨⟨fm0 F, fm1 F, fm2 F, fm3 F, fm4 F, fm5 F, fm6 F, fm7 F, fm8 F⟩, ((fg33 F).2.1)⟩
def L0 : GX := ⟨Numerics.nn0, Numerics.L0, True⟩
lemma eq0 : GX.eL 0 13 = L0 := id rfl
lemma ok0 (F : Facts) : L0.ok := trivial
def L1 : GX := ⟨Numerics.nn1, Numerics.L1, True⟩
lemma eq1 : GX.eL 1 34 = L1 := id rfl
lemma ok1 (F : Facts) : L1.ok := trivial
def L2 : GX := ⟨Numerics.nn2, Numerics.L2, True⟩
lemma eq2 : GX.base 15 dat0 = L2 := id rfl
lemma ok2 (F : Facts) : L2.ok := trivial
def L3 : GX := ⟨Numerics.nn3, Numerics.L3, True⟩
lemma eq3 : GX.rl gN gC gA 0 = L3 := id rfl
lemma ok3 (F : Facts) : L3.ok := trivial
def L4 : GX := ⟨Numerics.nn4, Numerics.L4, L0.ok⟩
lemma eq4 : L0.p01 = L4 := id rfl
lemma ok4 (F : Facts) : L4.ok := (ok0 F)
def L5 : GX := ⟨Numerics.nn5, Numerics.L5, L0.ok ∧ L4.ok⟩
lemma eq5 : L0.mul L4 = L5 := id rfl
lemma ok5 (F : Facts) : L5.ok := ⟨(ok0 F), (ok4 F)⟩
def L6 : GX := ⟨Numerics.nn6, Numerics.L6, L1.ok⟩
lemma eq6 : L1.p01 = L6 := id rfl
lemma ok6 (F : Facts) : L6.ok := (ok1 F)
def L7 : GX := ⟨Numerics.nn7, Numerics.L7, L1.ok ∧ L6.ok⟩
lemma eq7 : L1.mul L6 = L7 := id rfl
lemma ok7 (F : Facts) : L7.ok := ⟨(ok1 F), (ok6 F)⟩
def L8 : GX := ⟨Numerics.nn8, Numerics.L8, L0.ok ∧ L0.ok⟩
lemma eq8 : L0.mul L0 = L8 := id rfl
lemma ok8 (F : Facts) : L8.ok := ⟨(ok0 F), (ok0 F)⟩
def L9 : GX := ⟨Numerics.nn9, Numerics.L9, L8.ok⟩
lemma eq9 : L8.shear = L9 := id rfl
lemma ok9 (F : Facts) : L9.ok := (ok8 F)
def L10 : GX := ⟨Numerics.nn10, Numerics.L10, L9.ok⟩
lemma eq10 : L9.p12 = L10 := id rfl
lemma ok10 (F : Facts) : L10.ok := (ok9 F)
def L11 : GX := ⟨Numerics.nn11, Numerics.L11, L3.ok⟩
lemma eq11 : L3.p01 = L11 := id rfl
lemma ok11 (F : Facts) : L11.ok := (ok3 F)
def L12 : GX := ⟨Numerics.nn12, Numerics.L12, L11.ok⟩
lemma eq12 : L11.p12 = L12 := id rfl
lemma ok12 (F : Facts) : L12.ok := (ok11 F)
def L13 : GX := ⟨Numerics.nn13, Numerics.L13, L12.ok⟩
lemma eq13 : L12.p01 = L13 := id rfl
lemma ok13 (F : Facts) : L13.ok := (ok12 F)
def L14 : GX := ⟨Numerics.nn14, Numerics.L14, L10.ok ∧ L13.ok⟩
lemma eq14 : L10.mul L13 = L14 := id rfl
lemma ok14 (F : Facts) : L14.ok := ⟨(ok10 F), (ok13 F)⟩
def L15 : GX := ⟨Numerics.nn15, Numerics.L15, L14.ok ∧ ∀ i < L14.n, 0 < L14.t i 3⟩
lemma eq15 : L14.int = L15 := id rfl
lemma ok15 (F : Facts) : L15.ok := ⟨(ok14 F), ((fg0 F).2.2.2.2.2.1)⟩
def L16 : GX := ⟨Numerics.nn16, Numerics.L16, L2.ok⟩
lemma eq16 : L2.sc (-1) = L16 := id rfl
lemma ok16 (F : Facts) : L16.ok := (ok2 F)
def L17 : GX := ⟨Numerics.nn17, Numerics.L17, L15.ok ∧ L16.ok⟩
lemma eq17 : L15.add L16 = L17 := id rfl
lemma ok17 (F : Facts) : L17.ok := ⟨(ok15 F), (ok16 F)⟩
def L18 : GX := ⟨Numerics.nn18, Numerics.L18, True⟩
lemma eq18 : GX.gex 0 = L18 := id rfl
lemma ok18 (F : Facts) : L18.ok := trivial
def L19 : GX := ⟨Numerics.nn19, Numerics.L19, L18.ok⟩
lemma eq19 : L18.sc 0.00023 = L19 := id rfl
lemma ok19 (F : Facts) : L19.ok := (ok18 F)
def L20 : GX := ⟨Numerics.nn20, Numerics.L20, L19.ok ∧ L17.ok⟩
lemma eq20 : L19.add L17 = L20 := id rfl
lemma ok20 (F : Facts) : L20.ok := ⟨(ok19 F), (ok17 F)⟩
def L21 : GX := ⟨Numerics.nn21, Numerics.L21, L17.ok⟩
lemma eq21 : L17.sc (-1) = L21 := id rfl
lemma ok21 (F : Facts) : L21.ok := (ok17 F)
def L22 : GX := ⟨Numerics.nn22, Numerics.L22, L19.ok ∧ L21.ok⟩
lemma eq22 : L19.add L21 = L22 := id rfl
lemma ok22 (F : Facts) : L22.ok := ⟨(ok19 F), (ok21 F)⟩
def L23 : GX := ⟨Numerics.nn23, Numerics.L23, True⟩
lemma eq23 : GX.base 31 dat3 = L23 := id rfl
lemma ok23 (F : Facts) : L23.ok := trivial
def L24 : GX := ⟨Numerics.nn24, Numerics.L24, L5.ok ∧ L5.ok⟩
lemma eq24 : L5.mul L5 = L24 := id rfl
lemma ok24 (F : Facts) : L24.ok := ⟨(ok5 F), (ok5 F)⟩
def L25 : GX := ⟨Numerics.nn25, Numerics.L25, L24.ok⟩
lemma eq25 : L24.p12 = L25 := id rfl
lemma ok25 (F : Facts) : L25.ok := (ok24 F)
def L26 : GX := ⟨Numerics.nn26, Numerics.L26, L25.ok ∧ ∀ i < L25.n, 0 < L25.t i 3⟩
lemma eq26 : L25.int = L26 := id rfl
lemma ok26 (F : Facts) : L26.ok := ⟨(ok25 F), ((fg1 F).2.2.2.1)⟩
def L27 : GX := ⟨Numerics.nn27, Numerics.L27, True⟩
lemma eq27 : GX.base 22 dat4 = L27 := id rfl
lemma ok27 (F : Facts) : L27.ok := trivial
def L28 : GX := ⟨Numerics.nn28, Numerics.L28, True⟩
lemma eq28 : GX.base 13 dat5 = L28 := id rfl
lemma ok28 (F : Facts) : L28.ok := trivial
def L29 : GX := ⟨Numerics.nn29, Numerics.L29, True⟩
lemma eq29 : GX.gex (108 / 128) = L29 := id rfl
lemma ok29 (F : Facts) : L29.ok := trivial
def L30 : GX := ⟨Numerics.nn30, Numerics.L30, L29.ok ∧ L27.ok⟩
lemma eq30 : L29.mul L27 = L30 := id rfl
lemma ok30 (F : Facts) : L30.ok := ⟨(ok29 F), (ok27 F)⟩
def L31 : GX := ⟨Numerics.nn31, Numerics.L31, L3.ok ∧ L3.ok⟩
lemma eq31 : L3.mul L3 = L31 := id rfl
lemma ok31 (F : Facts) : L31.ok := ⟨(ok3 F), (ok3 F)⟩
def L32 : GX := ⟨Numerics.nn32, Numerics.L32, L31.ok⟩
lemma eq32 : L31.sc (-1) = L32 := id rfl
lemma ok32 (F : Facts) : L32.ok := (ok31 F)
def L33 : GX := ⟨Numerics.nn33, Numerics.L33, L23.ok ∧ L32.ok⟩
lemma eq33 : L23.add L32 = L33 := id rfl
lemma ok33 (F : Facts) : L33.ok := ⟨(ok23 F), (ok32 F)⟩
def L34 : GX := ⟨Numerics.nn34, Numerics.L34, True⟩
lemma eq34 : GX.gex (-(108 / 128)) = L34 := id rfl
lemma ok34 (F : Facts) : L34.ok := trivial
def L35 : GX := ⟨Numerics.nn35, Numerics.L35, L34.ok ∧ L26.ok⟩
lemma eq35 : L34.mul L26 = L35 := id rfl
lemma ok35 (F : Facts) : L35.ok := ⟨(ok34 F), (ok26 F)⟩
def L36 : GX := ⟨Numerics.nn36, Numerics.L36, L35.ok⟩
lemma eq36 : L35.sc (-1) = L36 := id rfl
lemma ok36 (F : Facts) : L36.ok := (ok35 F)
def L37 : GX := ⟨Numerics.nn37, Numerics.L37, L27.ok ∧ L36.ok⟩
lemma eq37 : L27.add L36 = L37 := id rfl
lemma ok37 (F : Facts) : L37.ok := ⟨(ok27 F), (ok36 F)⟩
def L38 : GX := ⟨Numerics.nn38, Numerics.L38, L30.ok⟩
lemma eq38 : L30.shear = L38 := id rfl
lemma ok38 (F : Facts) : L38.ok := (ok30 F)
def L39 : GX := ⟨Numerics.nn39, Numerics.L39, L38.ok⟩
lemma eq39 : L38.p12 = L39 := id rfl
lemma ok39 (F : Facts) : L39.ok := (ok38 F)
def L40 : GX := ⟨Numerics.nn40, Numerics.L40, L23.ok⟩
lemma eq40 : L23.p01 = L40 := id rfl
lemma ok40 (F : Facts) : L40.ok := (ok23 F)
def L41 : GX := ⟨Numerics.nn41, Numerics.L41, L40.ok⟩
lemma eq41 : L40.p12 = L41 := id rfl
lemma ok41 (F : Facts) : L41.ok := (ok40 F)
def L42 : GX := ⟨Numerics.nn42, Numerics.L42, L41.ok⟩
lemma eq42 : L41.p01 = L42 := id rfl
lemma ok42 (F : Facts) : L42.ok := (ok41 F)
def L43 : GX := ⟨Numerics.nn43, Numerics.L43, L39.ok ∧ L42.ok⟩
lemma eq43 : L39.mul L42 = L43 := id rfl
lemma ok43 (F : Facts) : L43.ok := ⟨(ok39 F), (ok42 F)⟩
def L44 : GX := ⟨Numerics.nn44, Numerics.L44, L43.ok ∧ ∀ i < L43.n, 0 < L43.t i 3⟩
lemma eq44 : L43.int = L44 := id rfl
lemma ok44 (F : Facts) : L44.ok := ⟨(ok43 F), ((fg2 F).1)⟩
def L45 : GX := ⟨Numerics.nn45, Numerics.L45, L18.ok⟩
lemma eq45 : L18.p01 = L45 := id rfl
lemma ok45 (F : Facts) : L45.ok := (ok18 F)
def L46 : GX := ⟨Numerics.nn46, Numerics.L46, L45.ok⟩
lemma eq46 : L45.p12 = L46 := id rfl
lemma ok46 (F : Facts) : L46.ok := (ok45 F)
def L47 : GX := ⟨Numerics.nn47, Numerics.L47, L46.ok⟩
lemma eq47 : L46.p01 = L47 := id rfl
lemma ok47 (F : Facts) : L47.ok := (ok46 F)
def L48 : GX := ⟨Numerics.nn48, Numerics.L48, L39.ok ∧ L47.ok⟩
lemma eq48 : L39.mul L47 = L48 := id rfl
lemma ok48 (F : Facts) : L48.ok := ⟨(ok39 F), (ok47 F)⟩
def L49 : GX := ⟨Numerics.nn49, Numerics.L49, L48.ok ∧ ∀ i < L48.n, 0 < L48.t i 3⟩
lemma eq49 : L48.int = L49 := id rfl
lemma ok49 (F : Facts) : L49.ok := ⟨(ok48 F), ((fg2 F).2.1)⟩
def L50 : GX := ⟨Numerics.nn50, Numerics.L50, L2.ok ∧ L49.ok⟩
lemma eq50 : L2.mul L49 = L50 := id rfl
lemma ok50 (F : Facts) : L50.ok := ⟨(ok2 F), (ok49 F)⟩
def L51 : GX := ⟨Numerics.nn51, Numerics.L51, L39.ok ∧ L13.ok⟩
lemma eq51 : L39.mul L13 = L51 := id rfl
lemma ok51 (F : Facts) : L51.ok := ⟨(ok39 F), (ok13 F)⟩
def L52 : GX := ⟨Numerics.nn52, Numerics.L52, L51.ok ∧ ∀ i < L51.n, 0 < L51.t i 3⟩
lemma eq52 : L51.int = L52 := id rfl
lemma ok52 (F : Facts) : L52.ok := ⟨(ok51 F), ((fg2 F).2.2.1)⟩

-- Left out here: 49 repetitive declarations (L53, eq53, ok53, …, L69).
lemma eq69 : L18.sc (kZ 5) = L69 := id rfl
lemma ok69 (F : Facts) : L69.ok := (ok18 F)
def L70 : GX := ⟨Numerics.nn70, Numerics.L70, True⟩
lemma eq70 : GX.rl (kM 5) (kW 5) (kS 5) (Rn 1) = L70 := id rfl

-- Left out here: 84 repetitive declarations (ok70, L71, eq71, …, eq98).
lemma ok98 (F : Facts) : L98.ok := ⟨(ok97 F), ((fg4 F).2.2.2.2.2.2.1)⟩
def L99 : GX := ⟨Numerics.nn99, Numerics.L99, L98.ok⟩
lemma eq99 : L98.p01 = L99 := id rfl
lemma ok99 (F : Facts) : L99.ok := (ok98 F)
def L100 : GX := ⟨Numerics.nn100, Numerics.L100, L99.ok ∧ ∀ i < L99.n, 0 < L99.t i 1⟩
lemma eq100 : L99.heat 0.0000000001 = L100 := id rfl
lemma ok100 (F : Facts) : L100.ok := ⟨(ok99 F), ((fg4 F).2.2.2.2.2.2.2.1)⟩

-- Left out here: 40 repetitive declarations (L101, eq101, ok101, …, L114).
lemma eq114 : GX.rl (kM 5) (kW 5) (kS 5) 0 = L114 := id rfl

-- Left out here: 29 repetitive declarations (ok114, L115, eq115, …, L124).
lemma eq124 : L101.sc (-10000000000 - (-13.65556621)) = L124 := id rfl
lemma ok124 (F : Facts) : L124.ok := (ok101 F)
def L125 : GX := ⟨Numerics.nn125, Numerics.L125, L124.ok ∧ L119.ok⟩
lemma eq125 : L124.add L119 = L125 := id rfl
lemma ok125 (F : Facts) : L125.ok := ⟨(ok124 F), (ok119 F)⟩
def L126 : GX := ⟨Numerics.nn126, Numerics.L126, L123.ok ∧ L125.ok⟩
lemma eq126 : L123.add L125 = L126 := id rfl
lemma ok126 (F : Facts) : L126.ok := ⟨(ok123 F), (ok125 F)⟩
def L127 : GX := ⟨Numerics.nn127, Numerics.L127, L126.ok⟩
lemma eq127 : L126.p01 = L127 := id rfl
lemma ok127 (F : Facts) : L127.ok := (ok126 F)
def L128 : GX := ⟨Numerics.nn128, Numerics.L128, L126.ok ∧ L127.ok⟩
lemma eq128 : L126.add L127 = L128 := id rfl
lemma ok128 (F : Facts) : L128.ok := ⟨(ok126 F), (ok127 F)⟩
def L129 (j : ℕ) : GX := ⟨Numerics.nn129, Numerics.L129 j, L128.ok ∧ ∀ i < L128.n, 0 < L128.t i 1⟩
lemma eq129 (j : ℕ) : L128.heat (kS 4 j / 2) = (L129 j) := id rfl
lemma ok129 (F : Facts) (j : ℕ) (hj : j < kM 4) : (L129 j).ok := ⟨(ok128 F), ((fg6 F).2.2.2.1)⟩
def L130 (j : ℕ) : GX := ⟨Numerics.nn130, Numerics.L130 j, (L129 j).ok⟩
lemma eq130 (j : ℕ) : (L129 j).p01 = (L130 j) := id rfl
lemma ok130 (F : Facts) (j : ℕ) (hj : j < kM 4) : (L130 j).ok := (ok129 F j hj)
def L131 (j : ℕ) : GX := ⟨Numerics.nn131, Numerics.L131 j, (L130 j).ok ∧ ∀ i < (L130 j).n, 0 < (L130 j).t i 1⟩
lemma eq131 (j : ℕ) : (L130 j).heat (kS 4 j / 2) = (L131 j) := id rfl
lemma ok131 (F : Facts) (j : ℕ) (hj : j < kM 4) : (L131 j).ok := ⟨(ok130 F j hj), (((fg6 F).2.2.2.2.1) j hj)⟩

-- Left out here: 149 repetitive declarations (L132, eq132, ok132, …, eq181).
lemma ok181 (F : Facts) (j : ℕ) (hj : j < kM 7) : (L181 j).ok := ⟨(ok180 F), ((fg9 F).2.2.2.2.2.2.2.2.1)⟩
def L182 (j : ℕ) : GX := ⟨Numerics.nn182, Numerics.L182 j, (L181 j).ok ∧ ∀ i < (L181 j).n, 0 < (L181 j).t i 1⟩
lemma eq182 (j : ℕ) : (L181 j).heat (kS 7 j / 2) = (L182 j) := id rfl
lemma ok182 (F : Facts) (j : ℕ) (hj : j < kM 7) : (L182 j).ok := ⟨(ok181 F j hj), (((fg9 F).2.2.2.2.2.2.2.2.2.1) j hj)⟩
def L183 : GX := ⟨Numerics.nn183, Numerics.L183, (L182 0).ok⟩
lemma eq183 : (L182 0).p01 = L183 := id rfl
lemma ok183 (F : Facts) : L183.ok := (ok182 F 0 (by rw [(mg F).k.2.2.2.2]; /-> ⊢ 0 < 3 -/ decide))
def L184 : GX := ⟨Numerics.nn184, Numerics.L184, L183.ok ∧ L183.ok⟩
lemma eq184 : L183.mul L183 = L184 := id rfl
lemma ok184 (F : Facts) : L184.ok := ⟨(ok183 F), (ok183 F)⟩
def L185 : GX := ⟨Numerics.nn185, Numerics.L185, L184.ok⟩
lemma eq185 : L184.p12 = L185 := id rfl
lemma ok185 (F : Facts) : L185.ok := (ok184 F)
def L186 : GX := ⟨Numerics.nn186, Numerics.L186, L185.ok ∧ ∀ i < L185.n, 0 < L185.t i 3⟩
lemma eq186 : L185.int = L186 := id rfl
lemma ok186 (F : Facts) : L186.ok := ⟨(ok185 F), ((fg10 F).1)⟩
def L187 : GX := ⟨Numerics.nn187, Numerics.L187, L186.ok⟩
lemma eq187 : L186.sc (kW 7 0) = L187 := id rfl

-- Left out here: 180 repetitive declarations (ok187, L188, eq188, …, eq247).
lemma ok247 (F : Facts) (j : ℕ) (hj : j < kM 7) : (L247 j).ok := ⟨(ok246 F), ((fg13 F).2.2.1)⟩

-- Left out here: 92 repetitive declarations (L248, eq248, ok248, …, eq278).
lemma ok278 (F : Facts) (j : ℕ) (hj : j < kM 7) : (L278 j).ok := ⟨(ok277 F), ((fg14 F).2.2.2.2.2.2.2.2.2.1)⟩
def L279 (j : ℕ) : GX := ⟨Numerics.nn279, Numerics.L279 j, (L278 j).ok ∧ ∀ i < (L278 j).n, 0 < (L278 j).t i 1⟩
lemma eq279 (j : ℕ) : (L278 j).heat (kS 7 j / 2) = (L279 j) := id rfl
lemma ok279 (F : Facts) (j : ℕ) (hj : j < kM 7) : (L279 j).ok := ⟨(ok278 F j hj), (((fg15 F).1) j hj)⟩

-- Left out here: 292 repetitive declarations (L280, eq280, ok280, …, L377).
lemma eq377 (j : ℕ) : (L372 j).int = (L377 j) := id rfl

-- Left out here: 280 repetitive declarations (ok377, L378, eq378, …, ok470).
def L471 : GX := ⟨Numerics.nn471, Numerics.L471, L387.ok ∧ L388.ok ∧ (L387.n = L388.n ∧ ∀ i < L387.n, ∀ k < 9, L387.t i (k + 1) = L388.t i (k + 1))⟩
lemma eq471 : L387.acc L388 = L471 := id rfl
lemma ok471 (F : Facts) : L471.ok := ⟨(ok387 F), (ok388 F), ((fg24 F).2.2.2.2.2.2.2.2.1)⟩
def L472 : GX := ⟨Numerics.nn472, Numerics.L472, L471.ok ∧ L398.ok ∧ (L471.n = L398.n ∧ ∀ i < L471.n, ∀ k < 9, L471.t i (k + 1) = L398.t i (k + 1))⟩
lemma eq472 : L471.acc L398 = L472 := id rfl
lemma ok472 (F : Facts) : L472.ok := ⟨(ok471 F), (ok398 F), ((fg24 F).2.2.2.2.2.2.2.2.2.1)⟩
def L473 : GX := ⟨Numerics.nn473, Numerics.L473, L472.ok ∧ L399.ok ∧ (L472.n = L399.n ∧ ∀ i < L472.n, ∀ k < 9, L472.t i (k + 1) = L399.t i (k + 1))⟩
lemma eq473 : L472.acc L399 = L473 := id rfl
lemma ok473 (F : Facts) : L473.ok := ⟨(ok472 F), (ok399 F), ((fg25 F).1)⟩
def L474 : GX := ⟨Numerics.nn474, Numerics.L474, L473.ok ∧ L409.ok ∧ (L473.n = L409.n ∧ ∀ i < L473.n, ∀ k < 9, L473.t i (k + 1) = L409.t i (k + 1))⟩
lemma eq474 : L473.acc L409 = L474 := id rfl
lemma ok474 (F : Facts) : L474.ok := ⟨(ok473 F), (ok409 F), ((fg25 F).2.1)⟩
def L475 : GX := ⟨Numerics.nn475, Numerics.L475, L474.ok ∧ L410.ok ∧ (L474.n = L410.n ∧ ∀ i < L474.n, ∀ k < 9, L474.t i (k + 1) = L410.t i (k + 1))⟩
lemma eq475 : L474.acc L410 = L475 := id rfl
lemma ok475 (F : Facts) : L475.ok := ⟨(ok474 F), (ok410 F), ((fg25 F).2.2.1)⟩
def L476 : GX := ⟨Numerics.nn476, Numerics.L476, L475.ok ∧ L420.ok ∧ (L475.n = L420.n ∧ ∀ i < L475.n, ∀ k < 9, L475.t i (k + 1) = L420.t i (k + 1))⟩
lemma eq476 : L475.acc L420 = L476 := id rfl
lemma ok476 (F : Facts) : L476.ok := ⟨(ok475 F), (ok420 F), ((fg25 F).2.2.2.1)⟩
def L477 : GX := ⟨Numerics.nn477, Numerics.L477, L476.ok ∧ L421.ok ∧ (L476.n = L421.n ∧ ∀ i < L476.n, ∀ k < 9, L476.t i (k + 1) = L421.t i (k + 1))⟩
lemma eq477 : L476.acc L421 = L477 := id rfl
lemma ok477 (F : Facts) : L477.ok := ⟨(ok476 F), (ok421 F), ((fg25 F).2.2.2.2.1)⟩
def L478 : GX := ⟨Numerics.nn478, Numerics.L478, L477.ok ∧ L431.ok ∧ (L477.n = L431.n ∧ ∀ i < L477.n, ∀ k < 9, L477.t i (k + 1) = L431.t i (k + 1))⟩
lemma eq478 : L477.acc L431 = L478 := id rfl
lemma ok478 (F : Facts) : L478.ok := ⟨(ok477 F), (ok431 F), ((fg25 F).2.2.2.2.2.1)⟩

-- Left out here: 204 repetitive declarations (L479, eq479, ok479, …, ok546).
lemma ft0 (F : Facts) : (GX.eL 0 13).V1 := by
  simp -failIfUnchanged only [GX.sub, GX.sym, GX.p02, GX.heat2, GX.ten, GX.conv, GX.dens, GX.ch, GX.VG, GX.wl, GX.hh, GX.tr, GX.dd, GX.fg, GX.V3, eq0]
  --> ⊢ L0.V1
  exact ((fg0 F).1)
lemma ft1 (F : Facts) : (GX.eL 1 34).V1 := …  -- left out, as it's much like another proof
lemma ft2 (F : Facts) : L2.Rad := by
  simp -failIfUnchanged only [GX.sub, GX.sym, GX.p02, GX.heat2, GX.ten, GX.conv, GX.dens, GX.ch, GX.VG, GX.wl, GX.hh, GX.tr, GX.dd, GX.fg, GX.V3, eq2]
  exact ((fg0 F).2.2.1)
lemma ft3 (F : Facts) : (GX.eL 0 13).Rad := …  -- left out, as it's much like another proof
lemma ft4 (F : Facts) : (((GX.gex 0).sc 0.00023).add ((((GX.eL 0 13).mul (GX.eL 0 13)).conv GX.VG).sub L2)).Pos 374 grid1 := by
  simp -failIfUnchanged only [GX.Pos, GX.sub, GX.sym, GX.p02, GX.heat2, GX.ten, GX.conv, GX.dens, GX.ch, GX.VG, GX.wl, GX.hh, GX.tr, GX.dd, GX.fg, GX.V3, eq0, eq2, eq3, eq8, eq9, eq10, eq11, eq12, eq13, eq14, eq15, eq16, eq17, eq18, eq19, eq20]
  --> ⊢ L20.ok ∧ (∀ i < L20.n, L20.t i 7 = 0 ∧ 0 ≤ L20.t i 1) ∧ grid1 0 ≤ 0 ∧ (0 ≤ ∑ x ∈ range L20.n, if L20.t x 1 = 0 then L20.t x 0 else min 0 (L20.t x 0 * rexp (-L20.t x 1 * grid1 374))) ∧ ∀ i < 374, 0 ≤ L20.posAt (grid1 i) (grid1 (i + 1) - grid1 i)
  exact ⟨(ok20 F), ((fg0 F).2.2.2.2.2.2.2.2.2.1)⟩
lemma ft5 (F : Facts) : (((GX.gex 0).sc 0.00023).sub ((((GX.eL 0 13).mul (GX.eL 0 13)).conv GX.VG).sub L2)).Pos 376 grid2 := …  -- left out, as it's much like another proof
lemma ft6 (F : Facts) : ((GX.eL 0 13).ten (GX.eL 0 13)).V2 := by
  simp -failIfUnchanged only [GX.sub, GX.sym, GX.p02, GX.heat2, GX.ten, GX.conv, GX.dens, GX.ch, GX.VG, GX.wl, GX.hh, GX.tr, GX.dd, GX.fg, GX.V3, eq0, eq4, eq5]
  --> ⊢ L5.V2
  exact ((fg1 F).2.2.1)
lemma ft7 (F : Facts) : L23.Rad := …  -- left out, as it's much like another proof
lemma ft8 (F : Facts) : L27.Rad := …  -- left out, as it's much like another proof
lemma ft9 (F : Facts) : L28.Rad := …  -- left out, as it's much like another proof
lemma ft10 (F : Facts) : (L23.sub (GX.VG.mul GX.VG)).Pos 586 grid6 := …  -- left out, as it's much like another proof
lemma ft11 (F : Facts) : (L27.sub ((GX.gex (-(108 / 128))).mul ((GX.eL 0 13).ten (GX.eL 0 13)).dens)).Pos 219 grid7 := by
  simp -failIfUnchanged only [GX.Pos, GX.sub, GX.sym, GX.p02, GX.heat2, GX.ten, GX.conv, GX.dens, GX.ch, GX.VG, GX.wl, GX.hh, GX.tr, GX.dd, GX.fg, GX.V3, eq0, eq4, eq5, eq24, eq25, eq26, eq27, eq34, eq35, eq36, eq37]
  --> ⊢ L37.ok ∧ (∀ i < L37.n, L37.t i 7 = 0 ∧ 0 ≤ L37.t i 1) ∧ grid7 0 ≤ 0 ∧ (0 ≤ ∑ x ∈ range L37.n, if L37.t x 1 = 0 then L37.t x 0 else min 0 (L37.t x 0 * rexp (-L37.t x 1 * grid7 219))) ∧ ∀ i < 219, 0 ≤ L37.posAt (grid7 i) (grid7 (i + 1) - grid7 i)
  exact ⟨(ok37 F), ((fg1 F).2.2.2.2.2.2.2.2.2.1)⟩
lemma ft12 (F : Facts) : (L28.sub ((((GX.gex (108 / 128)).mul L27).conv L23).add (L2.mul ((L2.mul (((GX.gex (108 / 128)).mul L27).conv (GX.gex 0))).add ((((GX.gex (108 / 128)).mul L27).conv GX.VG).sc (-2)))))).Pos 489 grid8 := by
  simp -failIfUnchanged only [GX.Pos, GX.sub, GX.sym, GX.p02, GX.heat2, GX.ten, GX.conv, GX.dens, GX.ch, GX.VG, GX.wl, GX.hh, GX.tr, GX.dd, GX.fg, GX.V3, eq2, eq3, eq11, eq12, eq13, eq18, eq23, eq27, eq28, eq29, eq30, eq38, eq39, eq40, eq41, eq42, eq43, eq44, eq45, eq46, eq47, eq48, eq49, eq50, eq51, eq52, eq53, eq54, eq55, eq56, eq57, eq58]
  --> ⊢ L58.ok ∧ (∀ i < L58.n, L58.t i 7 = 0 ∧ 0 ≤ L58.t i 1) ∧ grid8 0 ≤ 0 ∧ (0 ≤ ∑ x ∈ range L58.n, if L58.t x 1 = 0 then L58.t x 0 else min 0 (L58.t x 0 * rexp (-L58.t x 1 * grid8 489))) ∧ ∀ i < 489, 0 ≤ L58.posAt (grid8 i) (grid8 (i + 1) - grid8 i)
  exact ⟨(ok58 F), ((fg2 F).2.2.2.1)⟩
lemma ft13 (F : Facts) : L59.V1 := by
  simp -failIfUnchanged only [GX.sub, GX.sym, GX.p02, GX.heat2, GX.ten, GX.conv, GX.dens, GX.ch, GX.VG, GX.wl, GX.hh, GX.tr, GX.dd, GX.fg, GX.V3, eq59]
  exact ((fg2 F).2.2.2.2.1)
lemma ft14 (F : Facts) : L59.N1 0.1252 := by
  simp -failIfUnchanged only [GX.N1, GX.sub, GX.sym, GX.p02, GX.heat2, GX.ten, GX.conv, GX.dens, GX.ch, GX.VG, GX.wl, GX.hh, GX.tr, GX.dd, GX.fg, GX.V3, eq59]
  --> ⊢ L59.ok ∧ L59.V1 ∧ √(GX.gs 1 GX.k1 L59) ≤ 0.1252
  exact ⟨(ok59 F), ((fg2 F).2.2.2.2.1), ((fg2 F).2.2.2.2.2.1)⟩
lemma ft15 (F : Facts) : (L59.ten (GX.eL 0 13)).V2 := by
  simp -failIfUnchanged only [GX.sub, GX.sym, GX.p02, GX.heat2, GX.ten, GX.conv, GX.dens, GX.ch, GX.VG, GX.wl, GX.hh, GX.tr, GX.dd, GX.fg, GX.V3, eq0, eq4, eq59, eq68]
  --> ⊢ L68.V2
  exact ((fg2 F).2.2.2.2.2.2.1)
lemma ft16 (F : Facts) : ((GX.eL 0 13).ten (GX.eL 0 13)).HF (L60.ten (GX.eL 0 13)) (Rn 1) 0.0000658 := by
  simp -failIfUnchanged only [GX.HF, GX.sub, GX.sym, GX.p02, GX.heat2, GX.ten, GX.conv, GX.dens, GX.ch, GX.VG, GX.wl, GX.hh, GX.tr, GX.dd, GX.fg, GX.V3, eq0, eq4, eq5, eq18, eq60, eq61, eq69, eq70, eq71, eq72, eq73]
  --> ⊢ L5.V2 ∧ L61.V2 ∧ L72.V2 ∧ L73.V2 ∧ √(1.001 * (GX.gr 2 GX.k20 L72 L5 - 2 * GX.gr 2 (GX.k2 1 (Rn 1)) L72 L61 + GX.gr 2 (GX.k2 2 (Rn 1)) L73 L61) + 1e-50 * GX.gr 2 GX.k20 L73 L61) ≤ 658e-7
  exact ⟨((fg1 F).2.2.1), ((fg2 F).2.2.2.2.2.2.2.1), ((fg2 F).2.2.2.2.2.2.2.2.1), ((fg2 F).2.2.2.2.2.2.2.2.2.1), ((fg3 F).1)⟩
lemma ft17 (F : Facts) : ((GX.eL 0 13).ten (GX.eL 0 13)).HF (L62.ten (GX.eL 0 13)) (Rn 2) 0.0000499 := by
  simp -failIfUnchanged only [GX.HF, GX.sub, GX.sym, GX.p02, GX.heat2, GX.ten, GX.conv, GX.dens, GX.ch, GX.VG, GX.wl, GX.hh, GX.tr, GX.dd, GX.fg, GX.V3, eq0, eq4, eq5, eq18, eq62, eq63, eq69, eq74, eq75, eq76, eq77]
  --> ⊢ L5.V2 ∧ L63.V2 ∧ L76.V2 ∧ L77.V2 ∧ √(1.001 * (GX.gr 2 GX.k20 L76 L5 - 2 * GX.gr 2 (GX.k2 1 (Rn 2)) L76 L63 + GX.gr 2 (GX.k2 2 (Rn 2)) L77 L63) + 1e-50 * GX.gr 2 GX.k20 L77 L63) ≤ 499e-7
  exact ⟨((fg1 F).2.2.1), ((fg3 F).2.1), ((fg3 F).2.2.1), ((fg3 F).2.2.2.1), ((fg3 F).2.2.2.2.1)⟩
lemma ft18 (F : Facts) : ((GX.eL 0 13).ten (GX.eL 0 13)).HF (L64.ten (GX.eL 0 13)) (Rn 3) 0.0000722 := …  -- left out, as it's much like another proof
lemma ft19 (F : Facts) : ((GX.eL 0 13).ten (GX.eL 0 13)).HF (L66.ten (GX.eL 0 13)) (Rn 4) 0.0000213 := …  -- left out, as it's much like another proof
lemma ft20 (F : Facts) : (((((((L60.ten (GX.eL 0 13)).sc (-2)).sub (L62.ten (GX.eL 0 13))).sub (L64.ten (GX.eL 0 13))).sub (L66.ten (GX.eL 0 13))).add (((GX.eL 0 13).ten (GX.eL 0 13)).sc 1.64373397)).sub (L59.ten (GX.eL 0 13))).N2 0.000424 := by
  simp -failIfUnchanged only [GX.N2, GX.sub, GX.sym, GX.p02, GX.heat2, GX.ten, GX.conv, GX.dens, GX.ch, GX.VG, GX.wl, GX.hh, GX.tr, GX.dd, GX.fg, GX.V3, eq0, eq4, eq5, eq59, eq60, eq61, eq62, eq63, eq64, eq65, eq66, eq67, eq68, eq86, eq87, eq88, eq89, eq90, eq91, eq92, eq93, eq94, eq95, eq96]
  --> ⊢ L96.ok ∧ L96.V2 ∧ √(GX.gs 2 GX.k20 L96) ≤ 424e-6
  exact ⟨(ok96 F), ((fg4 F).2.2.2.1), ((fg4 F).2.2.2.2.1)⟩
lemma ft21 (F : Facts) : ((((((L60.ten (GX.eL 0 13)).sc (-2)).sub (L62.ten (GX.eL 0 13))).sub (L64.ten (GX.eL 0 13))).sub (L66.ten (GX.eL 0 13))).add (((GX.eL 0 13).ten (GX.eL 0 13)).sc 1.64373397)).V2 := by
  simp -failIfUnchanged only [GX.sub, GX.sym, GX.p02, GX.heat2, GX.ten, GX.conv, GX.dens, GX.ch, GX.VG, GX.wl, GX.hh, GX.tr, GX.dd, GX.fg, GX.V3, eq0, eq4, eq5, eq60, eq61, eq62, eq63, eq64, eq65, eq66, eq67, eq86, eq87, eq88, eq89, eq90, eq91, eq92, eq93, eq94]
  --> ⊢ L94.V2
  exact ((fg4 F).2.2.2.2.2.1)
lemma ft22 (F : Facts) : (L60.ten (GX.eL 0 13)).V2 := …  -- left out, as it's much like another proof
lemma ft23 (F : Facts) : (L62.ten (GX.eL 0 13)).V2 := …  -- left out, as it's much like another proof
lemma ft24 (F : Facts) : (L64.ten (GX.eL 0 13)).V2 := …  -- left out, as it's much like another proof
lemma ft25 (F : Facts) : (L66.ten (GX.eL 0 13)).V2 := …  -- left out, as it's much like another proof
lemma ft26 (F : Facts) : (((((((L60.ten (GX.eL 0 13)).sc (-2)).sub (L62.ten (GX.eL 0 13))).sub (L64.ten (GX.eL 0 13))).sub (L66.ten (GX.eL 0 13))).add (((GX.eL 0 13).ten (GX.eL 0 13)).sc 1.64373397)).sub (L59.ten (GX.eL 0 13))).V2 := …  -- left out, as it's much like another proof
lemma ft27 (F : Facts) : L97.tr.HF L104 (Rn 0) 0.0000537 := …  -- left out, as it's much like another proof
lemma ft28 (F : Facts) : (L97.tr.shear).HF (L105.sym.shear) 0 0.0000458 := by
  simp -failIfUnchanged only [GX.HF, GX.sub, GX.sym, GX.p02, GX.heat2, GX.ten, GX.conv, GX.dens, GX.ch, GX.VG, GX.wl, GX.hh, GX.tr, GX.dd, GX.fg, GX.V3, eq18, eq69, eq97, eq98, eq99, eq100, eq101, eq102, eq103, eq105, eq110, eq111, eq112, eq113, eq114, eq115, eq116, eq117]
  --> ⊢ L112.V2 ∧ L113.V2 ∧ L116.V2 ∧ L117.V2 ∧ √(1.001 * (GX.gr 2 GX.k20 L116 L112 - 2 * GX.gr 2 (GX.k2 1 0) L116 L113 + GX.gr 2 (GX.k2 2 0) L117 L113) + 1e-50 * GX.gr 2 GX.k20 L117 L113) ≤ 458e-7
  exact ⟨((fg5 F).2.2.2.1), ((fg5 F).2.2.2.2.1), ((fg5 F).2.2.2.2.2.1), ((fg5 F).2.2.2.2.2.2.1), ((fg5 F).2.2.2.2.2.2.2.1)⟩
lemma ft29 (F : Facts) : ((L97.sub (L97.heat2 0.0000000001)).sc 10000000000).N2 15.52 := …  -- left out, as it's much like another proof
lemma ft30 (F : Facts) : L97.V2 := …  -- left out, as it's much like another proof
lemma ft31 (F : Facts) : (L97.heat2 0.0000000001).ok := by
  simp -failIfUnchanged only [GX.sub, GX.sym, GX.p02, GX.heat2, GX.ten, GX.conv, GX.dens, GX.ch, GX.VG, GX.wl, GX.hh, GX.tr, GX.dd, GX.fg, GX.V3, eq97, eq98, eq99, eq100, eq101]
  --> ⊢ L101.ok
  exact (ok101 F)
lemma ft32 (F : Facts) : (L97.heat 0.0000000001).V2 := by
  simp -failIfUnchanged only [GX.sub, GX.sym, GX.p02, GX.heat2, GX.ten, GX.conv, GX.dens, GX.ch, GX.VG, GX.wl, GX.hh, GX.tr, GX.dd, GX.fg, GX.V3, eq97, eq98]
  --> ⊢ L98.V2
  exact ((fg6 F).2.1)
lemma ft33 (F : Facts) : (L97.heat2 0.0000000001).V2 := by
  simp -failIfUnchanged only [GX.sub, GX.sym, GX.p02, GX.heat2, GX.ten, GX.conv, GX.dens, GX.ch, GX.VG, GX.wl, GX.hh, GX.tr, GX.dd, GX.fg, GX.V3, eq97, eq98, eq99, eq100, eq101]
  --> ⊢ L101.V2
  exact ((fg6 F).2.2.1)
lemma ft34 (F : Facts) : L97.tr.V2 := …  -- left out, as it's much like another proof
lemma ft35 (F : Facts) : ((L97.sc 10000000000).add (((L97.heat2 0.0000000001).sc (-10000000000 - (-13.65556621))).add (L105.add (L104.sc (-4))))).sym.D2 0.000493 := by
  simp -failIfUnchanged only [GX.D2, GX.sub, GX.sym, GX.p02, GX.heat2, GX.ten, GX.conv, GX.dens, GX.ch, GX.VG, GX.wl, GX.hh, GX.tr, GX.dd, GX.fg, GX.V3, eq97, eq98, eq99, eq100, eq101, eq104, eq105, eq118, eq119, eq123, eq124, eq125, eq126, eq127, eq128, eq129, eq130, eq131, eq132]
  --> ⊢ L128.ok ∧ L128.V2 ∧ (∀ j < kM 4, (L132 j).ok ∧ (L129 j).V2 ∧ (L132 j).V2) ∧ √(kZ 4 * GX.gs 2 GX.k20 L128 + ∑ x ∈ range (kM 4), kW 4 x * GX.gs 2 GX.k20 (L132 x)) ≤ 493e-6
  exact ⟨(ok128 F), ((fg6 F).2.2.2.2.2.1), fun j hj => ⟨(ok132 F j hj), (((fg6 F).2.2.2.2.2.2.1) j hj), (((fg6 F).2.2.2.2.2.2.2.1) j hj)⟩, ((fg6 F).2.2.2.2.2.2.2.2.1)⟩
lemma ft36 (F : Facts) : (L105.add (L104.sc (-4))).V2 := by
  simp -failIfUnchanged only [GX.sub, GX.sym, GX.p02, GX.heat2, GX.ten, GX.conv, GX.dens, GX.ch, GX.VG, GX.wl, GX.hh, GX.tr, GX.dd, GX.fg, GX.V3, eq104, eq105, eq118, eq119]
  --> ⊢ L119.V2
  exact ((fg6 F).2.2.2.2.2.2.2.2.2.1)
lemma ft37 (F : Facts) : (L97.tr.sub ((GX.eL 0 13).ten (GX.eL 0 13))).V2 := by
  simp -failIfUnchanged only [GX.sub, GX.sym, GX.p02, GX.heat2, GX.ten, GX.conv, GX.dens, GX.ch, GX.VG, GX.wl, GX.hh, GX.tr, GX.dd, GX.fg, GX.V3, eq0, eq4, eq5, eq97, eq98, eq99, eq100, eq101, eq102, eq103, eq133, eq134]
  --> ⊢ L134.V2
  exact ((fg7 F).1)
lemma ft38 (F : Facts) : (L97.tr.sub ((GX.eL 0 13).ten (GX.eL 0 13))).N2 0.04228 := …  -- left out, as it's much like another proof
lemma ft39 (F : Facts) : ((L97.tr.sub ((GX.eL 0 13).ten (GX.eL 0 13))).ch (GX.eL 0 13)).N1 0.00000912 := …  -- left out, as it's much like another proof
lemma ft40 (F : Facts) : (L97.tr.sub (((GX.eL 0 13).ten (GX.eL 0 13)).sc 2)).V2 := by
  simp -failIfUnchanged only [GX.sub, GX.sym, GX.p02, GX.heat2, GX.ten, GX.conv, GX.dens, GX.ch, GX.VG, GX.wl, GX.hh, GX.tr, GX.dd, GX.fg, GX.V3, eq0, eq4, eq5, eq97, eq98, eq99, eq100, eq101, eq102, eq103, eq138, eq139, eq140]
  --> ⊢ L140.V2
  exact ((fg7 F).2.2.2.2.2.1)
lemma ft41 (F : Facts) : GX.gr 2 GX.k20 ((L97.sub (L97.heat2 0.0000000001)).sc 10000000000) (L97.tr.sub (((GX.eL 0 13).ten (GX.eL 0 13)).sc 2)) + 0.0000001 * 15.52 ^ 2 ≤ (-6.7801) := by
  simp -failIfUnchanged only [GX.sub, GX.sym, GX.p02, GX.heat2, GX.ten, GX.conv, GX.dens, GX.ch, GX.VG, GX.wl, GX.hh, GX.tr, GX.dd, GX.fg, GX.V3, eq0, eq4, eq5, eq97, eq98, eq99, eq100, eq101, eq102, eq103, eq120, eq121, eq122, eq138, eq139, eq140]
  --> ⊢ GX.gr 2 GX.k20 L122 L140 + 1e-7 * 15.52 ^ 2 ≤ -6.7801
  exact ((fg7 F).2.2.2.2.2.2.1)
lemma ft42 (F : Facts) : L105.sym.V2 := by
  simp -failIfUnchanged only [GX.sub, GX.sym, GX.p02, GX.heat2, GX.ten, GX.conv, GX.dens, GX.ch, GX.VG, GX.wl, GX.hh, GX.tr, GX.dd, GX.fg, GX.V3, eq105, eq110, eq111]
  --> ⊢ L111.V2
  exact ((fg7 F).2.2.2.2.2.2.2.1)
lemma ft43 (F : Facts) : L104.V2 := …  -- left out, as it's much like another proof
lemma ft44 (F : Facts) : ((L97.tr.sub ((GX.eL 0 13).ten (GX.eL 0 13))).sub L141.tr).N2 0.000103 := by
  simp -failIfUnchanged only [GX.N2, GX.sub, GX.sym, GX.p02, GX.heat2, GX.ten, GX.conv, GX.dens, GX.ch, GX.VG, GX.wl, GX.hh, GX.tr, GX.dd, GX.fg, GX.V3, eq0, eq4, eq5, eq97, eq98, eq99, eq100, eq101, eq102, eq103, eq133, eq134, eq141, eq142, eq143, eq144, eq145, eq146, eq147, eq148, eq149]
  --> ⊢ L149.ok ∧ L149.V2 ∧ √(GX.gs 2 GX.k20 L149) ≤ 103e-6
  exact ⟨(ok149 F), ((fg8 F).1), ((fg8 F).2.1)⟩

-- Left out here: 17 repetitive declarations (ft45, ft46, ft47, …, ft61).
lemma ft62 (F : Facts) : (L97.tr.sub ((GX.eL 0 13).ten (GX.eL 0 13))).HF L224 (Rn 3) 0.0000308 := by
  simp -failIfUnchanged only [GX.HF, GX.sub, GX.sym, GX.p02, GX.heat2, GX.ten, GX.conv, GX.dens, GX.ch, GX.VG, GX.wl, GX.hh, GX.tr, GX.dd, GX.fg, GX.V3, eq0, eq4, eq5, eq18, eq69, eq78, eq79, eq97, eq98, eq99, eq100, eq101, eq102, eq103, eq133, eq134, eq224, eq231, eq232]
  --> ⊢ L134.V2 ∧ L224.V2 ∧ L231.V2 ∧ L232.V2 ∧ √(1.001 * (GX.gr 2 GX.k20 L231 L134 - 2 * GX.gr 2 (GX.k2 1 (Rn 3)) L231 L224 + GX.gr 2 (GX.k2 2 (Rn 3)) L232 L224) + 1e-50 * GX.gr 2 GX.k20 L232 L224) ≤ 308e-7
  exact ⟨((fg7 F).1), ((fg11 F).2.2.2.2.2.2.2.2.2.1), ((fg12 F).1), ((fg12 F).2.1), ((fg12 F).2.2.1)⟩
lemma ft63 (F : Facts) : (L97.tr.sub ((GX.eL 0 13).ten (GX.eL 0 13))).HF L225 (Rn 4) 0.0000212 := …  -- left out, as it's much like another proof
lemma ft64 (F : Facts) : ((((((L222.sc (-2)).sub L223).sub L224).sub L225).add ((L97.tr.sub ((GX.eL 0 13).ten (GX.eL 0 13))).sc 1.64373397)).sub L226).N2 0.000425 := by
  simp -failIfUnchanged only [GX.N2, GX.sub, GX.sym, GX.p02, GX.heat2, GX.ten, GX.conv, GX.dens, GX.ch, GX.VG, GX.wl, GX.hh, GX.tr, GX.dd, GX.fg, GX.V3, eq0, eq4, eq5, eq97, eq98, eq99, eq100, eq101, eq102, eq103, eq133, eq134, eq222, eq223, eq224, eq225, eq226, eq235, eq236, eq237, eq238, eq239, eq240, eq241, eq242, eq243, eq244, eq245]
  --> ⊢ L245.ok ∧ L245.V2 ∧ √(GX.gs 2 GX.k20 L245) ≤ 425e-6
  exact ⟨(ok245 F), ((fg12 F).2.2.2.2.2.2.2.1), ((fg12 F).2.2.2.2.2.2.2.2.1)⟩
lemma ft65 (F : Facts) : (((((L222.sc (-2)).sub L223).sub L224).sub L225).add ((L97.tr.sub ((GX.eL 0 13).ten (GX.eL 0 13))).sc 1.64373397)).V2 := …  -- left out, as it's much like another proof
lemma ft66 (F : Facts) : L222.V2 := …  -- left out, as it's much like another proof
lemma ft67 (F : Facts) : L223.V2 := …  -- left out, as it's much like another proof
lemma ft68 (F : Facts) : L224.V2 := …  -- left out, as it's much like another proof
lemma ft69 (F : Facts) : L225.V2 := …  -- left out, as it's much like another proof
lemma ft70 (F : Facts) : L226.V2 := …  -- left out, as it's much like another proof
lemma ft71 (F : Facts) : ((((((L222.sc (-2)).sub L223).sub L224).sub L225).add ((L97.tr.sub ((GX.eL 0 13).ten (GX.eL 0 13))).sc 1.64373397)).sub L226).V2 := …  -- left out, as it's much like another proof
lemma ft72 (F : Facts) : L226.N2 0.00686 := …  -- left out, as it's much like another proof
lemma ft73 (F : Facts) : (L226.p01).D1 0.00163 := by
  simp -failIfUnchanged only [GX.D1, GX.HOK, GX.sub, GX.sym, GX.p02, GX.heat2, GX.ten, GX.conv, GX.dens, GX.ch, GX.VG, GX.wl, GX.hh, GX.tr, GX.dd, GX.fg, GX.V3, eq226, eq246, eq247, eq248]
  --> ⊢ (L246.V2 ∧ ∀ j < kM 7, (L248 j).ok ∧ (L247 j).V2 ∧ (L248 j).V2) ∧ √(kZ 7 * GX.gs 2 GX.k20 L246 + ∑ x ∈ range (kM 7), kW 7 x * GX.gs 2 GX.k20 (L248 x)) ≤ 163e-5
  exact ⟨⟨((fg13 F).2.2.2.2.1), fun j hj => ⟨(ok248 F j hj), (((fg13 F).2.2.2.2.2.1) j hj), (((fg13 F).2.2.2.2.2.2.1) j hj)⟩⟩, ((fg13 F).2.2.2.2.2.2.2.1)⟩
lemma ft74 (F : Facts) : (L226.p01).V2 := by
  simp -failIfUnchanged only [GX.sub, GX.sym, GX.p02, GX.heat2, GX.ten, GX.conv, GX.dens, GX.ch, GX.VG, GX.wl, GX.hh, GX.tr, GX.dd, GX.fg, GX.V3, eq226, eq246]
  --> ⊢ L246.V2
  exact ((fg13 F).2.2.2.2.1)
lemma ft75 (F : Facts) : L257.N1 0.9985 := …  -- left out, as it's much like another proof
lemma ft76 (F : Facts) : L258.N1 1.001 := …  -- left out, as it's much like another proof
lemma ft77 (F : Facts) : (((GX.eL 0 13).ten L257).shear).HF (L259.shear) 0 0.000394 := by
  simp -failIfUnchanged only [GX.HF, GX.sub, GX.sym, GX.p02, GX.heat2, GX.ten, GX.conv, GX.dens, GX.ch, GX.VG, GX.wl, GX.hh, GX.tr, GX.dd, GX.fg, GX.V3, eq0, eq18, eq69, eq114, eq115, eq257, eq259, eq263, eq264, eq265, eq266, eq267, eq268]
  --> ⊢ L265.V2 ∧ L266.V2 ∧ L267.V2 ∧ L268.V2 ∧ √(1.001 * (GX.gr 2 GX.k20 L267 L265 - 2 * GX.gr 2 (GX.k2 1 0) L267 L266 + GX.gr 2 (GX.k2 2 0) L268 L266) + 1e-50 * GX.gr 2 GX.k20 L268 L266) ≤ 394e-6
  exact ⟨((fg14 F).2.2.2.2.1), ((fg14 F).2.2.2.2.2.1), ((fg14 F).2.2.2.2.2.2.1), ((fg14 F).2.2.2.2.2.2.2.1), ((fg14 F).2.2.2.2.2.2.2.2.1)⟩
lemma ft78 (F : Facts) : (((L259.add ((L59.ten L257).sc 0.5)).sub ((GX.eL 0 13).ten L261)).sub L260).D1 0.000962 := by
  simp -failIfUnchanged only [GX.D1, GX.HOK, GX.sub, GX.sym, GX.p02, GX.heat2, GX.ten, GX.conv, GX.dens, GX.ch, GX.VG, GX.wl, GX.hh, GX.tr, GX.dd, GX.fg, GX.V3, eq0, eq59, eq257, eq259, eq260, eq261, eq263, eq269, eq270, eq271, eq272, eq273, eq274, eq275, eq276, eq277, eq278, eq279]
  --> ⊢ (L277.V2 ∧ ∀ j < kM 7, (L279 j).ok ∧ (L278 j).V2 ∧ (L279 j).V2) ∧ √(kZ 7 * GX.gs 2 GX.k20 L277 + ∑ x ∈ range (kM 7), kW 7 x * GX.gs 2 GX.k20 (L279 x)) ≤ 962e-6
  exact ⟨⟨((fg15 F).2.1), fun j hj => ⟨(ok279 F j hj), (((fg15 F).2.2.1) j hj), (((fg15 F).2.2.2.1) j hj)⟩⟩, ((fg15 F).2.2.2.2.1)⟩
lemma ft79 (F : Facts) : ((L259.ch (GX.eL 0 13)).sub L262).N1 0.0000183 := …  -- left out, as it's much like another proof
lemma ft80 (F : Facts) : ((GX.eL 0 13).ten L257).V2 := by
  simp -failIfUnchanged only [GX.sub, GX.sym, GX.p02, GX.heat2, GX.ten, GX.conv, GX.dens, GX.ch, GX.VG, GX.wl, GX.hh, GX.tr, GX.dd, GX.fg, GX.V3, eq0, eq257, eq263, eq264]
  --> ⊢ L264.V2
  exact ((fg15 F).2.2.2.2.2.2.2.2.1)

-- Left out here: 15 repetitive declarations (ft81, ft82, ft83, …, ft95).
lemma ft96 (F : Facts) : (((L250.tr.sub (L257.ten L258)).sub (L293.ten L294)).sub L331).N2 0.00622 := by
  simp -failIfUnchanged only [GX.N2, GX.sub, GX.sym, GX.p02, GX.heat2, GX.ten, GX.conv, GX.dens, GX.ch, GX.VG, GX.wl, GX.hh, GX.tr, GX.dd, GX.fg, GX.V3, eq250, eq251, eq252, eq253, eq254, eq255, eq256, eq257, eq258, eq285, eq286, eq287, eq288, eq293, eq294, eq321, eq322, eq323, eq324, eq331, eq335, eq336]
  --> ⊢ L336.ok ∧ L336.V2 ∧ √(GX.gs 2 GX.k20 L336) ≤ 622e-5
  exact ⟨(ok336 F), ((fg18 F).2.2.2.2.2.2.2.2.1), ((fg18 F).2.2.2.2.2.2.2.2.2.1)⟩
lemma ft97 (F : Facts) : L28.WN (((L250.tr.sub (L257.ten L258)).sub (L293.ten L294)).sub L331) 0.000685 := by
  simp -failIfUnchanged only [GX.WN, GX.sub, GX.sym, GX.p02, GX.heat2, GX.ten, GX.conv, GX.dens, GX.ch, GX.VG, GX.wl, GX.hh, GX.tr, GX.dd, GX.fg, GX.V3, eq28, eq250, eq251, eq252, eq253, eq254, eq255, eq256, eq257, eq258, eq285, eq286, eq287, eq288, eq293, eq294, eq321, eq322, eq323, eq324, eq331, eq335, eq336, eq337]
  --> ⊢ L336.V2 ∧ L337.V2 ∧ √(GX.gr 2 GX.k20 L337 L336) ≤ 685e-6
  exact ⟨((fg18 F).2.2.2.2.2.2.2.2.1), ((fg19 F).1), ((fg19 F).2.1)⟩
lemma ft98 (F : Facts) : L28.WN L331 0.0052 := by
  simp -failIfUnchanged only [GX.WN, GX.sub, GX.sym, GX.p02, GX.heat2, GX.ten, GX.conv, GX.dens, GX.ch, GX.VG, GX.wl, GX.hh, GX.tr, GX.dd, GX.fg, GX.V3, eq28, eq331, eq338]
  --> ⊢ L331.V2 ∧ L338.V2 ∧ √(GX.gr 2 GX.k20 L338 L331) ≤ 52e-4
  exact ⟨((fg19 F).2.2.1), ((fg19 F).2.2.2.1), ((fg19 F).2.2.2.2.1)⟩
lemma ft99 (F : Facts) : (L2.fg (GX.eL 0 13) L331).TF L332 0.0052 0.00157 := by
  simp -failIfUnchanged only [GX.TF, GX.sub, GX.sym, GX.p02, GX.heat2, GX.ten, GX.conv, GX.dens, GX.ch, GX.VG, GX.wl, GX.hh, GX.tr, GX.dd, GX.fg, GX.V3, eq0, eq2, eq249, eq331, eq332, eq339, eq340, eq341, eq342, eq343, eq344, eq345, eq346, eq347]
  --> ⊢ ((∀ i < L345.n, 0 < L345.t i 3) ∧ L346.V2) ∧ ((∀ i < L332.n, 0 < L332.t i 3) ∧ L347.V2) ∧ √(52e-4 ^ 2 - 2 * GX.gr 3 GX.k3 L345 L332 + GX.gs 3 GX.k3 L332) ≤ 157e-5
  exact ⟨⟨And.right (ok346 F), ((fg19 F).2.2.2.2.2.2.2.1)⟩, ⟨And.right (ok347 F), ((fg19 F).2.2.2.2.2.2.2.2.1)⟩, ((fg19 F).2.2.2.2.2.2.2.2.2.1)⟩
lemma ft100 (F : Facts) : ((L332.add ((L59.mul ((L331.p12).p01)).sc 0.5)).sub L333).N3 0.00132 := by
  simp -failIfUnchanged only [GX.N3, GX.sub, GX.sym, GX.p02, GX.heat2, GX.ten, GX.conv, GX.dens, GX.ch, GX.VG, GX.wl, GX.hh, GX.tr, GX.dd, GX.fg, GX.V3, eq59, eq331, eq332, eq333, eq343, eq344, eq348, eq349, eq350, eq351, eq352, eq353]
  --> ⊢ ((∀ i < L352.n, 0 < L352.t i 3) ∧ L353.V2) ∧ √(GX.gs 3 GX.k3 L352) ≤ 132e-5
  exact ⟨⟨And.right (ok353 F), ((fg20 F).2.1)⟩, ((fg20 F).2.2.1)⟩
lemma ft101 (F : Facts) : ((L332.ch (GX.eL 0 13)).sub L334).N2 0.000121 := …  -- left out, as it's much like another proof
lemma ft102 (F : Facts) : (((L250.tr.sub (L257.ten L258)).sub (L293.ten L294)).sub L331).V2 := …  -- left out, as it's much like another proof
lemma ft103 (F : Facts) : ((L250.tr.sub (L257.ten L258)).sub (L293.ten L294)).V2 := …  -- left out, as it's much like another proof
lemma ft104 (F : Facts) : L331.V2 := …  -- left out, as it's much like another proof
lemma ft105 (F : Facts) : L333.V3 := by
  simp -failIfUnchanged only [GX.sub, GX.sym, GX.p02, GX.heat2, GX.ten, GX.conv, GX.dens, GX.ch, GX.VG, GX.wl, GX.hh, GX.tr, GX.dd, GX.fg, GX.V3, eq333, eq359]
  --> ⊢ (∀ i < L333.n, 0 < L333.t i 3) ∧ L359.V2
  exact ⟨And.right (ok359 F), ((fg20 F).2.2.2.2.2.2.2.1)⟩
lemma ft106 (F : Facts) : L334.V2 := …  -- left out, as it's much like another proof
lemma ft107 (F : Facts) : ((((((L260.mul L258.p02).add (L296.mul L294.p02)).add L333).add ((((L260.mul L258.p02).add (L296.mul L294.p02)).add L333).p12)).add ((GX.eL 0 13).mul ((L364.p12).p01))).sub ((((((L260.mul L258.p02).add (L296.mul L294.p02)).add L333).add ((((L260.mul L258.p02).add (L296.mul L294.p02)).add L333).p12)).add ((GX.eL 0 13).mul ((L364.p12).p01))).p01)).D3 0.2256 0.04307 := by
  simp -failIfUnchanged only [GX.D3, GX.sub, GX.sym, GX.p02, GX.heat2, GX.ten, GX.conv, GX.dens, GX.ch, GX.VG, GX.wl, GX.hh, GX.tr, GX.dd, GX.fg, GX.V3, eq0, eq258, eq260, eq285, eq289, eq290, eq291, eq294, eq296, eq321, eq325, eq326, eq327, eq328, eq333, eq360, eq362, eq363, eq364, eq365, eq366, eq367, eq368, eq369, eq370, eq371, eq372, eq373, eq374, eq375, eq376, eq377, eq378]
  --> ⊢ ((∀ i < L371.n, 0 < L371.t i 3) ∧ L376.V2) ∧ (∀ j < kM 6, (L375 j).ok ∧ ((∀ i < (L372 j).n, 0 < (L372 j).t i 3) ∧ (L377 j).V2) ∧ (∀ i < (L375 j).n, 0 < (L375 j).t i 3) ∧ (L378 j).V2) ∧ √(GX.gs 3 GX.k3 L371) ≤ 0.2256 ∧ √(kZ 6 * 0.2256 ^ 2 + ∑ x ∈ range (kM 6), kW 6 x * GX.gs 3 GX.k3 (L375 x)) ≤ 4307e-5
  exact ⟨⟨And.right (ok376 F), ((fg21 F).2.2.2.2.1)⟩, fun j hj => ⟨(ok375 F j hj), ⟨And.right (ok377 F j hj), (((fg21 F).2.2.2.2.2.1) j hj)⟩, ⟨And.right (ok378 F j hj), (((fg21 F).2.2.2.2.2.2.1) j hj)⟩⟩, ((fg21 F).2.2.2.2.2.2.2.1), ((fg21 F).2.2.2.2.2.2.2.2.1)⟩
lemma ft108 (F : Facts) : L250.tr.HF ((L379.add (L380.p01)).add L383) (Rn 0) 0.000213 := …  -- left out, as it's much like another proof
lemma ft109 (F : Facts) : L250.tr.HF ((L390.add (L391.p01)).add L394) (Rn 1) 0.000395 := …  -- left out, as it's much like another proof
lemma ft110 (F : Facts) : L250.tr.HF ((L401.add (L402.p01)).add L405) (Rn 2) 0.000314 := …  -- left out, as it's much like another proof
lemma ft111 (F : Facts) : L250.tr.HF ((L412.add (L413.p01)).add L416) (Rn 3) 0.00017 := …  -- left out, as it's much like another proof
lemma ft112 (F : Facts) : L250.tr.HF ((L423.add (L424.p01)).add L427) (Rn 4) 0.000238 := …  -- left out, as it's much like another proof
lemma ft113 (F : Facts) : (L250.tr.shear).HF (((L434.add (L435.p01)).add L438.sym).shear) 0 0.000462 := …  -- left out, as it's much like another proof
lemma ft114 (F : Facts) : ((L2.mul L250.tr).sub ((L449.add (L450.p01)).add L453)).N2 0.000554 := by
  simp -failIfUnchanged only [GX.N2, GX.sub, GX.sym, GX.p02, GX.heat2, GX.ten, GX.conv, GX.dens, GX.ch, GX.VG, GX.wl, GX.hh, GX.tr, GX.dd, GX.fg, GX.V3, eq2, eq250, eq251, eq252, eq253, eq254, eq255, eq256, eq449, eq450, eq451, eq452, eq453, eq454, eq458, eq459, eq460]
  --> ⊢ L460.ok ∧ L460.V2 ∧ √(GX.gs 2 GX.k20 L460) ≤ 554e-6
  exact ⟨(ok460 F), ((fg24 F).2.2.2.2.2.1), ((fg24 F).2.2.2.2.2.2.1)⟩
lemma ft115 (F : Facts) : L250.tr.V2 := …  -- left out, as it's much like another proof
lemma ft116 (F : Facts) : ((L449.add (L450.p01)).add L453).V2 := by
  simp -failIfUnchanged only [GX.sub, GX.sym, GX.p02, GX.heat2, GX.ten, GX.conv, GX.dens, GX.ch, GX.VG, GX.wl, GX.hh, GX.tr, GX.dd, GX.fg, GX.V3, eq449, eq450, eq451, eq452, eq453, eq454]
  --> ⊢ L454.V2
  exact ((fg24 F).2.2.2.2.2.2.2.1)
lemma ft117 (F : Facts) : ((L379.sc (-4)).acc (L380.sc (-4))).ok := by
  simp -failIfUnchanged only [GX.sub, GX.sym, GX.p02, GX.heat2, GX.ten, GX.conv, GX.dens, GX.ch, GX.VG, GX.wl, GX.hh, GX.tr, GX.dd, GX.fg, GX.V3, eq379, eq380, eq387, eq388, eq471]
  --> ⊢ L471.ok
  exact (ok471 F)
lemma ft118 (F : Facts) : (((L379.sc (-4)).acc (L380.sc (-4))).acc (L390.sc (-2))).ok := by
  simp -failIfUnchanged only [GX.sub, GX.sym, GX.p02, GX.heat2, GX.ten, GX.conv, GX.dens, GX.ch, GX.VG, GX.wl, GX.hh, GX.tr, GX.dd, GX.fg, GX.V3, eq379, eq380, eq387, eq388, eq390, eq398, eq471, eq472]
  --> ⊢ L472.ok
  exact (ok472 F)

-- Left out here: 8 repetitive declarations (ft119, ft120, ft121, …, ft126).
lemma ft127 (F : Facts) : ((((((((((((L379.sc (-4)).acc (L380.sc (-4))).acc (L390.sc (-2))).acc (L391.sc (-2))).acc (L401.sc (-1))).acc (L402.sc (-1))).acc (L412.sc (-1))).acc (L413.sc (-1))).acc (L423.sc (-1))).acc (L424.sc (-1))).acc (L434.sc 0.5)).acc (L435.sc 0.5)).ok := by
  simp -failIfUnchanged only [GX.sub, GX.sym, GX.p02, GX.heat2, GX.ten, GX.conv, GX.dens, GX.ch, GX.VG, GX.wl, GX.hh, GX.tr, GX.dd, GX.fg, GX.V3, eq379, eq380, eq387, eq388, eq390, eq391, eq398, eq399, eq401, eq402, eq409, eq410, eq412, eq413, eq420, eq421, eq423, eq424, eq431, eq432, eq434, eq435, eq446, eq447, eq471, eq472, eq473, eq474, eq475, eq476, eq477, eq478, eq479, eq480, eq481]
  --> ⊢ L481.ok
  exact (ok481 F)
lemma ft128 (F : Facts) : (((((((((((((L379.sc (-4)).acc (L380.sc (-4))).acc (L390.sc (-2))).acc (L391.sc (-2))).acc (L401.sc (-1))).acc (L402.sc (-1))).acc (L412.sc (-1))).acc (L413.sc (-1))).acc (L423.sc (-1))).acc (L424.sc (-1))).acc (L434.sc 0.5)).acc (L435.sc 0.5)).acc (L449.sc 2)).ok := by
  simp -failIfUnchanged only [GX.sub, GX.sym, GX.p02, GX.heat2, GX.ten, GX.conv, GX.dens, GX.ch, GX.VG, GX.wl, GX.hh, GX.tr, GX.dd, GX.fg, GX.V3, eq379, eq380, eq387, eq388, eq390, eq391, eq398, eq399, eq401, eq402, eq409, eq410, eq412, eq413, eq420, eq421, eq423, eq424, eq431, eq432, eq434, eq435, eq446, eq447, eq449, eq455, eq471, eq472, eq473, eq474, eq475, eq476, eq477, eq478, eq479, eq480, eq481, eq482]
  --> ⊢ L482.ok
  exact (ok482 F)

-- Left out here: 8 repetitive declarations (ft129, ft130, ft131, …, ft136).
lemma ft137 (F : Facts) : ((L250.sc 10000000000).add (((L250.heat2 0.0000000001).sc (-10000000000 - (-6.52478027))).add ((((((((((((((((((((((((L379.sc (-4)).acc (L380.sc (-4))).acc (L390.sc (-2))).acc (L391.sc (-2))).acc (L401.sc (-1))).acc (L402.sc (-1))).acc (L412.sc (-1))).acc (L413.sc (-1))).acc (L423.sc (-1))).acc (L424.sc (-1))).acc (L434.sc 0.5)).acc (L435.sc 0.5)).acc (L449.sc 2)).acc (L450.sc 2)).acc (L462.sc (-1))).acc (L463.sc (-1))).add (L383.sc (-4))).add (L394.sc (-2))).add (L405.sc (-1))).add (L416.sc (-1))).add (L427.sc (-1))).add (L438.sc 1)).add (L453.sc 2)).add (L466.sc (-1))))).sym.D2 0.00341 := by
  simp -failIfUnchanged only [GX.D2, GX.sub, GX.sym, GX.p02, GX.heat2, GX.ten, GX.conv, GX.dens, GX.ch, GX.VG, GX.wl, GX.hh, GX.tr, GX.dd, GX.fg, GX.V3, eq250, eq251, eq252, eq253, eq254, eq379, eq380, eq383, eq387, eq388, eq389, eq390, eq391, eq394, eq398, eq399, eq400, eq401, eq402, eq405, eq409, eq410, eq411, eq412, eq413, eq416, eq420, eq421, eq422, eq423, eq424, eq427, eq431, eq432, eq433, eq434, eq435, eq438, eq446, eq447, eq448, eq449, eq450, eq453, eq455, eq456, eq457, eq462, eq463, eq466, eq468, eq469, eq470, eq471, eq472, eq473, eq474, eq475, eq476, eq477, eq478, eq479, eq480, eq481, eq482, eq483, eq484, eq485, eq486, eq487, eq488, eq489, eq490, eq491, eq492, eq493, eq497, eq498, eq499, eq500, eq501, eq502, eq503, eq504, eq505, eq506]
  --> ⊢ L502.ok ∧ L502.V2 ∧ (∀ j < kM 4, (L506 j).ok ∧ (L503 j).V2 ∧ (L506 j).V2) ∧ √(kZ 4 * GX.gs 2 GX.k20 L502 + ∑ x ∈ range (kM 4), kW 4 x * GX.gs 2 GX.k20 (L506 x)) ≤ 341e-5
  exact ⟨(ok502 F), ((fg27 F).1), fun j hj => ⟨(ok506 F j hj), (((fg27 F).2.1) j hj), (((fg27 F).2.2.1) j hj)⟩, ((fg27 F).2.2.2.1)⟩
lemma ft138 (F : Facts) : ((((((((((((((((((((((((L379.sc (-4)).acc (L380.sc (-4))).acc (L390.sc (-2))).acc (L391.sc (-2))).acc (L401.sc (-1))).acc (L402.sc (-1))).acc (L412.sc (-1))).acc (L413.sc (-1))).acc (L423.sc (-1))).acc (L424.sc (-1))).acc (L434.sc 0.5)).acc (L435.sc 0.5)).acc (L449.sc 2)).acc (L450.sc 2)).acc (L462.sc (-1))).acc (L463.sc (-1))).add (L383.sc (-4))).add (L394.sc (-2))).add (L405.sc (-1))).add (L416.sc (-1))).add (L427.sc (-1))).add (L438.sc 1)).add (L453.sc 2)).add (L466.sc (-1))).V2 := …  -- left out, as it's much like another proof
lemma ft139 (F : Facts) : ((((L462.add (L463.p01)).add L466).sub (((L262.ten L258).add (L298.ten L294)).add L334)).sub ((GX.eL 0 13).ten L461)).N2 0.000561 := by
  simp -failIfUnchanged only [GX.N2, GX.sub, GX.sym, GX.p02, GX.heat2, GX.ten, GX.conv, GX.dens, GX.ch, GX.VG, GX.wl, GX.hh, GX.tr, GX.dd, GX.fg, GX.V3, eq0, eq258, eq262, eq285, eq292, eq294, eq298, eq321, eq329, eq330, eq334, eq361, eq461, eq462, eq463, eq464, eq465, eq466, eq467, eq508, eq509, eq510, eq511, eq512, eq513]
  --> ⊢ L513.ok ∧ L513.V2 ∧ √(GX.gs 2 GX.k20 L513) ≤ 561e-6
  exact ⟨(ok513 F), ((fg27 F).2.2.2.2.2.1), ((fg27 F).2.2.2.2.2.2.1)⟩

-- Left out here: 25 repetitive declarations (ft140, ft141, ft142, …, ft164).
lemma ft165 (F : Facts) : (((L141.tr.p01).hh 0).p01).V2 := by
  simp -failIfUnchanged only [GX.sub, GX.sym, GX.p02, GX.heat2, GX.ten, GX.conv, GX.dens, GX.ch, GX.VG, GX.wl, GX.hh, GX.tr, GX.dd, GX.fg, GX.V3, eq141, eq142, eq143, eq144, eq145, eq146, eq147, eq180, eq181, eq182, eq183]
  --> ⊢ L183.V2
  exact ((fg30 F).2.2.2.1)
lemma ft166 (F : Facts) : (((L141.tr.p01).hh 1).p01).V2 := …  -- left out, as it's much like another proof
lemma ft167 (F : Facts) : (((L141.tr.p01).hh 2).p01).V2 := …  -- left out, as it's much like another proof
lemma ft168 (F : Facts) : L250.tr.IP (L97.tr.sub ((GX.eL 0 13).ten (GX.eL 0 13))) (-0.00055689) 0.000001 := by
  simp -failIfUnchanged only [GX.IP, GX.sub, GX.sym, GX.p02, GX.heat2, GX.ten, GX.conv, GX.dens, GX.ch, GX.VG, GX.wl, GX.hh, GX.tr, GX.dd, GX.fg, GX.V3, eq0, eq4, eq5, eq97, eq98, eq99, eq100, eq101, eq102, eq103, eq133, eq134, eq250, eq251, eq252, eq253, eq254, eq255, eq256]
  --> ⊢ L256.V2 ∧ L134.V2 ∧ |GX.gr 2 GX.k20 L256 L134 - -55689e-8| ≤ 1e-6
  exact ⟨((fg21 F).2.2.2.2.2.2.2.2.2.1), ((fg7 F).1), ((fg30 F).2.2.2.2.2.2.1)⟩
lemma ft169 (F : Facts) : ((GX.eL 1 34).ten (GX.eL 1 34)).V2 := …  -- left out, as it's much like another proof
lemma ft170 (F : Facts) : (L250.tr.sub ((GX.eL 1 34).ten (GX.eL 1 34))).V2 := …  -- left out, as it's much like another proof
lemma ft171 (F : Facts) : (L250.tr.sub ((GX.eL 1 34).ten (GX.eL 1 34))).N2 0.08741 := …  -- left out, as it's much like another proof
lemma ft172 (F : Facts) : (L250.tr.sub ((GX.eL 1 34).ten (GX.eL 1 34))).IP (L97.tr.sub ((GX.eL 0 13).ten (GX.eL 0 13))) 0.00017235 0.000001 := …  -- left out, as it's much like another proof
lemma ft173 (F : Facts) : ((L250.tr.ch L531).sub ((GX.eL 1 34).sc 0.99993207)).N1 0.000918 := by
  simp -failIfUnchanged only [GX.N1, GX.sub, GX.sym, GX.p02, GX.heat2, GX.ten, GX.conv, GX.dens, GX.ch, GX.VG, GX.wl, GX.hh, GX.tr, GX.dd, GX.fg, GX.V3, eq1, eq250, eq251, eq252, eq253, eq254, eq255, eq256, eq531, eq532, eq533, eq534, eq535, eq536, eq537, eq538]
  --> ⊢ L538.ok ∧ L538.V1 ∧ √(GX.gs 1 GX.k1 L538) ≤ 918e-6
  exact ⟨(ok538 F), ((fg31 F).2.2.1), ((fg31 F).2.2.2.1)⟩
lemma ft174 (F : Facts) : ((GX.eL 1 34).sub L531).N1 0.00825 := …  -- left out, as it's much like another proof
lemma ft175 (F : Facts) : L531.V1 := …  -- left out, as it's much like another proof
lemma ft176 (F : Facts) : |GX.gr 1 GX.k1 L531 (GX.eL 1 34) - 0.99993207| ≤ 0.000001 := by
  simp -failIfUnchanged only [GX.sub, GX.sym, GX.p02, GX.heat2, GX.ten, GX.conv, GX.dens, GX.ch, GX.VG, GX.wl, GX.hh, GX.tr, GX.dd, GX.fg, GX.V3, eq1, eq531]
  --> ⊢ |GX.gr 1 GX.k1 L531 L1 - 0.99993207| ≤ 1e-6
  exact ((fg31 F).2.2.2.2.2.2.2.1)
lemma ft177 (F : Facts) : ((GX.eL 1 34).ten (GX.eL 1 34)).IP L250.tr 1 0.0000001 := …  -- left out, as it's much like another proof
lemma ft178 (F : Facts) : ((GX.eL 0 13).ten (GX.eL 0 13)).IP L97.tr 1 0.0000001 := …  -- left out, as it's much like another proof
lemma ft179 (F : Facts) : (L541.ch (GX.eL 1 34)).N1 0.00369 := …  -- left out, as it's much like another proof
lemma ft180 (F : Facts) : L541.V2 := …  -- left out, as it's much like another proof
lemma ft181 (F : Facts) : ((L97.tr.sub ((GX.eL 0 13).ten (GX.eL 0 13))).sub L541).N2 0.00114 := …  -- left out, as it's much like another proof
lemma ft182 (F : Facts) : L250.tr.IP L250.tr 1.00762434 0.0000001 := …  -- left out, as it's much like another proof
lemma ft183 (F : Facts) : L97.tr.IP L97.tr 1.00178392 0.0000001 := …  -- left out, as it's much like another proof
lemma ft184 (F : Facts) : L250.tr.IP L97.tr (-0.00055762) 0.0000001 := …  -- left out, as it's much like another proof
lemma ft185 (F : Facts) : L97.tr.IP L250.tr (-0.00055762) 0.0000001 := …  -- left out, as it's much like another proof
attribute [local irreducible] ip Ti kb pm pp ml ot GX.S1 GX.S2 GX.S3 Ay chn HH
lemma eo0 (F : Facts) : (GX.eL 0 13).S1 = eo 0 := eL_eq (mg F) (ft0 F) ((fg0 F).2.2.2.1)
lemma eo1 (F : Facts) : (GX.eL 1 34).S1 = eo 1 := eL_eq (mg F) (ft1 F) ((fg0 F).2.2.2.2.1)
structure St (C : Cx) : Prop where
  F : Facts
  cg : C.g = (GX.eL 0 13).S1
  cn : C.n = L2.rf
  cd : C.dJ = 0.00033
lemma exSt (F : Facts) : ∃ C, St C := by
  obtain ⟨C, a, b, c⟩ := mkCx (mg F) (ft3 F) (ft0 F) (by rw [eo0 F, (on2 (mg F)).n0]) (by rw [eo0 F, eo_T (mg F)]; exact ((fg0 F).2.2.2.2.2.2.2.1)) le_rfl (ft2 F) ((fg0 F).2.2.2.2.2.2.2.2.1) (ft4 F) (ft5 F) (by norm_num)
  --> C : Cx;  a : C.g = (GX.eL 0 13).S1;  b : C.n = L2.rf;  c : C.dJ = 23e-5 + 1e-4
  exact ⟨C, F, a, b, by rw [c]; /-> ⊢ 23e-5 + 1e-4 = 33e-5 -/ norm_num⟩
lemma St.c0 {C : Cx} (S : St C) : C.g = eo 0 := S.cg.trans (eo0 S.F)
lemma he0 {C : Cx} (S : St C) : |C.e0 - (-1.64373397)| ≤ 0.001652 := by
  have F := S.F; have G := mg F
  --> F : Facts;  G : MG
  exact (e0_near C S.cn ((fg1 F).2.1)).trans (by rw [S.cd]; /-> ⊢ 5 * 33e-5 + 1e-6 ≤ 1652e-6 -/ norm_num)
lemma hgg {C : Cx} (S : St C) : ((GX.eL 0 13).ten (GX.eL 0 13)).S2 = C.gg := by
  have F := S.F; have G := mg F
  --> F : Facts;  G : MG
  exact ((ft6 F).eq (g := C.gg) (fun x y => by simp only [SchwartzMap.add_apply, SchwartzMap.sub_apply, SchwartzMap.smul_apply, SchwartzMap.zero_apply, smul_eq_mul, ot_apply, gg_apply, pm_apply, pp_apply, swp2, Function.comp_apply, sg_ev, sw_ev, Matrix.cons_val, GX.add_f, GX.sub_f, GX.sc_f, GX.mul_f, GX.sym_f, GX.ten_f, GX.p01_f, GX.p12_f, GX.p02_f, S.cg, S.cn, (ft0 F).f, (ft2 F).f] <;> ring))
lemma omg {C : Cx} (S : St C) : OmP C (fun z => ((GX.eL 0 13).ten (GX.eL 0 13)).dens.f z 0 0) L28 ∧ ((GX.eL 0 13).ten (GX.eL 0 13)).dens.ok := by
  have F := S.F; have G := mg F
  --> F : Facts;  G : MG
  exact (mkOm C (ft2 F) S.cn (ft7 F) (ft8 F) ((fg1 F).2.2.2.2.2.2.1) (ft9 F) (ft10 F) (ft11 F) (ft12 F))
lemma hE {C : Cx} (S : St C) : Ap (ml (fun q => C.ex (q 0)) C.gg - ot L59.S1 C.g) 0.0001557 0.002352 := by
  have F := S.F; have G := mg F
  --> F : Facts;  G : MG
  have hx := C.nr_gg.le
  --> hx : nr C.gg ≤ 1
  rw [← (hgg S)] at hx ⊢
  --> hx : nr ((GX.eL 0 13).ten (GX.eL 0 13)).S2 ≤ 1
  --> ⊢ Ap ((ml fun q => C.ex (q 0)) ((GX.eL 0 13).ten (GX.eL 0 13)).S2 - ot L59.S1 C.g) 1557e-7 2352e-6
  rw [← ((ft15 F).eq (g := ot L59.S1 C.g) (fun x y => by simp only [SchwartzMap.add_apply, SchwartzMap.sub_apply, SchwartzMap.smul_apply, SchwartzMap.zero_apply, smul_eq_mul, ot_apply, gg_apply, pm_apply, pp_apply, swp2, Function.comp_apply, sg_ev, sw_ev, Matrix.cons_val, GX.add_f, GX.sub_f, GX.sc_f, GX.mul_f, GX.sym_f, GX.ten_f, GX.p01_f, GX.p12_f, GX.p02_f, S.cg, S.cn, (ft0 F).f, (ft2 F).f, (ft13 F).f] <;> ring))]
  --> ⊢ Ap ((ml fun q => C.ex (q 0)) ((GX.eL 0 13).ten (GX.eL 0 13)).S2 - (L59.ten (GX.eL 0 13)).S2) 1557e-7 2352e-6
  exact ((ex_ap C (X := ((((((L60.ten (GX.eL 0 13)).sc (-2)).sub (L62.ten (GX.eL 0 13))).sub (L64.ten (GX.eL 0 13))).sub (L66.ten (GX.eL 0 13))).add (((GX.eL 0 13).ten (GX.eL 0 13)).sc 1.64373397)).S2) (hf_nuc G (ft16 F)) (hf_nuc G (ft17 F)) (hf_nuc G (ft18 F)) (hf_nuc G (ft19 F)) (he0 S) hx (fun p q => by simp only [SchwartzMap.add_apply, SchwartzMap.sub_apply, SchwartzMap.smul_apply, SchwartzMap.zero_apply, smul_eq_mul, ot_apply, gg_apply, pm_apply, pp_apply, swp2, Function.comp_apply, sg_ev, sw_ev, Matrix.cons_val, GX.add_f, GX.sub_f, GX.sc_f, GX.mul_f, GX.sym_f, GX.ten_f, GX.p01_f, GX.p12_f, GX.p02_f, S.cg, S.cn, (ft0 F).f, (ft2 F).f, (ft6 F).f _ 0, (ft21 F).f _ 0, (ft22 F).f _ 0, (ft23 F).f _ 0, (ft24 F).f _ 0, (ft25 F).f _ 0] <;> ring)).add (ft20 F).ap).of (fun p q => by simp only [SchwartzMap.add_apply, SchwartzMap.sub_apply, SchwartzMap.smul_apply, SchwartzMap.zero_apply, smul_eq_mul, ot_apply, gg_apply, pm_apply, pp_apply, swp2, Function.comp_apply, sg_ev, sw_ev, Matrix.cons_val, GX.add_f, GX.sub_f, GX.sc_f, GX.mul_f, GX.sym_f, GX.ten_f, GX.p01_f, GX.p12_f, GX.p02_f, S.cg, S.cn, (ft0 F).f, (ft2 F).f, (ft21 F).f _ 0, (ft15 F).f _ 0, (ft26 F).f _ 0] <;> ring) (by norm_num)
lemma a_p {C : Cx} (S : St C) : (L97.tr.sub ((GX.eL 0 13).ten (GX.eL 0 13))).S2 = (L97.tr.S2 - (1 : ℝ) • C.gg) := by
  have F := S.F; have G := mg F
  --> F : Facts;  G : MG
  exact ((ft37 F).eq (g := (L97.tr.S2 - (1 : ℝ) • C.gg)) (fun x y => by simp only [SchwartzMap.add_apply, SchwartzMap.sub_apply, SchwartzMap.smul_apply, SchwartzMap.zero_apply, smul_eq_mul, ot_apply, gg_apply, pm_apply, pp_apply, swp2, Function.comp_apply, sg_ev, sw_ev, Matrix.cons_val, GX.add_f, GX.sub_f, GX.sc_f, GX.mul_f, GX.sym_f, GX.ten_f, GX.p01_f, GX.p12_f, GX.p02_f, S.cg, S.cn, (ft0 F).f, (ft2 F).f, (ft34 F).f _ 0] <;> ring))
lemma a_X {C : Cx} (S : St C) : C.XF L97.tr.S2 0 (-13.65556621) 1 0.001435 0.0006727 0.04228 0.3135 0.00000912 := by
  have F := S.F; have G := mg F
  --> F : Facts;  G : MG
  exact ⟨sw_sym (ft34 F), by norm_num, weqA G (⟨(ft30 F), ⟨(ft31 F), (ft32 F), (ft33 F)⟩, (ft34 F), (ft36 F), (ft29 F), (ft35 F)⟩ : L97.WE (L105.add (L104.sc (-4))) (-13.65556621) 15.52 0.000493) (hf_nuc G (ft27 F)) (hf_ee G (ft28 F) (ft34 F) (ft42 F)) (fun x y => by simp only [SchwartzMap.add_apply, SchwartzMap.sub_apply, SchwartzMap.smul_apply, SchwartzMap.zero_apply, smul_eq_mul, ot_apply, gg_apply, pm_apply, pp_apply, swp2, Function.comp_apply, sg_ev, sw_ev, Matrix.cons_val, GX.add_f, GX.sub_f, GX.sc_f, GX.mul_f, GX.sym_f, GX.ten_f, GX.p01_f, GX.p12_f, GX.p02_f, S.cg, S.cn, (ft0 F).f, (ft2 F).f, (ft43 F).f _ 0, (ft42 F).f _ 0] <;> (try simp only [GX.tr, GX.sym_f]) <;> ring) (by norm_num), by rw [← (a_p S)]; exact (ft38 F).nr, (@id (L97.TB (L97.tr.sub (((GX.eL 0 13).ten (GX.eL 0 13)).sc 2)) 15.52 (-6.7801)) ⟨(ft30 F), ⟨(ft31 F), (ft32 F), (ft33 F)⟩, (ft34 F), (ft40 F), (ft29 F), (ft41 F)⟩).tx C ((ft40 F).eq (g := L97.tr.S2 - (2 : ℝ) • C.gg) (fun x y => by simp only [SchwartzMap.add_apply, SchwartzMap.sub_apply, SchwartzMap.smul_apply, SchwartzMap.zero_apply, smul_eq_mul, ot_apply, gg_apply, pm_apply, pp_apply, swp2, Function.comp_apply, sg_ev, sw_ev, Matrix.cons_val, GX.add_f, GX.sub_f, GX.sc_f, GX.mul_f, GX.sym_f, GX.ten_f, GX.p01_f, GX.p12_f, GX.p02_f, S.cg, S.cn, (ft0 F).f, (ft2 F).f, (ft34 F).f _ 0] <;> ring)) (by norm_num), by rw [← (a_p S), S.cg]; /-> ⊢ nr ((kb 1 (GX.eL 0 13).S1 (GX.eL 0 13).S1) (L97.tr.sub ((GX.eL 0 13).ten (GX.eL 0 13))).S2) ≤ 912e-8 -/ exact (@id ((L97.tr.sub ((GX.eL 0 13).ten (GX.eL 0 13))).ZF (GX.eL 0 13) 0.00000912) ⟨(ft37 F), (ft0 F), (ft39 F)⟩).le (S.cg ▸ C.g1)⟩
lemma a_o0 {C : Cx} (S : St C) : OmP C (fun z => L141.tr.dens.f z 0 0) L157 ∧ L141.tr.dens.ok := by
  have F := S.F; have G := mg F
  --> F : Facts;  G : MG
  exact (mkOm C (ft2 F) S.cn (ft7 F) (ft52 F) ((fg9 F).2.1) (ft53 F) (ft10 F) (ft54 F) (ft55 F))
lemma a_o1 {C : Cx} (S : St C) : OmP C (fun z => L141.tr.dd.f z 0 0) L202 ∧ L141.tr.dd.ok := by
  have F := S.F; have G := mg F
  --> F : Facts;  G : MG
  exact (mkOm C (ft2 F) S.cn (ft7 F) (ft56 F) ((fg10 F).2.2.2.2.1) (ft57 F) (ft10 F) (ft58 F) (ft59 F))
lemma a_e {C : Cx} (S : St C) : Ap (ml (fun q => C.ex (q 0)) (L97.tr.S2 - (1 : ℝ) • C.gg) - L226.S2) 0.0001021 0.0006752 := by
  have F := S.F; have G := mg F
  --> F : Facts;  G : MG
  have hx := (a_X S).nx
  --> hx : nr (L97.tr.S2 - 1 • C.gg) ≤ 4228e-5
  rw [← (a_p S)] at hx ⊢
  --> hx : nr (L97.tr.sub ((GX.eL 0 13).ten (GX.eL 0 13))).S2 ≤ 4228e-5
  --> ⊢ Ap ((ml fun q => C.ex (q 0)) (L97.tr.sub ((GX.eL 0 13).ten (GX.eL 0 13))).S2 - L226.S2) 1021e-7 6752e-7
  exact ((ex_ap C (X := (((((L222.sc (-2)).sub L223).sub L224).sub L225).add ((L97.tr.sub ((GX.eL 0 13).ten (GX.eL 0 13))).sc 1.64373397)).S2) (hf_nuc G (ft60 F)) (hf_nuc G (ft61 F)) (hf_nuc G (ft62 F)) (hf_nuc G (ft63 F)) (he0 S) hx (fun p q => by simp only [SchwartzMap.add_apply, SchwartzMap.sub_apply, SchwartzMap.smul_apply, SchwartzMap.zero_apply, smul_eq_mul, ot_apply, gg_apply, pm_apply, pp_apply, swp2, Function.comp_apply, sg_ev, sw_ev, Matrix.cons_val, GX.add_f, GX.sub_f, GX.sc_f, GX.mul_f, GX.sym_f, GX.ten_f, GX.p01_f, GX.p12_f, GX.p02_f, S.cg, S.cn, (ft0 F).f, (ft2 F).f, (ft37 F).f _ 0, (ft65 F).f _ 0, (ft66 F).f _ 0, (ft67 F).f _ 0, (ft68 F).f _ 0, (ft69 F).f _ 0] <;> ring)).add (ft64 F).ap).of (fun p q => by simp only [SchwartzMap.add_apply, SchwartzMap.sub_apply, SchwartzMap.smul_apply, SchwartzMap.zero_apply, smul_eq_mul, ot_apply, gg_apply, pm_apply, pp_apply, swp2, Function.comp_apply, sg_ev, sw_ev, Matrix.cons_val, GX.add_f, GX.sub_f, GX.sc_f, GX.mul_f, GX.sym_f, GX.ten_f, GX.p01_f, GX.p12_f, GX.p02_f, S.cg, S.cn, (ft0 F).f, (ft2 F).f, (ft65 F).f _ 0, (ft70 F).f _ 0, (ft71 F).f _ 0] <;> ring) (by norm_num)
lemma b_S {C : Cx} (S : St C) : (∀ w, p02 w = -w → kb 2 C.g C.g w = 0 → |ip (C.F2 (pp L250.tr.S2 C.gg)) w| ≤ 2 * 0.00213 * tn 2 w + 2 * 0.009523 * nr w + min (0.2256 * nr w) (0.04307 * JD 2 w) / 2) ∧ ∀ t, kb 0 C.g C.g t = 0 → |C.Kf L250.tr.S2 t - ip ((L462.add (L463.p01)).add L466).S2 t| ≤ 0.004458 * nr t ∧ |ip ((L462.add (L463.p01)).add L466).S2 t| ≤ 0.04911 * nr t := by
  have F := S.F; have G := mg F
  have h := (((src_rank C G (ft0 F) S.cg (ft13 F) (hE S) (ft75 F) (ft76 F) (ft80 F) (ft81 F) (ft82 F) (ft83 F) (ft84 F) (ft77 F) (ft78 F) (ft79 F)).add (src_rank C G (ft0 F) S.cg (ft13 F) (hE S) (ft85 F) (ft86 F) (ft90 F) (ft91 F) (ft92 F) (ft93 F) (ft94 F) (ft87 F) (ft88 F) (ft89 F))).add (src_rest C G (ft0 F) S.cg (ft13 F) (hE S) (ft2 F) S.cn (ft104 F) (ft105 F) (ft106 F) (ft95 F).nr (d := 0.00622) (o1 := 0.000685) (by rw [← ((ft102 F).eq (g := ((L250.tr.sub (L257.ten L258)).sub (L293.ten L294)).S2 - L331.S2) (fun x y => by simp only [SchwartzMap.add_apply, SchwartzMap.sub_apply, SchwartzMap.smul_apply, SchwartzMap.zero_apply, smul_eq_mul, ot_apply, gg_apply, pm_apply, pp_apply, swp2, Function.comp_apply, sg_ev, sw_ev, Matrix.cons_val, GX.add_f, GX.sub_f, GX.sc_f, GX.mul_f, GX.sym_f, GX.ten_f, GX.p01_f, GX.p12_f, GX.p02_f, S.cg, S.cn, (ft0 F).f, (ft2 F).f, (ft103 F).f _ 0, (ft104 F).f _ 0] <;> ring))]; exact (ft96 F).nr) (ft14 F).nr (by rw [← ((ft102 F).eq (g := ((L250.tr.sub (L257.ten L258)).sub (L293.ten L294)).S2 - L331.S2) (fun x y => by simp only [SchwartzMap.add_apply, SchwartzMap.sub_apply, SchwartzMap.smul_apply, SchwartzMap.zero_apply, smul_eq_mul, ot_apply, gg_apply, pm_apply, pp_apply, swp2, Function.comp_apply, sg_ev, sw_ev, Matrix.cons_val, GX.add_f, GX.sub_f, GX.sc_f, GX.mul_f, GX.sym_f, GX.ten_f, GX.p01_f, GX.p12_f, GX.p02_f, S.cg, S.cn, (ft0 F).f, (ft2 F).f, (ft103 F).f _ 0, (ft104 F).f _ 0] <;> ring)), ← (hgg S)]; exact om_l2 G C (ft6 F) (omg S) ((ft97 F).le (ft9 F))) (by rw [← (hgg S)]; exact om_l2 G C (ft6 F) (omg S) ((ft98 F).le (ft9 F))) (ft99 F) (ft100 F) (ft101 F))).of (y' := L250.tr.S2) (a' := 0.00213) (b' := 0.009523) (fun x y => by simp only [SchwartzMap.add_apply, SchwartzMap.sub_apply, SchwartzMap.smul_apply, SchwartzMap.zero_apply, smul_eq_mul, ot_apply, gg_apply, pm_apply, pp_apply, swp2, Function.comp_apply, sg_ev, sw_ev, Matrix.cons_val, GX.add_f, GX.sub_f, GX.sc_f, GX.mul_f, GX.sym_f, GX.ten_f, GX.p01_f, GX.p12_f, GX.p02_f, S.cg, S.cn, (ft0 F).f, (ft2 F).f, (ft150 F).f, (ft151 F).f, (ft84 F).f, (ft152 F).f, (ft153 F).f, (ft94 F).f, (ft115 F).f _ 0, (ft103 F).f _ 0] <;> ring) (by norm_num)
  --> F : Facts;  G : MG
  --> h : SrcP C L250.tr.S2 ((pm sg2) (pp L260.S2 (ot L258.S1 C.g)) + (pm sg2) (pp L296.S2 (ot L294.S1 C.g)) + T3 C L333.S3) (ot L262.S1 L258.S1 + ot L298.S1 L294.S1 + L334.S2) 213e-5 9523e-6 (1.001 * (2.49 * 394e-6 + 183e-7) + 1.001 * (2.49 * 201e-6 + 437e-8) + (7511e-5 * 2e-4 + 685e-6 + 157e-5 + 121e-6))
  refine ⟨src_fin C G (ft0 F) S.cg h (sw_sym (ft115 F)) (ft107 F) L364.S2 (fun r => by simp only [SchwartzMap.add_apply, SchwartzMap.sub_apply, SchwartzMap.smul_apply, SchwartzMap.zero_apply, smul_eq_mul, ot_apply, gg_apply, pm_apply, pp_apply, swp2, Function.comp_apply, sg_ev, sw_ev, Matrix.cons_val, GX.add_f, GX.sub_f, GX.sc_f, GX.mul_f, GX.sym_f, GX.ten_f, GX.p01_f, GX.p12_f, GX.p02_f, S.cg, S.cn, (ft0 F).f, (ft2 F).f, (ft150 F).f, (ft151 F).f, (ft84 F).f, (ft152 F).f, (ft153 F).f, (ft94 F).f, (ft82 F).g, (ft92 F).g, (ft154 F).g, T3_f C (ft105 F)] <;> ring), fun t ht => ?_⟩
  --> t : Wf 2;  ht : (kb 0 C.g C.g) t = 0
  have k := K_fin C h ((L462.add (L463.p01)).add L466).S2 L461.S1 L507.S1 ((ft139 F).le (fun x y => by simp only [SchwartzMap.add_apply, SchwartzMap.sub_apply, SchwartzMap.smul_apply, SchwartzMap.zero_apply, smul_eq_mul, ot_apply, gg_apply, pm_apply, pp_apply, swp2, Function.comp_apply, sg_ev, sw_ev, Matrix.cons_val, GX.add_f, GX.sub_f, GX.sc_f, GX.mul_f, GX.sym_f, GX.ten_f, GX.p01_f, GX.p12_f, GX.p02_f, S.cg, S.cn, (ft0 F).f, (ft2 F).f, (ft150 F).f, (ft151 F).f, (ft84 F).f, (ft152 F).f, (ft153 F).f, (ft94 F).f, (ft155 F).f, (ft142 F).f _ 0, (ft106 F).f _ 0] <;> ring)) ((ft140 F).le (g := ((L462.add (L463.p01)).add L466).S2 - ot C.g L507.S1) (fun x y => by simp only [SchwartzMap.add_apply, SchwartzMap.sub_apply, SchwartzMap.smul_apply, SchwartzMap.zero_apply, smul_eq_mul, ot_apply, gg_apply, pm_apply, pp_apply, swp2, Function.comp_apply, sg_ev, sw_ev, Matrix.cons_val, GX.add_f, GX.sub_f, GX.sc_f, GX.mul_f, GX.sym_f, GX.ten_f, GX.p01_f, GX.p12_f, GX.p02_f, S.cg, S.cn, (ft0 F).f, (ft2 F).f, (ft141 F).f, (ft142 F).f _ 0] <;> ring)) t ht
  --> k : |C.Kf L250.tr.S2 t - ip ((L462.add L463.p01).add L466).S2 t| ≤ (1.001 * (2.49 * 394e-6 + 183e-7) + 1.001 * (2.49 * 201e-6 + 437e-8) + (7511e-5 * 2e-4 + 685e-6 + 157e-5 + 121e-6) + 561e-6) * nr t ∧ |ip ((L462.add L463.p01).add L466).S2 t| ≤ 4911e-5 * nr t
  exact ⟨k.1.trans (mul_le_mul_of_nonneg_right (by norm_num) (nr_nonneg _)), k.2⟩
lemma b_Y {C : Cx} (S : St C) : C.YF L250.tr.S2 0 ((L462.add (L463.p01)).add L466).S2 (-6.52478027) 0.007891 0.008771 1.005 1.263 0.0000316 0.1119 0.005591 0.004458 0.04911 := by
  have F := S.F; have G := mg F
  exact ⟨sw_sym (ft115 F), by norm_num, weqB C G (⟨(ft133 F), ⟨(ft134 F), (ft135 F), (ft136 F)⟩, (ft115 F), (ft138 F), (ft132 F), (ft137 F)⟩ : L250.WE ((((((((((((((((((((((((L379.sc (-4)).acc (L380.sc (-4))).acc (L390.sc (-2))).acc (L391.sc (-2))).acc (L401.sc (-1))).acc (L402.sc (-1))).acc (L412.sc (-1))).acc (L413.sc (-1))).acc (L423.sc (-1))).acc (L424.sc (-1))).acc (L434.sc 0.5)).acc (L435.sc 0.5)).acc (L449.sc 2)).acc (L450.sc 2)).acc (L462.sc (-1))).acc (L463.sc (-1))).add (L383.sc (-4))).add (L394.sc (-2))).add (L405.sc (-1))).add (L416.sc (-1))).add (L427.sc (-1))).add (L438.sc 1)).ad … (2547 more characters)
lemma P0 {C : Cx} (S : St C) : ∀ u, Sy u → |HH (pp L250.tr.S2 L97.tr.S2) u - ((-13.65556621) + (-6.52478027) + 2 * C.e0) * ip (pp L250.tr.S2 L97.tr.S2) u - ip (pp 0 L97.tr.S2 + pp L250.tr.S2 0) u - 1 * C.RB L250.tr.S2 0 ((L462.add (L463.p01)).add L466).S2 (-6.52478027) (con C.gg u)| ≤ C.B8 u 0.01056 0.002667 0 0.05842 0.2806 0.008522 0 0 ∧ |HH (pp L250.tr.S2 L97.tr.S2) u - ((-13.65556621) + (-6.52478027) + 2 * C.e0) * ip (pp L250.tr.S2 L97.tr.S2) u - ip (pp 0 L97.tr.S2 + pp L250.tr.S2 0) u - 1 * C.RB L250.tr.S2 0 ((L462.add (L463.p01)).add L466).S2 (-6.52478027) (con C.gg u)| ≤ C.B8 u 0.01056 0.002667 0 0.01415 0.055 0.008522 0.04308 0.01016 := by
  have F := S.F; have G := mg F
  --> F : Facts;  G : MG
  intro u hu
  --> u : Wf 4;  hu : Sy u
  refine B8_two C (prodB C (a_X S) (b_Y S) (hE S) (ft14 F).nr (by norm_num) (b_S S).1 ((ft44 F).le (g := (L97.tr.S2 - (1 : ℝ) • C.gg) - L141.tr.S2) (fun x y => by simp only [SchwartzMap.add_apply, SchwartzMap.sub_apply, SchwartzMap.smul_apply, SchwartzMap.zero_apply, smul_eq_mul, ot_apply, gg_apply, pm_apply, pp_apply, swp2, Function.comp_apply, sg_ev, sw_ev, Matrix.cons_val, GX.add_f, GX.sub_f, GX.sc_f, GX.mul_f, GX.sym_f, GX.ten_f, GX.p01_f, GX.p12_f, GX.p02_f, S.cg, S.cn, (ft0 F).f, (ft2 F).f, (ft34 F).f _ 0, (ft45 F).f _ 0] <;> ring)) ((@id (L141.TB L141.tr 1.284 0.029551) ⟨(ft47 F), ⟨(ft48 F), (ft49 F), (ft50 F)⟩, (ft45 F), (ft45 F), (ft46 F), (ft51 F)⟩).tn (t := 0.172) (by norm_num)) (om_l2 G C (ft45 F) (a_o0 S) ((ft162 F).le (ft53 F))) (om_dual G C (ft45 F) (ft164 F) (ft165 F) (ft166 F) (ft167 F) (a_o1 S) ((ft163 F).le (ft57 F))) (a_e S) (ft72 F).nr (dxe := 0.00163) (by rw [← ((ft74 F).eq (g := pm (Equiv.swap 0 1) L226.S2) (fun x y => by simp only [SchwartzMap.add_apply, SchwartzMap.sub_apply, SchwartzMap.smul_apply, SchwartzMap.zero_apply, smul_eq_mul, ot_apply, gg_apply, pm_apply, pp_apply, swp2, Function.comp_apply, sg_ev, sw_ev, Matrix.cons_val, GX.add_f, GX.sub_f, GX.sc_f, GX.mul_f, GX.sym_f, GX.ten_f, GX.p01_f, GX.p12_f, GX.p02_f, S.cg, S.cn, (ft0 F).f, (ft2 F).f, (ft70 F).f _ 0] <;> ring))]; exact d1_le G (ft73 F)) G u hu) ?_
  rw [S.cd]; norm_num
lemma Rp {C : Cx} (S : St C) : ∀ u, Sy u → |RS ((-13.65556621) + (-6.52478027) + 2 * C.e0) (Ay L250.tr.S2 L97.tr.S2) 0 u| ≤ C.B8 u 0.0299 0.005335 0.01579 0.1169 0.5613 0.01705 0 0 ∧ |RS ((-13.65556621) + (-6.52478027) + 2 * C.e0) (Ay L250.tr.S2 L97.tr.S2) 0 u| ≤ C.B8 u 0.0299 0.005335 0.01579 0.02831 0.1101 0.01705 0.08617 0.02033 := by
  have F := S.F; have G := mg F
  --> F : Facts;  G : MG
  intro u hu
  --> u : Wf 4;  hu : Sy u
  have h01 := res_Ay C (b_Y S) hu ((P0 S) u hu).1 (by norm_num)
  --> h01 : |RS (-13.65556621 + -6.52478027 + 2 * C.e0) (Ay L250.tr.S2 L97.tr.S2) (Ay 0 L97.tr.S2 + Ay L250.tr.S2 0) u| ≤ 2 * C.B8 u 1056e-5 2667e-6 0 5842e-5 0.2806 8522e-6 0 0 + 1 * (8771e-6 * nr u + 2 * 7891e-6 * tn 0 (con C.gg u))
  have h02 := res_Ay C (b_Y S) hu ((P0 S) u hu).2 (by norm_num)
  --> h02 : |RS (-13.65556621 + -6.52478027 + 2 * C.e0) (Ay L250.tr.S2 L97.tr.S2) (Ay 0 L97.tr.S2 + Ay L250.tr.S2 0) u| ≤ 2 * C.B8 u 1056e-5 2667e-6 0 1415e-5 55e-3 8522e-6 4308e-5 1016e-5 + 1 * (8771e-6 * nr u + 2 * 7891e-6 * tn 0 (con C.gg u))
  simp only [RS, Cx.B8, abs_le, Ay_zero, add_ip, add_HH, zero_ip] at h01 h02 ⊢
  and_intros <;> linarith only [h01, h02, C.B8_pos u]
lemma fo1 {C : Cx} (S : St C) : |RS ((-13.65556621) + (-6.52478027) + 2 * C.e0) (Ay L250.tr.S2 L97.tr.S2) 0 (Ay L250.tr.S2 L97.tr.S2)| ≤ 0.08303 := by
  have F := S.F; have G := mg F
  --> F : Facts;  G : MG
  refine RS_of (RS_add (fo_val C (R := RS ((-13.65556621) + (-6.52478027) + 2 * C.e0) (Ay L250.tr.S2 L97.tr.S2) 0) (fun u h => ((Rp S) u h).1) (m := 0.06081) (b_Y S).sw (b_Y S).ny (b_Y S).ty (b_Y S).z (by norm_num)) (fo_hole C (R := RS ((-13.65556621) + (-6.52478027) + 2 * C.e0) (Ay L250.tr.S2 L97.tr.S2) 0) (fun u h => ((Rp S) u h).1) (m := 0.02221) (b_Y S).sw (Sw.sub (a_X S).sw (Sw.smul (sw_ot C.g) _)) (b_Y S).ny (b_Y S).ty (b_Y S).z (a_X S).nx (a_X S).tx (a_X S).s (nr_Ay (y := L250.tr.S2) (x := (L97.tr.S2 - (1 : ℝ) • C.gg)) (m := 0.0425) (b_Y S).sw (Sw.sub (a_X S).sw (Sw.smul (sw_ot C.g) _)) (b_Y S).ny (a_X S).nx (ip_as (ft168 F).le rfl (a_p S)) (by norm_num)) (by norm_num))) ?_ (by norm_num)
  --> ⊢ Ay L250.tr.S2 C.gg + Ay L250.tr.S2 (L97.tr.S2 - 1 • ot C.g C.g) = Ay L250.tr.S2 L97.tr.S2
  simp only [one_smul, zero_smul, sub_zero, (Ay_lin _ _ _ 0).2.1, Cx.gg, add_sub_cancel]
lemma eBB {C : Cx} (S : St C) : ((GX.eL 1 34).ten (GX.eL 1 34)).S2 = (ot (eo 1) (eo 1)) := by
  have F := S.F; have G := mg F
  --> F : Facts;  G : MG
  rw [← eo1 F]; /-> ⊢ ((GX.eL 1 34).ten (GX.eL 1 34)).S2 = ot (GX.eL 1 34).S1 (GX.eL 1 34).S1 -/ exact ((ft169 F).eq (g := ot (GX.eL 1 34).S1 (GX.eL 1 34).S1) (fun x y => by simp only [SchwartzMap.add_apply, SchwartzMap.sub_apply, SchwartzMap.smul_apply, SchwartzMap.zero_apply, smul_eq_mul, ot_apply, gg_apply, pm_apply, pp_apply, swp2, Function.comp_apply, sg_ev, sw_ev, Matrix.cons_val, GX.add_f, GX.sub_f, GX.sc_f, GX.mul_f, GX.sym_f, GX.ten_f, GX.p01_f, GX.p12_f, GX.p02_f, S.cg, S.cn, (ft0 F).f, (ft2 F).f, (ft1 F).f] <;> ring))
lemma egg {C : Cx} (S : St C) : ((GX.eL 0 13).ten (GX.eL 0 13)).S2 = (ot (eo 0) (eo 0)) := by
  have F := S.F; have G := mg F
  rw [(hgg S), Cx.gg, S.c0]
lemma ebp {C : Cx} (S : St C) : (L250.tr.sub ((GX.eL 1 34).ten (GX.eL 1 34))).S2 = (L250.tr.S2 - (ot (eo 1) (eo 1))) := by
  have F := S.F; have G := mg F
  --> F : Facts;  G : MG
  rw [← (eBB S)]; /-> ⊢ (L250.tr.sub ((GX.eL 1 34).ten (GX.eL 1 34))).S2 = L250.tr.S2 - ((GX.eL 1 34).ten (GX.eL 1 34)).S2 -/ exact ((ft170 F).eq (g := L250.tr.S2 - ((GX.eL 1 34).ten (GX.eL 1 34)).S2) (fun x y => by simp only [SchwartzMap.add_apply, SchwartzMap.sub_apply, SchwartzMap.smul_apply, SchwartzMap.zero_apply, smul_eq_mul, ot_apply, gg_apply, pm_apply, pp_apply, swp2, Function.comp_apply, sg_ev, sw_ev, Matrix.cons_val, GX.add_f, GX.sub_f, GX.sc_f, GX.mul_f, GX.sym_f, GX.ten_f, GX.p01_f, GX.p12_f, GX.p02_f, S.cg, S.cn, (ft0 F).f, (ft2 F).f, (ft115 F).f _ 0, (ft169 F).f _ 0] <;> ring))
lemma eap {C : Cx} (S : St C) : (L97.tr.sub ((GX.eL 0 13).ten (GX.eL 0 13))).S2 = (L97.tr.S2 - (ot (eo 0) (eo 0))) := by
  have F := S.F; have G := mg F
  --> F : Facts;  G : MG
  rw [(a_p S), one_smul, Cx.gg, S.c0]
lemma hnb {C : Cx} (S : St C) : nr (L250.tr.S2 - (ot (eo 1) (eo 1))) ≤ 0.08741 := by
  have F := S.F; have G := mg F
  --> F : Facts;  G : MG
  rw [← (ebp S)]; /-> ⊢ nr (L250.tr.sub ((GX.eL 1 34).ten (GX.eL 1 34))).S2 ≤ 8741e-5 -/ exact (ft171 F).nr
lemma hap {C : Cx} (S : St C) : nr (L97.tr.S2 - (ot (eo 0) (eo 0))) ≤ 0.04228 ∧ nr (kb 1 (eo 0) (eo 0) (L97.tr.S2 - (ot (eo 0) (eo 0)))) ≤ 0.00000912 ∧ nr (kb 1 (eo 0) (eo 0) L250.tr.S2) ≤ 0.0000316 ∧ nr (kb 1 (eo 0) (eo 0) (L250.tr.S2 - (ot (eo 1) (eo 1)))) ≤ 0.0000316 := by
  have F := S.F; have G := mg F
  --> F : Facts;  G : MG
  have a := (a_X S).nx; have b := (a_X S).s; have c := (b_Y S).z
  --> a : nr (L97.tr.S2 - 1 • C.gg) ≤ 4228e-5;  b : nr ((kb 1 C.g C.g) (L97.tr.S2 - 1 • C.gg)) ≤ 912e-8
  --> c : nr ((kb 1 C.g C.g) L250.tr.S2) ≤ 316e-7
  rw [one_smul, Cx.gg] at a b; rw [S.c0] at a b c
  --> a : nr (L97.tr.S2 - ot (eo 0) (eo 0)) ≤ 4228e-5
  --> b : nr ((kb 1 (eo 0) (eo 0)) (L97.tr.S2 - ot (eo 0) (eo 0))) ≤ 912e-8
  --> c : nr ((kb 1 (eo 0) (eo 0)) L250.tr.S2) ≤ 316e-7
  refine ⟨a, b, c, ?_⟩
  --> ⊢ nr ((kb 1 (eo 0) (eo 0)) (L250.tr.S2 - ot (eo 1) (eo 1))) ≤ 316e-7
  rw [map_sub, (kb_ot _ _ _ _).2, (on2 G).all.2.2.1, zero_smul, sub_zero]; /-> ⊢ nr ((kb 1 (eo 0) (eo 0)) L250.tr.S2) ≤ 316e-7 -/ exact c
lemma hdev {C : Cx} (S : St C) : nr (kb 1 (eo 1) (eo 1) (L250.tr.S2 - (ot (eo 1) (eo 1)))) ≤ 0.001641 := by
  have F := S.F; have G := mg F
  --> F : Facts;  G : MG
  have a := (hnb S); have n := (on2 G).all.2.1
  --> a : nr (L250.tr.S2 - ot (eo 1) (eo 1)) ≤ 8741e-5;  n : ip (eo 1) (eo 1) = 1
  rw [← eo1 F] at a n ⊢
  --> a : nr (L250.tr.S2 - ot (GX.eL 1 34).S1 (GX.eL 1 34).S1) ≤ 8741e-5
  --> n : ip (GX.eL 1 34).S1 (GX.eL 1 34).S1 = 1
  --> ⊢ nr ((kb 1 (GX.eL 1 34).S1 (GX.eL 1 34).S1) (L250.tr.S2 - ot (GX.eL 1 34).S1 (GX.eL 1 34).S1)) ≤ 1641e-6
  exact (dev_le (ft115 F) (ft1 F) (ft175 F) n (ft173 F) (ft174 F) (ft176 F) a).trans (by norm_num)
lemma href {C : Cx} (S : St C) : |ip Ph (Ay L250.tr.S2 L97.tr.S2) - 1| ≤ 0.000004509 := by
  have F := S.F; have G := mg F
  --> F : Facts;  G : MG
  exact (ov_ref G (b_Y S).sw (a_X S).sw (hap S).2.2.1 (hap S).1 ((ip_as (ft177 F).le (eBB S) rfl).trans (by norm_num)) ((ip_as (ft178 F).le (egg S) rfl).trans (by norm_num))).trans (by norm_num)
lemma hch {C : Cx} (S : St C) : nr (chn L250.tr.S2 L97.tr.S2) ≤ 0.008558 := by
  have F := S.F; have G := mg F
  --> F : Facts;  G : MG
  have n := (on2 G).all.2.1; have n' := n; rw [← eo1 F] at n'
  --> n : ip (eo 1) (eo 1) = 1;  n' : ip (GX.eL 1 34).S1 (GX.eL 1 34).S1 = 1
  have a := kb_near n' ((ft181 F).le (g := (L97.tr.sub ((GX.eL 0 13).ten (GX.eL 0 13))).S2 - L541.S2) (fun x y => by simp only [SchwartzMap.add_apply, SchwartzMap.sub_apply, SchwartzMap.smul_apply, SchwartzMap.zero_apply, smul_eq_mul, ot_apply, gg_apply, pm_apply, pp_apply, swp2, Function.comp_apply, sg_ev, sw_ev, Matrix.cons_val, GX.add_f, GX.sub_f, GX.sc_f, GX.mul_f, GX.sym_f, GX.ten_f, GX.p01_f, GX.p12_f, GX.p02_f, S.cg, S.cn, (ft0 F).f, (ft2 F).f, (ft37 F).f _ 0, (ft180 F).f _ 0] <;> ring)) ((@id (L541.ZF (GX.eL 1 34) 0.00369) ⟨(ft180 F), (ft1 F), (ft179 F)⟩).le n')
  --> a : nr ((kb 1 (GX.eL 1 34).S1 (GX.eL 1 34).S1) (L97.tr.sub ((GX.eL 0 13).ten (GX.eL 0 13))).S2) ≤ 369e-5 + 114e-5
  rw [eo1 F, (eap S)] at a
  --> a : nr ((kb 1 (eo 1) (eo 1)) (L97.tr.S2 - ot (eo 0) (eo 0))) ≤ 369e-5 + 114e-5
  exact (chn_split _ _ n (on2 G).n0 (hap S).2.2.1 a (hnb S) (hap S).1).trans (by norm_num)
lemma hpp {C : Cx} (S : St C) : 1.0092753 ≤ ip (Ay L250.tr.S2 L97.tr.S2) (Ay L250.tr.S2 L97.tr.S2) ∧ ip (Ay L250.tr.S2 L97.tr.S2) (Ay L250.tr.S2 L97.tr.S2) ≤ 1.0094225 := by
  have F := S.F; have G := mg F
  --> F : Facts;  G : MG
  have a := abs_le.1 (ov_Ay (m := 1.00942217) (r := 0.0000003) (b_Y S).sw (a_X S).sw (b_Y S).sw (a_X S).sw (ft182 F).le (ft183 F).le (ft184 F).le (ft185 F).le (by norm_num)); have b := (sqrt_le_iff.1 (hch S)).2
  --> a : -3e-7 ≤ ip (Ay L250.tr.S2 L97.tr.S2) (Ay L250.tr.S2 L97.tr.S2) + 2 * ip (chn L250.tr.S2 L97.tr.S2) (chn L250.tr.S2 L97.tr.S2) - 1.00942217 ∧ ip (Ay L250.tr.S2 L97.tr.S2) (Ay L250.tr.S2 L97.tr.S2) + 2 * ip (chn L250.tr.S2 L97.tr.S2) (chn L250.tr.S2 L97.tr.S2) - 1.00942217 ≤ 3e-7
  --> b : ip (chn L250.tr.S2 L97.tr.S2) (chn L250.tr.S2 L97.tr.S2) ≤ 8558e-6 ^ 2
  constructor <;> linarith only [a, b, ip_nonneg (chn L250.tr.S2 L97.tr.S2)]
lemma htd {C : Cx} (S : St C) : TD C (Ay L250.tr.S2 L97.tr.S2) ((-13.65556621) + (-6.52478027) + 2 * C.e0) 0.01923 0.003323 0.007019 0.08744 0.00002103 0.0425 0.003334 0.007475 0.000004268 0.0037 0.08303 := by
  have F := S.F; have G := mg F
  --> F : Facts;  G : MG
  have r := abs_le.1 (href S); have n := (hpp S); have sb := (b_Y S).sw; have sa := (a_X S).sw; have hw := (nr_Ay (y := (L250.tr.S2 - (ot (eo 1) (eo 1)))) (x := (L97.tr.S2 - (ot (eo 0) (eo 0)))) (m := 0.0037) (Sw.sub (b_Y S).sw (sw_ot _)) (Sw.sub (a_X S).sw (sw_ot _)) (hnb S) (hap S).1 (ip_as (ft172 F).le (ebp S) (eap S)) (by norm_num))
  --> r : -4509e-9 ≤ ip Ph (Ay L250.tr.S2 L97.tr.S2) - 1 ∧ ip Ph (Ay L250.tr.S2 L97.tr.S2) - 1 ≤ 4509e-9
  --> n : 1.0092753 ≤ ip (Ay L250.tr.S2 L97.tr.S2) (Ay L250.tr.S2 L97.tr.S2) ∧ ip (Ay L250.tr.S2 L97.tr.S2) (Ay L250.tr.S2 L97.tr.S2) ≤ 1.0094225
  --> sb : Sw L250.tr.S2;  sa : Sw L97.tr.S2
  --> hw : nr (Ay (L250.tr.S2 - ot (eo 1) (eo 1)) (L97.tr.S2 - ot (eo 0) (eo 0))) ≤ 37e-4
  have e := ip_dev G (Ay L250.tr.S2 L97.tr.S2)
  --> e : ip (Ay L250.tr.S2 L97.tr.S2 - Ph) (Ay L250.tr.S2 L97.tr.S2 - Ph) = ip (Ay L250.tr.S2 L97.tr.S2) (Ay L250.tr.S2 L97.tr.S2) - 2 * ip Ph (Ay L250.tr.S2 L97.tr.S2) + 1
  have zw := C.kb_Ay' S.c0 (hnb S) (hap S).1 (hap S).2.2.2 (hap S).2.1 (m := 0.000002134) (by norm_num)
  --> zw : nr ((kb 3 (eo 0) (eo 0)) (Ay (L250.tr.S2 - ot (eo 1) (eo 1)) (L97.tr.S2 - ot (eo 0) (eo 0)))) ≤ 2134e-9
  have zn := C.kb_Ay' S.c0 (b_Y S).ny (hap S).1 (hap S).2.2.1 (hap S).2.1 (m := 0.00001051) (by norm_num)
  --> zn : nr ((kb 3 (eo 0) (eo 0)) (Ay L250.tr.S2 (L97.tr.S2 - ot (eo 0) (eo 0)))) ≤ 1051e-8
  obtain ⟨t, w, h⟩ := psi_N C G S.c0 (m := 0.09712) sb sa (hdev S) (hap S).2.1 hw zw zn (nr_le (by norm_num) (by linarith only [r, n, e])) 1 1
  --> t : |NN eo (Ay L250.tr.S2 L97.tr.S2) - 2 * ip (Ay L250.tr.S2 L97.tr.S2 - Ph) (Ay L250.tr.S2 L97.tr.S2 - Ph)| ≤ (2 * 1641e-6 + 4 * 912e-8) * (9712e-5 + 37e-4) + 2 * 37e-4 ^ 2
  --> w : Wn eo wS (Ay L250.tr.S2 L97.tr.S2) ≤ 2 * 1641e-6 + 4 * 912e-8 + 2 * 2134e-9 ∧ Wn eo wT (Ay L250.tr.S2 L97.tr.S2) ≤ 2 * 1641e-6 + 4 * 912e-8 + 37e-4 ∧ Wn eo wE (Ay L250.tr.S2 L97.tr.S2) ≤ 9712e-5 ∧ Wn eo wN (Ay L250.tr.S2 L97.tr.S2) ≤ 2 * 1051e-8 ∧ Wn eo w9 (Ay L250.tr.S2 L97.tr.S2) ≤ 2 * 1641e-6 + 4 * 912e-8 + 37e-4
  --> h : ∀ (g : Wf 4), g = Ay (1 • L250.tr.S2 - 2 • ot (eo 1) (eo 1)) L97.tr.S2 + Ay L250.tr.S2 (1 • L97.tr.S2 - 2 • ot (eo 0) (eo 0)) → nr g ≤ 2 * 9712e-5 + 2 * 37e-4 + |4 - 1 - 1| * nr (Ay L250.tr.S2 L97.tr.S2) ∧ ∀ (u : Wf 4), Sy u → |ip (Ay L250.tr.S2 L97.tr.S2) (Nop eo u) - (4 - 1 - 1) * ip (Ay L250.tr.S2 L97.tr.S2) u - ip g u| ≤ (2 * 1641e-6 + 4 * 912e-8 + 7 * 2134e-9) * nr u + 2.02 * 37e-4 * nr (C.Hu u)
  have v := psi_W C G S.c0 sb sa (hnb S) (nr_Ay (y := L250.tr.S2) (x := (L97.tr.S2 - (ot (eo 0) (eo 0)))) (m := 0.0425) (b_Y S).sw (Sw.sub (a_X S).sw (sw_ot _)) (b_Y S).ny (hap S).1 (ip_as (ft168 F).le rfl (eap S)) (by norm_num)) zn
  --> v : Wn eo w2 (Ay L250.tr.S2 L97.tr.S2) ≤ 2 * 1051e-8 + 8741e-5 ∧ Wn eo w7 (Ay L250.tr.S2 L97.tr.S2) ≤ 425e-4
  rw [abs_le] at t
  --> t : -(… + 2 * 37e-4 ^ 2) ≤ NN eo (Ay L250.tr.S2 L97.tr.S2) - 2 * ip (Ay L250.tr.S2 L97.tr.S2 - Ph) (Ay L250.tr.S2 L97.tr.S2 - Ph) ∧ NN eo (Ay L250.tr.S2 L97.tr.S2) - 2 * ip (Ay L250.tr.S2 L97.tr.S2 - Ph) (Ay L250.tr.S2 L97.tr.S2 - Ph) ≤ (2 * 1641e-6 + 4 * 912e-8) * (9712e-5 + 37e-4) + 2 * 37e-4 ^ 2
  refine ⟨Ay_sy sb sa, ?_, fun u hu z => (psi_G C G S.c0 sb sa hw zw hu z ((h _ rfl).2 u hu)).trans ?_, ?_, (fo1 S)⟩
  --> ⊢ 0.99995 ≤ ip Ph (Ay L250.tr.S2 L97.tr.S2) ∧ 1 ≤ ip (Ay L250.tr.S2 L97.tr.S2) (Ay L250.tr.S2 L97.tr.S2) ∧ ip (Ay L250.tr.S2 L97.tr.S2) (Ay L250.tr.S2 L97.tr.S2) ≤ 1.01 ∧ 8303e-5 ≤ 1 ∧ NN eo (Ay L250.tr.S2 L97.tr.S2) ≤ 1923e-5
  · and_intros <;> linarith only [r, n, t, e]
  --> u : Wf 4;  hu : Sy u;  z : ip Ph u = 0
  --> ⊢ (2 * 1641e-6 + 4 * 912e-8 + 7 * 2134e-9) * nr u + 2.02 * 37e-4 * nr (C.Hu u) + 2 * PD (2 * 2134e-9) 37e-4 (2 * 2134e-9) (2 * 2134e-9) 37e-4 u ≤ 3334e-6 * nr u + 7475e-6 * nr (C.Hu u) + 2 * PD 4268e-9 37e-4 4268e-9 4268e-9 37e-4 u
  · unfold PD; /-> ⊢ … + 2 * (2 * 2134e-9 * Wn eo wS u + 37e-4 * Wn eo wT u + 2 * 2134e-9 * Wn eo w2 u + 2 * 2134e-9 * Wn eo wN u + 37e-4 * Wn eo w7 u) ≤ … + 2 * (4268e-9 * Wn eo wS u + 37e-4 * Wn eo wT u + 4268e-9 * Wn eo w2 u + 4268e-9 * Wn eo wN u + 37e-4 * Wn eo w7 u) -/ linarith only [nr_nonneg u, nr_nonneg (C.Hu u)]
  --> ⊢ Wn eo wS (Ay L250.tr.S2 L97.tr.S2) ≤ 3323e-6 ∧ Wn eo wT (Ay L250.tr.S2 L97.tr.S2) ≤ 7019e-6 ∧ Wn eo w2 (Ay L250.tr.S2 L97.tr.S2) ≤ 8744e-5 ∧ Wn eo wN (Ay L250.tr.S2 L97.tr.S2) ≤ 2103e-8 ∧ Wn eo w7 (Ay L250.tr.S2 L97.tr.S2) ≤ 425e-4
  and_intros <;> linarith only [w, v]
end Gen
open Gen
theorem main : Facts → Claim (-0.00001) ∧ ¬Claim (0.36) := by
  intro F; have G := mg F
  --> F : Facts;  G : MG
  obtain ⟨C, S⟩ := exSt F
  --> C : Cx;  S : St C
  have p := ((fg33 F).1)
  --> p : 9999e-6 ≤ Numerics.cP 0 3 ∧ 0.1399 ≤ Numerics.cP 1 3 ∧ 0.9499 ≤ Numerics.oP 3 ∧ 0.1199 ≤ Numerics.oP 4 ∧ 1.899 ≤ Numerics.oP 5 ∧ -24.1524 ≤ Numerics.oP 6
  have D := (htd S); have hR := (Rp S)
  --> D : TD C (Ay L250.tr.S2 L97.tr.S2) (-13.65556621 + -6.52478027 + 2 * C.e0) 1923e-5 3323e-6 7019e-6 8744e-5 2103e-8 425e-4 3334e-6 7475e-6 4268e-9 37e-4 8303e-5
  --> hR : ∀ (u : Wf 4), Sy u → |RS (-13.65556621 + -6.52478027 + 2 * C.e0) (Ay L250.tr.S2 L97.tr.S2) 0 u| ≤ C.B8 u 299e-4 5335e-6 1579e-5 0.1169 0.5613 1705e-5 0 0 ∧ |RS (-13.65556621 + -6.52478027 + 2 * C.e0) (Ay L250.tr.S2 L97.tr.S2) 0 u| ≤ C.B8 u 299e-4 5335e-6 1579e-5 2831e-5 0.1101 1705e-5 8617e-5 2033e-5
  have hE : (-23.49) ≤ ((-13.65556621) + (-6.52478027) + 2 * C.e0) ∧ ((-13.65556621) + (-6.52478027) + 2 * C.e0) ≤ (-23.4645) := by have := abs_le.1 (he0 S); /-> this : -1652e-6 ≤ C.e0 - -1.64373397 ∧ C.e0 - -1.64373397 ≤ 1652e-6 -/ constructor <;> linarith only [this]
  generalize ((-13.65556621) + (-6.52478027) + 2 * C.e0) = E at D hR hE
  --> E : ℝ
  --> D : TD C (Ay L250.tr.S2 L97.tr.S2) E 1923e-5 3323e-6 7019e-6 8744e-5 2103e-8 425e-4 3334e-6 7475e-6 4268e-9 37e-4 8303e-5
  --> hR : ∀ (u : Wf 4), Sy u → |RS E (Ay L250.tr.S2 L97.tr.S2) 0 u| ≤ … ∧ |RS E (Ay L250.tr.S2 L97.tr.S2) 0 u| ≤ …
  --> hE : -23.49 ≤ E ∧ E ≤ -23.4645
  generalize (Ay L250.tr.S2 L97.tr.S2) = ψ at D hR
  --> ψ : Wf 4
  --> D : TD C ψ E 1923e-5 3323e-6 7019e-6 8744e-5 2103e-8 425e-4 3334e-6 7475e-6 4268e-9 37e-4 8303e-5
  --> hR : ∀ (u : Wf 4), Sy u → |RS E ψ 0 u| ≤ … ∧ |RS E ψ 0 u| ≤ …
  have r := (abs_le.1 D.r).2; rw [RS, zero_ip] at r
  --> r : HH ψ ψ - E * ip ψ ψ - 0 ≤ 8303e-5
  have n := D.K.2.1
  --> n : 1 ≤ ip ψ ψ
  refine reduce2 G (E := (-23.38146)) (fun u a o => le_trans (by linarith only [ip_nonneg u]) (odd_gap G (f1 := 0.9499) (E := (-24.1524)) (by and_intros <;> linarith only [p]) (by norm_num) a o)) (by norm_num) ψ D.sp.1 (by linarith only [n]) (by linarith only [r, n, mul_le_mul_of_nonneg_right hE.2 (ip_nonneg ψ)]) 0 fun e u low su n1 hu _ => ?_
  --> e : ℝ;  u : Wf 4;  low : ∀ (f : Wf 4), Anti f → e * ip f f ≤ HH f f;  su : Sy u;  n1 : ip u u = 1
  --> hu : HH u u - e * ip u u ≤ 1e-17;  x✝ : 0 ≤ ip 0 u
  --> ⊢ -1e-5 + 1e-5 ≤ unpaired ⇑u ∧ unpaired ⇑u ≤ 0.36 - 1e-5
  have l := mi_low C G (by and_intros <;> linarith only [p]) S.c0 su n1
  --> l : Numerics.oP 6 ≤ HH u u
  have hv := hu; rw [n1] at hv
  --> hv : HH u u - e * 1 ≤ 1e-17
  obtain ⟨δ, a, P, sd, z, w, he⟩ := fin_core C G D low su n1 hu (by linarith only [l, hv, p, hE])
  --> δ : Wf 4;  a P : ℝ;  sd : Sy δ;  z : aa eo δ 0 = 0
  --> w : Wn eo wS δ ≤ 1.0001 * 3323e-6 + Wn eo wS u ∧ Wn eo wS u ≤ 1.0001 * 3323e-6 + Wn eo wS δ ∧ Wn eo wT u ≤ 1.0001 * 7019e-6 + Wn eo wT δ ∧ Wn eo wN u ≤ 1.0001 * 2103e-8 + Wn eo wN δ
  --> he : e - E ≤ 8303e-5 ∧ a ≤ 1.0001 ∧ |P| ≤ a * PD 3323e-6 7019e-6 8744e-5 2103e-8 425e-4 δ ∧ a ^ 2 + 2 * P + nr δ ^ 2 ≤ 1 ∧ HH δ δ - e * nr δ ^ 2 ≤ a * |RS E ψ 0 δ| + (e - E) * P + 1e-6 ∧ (0 ≤ e - E → HH δ δ - e * nr δ ^ 2 ≤ 1.001 * (8303e-5 - (e - E)) + 1e-6) ∧ NN eo u ≤ 1923e-5 * a ^ 2 + 4 * P + NN eo δ + 2.0002 * (3334e-6 * nr δ + 7475e-6 * nr (C.Hu δ) + 2 * PD 4268e-9 37e-4 4268e-9 4268e-9 37e-4 δ)
  have k := num (del_abs C G S.c0 p sd z) (ub_fin G su n1) he w (hR δ sd) ⟨Wn0 _ _, Wn0 _ _, Wn0 _ _, Wn0 _ _, Wn0 _ _⟩ (abs_nonneg _) hE.2 (by linarith only [l, hv, p, hE])
  --> k : unpaired ⇑u ≤ 0.36 - 1e-5
  exact ⟨by linarith only [unp_nonneg (on2 G) su n1], k⟩
```
